# Energy of the cluster Li₄H₂²⁺: bounds proved in Lean

## Problem

I want rigorous lower and upper bounds on the ground-state energy of the cluster Li₄H₂²⁺, in hartree. It has 12 electrons, whose total spin is free. The Hamiltonian is the nonrelativistic Coulomb one, with fixed point nuclei, and the energy includes their repulsion. The Lean file below gives their positions in bohr.

## Result

The exact value is between -31.0082 and -30.7744811. The bounds differ by 0.75% of the size of the lower one.

## The claim in Lean 4

```lean
import Mathlib

open MeasureTheory

abbrev Space := EuclideanSpace ℝ (Fin 3)

/-- `N` quantum particles: their masses, their potential energy, and a condition on their wave function. -/
structure Particles (N : ℕ) where
  mass : Fin N → ℝ
  potential : (Fin N → Space) → ℝ
  Allowed : ((Fin N → Space) → ℝ) → Prop

def Particles.IsState {N : ℕ} (S : Particles N) (ψ : (Fin N → Space) → ℝ) : Prop :=
  ContDiff ℝ (⊤ : ℕ∞) ψ ∧ HasCompactSupport ψ ∧ S.Allowed ψ ∧ ∫ x, ψ x ^ 2 = 1

noncomputable def kinetic {N : ℕ} (mass : Fin N → ℝ) (ψ : (Fin N → Space) → ℝ)
    (x : Fin N → Space) : ℝ :=
  ∑ i, ∑ k, fderiv ℝ ψ x (Pi.single i (EuclideanSpace.single k 1)) ^ 2 / (2 * mass i)

noncomputable def Particles.energy {N : ℕ} (S : Particles N) (ψ : (Fin N → Space) → ℝ) : ℝ :=
  ∫ x, (kinetic S.mass ψ x + S.potential x * ψ x ^ 2)

noncomputable def Particles.groundEnergy {N : ℕ} (S : Particles N) : ℝ :=
  sInf (S.energy '' {ψ | S.IsState ψ})

/-- The Pauli principle for electrons, of which the first `up` have spin up and the rest spin down. -/
def Pauli {N : ℕ} (up : ℕ) (ψ : (Fin N → Space) → ℝ) : Prop :=
  ∀ i j : Fin N, i ≠ j → (i.val < up ↔ j.val < up) → ∀ x, ψ (x ∘ Equiv.swap i j) = -ψ x

/-- The Coulomb energy of electrons at `x`, among nuclei given as (charge, position). -/
noncomputable def coulomb {N : ℕ} (nuclei : List (ℝ × Space)) (x : Fin N → Space) : ℝ :=
  ∑ i, ((∑ j ∈ Finset.Iio i, 1 / ‖x i - x j‖) - (nuclei.map fun n => n.1 / ‖x i - n.2‖).sum)

/-- The Coulomb repulsion of the nuclei, with each pair counted once. -/
noncomputable def nuclearRepulsion : List (ℝ × Space) → ℝ
  | [] => 0
  | n :: rest => (rest.map fun m => n.1 * m.1 / ‖n.2 - m.2‖).sum + nuclearRepulsion rest

/-- `N` electrons, `up` of them with spin up, among fixed nuclei. -/
noncomputable def molecule (N up : ℕ) (nuclei : List (ℝ × Space)) : Particles N where
  mass _ := 1
  potential x := coulomb nuclei x + nuclearRepulsion nuclei
  Allowed := Pauli up

/-- The same particles, with a further condition on their wave function. -/
def Particles.restrict {N : ℕ} (S : Particles N) (P : ((Fin N → Space) → ℝ) → Prop) : Particles N :=
  { S with Allowed := fun ψ => S.Allowed ψ ∧ P ψ }

/-- The same particles, with `V` added to their potential energy. -/
def Particles.perturb {N : ℕ} (S : Particles N) (V : (Fin N → Space) → ℝ) : Particles N :=
  { S with potential := fun x => S.potential x + V x }

/-- The energy levels, by the min-max principle. They are counted from 0, with multiplicity. -/
noncomputable def Particles.level {N : ℕ} (S : Particles N) (k : ℕ) : ℝ :=
  sInf {E | ∃ ψ : Fin (k + 1) → (Fin N → Space) → ℝ, ∀ c : Fin (k + 1) → ℝ, ∑ a, c a ^ 2 = 1 →
    S.IsState (∑ a, c a • ψ a) ∧ S.energy (∑ a, c a • ψ a) ≤ E}

noncomputable def mean {N : ℕ} (f ψ : (Fin N → Space) → ℝ) : ℝ :=
  ∫ x, f x * ψ x ^ 2

/-- The value of `A` in the ground state, or its least value if there are several: the lower limit of
`A ψ` as the energy of `ψ` tends to the lowest. -/
noncomputable def Particles.groundValue {N : ℕ} (S : Particles N) (A : ((Fin N → Space) → ℝ) → ℝ) : ℝ :=
  sSup {a | ∃ ε > 0, ∀ ψ, S.IsState ψ → S.energy ψ ≤ S.groundEnergy + ε → a ≤ A ψ}

noncomputable def nuclei : List (ℝ × Space) :=
  [(3, !₂[-0.214, 0.031, -7.156]), (3, !₂[0.408, 1.023, -0.999]), (3, !₂[-0.02, -3.477, 3.231]),
   (3, !₂[-0.201, 2.384, 5.316]), (1, !₂[0.052, -0.018, 2.805]), (1, !₂[0.03, 0.135, -3.982])]

noncomputable def quantity : ℝ :=
  (molecule 12 6 nuclei).groundEnergy

def Claim (bound : ℝ) : Prop :=
  bound ≤ quantity
```

## Numerical facts

These assertions were checked in ball arithmetic. The proof assumes them, as the proposition `Facts` about exact real numbers, with their definitions in the namespace `Numerics`. A body of `...` stands for an array in the certificate.

```python
bits = 128

# ---------- general functions ----------
def hq(k: Nat, n: Nat, a: Real, x: Real, h0: Real, h1: Real) -> Real:
    return h1 if k == 0 else hq(k - 1, n + 1, a, x, h1, a * (x * h1 - n * h0))
def hp(a: Real, x: Real, n: Nat) -> Real:
    return 1 if n == 0 else 2 * a * x if n == 1 else hq(n - 1, 1, 2 * a, x, 1, 2 * a * x)
def ec(p: Real, X: Real, Y: Real, i: Nat, j: Nat, t: Nat) -> Real:
    return 0 if i + j < t else (1 if i == 0 else X * ec(p, X, Y, i - 1, j, t) + (0 if t == 0 else ec(p, X, Y, i - 1, j, t - 1) / (2 * p)) + (t + 1) * ec(p, X, Y, i - 1, j, t + 1)) if j == 0 else Y * ec(p, X, Y, i, j - 1, t) + (0 if t == 0 else ec(p, X, Y, i, j - 1, t - 1) / (2 * p)) + (t + 1) * ec(p, X, Y, i, j - 1, t + 1)
def rr(t: Nat, u: Nat, v: Nat, X: Real, Y: Real, Z: Real, f0: Real, f1: Real, f2: Real, f3: Real, f4: Real, f5: Real, f6: Real, f7: Real, f8: Real) -> Real:
    return ((f0 if v == 0 else Z * f1 if v == 1 else Z * rr(t, u, v - 1, X, Y, Z, f1, f2, f3, f4, f5, f6, f7, f8, f8) - (v - 1) * rr(t, u, v - 2, X, Y, Z, f1, f2, f3, f4, f5, f6, f7, f8, f8)) if u == 0 else Y * rr(t, u - 1, v, X, Y, Z, f1, f2, f3, f4, f5, f6, f7, f8, f8) if u == 1 else Y * rr(t, u - 1, v, X, Y, Z, f1, f2, f3, f4, f5, f6, f7, f8, f8) - (u - 1) * rr(t, u - 2, v, X, Y, Z, f1, f2, f3, f4, f5, f6, f7, f8, f8)) if t == 0 else X * rr(t - 1, u, v, X, Y, Z, f1, f2, f3, f4, f5, f6, f7, f8, f8) if t == 1 else X * rr(t - 1, u, v, X, Y, Z, f1, f2, f3, f4, f5, f6, f7, f8, f8) - (t - 1) * rr(t - 2, u, v, X, Y, Z, f1, f2, f3, f4, f5, f6, f7, f8, f8)
def bdn(k: Nat, n: Nat, x: Real, e: Real, top: Real) -> Real:
    return top if k == 0 else (x * bdn(k - 1, n + 1, x, e, top) + e) / (2 * n + 1)
def sn(t: Nat, x: Real) -> Real:
    return x if t % 2 == 0 else -x
def nuc(A: Nat, d: Nat) -> Real:
    return ((-0.214 if d == 0 else 0.031 if d == 1 else -7.156) if A == 0 else (0.408 if d == 0 else 1.023 if d == 1 else -0.999) if A == 1 else (-0.02 if d == 0 else -3.477 if d == 1 else 3.231) if A == 2 else (-0.201 if d == 0 else 2.384 if d == 1 else 5.316) if A == 3 else (0.052 if d == 0 else -0.018 if d == 1 else 2.805) if A == 4 else (0.03 if d == 0 else 0.135 if d == 1 else -3.982))
def chg(A: Nat) -> Real:
    return real(3) if A < 4 else real(1)
def nd2(A: Nat, B: Nat) -> Real:
    return ((nuc(A, 0) - nuc(B, 0)) ** 2 + (nuc(A, 1) - nuc(B, 1)) ** 2 + (nuc(A, 2) - nuc(B, 2)) ** 2)
enuc = sum(chg(B) * chg(A) / sqrt(nd2(B, A)) for A in range(6) for B in range(A))
def mo(h: Nat, d: Nat) -> Nat: ...
def hinv(t: Nat, u: Nat, v: Nat) -> Nat: ...
def hadd(h: Nat, k: Nat) -> Nat: ...
def nhm(L: Nat) -> Nat: ...
@table(165)
def deg(h: Nat) -> Nat:
    return mo(h, 0) + mo(h, 1) + mo(h, 2)
assert all(deg(h) <= L for L in range(9) for h in range(nhm(L))) #deg
assert all(hadd(h, k) < nhm(L + K) and all(mo(hadd(h, k), d) == mo(h, d) + mo(k, d) for d in range(3)) for L in range(5) for K in range(5) for h in range(nhm(L)) for k in range(nhm(K))) #hadd
unw = 1
def uwd(w: Nat) -> Real:
    return 0
# ---------- Gaussian basis u and its one-electron integrals ----------
def usz(k: Nat) -> Nat: ...
un = usz(0)
uns = usz(1)
ung = usz(2)
um = usz(3)
def ulal(s: Nat) -> Real: ...
def uce(s: Nat, d: Nat) -> Real: ...
def ush(i: Nat) -> Nat: ...
def upw(i: Nat, d: Nat) -> Nat: ...
def ugs(a: Nat) -> Nat: ...
def ugt(a: Nat) -> Nat: ...
def ugL(a: Nat) -> Nat: ...
def ufs(f: Nat) -> Nat: ...
def ufp(f: Nat) -> Nat: ...
def ufi(i: Nat, d: Nat) -> Nat: ...
@table(uns)
def ual(s: Nat) -> Real:
    return exp(ulal(s))
@table(un, un)
def ugr(i: Nat, j: Nat) -> Nat:
    return max(ush(i), ush(j)) * (max(ush(i), ush(j)) + 1) // 2 + min(ush(i), ush(j))
@table(uns, uns)
def ugp(s: Nat, t: Nat) -> Real:
    return ual(s) + ual(t)
@table(uns, uns, 3)
def ugP(s: Nat, t: Nat, d: Nat) -> Real:
    return (ual(s) * uce(s, d) + ual(t) * uce(t, d)) / (ual(s) + ual(t))
@table(uns, uns)
def ugk(s: Nat, t: Nat) -> Real:
    return exp(-(ual(s) * ual(t) / (ual(s) + ual(t))) * ((uce(s, 0) - uce(t, 0)) ** 2 + (uce(s, 1) - uce(t, 1)) ** 2 + (uce(s, 2) - uce(t, 2)) ** 2))
@table(ung)
def up(a: Nat) -> Real:
    return ugp(ugs(a), ugt(a))
@table(ung, 3)
def uP(a: Nat, d: Nat) -> Real:
    return ugP(ugs(a), ugt(a), d)
def unb(i: Nat, j: Nat, d: Nat) -> Nat:
    return upw(i, d) + upw(j, d) + 1
@table(un, un)
def unt(i: Nat, j: Nat) -> Nat:
    return unb(i, j, 0) * unb(i, j, 1) * unb(i, j, 2)
def ue2(i: Nat, j: Nat, d: Nat, t: Nat) -> Real:
    return ec(ugp(ush(i), ush(j)), ugP(ush(i), ush(j), d) - uce(ush(i), d), ugP(ush(i), ush(j), d) - uce(ush(j), d), upw(i, d), upw(j, d), t)
@table(un, un, usz(5))
def uEc(i: Nat, j: Nat, k: Nat) -> Real:
    return ugk(ush(i), ush(j)) * ue2(i, j, 0, k // unb(i, j, 2) // unb(i, j, 1)) * ue2(i, j, 1, k // unb(i, j, 2) % unb(i, j, 1)) * ue2(i, j, 2, k % unb(i, j, 2)) if k < unt(i, j) else 0
@table(un, un, usz(5))
def uhi(i: Nat, j: Nat, k: Nat) -> Nat:
    return hinv(k // unb(i, j, 2) // unb(i, j, 1), k // unb(i, j, 2) % unb(i, j, 1), k % unb(i, j, 2)) if k < unt(i, j) else 0
assert all(ugr(i, j) < ung and ((ugs(ugr(i, j)) == ush(i) and ugt(ugr(i, j)) == ush(j)) or (ugs(ugr(i, j)) == ush(j) and ugt(ugr(i, j)) == ush(i))) for i in range(un) for j in range(un)) #uh1
assert all(uhi(i, j, k) < nhm(ugL(ugr(i, j))) and mo(uhi(i, j, k), 0) == k // unb(i, j, 2) // unb(i, j, 1) and mo(uhi(i, j, k), 1) == k // unb(i, j, 2) % unb(i, j, 1) and mo(uhi(i, j, k), 2) == k % unb(i, j, 2) for i in range(un) for j in range(un) for k in range(unt(i, j))) #uh2
assert all(ugL(a) <= 6 for a in range(ung)) #uL6
assert all(ufs(ufi(i, d)) == ush(i) and ufp(ufi(i, d)) == upw(i, d) for i in range(un) for d in range(3)) #ufi
@table(ung, 6)
def ubx(a: Nat, A: Nat) -> Real:
    return up(a) * ((nuc(A, 0) - uP(a, 0)) ** 2 + (nuc(A, 1) - uP(a, 1)) ** 2 + (nuc(A, 2) - uP(a, 2)) ** 2)
@table(ung, 6)
def ubt(a: Nat, A: Nat) -> Real:
    return boys(8, ubx(a, A))
@table(ung, 6, 9)
def uFN(a: Nat, A: Nat, k: Nat) -> Real:
    return 2 * pi / up(a) * (2 * up(a)) ** k * bdn(8 - k, k, 2 * ubx(a, A), exp(-ubx(a, A)), ubt(a, A))
def uRN(a: Nat, A: Nat, t: Nat, u: Nat, v: Nat) -> Real:
    return rr(t, u, v, nuc(A, 0) - uP(a, 0), nuc(A, 1) - uP(a, 1), nuc(A, 2) - uP(a, 2), uFN(a, A, 0), uFN(a, A, 1), uFN(a, A, 2), uFN(a, A, 3), uFN(a, A, 4), uFN(a, A, 5), uFN(a, A, 6), uFN(a, A, 7), uFN(a, A, 8))
@table(6, ung, usz(6))
def uPV(A: Nat, a: Nat, h: Nat) -> Real:
    return uRN(a, A, mo(h, 0), mo(h, 1), mo(h, 2)) if h < nhm(ugL(a)) else 0
@table(6, un, un)
def uV(A: Nat, i: Nat, j: Nat) -> Real:
    return sum(uEc(i, j, k) * uPV(A, ugr(i, j), uhi(i, j, k)) for k in range(unt(i, j)))
# overlaps after convolution with Gaussians of widths uwd
@table(unw, uns, uns)
def ual2(w: Nat, s: Nat, t: Nat) -> Real:
    return ual(s) * ual(t) / (ual(s) + ual(t) + ual(s) * ual(t) * uwd(w))
@table(unw, uns, uns)
def upre(w: Nat, s: Nat, t: Nat) -> Real:
    return sqrt(pi / (ual(s) + ual(t) + ual(s) * ual(t) * uwd(w))) ** 3 * exp(-ual2(w, s, t) * ((uce(s, 0) - uce(t, 0)) ** 2 + (uce(s, 1) - uce(t, 1)) ** 2 + (uce(s, 2) - uce(t, 2)) ** 2))
@table(usz(4), 5)
def ue0(f: Nat, t: Nat) -> Real:
    return ec(ual(ufs(f)), 0, 0, ufp(f), 0, t)
@table(unw, usz(4), usz(4), 3, 3)
def ui1(w: Nat, f: Nat, g: Nat, d: Nat, k: Nat) -> Real:
    x = uce(ufs(f), d) - uce(ufs(g), d)
    return sum(sn(t, ue0(f, t)) * sum(ue0(g, u) * hp(ual2(w, ufs(f), ufs(g)), x, t + u + 2 * k) for u in range(ufp(g) + 1)) for t in range(ufp(f) + 1))
def ucv(w: Nat, k: Nat, i: Nat, j: Nat) -> Real:
    def x(r: Nat) -> Real:
        return ui1(w, ufi(i, 0), ufi(j, 0), 0, r)
    def y(r: Nat) -> Real:
        return ui1(w, ufi(i, 1), ufi(j, 1), 1, r)
    def z(r: Nat) -> Real:
        return ui1(w, ufi(i, 2), ufi(j, 2), 2, r)
    return upre(w, ush(i), ush(j)) * (x(0) * y(0) * z(0) if k == 0 else -0.5 * ((x(1) * y(0) + x(0) * y(1)) * z(0) + x(0) * y(0) * z(1)) if k == 1 else 0.25 * ((x(2) * y(0) + x(0) * y(2)) * z(0) + x(0) * y(0) * z(2)) + 0.5 * ((x(1) * y(0) + x(0) * y(1)) * z(1) + x(1) * y(1) * z(0)))
@table(un, un)
def uS(i: Nat, j: Nat) -> Real:
    return ucv(0, 0, i, j)
@table(un, un)
def uH(i: Nat, j: Nat) -> Real:
    return ucv(0, 1, i, j) - sum(chg(A) * uV(A, i, j) for A in range(6))
# Gram-Schmidt
def uraw(p: Nat, i: Nat) -> Real: ...
@table(um, un)
def urS(p: Nat, j: Nat) -> Real:
    return sum(uraw(p, i) * uS(j, i) for i in range(un))
@table(um, um)
def urG(p: Nat, q: Nat) -> Real:
    return sum(uraw(p, i) * urS(q, i) for i in range(un)) if q <= p else 0
@table(um, um)
def uUt(q: Nat, p: Nat) -> Real:
    return urG(p, q) - sum(uUt(k, p) * uUt(k, q) / uUt(k, k) for k in range(q)) if q <= p else 0
def uU(p: Nat, q: Nat) -> Real:
    return uUt(q, p)
@table(um, um)
def uLq(p: Nat, q: Nat) -> Real:
    return uU(p, q) / uU(q, q)
@table(um, um)
def uTi(p: Nat, q: Nat) -> Real:
    return (real(1) if p == q else real(0)) - sum(uLq(p, k) * uTi(k, q) for k in range(p))
@table(um, um)
def uTn(p: Nat, q: Nat) -> Real:
    return 1 / sqrt(uU(p, p)) * uTi(p, q)
@table(um, un)
def uX(p: Nat, i: Nat) -> Real:
    return sum(uTn(p, q) * uraw(q, i) for q in range(p + 1))
assert all(0 < uU(p, p) for p in range(um)) #upos
# ---------- upper bound: a product of strongly orthogonal geminals ----------
def uown(p: Nat) -> Nat: ...
def uc(p: Nat) -> Real: ...
@table(6)
def unr(i: Nat) -> Real:
    return sum((uc(p) if uown(p) == i else 0) ** 2 for p in range(um))
@table(6, um)
def uC(i: Nat, p: Nat) -> Real:
    return (uc(p) if uown(p) == i else 0) / sqrt(unr(i))
assert all(0 < unr(i) for i in range(6)) #unr
@table(un, un, 6)
def uCm(a: Nat, b: Nat, i: Nat) -> Real:
    return sum(uC(i, p) * (uX(p, a) * uX(p, b)) for p in range(um))
@table(un, un, 6)
def uDm(a: Nat, b: Nat, i: Nat) -> Real:
    return sum(uC(i, p) ** 2 * (uX(p, a) * uX(p, b)) for p in range(um))
@table(un, un)
def uDt(a: Nat, b: Nat) -> Real:
    return sum(uDm(a, b, i) for i in range(6))
@table(un, un, 6)
def uDo(a: Nat, b: Nat, i: Nat) -> Real:
    return uDt(a, b) - uDm(a, b, i)
@table(un, un, 6)
def uD4(a: Nat, b: Nat, i: Nat) -> Real:
    return 4 * uDo(a, b, i)
def uni(a: Nat) -> Nat: ...
assert all(uni(a) <= 6 and all(i < uni(a) or (uCm(a, b, i) == 0 and uDm(a, b, i) == 0) for b in range(un) for i in range(6)) for a in range(un)) #uz
def uGam(a: Nat, b: Nat, c: Nat, d: Nat) -> Real:
    return sum(uCm(a, c, i) * uCm(b, d, i) + uCm(a, d, i) * uCm(b, c, i) + uDm(a, b, i) * uD4(c, d, i) - uDm(a, c, i) * uDo(b, d, i) - uDm(a, d, i) * uDo(b, c, i) for i in range(uni(a)))
def unp(a: Nat) -> Nat: ...
def upa(a: Nat, x: Nat) -> Nat: ...
def upb(a: Nat, x: Nat) -> Nat: ...
def uwt(a: Nat, x: Nat) -> Nat: ...
assert all(ugL(a) < 5 and all(upa(a, x) < un and upb(a, x) < un and ugr(upa(a, x), upb(a, x)) == a for x in range(unp(a))) for a in range(ung)) #up1
assert all(sum(uwt(ugr(i, j), x) * ((1 if upa(ugr(i, j), x) == i and upb(ugr(i, j), x) == j else 0) + (1 if upb(ugr(i, j), x) == i and upa(ugr(i, j), x) == j else 0)) for x in range(unp(ugr(i, j)))) == 2 for i in range(un) for j in range(un)) #up2
@table(ung, 100, 12)
def uEw(a: Nat, x: Nat, k: Nat) -> Real:
    return uwt(a, x) * uEc(upa(a, x), upb(a, x), k)
def uQ(a: Nat, b: Nat) -> Real:
    al = up(a) * up(b) / (up(a) + up(b))
    X = uP(a, 0) - uP(b, 0)
    Y = uP(a, 1) - uP(b, 1)
    Z = uP(a, 2) - uP(b, 2)
    L = ugL(a) + ugL(b)
    s = al * (X ** 2 + Y ** 2 + Z ** 2)
    e = exp(-s)
    top = boys(L, s)
    c = (pi / sqrt(up(a) + up(b))) ** 3 * (2 / sqrt(pi) / al)
    @table(9)
    def F(k: Nat) -> Real:
        return c * (2 * al) ** k * bdn(L - k, k, 2 * s, e, top) if k <= L else 0
    @table(nhm(L))
    def R(h: Nat) -> Real:
        return rr(mo(h, 0), mo(h, 1), mo(h, 2), X, Y, Z, F(0), F(1), F(2), F(3), F(4), F(5), F(6), F(7), F(8))
    @table(unp(b), nhm(ugL(a)))
    def H(y: Nat, h: Nat) -> Real:
        i = upa(b, y)
        j = upb(b, y)
        return sn(deg(h), sum(uEw(b, y, k) * R(hadd(h, uhi(i, j, k))) for k in range(unt(i, j))))
    def W(x: Nat) -> Real:
        i = upa(a, x)
        j = upb(a, x)
        return sum(uGam(i, j, upa(b, y), upb(b, y)) * sum(uEw(a, x, k) * H(y, uhi(i, j, k)) for k in range(unt(i, j))) for y in range(unp(b)))
    return sum(W(x) for x in range(unp(a)))
@table(ung)
def uRow(a: Nat) -> Real:
    return uQ(a, a) + 2 * sum(uQ(a, b) for b in range(a))
assert show(2 * sum(uDt(a, b) * uH(a, b) for a in range(un) for b in range(un)) + sum(uRow(a) for a in range(ung)) / 2 + enuc) < -30.7744811 #up
# ---------- lower bound ----------
# Gaussian majorants of 1/(k^2/2+beta)
def par(k: Nat) -> Nat: ...
mn = par(0)
def mle(j: Nat) -> Real: ...
def mlc(v: Nat, j: Nat) -> Real: ...
def mlb(v: Nat) -> Real: ...
@table(mn)
def me(j: Nat) -> Real:
    return exp(mle(j))
@table(6, mn + 1)
def mc(v: Nat, j: Nat) -> Real:
    return exp(mlc(v, j))
@table(6)
def mb(v: Nat) -> Real:
    return exp(mlb(v))
@table(6, mn)
def mz(v: Nat, j: Nat) -> Real:
    return mc(v, j + 1) * sqrt(pi / me(j)) ** 3
def mg(i: Nat) -> Real:
    return (exp(i / 1000) - 1) / 100
assert all(1 <= mc(v, 0) * (mg(28000) / 2 + mb(v)) and all(1 <= (mc(v, 0) + sum(mz(v, j) * exp(-(1 / (4 * me(j))) * mg(i + 1)) for j in range(mn))) * (mg(i) / 2 + mb(v)) for i in range(28000)) for v in range(6)) #mult
lnw = mn + 1
def lwd(w: Nat) -> Real:
    return 0 if w == 0 else 1 / me(w - 1)
# 1/r = w + v, and K >= 1/v
wn = par(1)
kn = par(2)
def wla(j: Nat) -> Real: ...
def wlg(j: Nat) -> Real: ...
def kc(j: Nat) -> Real: ...
def kse(j: Nat) -> Real: ...
def rpar(j: Nat) -> Real: ...
wc = rpar(0)
rho = rpar(1)
@table(wn)
def wa(j: Nat) -> Real:
    return exp(wla(j))
@table(wn)
def wg(j: Nat) -> Real:
    return exp(wlg(j))
@table(kn)
def ke(j: Nat) -> Real:
    return abs(kse(j))
def mfl(A: Nat) -> Real: ...
@table(6)
def mfq(A: Nat) -> Real:
    return exp(mfl(A))
def wf(s: Real) -> Real:
    return sum(wa(j) * exp(-wg(j) * s) for j in range(wn))
def kg(i: Nat) -> Real:
    return (exp(i / 30000) - 1) / 10000
def kdiff(s: Real, t: Real) -> Real:
    @table(kn)
    def e(j: Nat) -> Real:
        return kc(j) * exp(-ke(j) * s)
    return sum(e(j) for j in range(kn)) - abs(sum(e(j) * ke(j) for j in range(kn))) * (t - s) - sum(abs(e(j)) * ke(j) ** 2 for j in range(kn)) * (t - s) ** 2
def klo(s: Real, t: Real) -> Real:
    return max(kdiff(s, t), 0) * (1 / sqrt(t) - wf(s) + wc)
assert all(1 <= klo(kg(i), kg(i + 1)) for i in range(par(3))) #ker1
assert 1 <= max(sum(kc(j) if ke(j) == 0 else -abs(kc(j)) * exp(-ke(j) * kg(par(3))) for j in range(kn)), 0) * (wc - wf(kg(par(3)))) #ker2
# ---------- Gaussian basis l and its one-electron integrals ----------
def lsz(k: Nat) -> Nat: ...
ln = lsz(0)
lns = lsz(1)
lng = lsz(2)
lm = lsz(3)
def llal(s: Nat) -> Real: ...
def lce(s: Nat, d: Nat) -> Real: ...
def lsh(i: Nat) -> Nat: ...
def lpw(i: Nat, d: Nat) -> Nat: ...
def lgs(a: Nat) -> Nat: ...
def lgt(a: Nat) -> Nat: ...
def lgL(a: Nat) -> Nat: ...
def lfs(f: Nat) -> Nat: ...
def lfp(f: Nat) -> Nat: ...
def lfi(i: Nat, d: Nat) -> Nat: ...
@table(lns)
def lal(s: Nat) -> Real:
    return exp(llal(s))
@table(ln, ln)
def lgr(i: Nat, j: Nat) -> Nat:
    return max(lsh(i), lsh(j)) * (max(lsh(i), lsh(j)) + 1) // 2 + min(lsh(i), lsh(j))
@table(lns, lns)
def lgp(s: Nat, t: Nat) -> Real:
    return lal(s) + lal(t)
@table(lns, lns, 3)
def lgP(s: Nat, t: Nat, d: Nat) -> Real:
    return (lal(s) * lce(s, d) + lal(t) * lce(t, d)) / (lal(s) + lal(t))
@table(lns, lns)
def lgk(s: Nat, t: Nat) -> Real:
    return exp(-(lal(s) * lal(t) / (lal(s) + lal(t))) * ((lce(s, 0) - lce(t, 0)) ** 2 + (lce(s, 1) - lce(t, 1)) ** 2 + (lce(s, 2) - lce(t, 2)) ** 2))
@table(lng)
def lp(a: Nat) -> Real:
    return lgp(lgs(a), lgt(a))
@table(lng, 3)
def lP(a: Nat, d: Nat) -> Real:
    return lgP(lgs(a), lgt(a), d)
def lnb(i: Nat, j: Nat, d: Nat) -> Nat:
    return lpw(i, d) + lpw(j, d) + 1
@table(ln, ln)
def lnt(i: Nat, j: Nat) -> Nat:
    return lnb(i, j, 0) * lnb(i, j, 1) * lnb(i, j, 2)
def le2(i: Nat, j: Nat, d: Nat, t: Nat) -> Real:
    return ec(lgp(lsh(i), lsh(j)), lgP(lsh(i), lsh(j), d) - lce(lsh(i), d), lgP(lsh(i), lsh(j), d) - lce(lsh(j), d), lpw(i, d), lpw(j, d), t)
@table(ln, ln, lsz(5))
def lEc(i: Nat, j: Nat, k: Nat) -> Real:
    return lgk(lsh(i), lsh(j)) * le2(i, j, 0, k // lnb(i, j, 2) // lnb(i, j, 1)) * le2(i, j, 1, k // lnb(i, j, 2) % lnb(i, j, 1)) * le2(i, j, 2, k % lnb(i, j, 2)) if k < lnt(i, j) else 0
@table(ln, ln, lsz(5))
def lhi(i: Nat, j: Nat, k: Nat) -> Nat:
    return hinv(k // lnb(i, j, 2) // lnb(i, j, 1), k // lnb(i, j, 2) % lnb(i, j, 1), k % lnb(i, j, 2)) if k < lnt(i, j) else 0
assert all(lgr(i, j) < lng and ((lgs(lgr(i, j)) == lsh(i) and lgt(lgr(i, j)) == lsh(j)) or (lgs(lgr(i, j)) == lsh(j) and lgt(lgr(i, j)) == lsh(i))) for i in range(ln) for j in range(ln)) #lh1
assert all(lhi(i, j, k) < nhm(lgL(lgr(i, j))) and mo(lhi(i, j, k), 0) == k // lnb(i, j, 2) // lnb(i, j, 1) and mo(lhi(i, j, k), 1) == k // lnb(i, j, 2) % lnb(i, j, 1) and mo(lhi(i, j, k), 2) == k % lnb(i, j, 2) for i in range(ln) for j in range(ln) for k in range(lnt(i, j))) #lh2
assert all(lgL(a) <= 6 for a in range(lng)) #lL6
assert all(lfs(lfi(i, d)) == lsh(i) and lfp(lfi(i, d)) == lpw(i, d) for i in range(ln) for d in range(3)) #lfi
@table(lng, 6)
def lbx(a: Nat, A: Nat) -> Real:
    return lp(a) * ((nuc(A, 0) - lP(a, 0)) ** 2 + (nuc(A, 1) - lP(a, 1)) ** 2 + (nuc(A, 2) - lP(a, 2)) ** 2)
@table(lng, 6)
def lbt(a: Nat, A: Nat) -> Real:
    return boys(8, lbx(a, A))
@table(lng, 6, 9)
def lFN(a: Nat, A: Nat, k: Nat) -> Real:
    return 2 * pi / lp(a) * (2 * lp(a)) ** k * bdn(8 - k, k, 2 * lbx(a, A), exp(-lbx(a, A)), lbt(a, A))
def lRN(a: Nat, A: Nat, t: Nat, u: Nat, v: Nat) -> Real:
    return rr(t, u, v, nuc(A, 0) - lP(a, 0), nuc(A, 1) - lP(a, 1), nuc(A, 2) - lP(a, 2), lFN(a, A, 0), lFN(a, A, 1), lFN(a, A, 2), lFN(a, A, 3), lFN(a, A, 4), lFN(a, A, 5), lFN(a, A, 6), lFN(a, A, 7), lFN(a, A, 8))
@table(6, lng, lsz(6))
def lPV(A: Nat, a: Nat, h: Nat) -> Real:
    return lRN(a, A, mo(h, 0), mo(h, 1), mo(h, 2)) if h < nhm(lgL(a)) else 0
@table(6, ln, ln)
def lV(A: Nat, i: Nat, j: Nat) -> Real:
    return sum(lEc(i, j, k) * lPV(A, lgr(i, j), lhi(i, j, k)) for k in range(lnt(i, j)))
# overlaps after convolution with Gaussians of widths lwd
@table(lnw, lns, lns)
def lal2(w: Nat, s: Nat, t: Nat) -> Real:
    return lal(s) * lal(t) / (lal(s) + lal(t) + lal(s) * lal(t) * lwd(w))
@table(lnw, lns, lns)
def lpre(w: Nat, s: Nat, t: Nat) -> Real:
    return sqrt(pi / (lal(s) + lal(t) + lal(s) * lal(t) * lwd(w))) ** 3 * exp(-lal2(w, s, t) * ((lce(s, 0) - lce(t, 0)) ** 2 + (lce(s, 1) - lce(t, 1)) ** 2 + (lce(s, 2) - lce(t, 2)) ** 2))
@table(lsz(4), 5)
def le0(f: Nat, t: Nat) -> Real:
    return ec(lal(lfs(f)), 0, 0, lfp(f), 0, t)
@table(lnw, lsz(4), lsz(4), 3, 3)
def li1(w: Nat, f: Nat, g: Nat, d: Nat, k: Nat) -> Real:
    x = lce(lfs(f), d) - lce(lfs(g), d)
    return sum(sn(t, le0(f, t)) * sum(le0(g, u) * hp(lal2(w, lfs(f), lfs(g)), x, t + u + 2 * k) for u in range(lfp(g) + 1)) for t in range(lfp(f) + 1))
def lcv(w: Nat, k: Nat, i: Nat, j: Nat) -> Real:
    def x(r: Nat) -> Real:
        return li1(w, lfi(i, 0), lfi(j, 0), 0, r)
    def y(r: Nat) -> Real:
        return li1(w, lfi(i, 1), lfi(j, 1), 1, r)
    def z(r: Nat) -> Real:
        return li1(w, lfi(i, 2), lfi(j, 2), 2, r)
    return lpre(w, lsh(i), lsh(j)) * (x(0) * y(0) * z(0) if k == 0 else -0.5 * ((x(1) * y(0) + x(0) * y(1)) * z(0) + x(0) * y(0) * z(1)) if k == 1 else 0.25 * ((x(2) * y(0) + x(0) * y(2)) * z(0) + x(0) * y(0) * z(2)) + 0.5 * ((x(1) * y(0) + x(0) * y(1)) * z(1) + x(1) * y(1) * z(0)))
@table(ln, ln)
def lS(i: Nat, j: Nat) -> Real:
    return lcv(0, 0, i, j)
@table(ln, ln)
def lH(i: Nat, j: Nat) -> Real:
    return lcv(0, 1, i, j) - sum(chg(A) * lV(A, i, j) for A in range(6))
# Gram-Schmidt
def lraw(p: Nat, i: Nat) -> Real: ...
@table(lm, ln)
def lrS(p: Nat, j: Nat) -> Real:
    return sum(lraw(p, i) * lS(j, i) for i in range(ln))
@table(lm, lm)
def lrG(p: Nat, q: Nat) -> Real:
    return sum(lraw(p, i) * lrS(q, i) for i in range(ln)) if q <= p else 0
@table(lm, lm)
def lUt(q: Nat, p: Nat) -> Real:
    return lrG(p, q) - sum(lUt(k, p) * lUt(k, q) / lUt(k, k) for k in range(q)) if q <= p else 0
def lU(p: Nat, q: Nat) -> Real:
    return lUt(q, p)
@table(lm, lm)
def lLq(p: Nat, q: Nat) -> Real:
    return lU(p, q) / lU(q, q)
@table(lm, lm)
def lTi(p: Nat, q: Nat) -> Real:
    return (real(1) if p == q else real(0)) - sum(lLq(p, k) * lTi(k, q) for k in range(p))
@table(lm, lm)
def lTn(p: Nat, q: Nat) -> Real:
    return 1 / sqrt(lU(p, p)) * lTi(p, q)
@table(lm, ln)
def lX(p: Nat, i: Nat) -> Real:
    return sum(lTn(p, q) * lraw(q, i) for q in range(p + 1))
assert all(0 < lU(p, p) for p in range(lm)) #lpos
# ---------- one-electron lower bound ----------
lM = par(4)
mv = par(5)
bK = par(6)
assert lm == 6 + mv and lM <= lm and lM <= ln and 6 <= lM #dims
assert all(i < lM or lX(p, i) == 0 for p in range(lM) for i in range(ln)) #xz
@table(lm, ln)
def lO(p: Nat, j: Nat) -> Real:
    return sum(lX(p, i) * lS(j, i) for i in range(ln))
def xraw(q: Nat, i: Nat) -> Real: ...
@table(lm, lm)
def xov(q: Nat, p: Nat) -> Real:
    return sum(xraw(q, i) * lO(p, i) for i in range(ln))
@table(lm, ln)
def xq(q: Nat, i: Nat) -> Real:
    return xraw(q, i) - sum(xov(q, p) * lX(p, i) for p in range(lm))
@table(lm, ln)
def xi(q: Nat, i: Nat) -> Real:
    return lX(q, i) + xq(q, i)
def rn(t: Nat) -> Nat:
    return 1 if t == 0 else wn if t == 1 else wn * wn
@table(3, wn * wn)
def rc(t: Nat, j: Nat) -> Real:
    return 1 if t == 0 else wa(j % wn) if t == 1 else wa(j // wn) * wa(j % wn)
@table(3, wn * wn)
def re(t: Nat, j: Nat) -> Real:
    return 0 if t == 0 else wg(j % wn) if t == 1 else wg(j // wn) + wg(j % wn)
@table(lng, 6)
def rs(a: Nat, A: Nat) -> Real:
    return ((nuc(A, 0) - lP(a, 0)) ** 2 + (nuc(A, 1) - lP(a, 1)) ** 2 + (nuc(A, 2) - lP(a, 2)) ** 2)
@table(lng, 6, 3, wn * wn)
def rb(a: Nat, A: Nat, t: Nat, j: Nat) -> Real:
    return boys(lgL(a) + 2, lp(a) ** 2 / (lp(a) + re(t, j)) * rs(a, A)) if j < rn(t) else 0
def rf(p: Real, g: Real, s: Real, top: Real, L: Nat, n: Nat) -> Real:
    a0 = p * g / (p + g)
    a1 = p ** 2 / (p + g)
    e = exp(-(a1 * s))
    return 2 * pi / (p + g) * exp(-a0 * s) * sum((2 * a1) ** k * (2 * a0) ** (n - k) * choose(n, k) * bdn(L - k, k, 2 * (a1 * s), e, top) for k in range(n + 1))
@table(lng, 6, 3, 9)
def rF(a: Nat, A: Nat, t: Nat, n: Nat) -> Real:
    return sum(rc(t, j) * rf(lp(a), re(t, j), rs(a, A), rb(a, A, t, j), lgL(a) + 2, n) for j in range(rn(t))) if n <= lgL(a) + 2 else 0
def sq2(p: Real, X: Real, t: Nat, r2: Real, r1: Real, r0: Real, s1: Real, s2: Real) -> Real:
    return r2 / (4 * p ** 2) + X / p * r1 + (X ** 2 + (2 * real(t) + 1) / (2 * p)) * r0 + 2 * X * t * s1 + real(t) * (t - 1) * s2
def rP0(w: Nat, A: Nat, a: Nat, t: Nat, u: Nat, v: Nat) -> Real:
    X = nuc(A, 0) - lP(a, 0)
    Y = nuc(A, 1) - lP(a, 1)
    Z = nuc(A, 2) - lP(a, 2)
    def R(i: Nat, j: Nat, k: Nat) -> Real:
        return rr(i, j, k, X, Y, Z, rF(a, A, w, 0), rF(a, A, w, 1), rF(a, A, w, 2), rF(a, A, w, 3), rF(a, A, w, 4), rF(a, A, w, 5), rF(a, A, w, 6), rF(a, A, w, 7), rF(a, A, w, 8))
    r = R(t, u, v)
    return sq2(lp(a), lP(a, 0) - nuc(A, 0), t, R(t + 2, u, v), R(t + 1, u, v), r, R(t - 1, u, v), R(t - 2, u, v)) + sq2(lp(a), lP(a, 1) - nuc(A, 1), u, R(t, u + 2, v), R(t, u + 1, v), r, R(t, u - 1, v), R(t, u - 2, v)) + sq2(lp(a), lP(a, 2) - nuc(A, 2), v, R(t, u, v + 2), R(t, u, v + 1), r, R(t, u, v - 1), R(t, u, v - 2))
@table(lng, 3, 6, lsz(6))
def rP(a: Nat, t: Nat, A: Nat, h: Nat) -> Real:
    return rP0(t, A, a, mo(h, 0), mo(h, 1), mo(h, 2)) if h < nhm(lgL(a)) else 0
def rM(t: Nat, A: Nat, i: Nat, j: Nat) -> Real:
    return sum(lEc(i, j, k) * rP(lgr(i, j), t, A, lhi(i, j, k)) for k in range(lnt(i, j)))
@table(6, lng, lsz(6))
def wP(A: Nat, a: Nat, h: Nat) -> Real:
    return sum(wa(j) * (sqrt(pi / (wg(j) + lp(a))) ** 3 * exp(-(wg(j) * lp(a) / (wg(j) + lp(a))) * rs(a, A)) * (hp(wg(j) * lp(a) / (wg(j) + lp(a)), nuc(A, 0) - lP(a, 0), mo(h, 0)) * hp(wg(j) * lp(a) / (wg(j) + lp(a)), nuc(A, 1) - lP(a, 1), mo(h, 1)) * hp(wg(j) * lp(a) / (wg(j) + lp(a)), nuc(A, 2) - lP(a, 2), mo(h, 2)))) for j in range(wn)) if h < nhm(lgL(a)) else 0
@table(6, ln, ln)
def wM(A: Nat, i: Nat, j: Nat) -> Real:
    return sum(lEc(i, j, k) * wP(A, lgr(i, j), lhi(i, j, k)) for k in range(lnt(i, j)))
def mM(v: Nat, k: Nat, i: Nat, j: Nat) -> Real:
    return mc(v, 0) * lcv(0, k, i, j) + sum(mz(v, w) * lcv(w + 1, k, i, j) for w in range(mn))
# the leading Taylor terms of w, and the commutator terms
def fm(k: Nat) -> Nat: ...
def fn(k: Nat, d: Nat) -> Nat: ...
assert all(fm(k) < wn and all(fm(k) != fm(j) or fn(k, 0) != fn(j, 0) or fn(k, 1) != fn(j, 1) or fn(k, 2) != fn(j, 2) for j in range(k)) for k in range(bK)) #fk
@table(bK)
def fcf(k: Nat) -> Real:
    return sqrt(wa(fm(k)) * (((2 * wg(fm(k))) ** fn(k, 0) / factorial(fn(k, 0))) * ((2 * wg(fm(k))) ** fn(k, 1) / factorial(fn(k, 1))) * ((2 * wg(fm(k))) ** fn(k, 2) / factorial(fn(k, 2)))))
def fg(s: Nat, m: Nat) -> Real:
    return wg(m) if s == 0 else 2 * wg(m)
@table(2, wn, 13, 13)
def fe(s: Nat, m: Nat, n: Nat, u: Nat) -> Real:
    return sn(u, ec(fg(s, m), 0, 0, n, 0, u))
@table(lng, 2, wn)
def fa(a: Nat, s: Nat, m: Nat) -> Real:
    return sqrt(pi / (fg(s, m) + lp(a))) ** 3 * exp(-(fg(s, m) * lp(a) / (fg(s, m) + lp(a))) * ((0 - lP(a, 0)) ** 2 + (0 - lP(a, 1)) ** 2 + (0 - lP(a, 2)) ** 2))
@table(lng, 2, wn, 3, 19)
def fh(a: Nat, s: Nat, m: Nat, d: Nat, r: Nat) -> Real:
    return hp(fg(s, m) * lp(a) / (fg(s, m) + lp(a)), 0 - lP(a, d), r)
def fv(a: Nat, s: Nat, m: Nat, d: Nat, n: Nat, t: Nat) -> Real:
    return fh(a, s, m, d, t) if n == 0 else sum(fe(s, m, n, u) * fh(a, s, m, d, u + t) for u in range(n + 1))
pg = par(7)
@table(lng, wn, 3, 7, 7)
def fv0(a: Nat, m: Nat, d: Nat, n: Nat, t: Nat) -> Real:
    return fv(a, 0, m, d, n, t)
@table(pg, wn, 3, 7, 7)
def fv1(a: Nat, m: Nat, d: Nat, n: Nat, t: Nat) -> Real:
    return fv(a, 1, m, d, 2 * n, t)
@table(bK, ln, lM)
def fM0(k: Nat, i: Nat, j: Nat) -> Real:
    return fa(lgr(i, j), 0, fm(k)) * sum(lEc(i, j, t) * (fv0(lgr(i, j), fm(k), 0, fn(k, 0), mo(lhi(i, j, t), 0)) * fv0(lgr(i, j), fm(k), 1, fn(k, 1), mo(lhi(i, j, t), 1)) * fv0(lgr(i, j), fm(k), 2, fn(k, 2), mo(lhi(i, j, t), 2))) for t in range(lnt(i, j)))
@table(bK, lM, lM)
def fM1(k: Nat, i: Nat, j: Nat) -> Real:
    return fa(lgr(i, j), 1, fm(k)) * sum(lEc(i, j, t) * (fv1(lgr(i, j), fm(k), 0, fn(k, 0), mo(lhi(i, j, t), 0)) * fv1(lgr(i, j), fm(k), 1, fn(k, 1), mo(lhi(i, j, t), 1)) * fv1(lgr(i, j), fm(k), 2, fn(k, 2), mo(lhi(i, j, t), 2))) for t in range(lnt(i, j)))
def bed(k: Nat, i: Nat, p: Nat) -> Real: ...
def bs(k: Nat, t: Nat, i: Nat) -> Real: ...
def blw(k: Nat, t: Nat) -> Real: ...
@table(bK, 6, lm)
def be(k: Nat, i: Nat, p: Nat) -> Real:
    return bed(k, i, p) if 6 <= p and p < lM else 0
@table(bK, 12, lm)
def bg(k: Nat, t: Nat, p: Nat) -> Real:
    return be(k, t, p) if t < 6 else real(1) if p == t - 6 else real(0)
@table(bK, 12, lm)
def bl(k: Nat, t: Nat, p: Nat) -> Real:
    return (real(1) if p == t else real(0)) if t < 6 else -be(k, t - 6, p)
@table(bK, 12, lM)
def bga(k: Nat, t: Nat, i: Nat) -> Real:
    return sum(bg(k, t, p) * lX(p, i) for p in range(lM))
@table(bK, 12, ln)
def bFg(k: Nat, t: Nat, i: Nat) -> Real:
    return fcf(k) * sum(bga(k, t, j) * fM0(k, i, j) for j in range(lM))
@table(bK, 12)
def be2(k: Nat, t: Nat) -> Real:
    return fcf(k) ** 2 * sum(bga(k, t, i) * sum(bga(k, t, j) * fM1(k, i, j) for j in range(lM)) for i in range(lM)) - 2 * sum(bs(k, t, i) * bFg(k, t, i) for i in range(ln)) + sum(bs(k, t, i) * (bs(k, t, i) * lS(i, i) + 2 * sum(bs(k, t, j) * lS(i, j) for j in range(i))) for i in range(ln))
@table(bK, 12, 12)
def bgg(k: Nat, t: Nat, u: Nat) -> Real:
    return sum(bg(k, t, p) * bg(k, u, p) for p in range(lm))
@table(lm, bK, 12)
def bv(q: Nat, k: Nat, t: Nat) -> Real:
    return sum(xi(q, i) * bFg(k, t, i) for i in range(ln)) - be2(k, t) / exp(blw(k, t)) / 4 * bl(k, t, q) - 1 / 2 * sum(bgg(k, t, u) * bl(k, u, q) for u in range(12))
bB = sum(exp(blw(k, t)) for k in range(bK) for t in range(12))
# residuals
def lle(A: Nat) -> Real: ...
def sA(A: Nat, q: Nat, i: Nat) -> Real: ...
def sy(q: Nat, p: Nat) -> Real: ...
@table(7)
def ep(A: Nat) -> Real:
    return exp(lle(A))
@table(7, lm, ln)
def sS(A: Nat, q: Nat, i: Nat) -> Real:
    return sA(A, q, i) if A < 6 else sum(sA(B, q, i) for B in range(6)) + rho * xi(q, i) + sum(sy(q, p) * lX(p, i) for p in range(lm)) - 1 / 2 * sum(bl(k, t, q) * bs(k, t, i) for k in range(bK) for t in range(12))
@table(7, ln, ln)
def B0(A: Nat, i: Nat, j: Nat) -> Real:
    return rM(0, A, i, j) if A < 6 else mM(3, 0, i, j)
@table(7, ln, ln)
def B1(A: Nat, i: Nat, j: Nat) -> Real:
    return chg(A) * lS(i, j) - mfq(A) * rM(1, A, i, j) if A < 6 else mM(3, 1, i, j)
def B2(A: Nat, i: Nat, j: Nat) -> Real:
    return chg(A) ** 2 * lV(A, i, j) - 2 * mfq(A) * chg(A) * wM(A, i, j) + mfq(A) ** 2 * rM(2, A, i, j) if A < 6 else mM(3, 2, i, j)
@table(ln, ln)
def Hm(i: Nat, j: Nat) -> Real:
    return lH(i, j) + sum(mfq(A) * wM(A, i, j) for A in range(6)) - rho * lS(i, j) - sum(1 / ep(A) * B2(A, i, j) for A in range(7))
@table(lm, ln)
def Hx(q: Nat, i: Nat) -> Real:
    return sum(xi(q, j) * Hm(i, j) for j in range(ln))
@table(7, lm, ln)
def Bx(A: Nat, q: Nat, i: Nat) -> Real:
    return 2 * sum(xi(q, j) * B1(A, i, j) for j in range(ln)) - (sS(A, q, i) * B0(A, i, i) + 2 * sum(sS(A, q, j) * B0(A, i, j) for j in range(i)))
@table(lm, lm)
def hh(p: Nat, q: Nat) -> Real:
    return sum(xi(p, i) * Hx(q, i) for i in range(ln)) + sum(1 / ep(A) * sum(sS(A, p, i) * Bx(A, q, i) for i in range(ln)) for A in range(7)) + sum(bl(k, t, p) * bv(q, k, t) for k in range(bK) for t in range(12)) + (rho if p == q else 0)
@table(lm, lm)
def hs(p: Nat, q: Nat) -> Real:
    return (hh(p, q) + hh(q, p)) / 2
@table(lm, ln)
def xS(q: Nat, i: Nat) -> Real:
    return sum(xq(q, j) * lS(i, j) for j in range(ln))
@table(lm, lm)
def Rq(p: Nat, q: Nat) -> Real:
    return sum(xq(p, i) * xS(q, i) for i in range(ln))
def ro(i: Nat) -> Real: ...
@table(mv, mv)
def Rv(a: Nat, b: Nat) -> Real:
    return 0.65 * (Rq(6 + a, 6 + b) + Rq(6 + b, 6 + a)) + (0.000001 if a == b else 0)
assert psd(6 + mv, lambda p, q: ((ro(p) if p == q else 0) if p < 6 or q < 6 else Rv(p - 6, q - 6)) - Rq(p, q)) #Rq
# ---------- crude bounds on the complement of the basis, from boxes ----------
def cN(v: Nat, k: Nat) -> Nat: ...
def cR(v: Nat, k: Nat) -> Real: ...
def clr(v: Nat, A: Nat) -> Real: ...
def cut(v: Nat, d: Nat, p: Nat) -> Real: ...
def clo(v: Nat, k: Nat, d: Nat) -> Nat: ...
def chi(v: Nat, k: Nat, d: Nat) -> Nat: ...
def cnd(v: Nat, k: Nat, f: Nat) -> Nat: ...
def cY(v: Nat, r: Nat, p: Nat) -> Real: ...
def ca(v: Nat, k: Nat, d: Nat) -> Real:
    return cut(v, d, clo(v, k, d))
def cb(v: Nat, k: Nat, d: Nat) -> Real:
    return cut(v, d, chi(v, k, d))
assert all(ca(v, k, d) < cb(v, k, d) for v in range(1) for k in range(cN(v, 1) + 1) for d in range(3)) #cbox
assert all((cnd(v, k, 0) == k and cnd(v, k, 1) == k + 1) or (cnd(v, k, 2) < k and cnd(v, k, 3) < k and cnd(v, k, 4) < 3 and cnd(v, cnd(v, k, 2), 0) == cnd(v, k, 0) and cnd(v, cnd(v, k, 3), 1) == cnd(v, k, 1) and cnd(v, cnd(v, k, 2), 1) == cnd(v, cnd(v, k, 3), 0) and all(clo(v, cnd(v, k, 2), d) == clo(v, k, d) and chi(v, cnd(v, k, 3), d) == chi(v, k, d) and (chi(v, cnd(v, k, 2), d) == clo(v, cnd(v, k, 3), d) if d == cnd(v, k, 4) else chi(v, cnd(v, k, 2), d) == chi(v, k, d) and clo(v, cnd(v, k, 3), d) == clo(v, k, d)) for d in range(3))) for v in range(1) for k in range(cN(v, 1) + 1)) #ctree
assert all(cnd(v, cN(v, 1), 0) == 0 and cnd(v, cN(v, 1), 1) == cN(v, 0) and cN(v, 0) <= cN(v, 1) + 1 and 0 < cN(v, 2) and 0 < cR(v, 1) and 0 < cR(v, 2) and sum((chg(A) + ep(A)) * (1 / 190) for A in range(6)) <= cR(v, 0) and all(ca(v, cN(v, 1), d) + 190 <= nuc(A, d) and nuc(A, d) + 190 <= cb(v, cN(v, 1), d) for A in range(6) for d in range(3)) for v in range(1)) #croot
@table(1, par(8))
def cL(v: Nat, k: Nat) -> Real:
    return max(max(cb(v, k, 0) - ca(v, k, 0), cb(v, k, 1) - ca(v, k, 1)), cb(v, k, 2) - ca(v, k, 2))
def csub(a: Real, b: Real, n: Nat, i: Nat) -> Real:
    return a + (b - a) * i / n
def cU(Z: Real, r2: Real, s0: Real, s1: Real, w0: Real, w1: Real) -> Real:
    def u(s: Real) -> Real:
        return Z / sqrt(s) + w1 * (s - s0)
    return max(u(max(s0, r2)), u(max(s1, r2))) - w0
def ckap0(v: Nat, b: Nat) -> Real:
    n = cN(v, 2)
    La = cR(v, 1) / 2 / (cL(v, b) / 3.14) ** 2
    def x(A: Nat, d: Nat, i: Nat) -> Real:
        return csub(ca(v, b, d), cb(v, b, d), n, i) - nuc(A, d)
    @table(6, 3, n)
    def lo(A: Nat, d: Nat, i: Nat) -> Real:
        return max(max(x(A, d, i), -x(A, d, i + 1)), 0) ** 2
    @table(6, 3, n)
    def hi(A: Nat, d: Nat, i: Nat) -> Real:
        return max(-x(A, d, i), x(A, d, i + 1)) ** 2
    @table(6, 3, n, wn)
    def e(A: Nat, d: Nat, i: Nat, m: Nat) -> Real:
        return exp(-wg(m) * lo(A, d, i))
    @table(6, n, n, wn)
    def e2(A: Nat, i: Nat, j: Nat, m: Nat) -> Real:
        return mfq(A) * wa(m) * e(A, 0, i, m) * e(A, 1, j, m)
    @table(6)
    def r2(A: Nat) -> Real:
        return exp(clr(v, A)) ** 2
    @table(n, n, n)
    def D(i: Nat, j: Nat, k: Nat) -> Real:
        return La + cR(v, 0) - sum(cU(chg(A) + ep(A), r2(A), lo(A, 0, i) + lo(A, 1, j) + lo(A, 2, k), hi(A, 0, i) + hi(A, 1, j) + hi(A, 2, k), sum(e2(A, i, j, m) * e(A, 2, k, m) for m in range(wn)), sum(e2(A, i, j, m) * e(A, 2, k, m) * wg(m) for m in range(wn))) for A in range(6))
    return max((La - real(n) ** 3 / sum(1 / D(i, j, k) for i in range(n) for j in range(n) for k in range(n))) / ((cb(v, b, 0) - ca(v, b, 0)) * (cb(v, b, 1) - ca(v, b, 1)) * (cb(v, b, 2) - ca(v, b, 2))), 0.000000000001) if sum((0 if 0 < D(i, j, k) else 1) for i in range(n) for j in range(n) for k in range(n)) == 0 else 0
@table(1, par(8))
def ckap(v: Nat, b: Nat) -> Real:
    return ckap0(v, b) if b < cN(v, 0) else 0
assert all(0 < ckap(v, b) for v in range(1) for b in range(cN(v, 0))) #ckap
def ep1(a: Real, x: Real) -> Real:
    return sqrt(pi) / 2 / sqrt(a) * erf(sqrt(a) * x)
@table(1, 3, par(9), par(9), lnw)
def cPh(v: Nat, d: Nat, p: Nat, q: Nat, w: Nat) -> Real:
    x = cut(v, d, p) - cut(v, d, q)
    return abs(x) / 2 if w == 0 else x * ep1(me(w - 1), x) + exp(-me(w - 1) * x ** 2) / (2 * me(w - 1))
def cbb(v: Nat, i: Nat, j: Nat, w: Nat, d: Nat) -> Real:
    return cPh(v, d, chi(v, i, d), clo(v, j, d), w) - cPh(v, d, chi(v, i, d), chi(v, j, d), w) - (cPh(v, d, clo(v, i, d), clo(v, j, d), w) - cPh(v, d, clo(v, i, d), chi(v, j, d), w))
def cpr(a: Real, x: Real, f: Nat) -> Real:
    return sum(le0(f, t) * (ep1(a, x) if t == 0 else -(hp(a, x, t - 1) * exp(-a * x ** 2))) for t in range(lfp(f) + 1))
@table(1, 3, par(9), lsz(4), lnw)
def cPs(v: Nat, d: Nat, p: Nat, f: Nat, w: Nat) -> Real:
    x = cut(v, d, p) - lce(lfs(f), d)
    a = lal(lfs(f))
    return cpr(a, x, f) if w == 0 else sqrt(pi / (me(w - 1) + a)) * cpr(me(w - 1) * a / (me(w - 1) + a), x, f)
@table(1, par(8), ln)
def cbf(v: Nat, b: Nat, i: Nat) -> Real:
    return sum(mc(v, w) * ((cPs(v, 0, chi(v, b, 0), lfi(i, 0), w) - cPs(v, 0, clo(v, b, 0), lfi(i, 0), w)) * (cPs(v, 1, chi(v, b, 1), lfi(i, 1), w) - cPs(v, 1, clo(v, b, 1), lfi(i, 1), w)) * (cPs(v, 2, chi(v, b, 2), lfi(i, 2), w) - cPs(v, 2, clo(v, b, 2), lfi(i, 2), w))) for w in range(lnw))
@table(1, par(10), ln)
def cg(v: Nat, r: Nat, i: Nat) -> Real:
    return sum(cY(v, r, p) * lX(p, i) for p in range(lm))
@table(1, par(8), par(10))
def cZ(v: Nat, b: Nat, r: Nat) -> Real:
    return sum(cg(v, r, i) * cbf(v, b, i) for i in range(ln)) if b < cN(v, 0) and r < cN(v, 3) else 0
@table(1, ln, ln)
def cM(v: Nat, i: Nat, j: Nat) -> Real:
    return mM(v, 0, i, j)
@table(1, par(10), ln)
def cMg(v: Nat, r: Nat, i: Nat) -> Real:
    return sum(cg(v, r, j) * cM(v, i, j) for j in range(ln))
assert all(psd(cN(v, 3), lambda r, s: (real(1) if r == s else real(0)) - sum(cg(v, r, i) * cMg(v, s, i) for i in range(ln))) for v in range(1)) #cgram
def cE(v: Nat, i: Nat, j: Nat) -> Real:
    return (cR(v, 2) / ckap(v, i) if i == j else 0) - sum(mc(v, w) * (cbb(v, i, j, w, 0) * cbb(v, i, j, w, 1) * cbb(v, i, j, w, 2)) for w in range(lnw)) + sum(cZ(v, i, r) * cZ(v, j, r) for r in range(cN(v, 3)))
assert all(psd(cN(v, 0), lambda i, j: 0 if i < j else cE(v, i, j) if i == j else 2 * cE(v, i, j)) for v in range(1)) #cpsd
# ---------- explicitly correlated Gaussians ----------
en = par(11)
el = par(12)
def ela(i: Nat, n: Nat) -> Real: ...
def elc(i: Nat, n: Nat) -> Real: ...
def ek(i: Nat, n: Nat) -> Real: ...
def eC(i: Nat, d: Nat) -> Real: ...
def eN(i: Nat) -> Nat: ...
def eloc(i: Nat, a: Nat) -> Nat: ...
def esd(i: Nat, a: Nat, b: Nat) -> Real: ...
def elw(i: Nat) -> Real: ...
assert all(eloc(i, a) < ln for i in range(6) for a in range(el)) #eloc
@table(6, en)
def ea(i: Nat, n: Nat) -> Real:
    return exp(ela(i, n))
@table(6, en)
def eb(i: Nat, n: Nat) -> Real:
    return exp(elc(i, n))
def kal(p: Real, q: Real, c: Real) -> Real:
    return p * q * c / (p * q + c * (p + q))
def kpre(p: Real, q: Real, c: Real, s: Real) -> Real:
    return (pi / sqrt(p * q + c * (p + q))) ** 3 * exp(-kal(p, q, c) * s)
def esp(e: Real, i: Nat, s: Nat, d: Nat) -> Real:
    return (lal(s) * lce(s, d) + e * eC(i, d)) / (lal(s) + e)
def esk(e: Real, i: Nat, s: Nat) -> Real:
    return exp(-(lal(s) * e / (lal(s) + e)) * ((lce(s, 0) - eC(i, 0)) ** 2 + (lce(s, 1) - eC(i, 1)) ** 2 + (lce(s, 2) - eC(i, 2)) ** 2))
def ese(e: Real, i: Nat, f: Nat, d: Nat, t: Nat) -> Real:
    return ec(lal(lfs(f)) + e, esp(e, i, lfs(f), d) - lce(lfs(f), d), esp(e, i, lfs(f), d) - eC(i, d), lfp(f), 0, t)
def e1d(e: Real, e2: Real, c: Real, i: Nat, f: Nat, g: Nat, d: Nat) -> Real:
    a = kal(lal(lfs(f)) + e, lal(lfs(g)) + e2, c)
    x = esp(e, i, lfs(f), d) - esp(e2, i, lfs(g), d)
    return sum(sn(t, ese(e, i, f, d, t)) * sum(ese(e2, i, g, d, u) * hp(a, x, t + u) for u in range(lfp(g) + 1)) for t in range(lfp(f) + 1))
def epre(e: Real, e2: Real, c: Real, i: Nat, s: Nat, t: Nat) -> Real:
    return esk(e, i, s) * esk(e2, i, t) * kpre(lal(s) + e, lal(t) + e2, c, ((esp(e, i, s, 0) - esp(e2, i, t, 0)) ** 2 + (esp(e, i, s, 1) - esp(e2, i, t, 1)) ** 2 + (esp(e, i, s, 2) - esp(e2, i, t, 2)) ** 2))
def ecg(e: Real, e2: Real, c: Real, i: Nat, a: Nat, b: Nat) -> Real:
    return epre(e, e2, c, i, lsh(a), lsh(b)) * e1d(e, e2, c, i, lfi(a, 0), lfi(b, 0), 0) * e1d(e, e2, c, i, lfi(a, 1), lfi(b, 1), 1) * e1d(e, e2, c, i, lfi(a, 2), lfi(b, 2), 2)
# The same integrals, with their parts kept in tables. The index w selects the envelope.
@table(6, en, 2 * mn + 1)
def ee(i: Nat, n: Nat, w: Nat) -> Real:
    return ea(i, n) if w == 0 else 0 + (0 + ea(i, n)) * me((w - 1) // 2) / (0 + ea(i, n) + me((w - 1) // 2) + eb(i, n)) if w % 2 == 1 else ea(i, n) + (0 + ea(i, n)) * eb(i, n) / (0 + ea(i, n) + me((w - 1) // 2) + eb(i, n))
@table(6, en, 2 * mn + 1, lns, 3)
def tsp(i: Nat, n: Nat, w: Nat, s: Nat, d: Nat) -> Real:
    return esp(ee(i, n, w), i, s, d)
@table(6, en, 2 * mn + 1, lns)
def tsk(i: Nat, n: Nat, w: Nat, s: Nat) -> Real:
    return esk(ee(i, n, w), i, s)
@table(6, en, 2 * mn + 1, lsz(4), 3, 4)
def tse(i: Nat, n: Nat, w: Nat, f: Nat, d: Nat, t: Nat) -> Real:
    return ese(ee(i, n, w), i, f, d, t)
def t1d(i: Nat, n: Nat, v: Nat, w: Nat, c: Real, f: Nat, g: Nat, d: Nat) -> Real:
    a = kal(lal(lfs(f)) + ee(i, n, v), lal(lfs(g)) + ee(i, n, w), c)
    x = tsp(i, n, v, lfs(f), d) - tsp(i, n, w, lfs(g), d)
    return sum(sn(t, tse(i, n, v, f, d, t)) * sum(tse(i, n, w, g, d, u) * hp(a, x, t + u) for u in range(lfp(g) + 1)) for t in range(lfp(f) + 1))
def tpre(i: Nat, n: Nat, v: Nat, w: Nat, c: Real, s: Nat, t: Nat) -> Real:
    return tsk(i, n, v, s) * tsk(i, n, w, t) * kpre(lal(s) + ee(i, n, v), lal(t) + ee(i, n, w), c, ((tsp(i, n, v, s, 0) - tsp(i, n, w, t, 0)) ** 2 + (tsp(i, n, v, s, 1) - tsp(i, n, w, t, 1)) ** 2 + (tsp(i, n, v, s, 2) - tsp(i, n, w, t, 2)) ** 2))
@table(6, lsz(4), lsz(4), 3, en)
def g1d(i: Nat, f: Nat, g: Nat, d: Nat, n: Nat) -> Real:
    return t1d(i, n, 0, 0, eb(i, n), f, g, d)
@table(6, lns, lns, en)
def gpre(i: Nat, s: Nat, t: Nat, n: Nat) -> Real:
    return tpre(i, n, 0, 0, eb(i, n), s, t)
@table(6, ln, ln)
def Gm(i: Nat, a: Nat, b: Nat) -> Real:
    return sum(ek(i, n) * (gpre(i, lsh(a), lsh(b), n) * g1d(i, lfi(a, 0), lfi(b, 0), 0, n) * g1d(i, lfi(a, 1), lfi(b, 1), 1, n) * g1d(i, lfi(a, 2), lfi(b, 2), 2, n)) for n in range(eN(i)))
@table(6, par(13), par(13), 3, en, kn)
def k1d(i: Nat, f: Nat, g: Nat, d: Nat, n: Nat, j: Nat) -> Real:
    return t1d(i, n, 0, 0, eb(i, n) + ke(j), f, g, d)
@table(6, par(14), par(14), en, kn)
def kpr(i: Nat, s: Nat, t: Nat, n: Nat, j: Nat) -> Real:
    return tpre(i, n, 0, 0, eb(i, n) + ke(j), s, t)
@table(6, lM, lM)
def GK(i: Nat, a: Nat, b: Nat) -> Real:
    return sum(ek(i, n) * sum(kc(j) * (kpr(i, lsh(a), lsh(b), n, j) * k1d(i, lfi(a, 0), lfi(b, 0), 0, n, j) * k1d(i, lfi(a, 1), lfi(b, 1), 1, n, j) * k1d(i, lfi(a, 2), lfi(b, 2), 2, n, j)) for j in range(kn)) for n in range(eN(i)))
@table(6, 6)
def GKG(i: Nat, k: Nat) -> Real:
    return sum(ek(i, n) * sum(ek(k, m) * sum(kc(j) * (exp(-(ea(i, n) * ea(k, m) / (ea(i, n) + ea(k, m))) * ((eC(i, 0) - eC(k, 0)) ** 2 + (eC(i, 1) - eC(k, 1)) ** 2 + (eC(i, 2) - eC(k, 2)) ** 2)) ** 2 * kpre(ea(i, n) + ea(k, m), ea(i, n) + ea(k, m), eb(i, n) + eb(k, m) + ke(j), 0)) for j in range(kn)) for m in range(eN(k))) for n in range(eN(i)))
@table(6, lm, ln)
def GX(i: Nat, q: Nat, a: Nat) -> Real:
    return sum(xi(q, b) * Gm(i, a, b) for b in range(ln))
@table(6, lm, lm)
def gm(i: Nat, p: Nat, q: Nat) -> Real:
    return sum(xi(p, a) * GX(i, q, a) for a in range(ln))
@table(6, el, el)
def es(i: Nat, a: Nat, b: Nat) -> Real:
    return esd(i, a, b) if eloc(i, a) < lM or eloc(i, b) < lM else 0
def em(i: Nat) -> Nat:
    return 4 if i < 4 else 5
def eMG(i: Nat, a: Nat, b: Nat) -> Real:
    def one(n: Nat, j: Nat) -> Real:
        t = 0 + ea(i, n) + me(j) + eb(i, n)
        c = me(j) * eb(i, n) / t
        return sqrt(pi / t) ** 3 * (tpre(i, n, 2 * j + 1, 2 * j + 2, c, lsh(a), lsh(b)) * t1d(i, n, 2 * j + 1, 2 * j + 2, c, lfi(a, 0), lfi(b, 0), 0) * t1d(i, n, 2 * j + 1, 2 * j + 2, c, lfi(a, 1), lfi(b, 1), 1) * t1d(i, n, 2 * j + 1, 2 * j + 2, c, lfi(a, 2), lfi(b, 2), 2))
    return mc(em(i), 0) * Gm(i, a, b) + sum(mc(em(i), j + 1) * sum(ek(i, n) * one(n, j) for n in range(eN(i))) for j in range(mn))
def et(i: Nat, n: Nat, m: Nat) -> Real:
    return ea(i, n) + ea(i, m) + eb(i, n) + eb(i, m)
def eu(i: Nat, n: Nat, m: Nat, k: Nat) -> Real:
    return ea(i, k) + (ea(i, n) + ea(i, m)) * eb(i, k) / et(i, n, m)
def eGG(i: Nat) -> Real:
    return mc(em(i), 0) * sum(ek(i, n) * sum(ek(i, m) * kpre(ea(i, n) + ea(i, m), ea(i, n) + ea(i, m), eb(i, n) + eb(i, m), 0) for m in range(eN(i))) for n in range(eN(i))) + sum(ek(i, n) * sum(ek(i, m) * (sqrt(pi / et(i, n, m)) ** 3 * sum(mc(em(i), j + 1) * kpre(eu(i, n, m, n), eu(i, n, m, m), eb(i, n) * eb(i, m) / et(i, n, m) + me(j), 0) for j in range(mn))) for m in range(eN(i))) for n in range(eN(i)))
@table(6, el, el)
def eMl(i: Nat, a: Nat, c: Nat) -> Real:
    return mM(em(i), 0, eloc(i, a), eloc(i, c))
@table(6, el, el)
def esS(i: Nat, b: Nat, c: Nat) -> Real:
    return sum(es(i, c, d) * lS(eloc(i, b), eloc(i, d)) for d in range(el))
@table(6)
def cq0(i: Nat) -> Real:
    return eGG(i) + sum(es(i, a, b) * (sum(eMl(i, a, c) * esS(i, b, c) for c in range(el)) - 2 * eMG(i, eloc(i, a), eloc(i, b))) for a in range(el) for b in range(el))
@table(ln, lm)
def eZ(a: Nat, q: Nat) -> Real:
    return xi(q, a) + lX(q, a) if q < 6 else xi(q, a)
@table(ln, ln)
def eDv(a: Nat, b: Nat) -> Real:
    return sum(eZ(a, 6 + q) * eZ(b, 6 + q) for q in range(mv))
@table(6)
def ew(i: Nat) -> Real:
    return exp(elw(i))
@table(6, ln, ln)
def eD(i: Nat, a: Nat, b: Nat) -> Real:
    return ew(i) * sum(eZ(a, q) * eZ(b, q) for q in range(6)) + eDv(a, b)
def etr0(e: Real, e2: Real, c: Real, i: Nat) -> Real:
    @table(lns, 3)
    def p1(s: Nat, d: Nat) -> Real:
        return esp(e, i, s, d)
    @table(lns, 3)
    def p2(s: Nat, d: Nat) -> Real:
        return esp(e2, i, s, d)
    @table(lns)
    def k1(s: Nat) -> Real:
        return esk(e, i, s)
    @table(lns)
    def k2(s: Nat) -> Real:
        return esk(e2, i, s)
    @table(lsz(4), 3, 4)
    def c1(f: Nat, d: Nat, t: Nat) -> Real:
        return sn(t, ese(e, i, f, d, t))
    @table(lsz(4), 3, 4)
    def c2(f: Nat, d: Nat, t: Nat) -> Real:
        return ese(e2, i, f, d, t)
    @table(lns, lns)
    def al(s: Nat, t: Nat) -> Real:
        return kal(lal(s) + e, lal(t) + e2, c)
    @table(lns, lns)
    def pre(s: Nat, t: Nat) -> Real:
        return k1(s) * k2(t) * kpre(lal(s) + e, lal(t) + e2, c, ((p1(s, 0) - p2(t, 0)) ** 2 + (p1(s, 1) - p2(t, 1)) ** 2 + (p1(s, 2) - p2(t, 2)) ** 2))
    @table(lsz(4), lsz(4), 3)
    def one(f: Nat, g: Nat, d: Nat) -> Real:
        x = p1(lfs(f), d) - p2(lfs(g), d)
        return sum(c1(f, d, t) * sum(c2(g, d, u) * hp(al(lfs(f), lfs(g)), x, t + u) for u in range(lfp(g) + 1)) for t in range(lfp(f) + 1))
    return sum(eD(i, a, b) * (pre(lsh(a), lsh(b)) * one(lfi(a, 0), lfi(b, 0), 0) * one(lfi(a, 1), lfi(b, 1), 1) * one(lfi(a, 2), lfi(b, 2), 2)) for a in range(ln) for b in range(ln))
def etr(i: Nat, n: Nat, m: Nat) -> Real:
    return ek(i, n) * ek(i, m) * (sqrt(pi / et(i, n, m)) ** 3 * etr0(eu(i, n, m, n), eu(i, n, m, m), eb(i, n) * eb(i, m) / et(i, n, m), i))
@table(6, lm, ln)
def GZ(i: Nat, q: Nat, a: Nat) -> Real:
    return sum(eZ(b, q) * Gm(i, a, b) for b in range(ln)) if q < 6 else GX(i, q, a)
@table(6, lm, el)
def esz(i: Nat, q: Nat, a: Nat) -> Real:
    return 0 if q < 6 else sum(es(i, a, b) * lO(q, eloc(i, b)) for b in range(el))
def eres(i: Nat, q: Nat) -> Real:
    return sum(esz(i, q, a) * (2 * GZ(i, q, eloc(i, a)) + sum(esz(i, q, b) * lS(eloc(i, a), eloc(i, b)) for b in range(el))) for a in range(el)) - sum((sum(lX(p, a) * GZ(i, q, a) for a in range(ln)) + sum(esz(i, q, a) * lO(p, eloc(i, a)) for a in range(el))) ** 2 for p in range(6 + mv))
@table(6)
def cq1(i: Nat) -> Real:
    return sum(etr(i, n, n) + 2 * sum(etr(i, n, m) for m in range(n)) for n in range(eN(i))) + (ew(i) * sum(eres(i, q) for q in range(6)) + sum(eres(i, 6 + q) for q in range(mv)))
# ---------- two-electron integrals of K, and the Bazley bound ----------
assert all(lgL(a) < 5 for a in range(pg)) and all(lgr(i, j) < pg for i in range(lM) for j in range(lM)) #pg
@table(pg, pg, kn)
def kw(a: Nat, b: Nat, j: Nat) -> Real:
    return kc(j) * kpre(lp(a), lp(b), ke(j), ((lP(a, 0) - lP(b, 0)) ** 2 + (lP(a, 1) - lP(b, 1)) ** 2 + (lP(a, 2) - lP(b, 2)) ** 2)) if b <= a else 0
@table(pg, pg, 9)
def kF(a: Nat, b: Nat, n: Nat) -> Real:
    return sum(kw(a, b, j) * (2 * kal(lp(a), lp(b), ke(j))) ** n for j in range(kn)) if b <= a and n <= lgL(a) + lgL(b) else 0
def Rown(z: Nat) -> Nat: ...
def Rrow(a: Nat) -> Nat: ...
def Roff(L: Nat, b: Nat) -> Nat: ...
def Rb(L: Nat, y: Nat) -> Nat: ...
def kR0(a: Nat, b: Nat, h: Nat) -> Real:
    return rr(mo(h, 0), mo(h, 1), mo(h, 2), lP(a, 0) - lP(b, 0), lP(a, 1) - lP(b, 1), lP(a, 2) - lP(b, 2), kF(max(a, b), min(a, b), 0), kF(max(a, b), min(a, b), 1), kF(max(a, b), min(a, b), 2), kF(max(a, b), min(a, b), 3), kF(max(a, b), min(a, b), 4), kF(max(a, b), min(a, b), 5), kF(max(a, b), min(a, b), 6), kF(max(a, b), min(a, b), 7), kF(max(a, b), min(a, b), 8))
@table(par(15))
def kR(z: Nat) -> Real:
    a = Rown(z // 1024)
    b = Rb(lgL(a), z - Rrow(a))
    return kR0(a, b, min(z - Rrow(a) - Roff(lgL(a), b), 164))
assert all(h <= 164 and Rown((Rrow(a) + Roff(lgL(a), b) + h) // 1024) == a and Rb(lgL(a), Roff(lgL(a), b) + h) == b for a in range(pg) for b in range(pg) for h in range(nhm(lgL(a) + lgL(b)))) #Ridx
def dn(i: Nat, l: Nat) -> Nat: ...
def da(i: Nat, l: Nat, e: Nat) -> Nat: ...
def dh(i: Nat, l: Nat, e: Nat) -> Nat: ...
def on(i: Nat) -> Nat: ...
def ol(i: Nat, e: Nat) -> Nat: ...
assert all(all(ol(i, e) < lM for e in range(on(i))) and all(sum((1 if ol(i, e) == a else 0) for e in range(on(i))) == 1 or lX(i, a) == 0 for a in range(lM)) for i in range(6)) #ol
assert all(all(da(i, l, e) < pg and dh(i, l, e) < nhm(lgL(da(i, l, e))) for e in range(dn(i, l))) and all(sum((1 if lgr(ol(i, u), l) == da(i, l, e) and lhi(ol(i, u), l, k) == dh(i, l, e) else 0) for e in range(dn(i, l))) == 1 for u in range(on(i)) for k in range(lnt(ol(i, u), l))) for l in range(lM) for i in range(6)) #dl
@table(6, lM, par(16))
def dc(i: Nat, l: Nat, e: Nat) -> Real:
    return sum((lX(i, ol(i, u)) * lEc(ol(i, u), l, k) if lgr(ol(i, u), l) == da(i, l, e) and lhi(ol(i, u), l, k) == dh(i, l, e) else 0) for u in range(on(i)) for k in range(lnt(ol(i, u), l))) if e < dn(i, l) else 0
@table(Roff(0, pg), 6, lM)
def kY(x: Nat, i: Nat, l: Nat) -> Real:
    b = Rb(0, x)
    h = x - Roff(0, b)
    r = Rrow(b)
    L = lgL(b)
    return sn(deg(h), sum(dc(i, l, e) * kR(r + Roff(L, da(i, l, e)) + hadd(h, dh(i, l, e))) for e in range(dn(i, l))))
assert all(Rb(0, Roff(0, b) + h) == b for b in range(pg) for h in range(nhm(lgL(b)))) #Yidx
def tra(x: Nat) -> Nat: ...
def trb(x: Nat) -> Nat: ...
@table(lM, lM)
def tri(a: Nat, b: Nat) -> Nat:
    return max(a, b) * (max(a, b) + 1) // 2 + min(a, b)
assert all((tra(tri(a, b)) == a and trb(tri(a, b)) == b) or (tra(tri(a, b)) == b and trb(tri(a, b)) == a) for a in range(lM) for b in range(lM)) #tri
@table(lM * (lM + 1) // 2, 6, lM)
def Y3(x: Nat, i: Nat, l: Nat) -> Real:
    a = tra(x)
    b = trb(x)
    return sum(lEc(a, b, k) * kY(Roff(0, lgr(a, b)) + lhi(a, b, k), i, l) for k in range(lnt(a, b)))
cM0 = par(17)
def cl(u: Nat) -> Nat: ...
def ftr(x: Nat) -> Nat: ...
def ftc(x: Nat) -> Nat: ...
cP = cM0 * (cM0 + 1) // 2
assert cM0 <= lM and all(cl(u) < lM and all(tri(u, v) < cP for v in range(cM0)) for u in range(cM0)) and all((ftr(x) == x and ftc(x) == 0) or (cP - 1 - ftr(x) == x and ftc(x) == ftr(x) + 1) for x in range(cP)) #cl
def eri0(a: Nat, b: Nat, c: Nat, d: Nat) -> Real:
    r = Rrow(lgr(a, b)) + Roff(lgL(lgr(a, b)), lgr(c, d))
    return sum(lEc(a, b, k) * sn(deg(lhi(a, b, k)), sum(lEc(c, d, l) * kR(r + hadd(lhi(a, b, k), lhi(c, d, l))) for l in range(lnt(c, d)))) for k in range(lnt(a, b)))
def eri1(x: Nat, y: Nat) -> Real:
    return eri0(cl(tra(x)), cl(trb(x)), cl(tra(y)), cl(trb(y)))
@table((cP + 1) // 2, cP + 1)
def eri2(r: Nat, c: Nat) -> Real:
    return eri1(r, c) if c <= r else eri1(cP - 1 - r, c - (r + 1))
def eri(x: Nat, y: Nat) -> Real:
    return eri2(ftr(max(x, y)), ftc(max(x, y)) + min(x, y))
def Un(A: Nat, s: Nat) -> Nat: ...
def Ul(A: Nat, s: Nat, a: Nat) -> Nat: ...
def Ud(A: Nat, a: Nat, b: Nat) -> Real: ...
def ad(c: Nat, i: Nat, a: Nat) -> Real: ...
@table(100, par(18), par(18))
def Uc(A: Nat, a: Nat, b: Nat) -> Real:
    return Ud(A, a, b) if A < 36 else ad((A - 36) // 4 // 4, (A - 36) // 4 % 4, a) * ad((A - 36) // 4 // 4, (A - 36) % 4, b)
assert all(Un(36 + r, s) == Un(36 + r // 4 // 4 * 16, 0) and all(Ul(36 + r, s, a) == Ul(36 + r // 4 // 4 * 16, 0, a) for a in range(Un(36 + r // 4 // 4 * 16, 0))) for r in range(64) for s in range(2)) #Uq
@table(4, 4, lM)
def aA(c: Nat, i: Nat, p: Nat) -> Real:
    return sum((ad(c, i, a) if cl(Ul(36 + c * 16, 0, a)) == p else 0) for a in range(Un(36 + c * 16, 0)))
@table(4, 4, lm)
def aO(c: Nat, i: Nat, q: Nat) -> Real:
    return sum(aA(c, i, p) * lO(q, p) for p in range(lM))
assert all(Ul(A, s, a) < cM0 for A in range(100) for s in range(2) for a in range(Un(A, s))) #Ul
@table(cM0, cM0, 100)
def KU(u: Nat, v: Nat, A: Nat) -> Real:
    def row(a: Nat) -> Real:
        x = tri(u, Ul(A, 0, a))
        return sum(Uc(A, a, b) * eri2(ftr(max(x, tri(v, Ul(A, 1, b)))), ftc(max(x, tri(v, Ul(A, 1, b)))) + min(x, tri(v, Ul(A, 1, b)))) for b in range(Un(A, 1)))
    return sum(row(a) for a in range(Un(A, 0)))
def gh(A: Nat) -> Real:
    return 0.5 if A // 6 == A % 6 else 0
def KH(s: Nat, u: Nat, v: Nat, B: Nat) -> Real:
    return KU(u, v, B) + gh(B) * GK(B % 6, cl(u), cl(v)) + sn(s, KU(v, u, B) + gh(B) * GK(B % 6, cl(v), cl(u)))
@table(2, 100, 100)
def KHH(s: Nat, A: Nat, B: Nat) -> Real:
    g = sum(Uc(B, a, b) * GK(A % 6, cl(Ul(B, 0, a)), cl(Ul(B, 1, b))) for a in range(Un(B, 0)) for b in range(Un(B, 1))) + gh(B) * GKG(A % 6, B % 6)
    return sum(Uc(A, a, b) * KH(s, Ul(A, 0, a), Ul(A, 1, b), B) for a in range(Un(A, 0)) for b in range(Un(A, 1))) + gh(A) * (g + sn(s, g))
nA = 6 * lM
@table(2, 100, nA)
def KHb0(s: Nat, B: Nat, A: Nat) -> Real:
    i = A // lM
    p = A % lM
    return sum(Uc(B, a, b) * Y3(tri(p, cl(Ul(B, 1, b) if s == 0 else Ul(B, 0, a))), i, cl(Ul(B, 0, a) if s == 0 else Ul(B, 1, b))) for a in range(Un(B, 0)) for b in range(Un(B, 1))) + gh(B) * sum(lX(i, ol(i, e)) * GK(B % 6, ol(i, e), p) for e in range(on(i)))
@table(2, 100, nA)
def KHb(s: Nat, B: Nat, A: Nat) -> Real:
    return KHb0(0, B, A) + sn(s, KHb0(1, B, A))
@table(nA, nA, 2)
def Kbb(A: Nat, B: Nat, s: Nat) -> Real:
    i = A // lM
    j = B // lM
    return sum(lX(j, ol(j, e)) * Y3(tri(A % lM, B % lM if s == 0 else ol(j, e)), i, ol(j, e) if s == 0 else B % lM) for e in range(on(j)))
@table(2, nA, nA)
def Gb(s: Nat, A: Nat, B: Nat) -> Real:
    return Kbb(A, B, 0) + sn(s, Kbb(A, B, 1))
def zd(s: Nat, B: Nat, A: Nat) -> Real: ...
def zq(s: Nat, c: Nat, i: Nat, j: Nat, k: Nat, p: Nat) -> Real:
    return -aO(c, i, k) * aA(c, j, p) - sn(s, aO(c, j, k)) * (aA(c, i, p) - sum(aO(c, i, l) * lX(l, p) for l in range(6)))
@table(2, 100, nA)
def zu(s: Nat, B: Nat, A: Nat) -> Real:
    return zd(s, B, A) if B < 36 else zq(s, (B - 36) // 4 // 4, (B - 36) // 4 % 4, (B - 36) % 4, A // lM, A % lM)
def dK(s: Nat, i: Nat, r: Nat, a: Nat) -> Real: ...
def plU(v: Nat) -> Real: ...
@table(3)
def pU(v: Nat) -> Real:
    return exp(plU(v))
def zo(s: Nat, A: Nat, g: Nat) -> Real: ...
def Doo(s: Nat, A: Nat, B: Nat) -> Real: ...
def Kd(t: Nat, a: Nat, b: Nat) -> Real: ...
def Jd(t: Nat, a: Nat, p: Nat) -> Real: ...
def J1d(t: Nat, a: Nat, b: Nat) -> Real: ...
def lam(v: Nat, i: Nat, j: Nat) -> Real: ...
@table(2, 100, nA)
def Kub(s: Nat, B: Nat, A: Nat) -> Real:
    return KHb(s, B, A) + sum(zu(s, B, C) * Gb(s, A, C) for C in range(nA))
@table(2, 100, 100)
def Kuu(s: Nat, A: Nat, B: Nat) -> Real:
    return KHH(s, A, B) + sum(zu(s, B, C) * KHb(s, A, C) for C in range(nA)) + sum(zu(s, A, C) * Kub(s, B, C) for C in range(nA))
@table(2, nA, 36)
def Kbo(s: Nat, A: Nat, g: Nat) -> Real:
    return sum(lX(g % 6, p) * Gb(s, A, g // 6 * lM + p) for p in range(lM))
@table(2, 36, 36)
def Koo(s: Nat, f: Nat, g: Nat) -> Real:
    return sum(lX(f % 6, p) * Kbo(s, f // 6 * lM + p, g) for p in range(lM))
@table(2, 100, 36)
def Kuo(s: Nat, B: Nat, g: Nat) -> Real:
    return sum(lX(g % 6, p) * Kub(s, B, g // 6 * lM + p) for p in range(lM))
@table(2, nA, 36)
def KV(s: Nat, A: Nat, g: Nat) -> Real:
    return 2 * Kbo(s, A, g) + sum(zo(s, A, f) * Koo(s, f, g) for f in range(36))
@table(2, nA, nA)
def Gc(s: Nat, A: Nat, B: Nat) -> Real:
    return Gb(s, A, B) + sum(zo(s, B, g) * KV(s, A, g) for g in range(36))
def Eo(s: Nat, A: Nat, B: Nat) -> Real:
    return (lO(B % 6, A % lM) if B // 6 == A // lM else 0) + zo(s, A, B)
@table(2, nA, 100)
def Kcu(s: Nat, A: Nat, B: Nat) -> Real:
    return Kub(s, B, A) + sum(zo(s, A, g) * Kuo(s, B, g) for g in range(36))
def Ki(v: Nat, s: Nat, i: Nat, a: Nat, b: Nat) -> Real:
    return (real(100000000000000) if a == b else real(0)) if v == 1 and i < 4 else Kd(2 * (2 * v + i) + s, max(a, b), min(a, b)) if v < 2 else 1.01 * Kd(2 * i + s, max(a, b), min(a, b)) + sum(dK(s, i, r, a) * dK(s, i, r, b) for r in range(28))
def Dv(v: Nat, s: Nat, A: Nat, B: Nat) -> Real:
    return Doo(s, A, B) if A < 36 and B < 36 else 1 / pU(v) if A == B else 0
assert all(psd(100 + nA, lambda A, B: (Dv(v, s, A, B) - Kuu(s, A, B) if B < 100 else 0) if A < 100 else 2 * ((Eo(s, A - 100, B) if B < 36 else 0) - Kcu(s, A - 100, B)) if B < 100 else (Ki(v, s, (A - 100) // lM, (A - 100) % lM, (B - 100) % lM) if (A - 100) // lM == (B - 100) // lM else 0) - Gc(s, A - 100, B - 100)) for v in range(2) for s in range(2)) #baz
@table(2, 2, 6, mv, lM)
def Jt(v: Nat, s: Nat, i: Nat, a: Nat, p: Nat) -> Real:
    return 0 if v == 1 and i < 4 else Jd(2 * (2 * (v % 2) + i) + s, a, p)
@table(2, 2, 6, lM, lM)
def Kt(v: Nat, s: Nat, i: Nat, a: Nat, b: Nat) -> Real:
    return Ki(v, s, i, a, b)
@table(2, 2, 6, mv, lM)
def JK(v: Nat, s: Nat, i: Nat, b: Nat, p: Nat) -> Real:
    return 2 * lO(6 + b, p) - sum(Jt(v, s, i, b, q) * Kt(v, s, i, p, q) for q in range(lM))
@table(2, 2, 6, mv, mv)
def Je(v: Nat, s: Nat, i: Nat, a: Nat, b: Nat) -> Real:
    return sum(Jt(v, s, i, a, p) * JK(v, s, i, b, p) for p in range(lM))
@table(6, mv, mv)
def Xb(i: Nat, a: Nat, b: Nat) -> Real:
    return sum(be(k, i, 6 + a) * be(k, i, 6 + b) for k in range(bK))
@table(2, 2, 6, 6)
def lamb(v: Nat, s: Nat, i: Nat, j: Nat) -> Real:
    return sn(s, 1) if i == j else exp(lam(v, i, j) - lam(v, j, i))
@table(2, 3, 6, mv, mv)
def JJ(v: Nat, s: Nat, i: Nat, a: Nat, b: Nat) -> Real:
    return (Je(v, s, i, a, b) + Je(v, s, i, b, a)) / 2 - sum(lamb(v, s, i, j) * Xb(j, a, b) for j in range(6)) if s < 2 else (-1000000 if a == b else 0) if v == 1 and i < 4 else J1d(2 * v * v + i, max(a, b), min(a, b))
assert all(psd(mv, lambda a, b: JJ(v, s, i, a, b) - JJ(v, 2, i, a, b)) for v in range(2) for s in range(2) for i in range(6)) #J1
@table(36, lm, par(18))
def U1(A: Nat, q: Nat, a: Nat) -> Real:
    return sum(Uc(A, a, b) * lO(q, cl(Ul(A, 1, b))) for b in range(Un(A, 1)))
@table(36, lm, lm)
def U2(A: Nat, p: Nat, q: Nat) -> Real:
    return sum(lO(p, cl(Ul(A, 0, a))) * U1(A, q, a) for a in range(Un(A, 0)))
@table(2, 36, 6, lm)
def z2(s: Nat, A: Nat, p: Nat, q: Nat) -> Real:
    return sum(zu(s, A, p * lM + a) * lO(q, a) for a in range(lM))
def wt(s: Nat, A: Nat, p: Nat, q: Nat) -> Real:
    return U2(A, p, q) + gh(A) * gm(A % 6, p, q) + (z2(s, A, p, q) if p < 6 else 0) - (Doo(s, A, p * 6 + q) / 2 if p < 6 and q < 6 else 0)
@table(6, 6, lm, lm)
def Wh(i: Nat, j: Nat, p: Nat, q: Nat) -> Real:
    return (sum(wt(s, i * 6 + j, p, q) + sn(s, wt(s, i * 6 + j, q, p)) for s in range(2)) + sum(be(k, i, p) * be(k, j, q) for k in range(bK))) / 2
@table(6, 6, lm, lm)
def WW(i: Nat, j: Nat, p: Nat, q: Nat) -> Real:
    return Wh(i, j, p, q) + Wh(j, i, q, p)
# ---------- hole sectors ----------
@table(1500, 6)
def oc(o: Nat, i: Nat) -> Nat:
    return o // 3 ** i % 3
def hl(o: Nat, i: Nat) -> Nat:
    return 2 - oc(o, i)
def nn(o: Nat, i: Nat, j: Nat) -> Nat:
    return oc(o, i) * (oc(o, i) - 1) if i == j else min(oc(o, i), oc(o, j))
def fo(i: Nat) -> Real: ...
def dd(i: Nat, j: Nat) -> Real: ...
def sv(i: Nat, k: Nat, a: Nat) -> Real: ...
def mI(i: Nat, a: Nat) -> Real: ...
def slp(o: Nat, t: Nat, i: Nat, j: Nat) -> Real: ...
def slo(v: Nat, i: Nat, j: Nat, k: Nat) -> Real: ...
def smu(o: Nat) -> Real: ...
def sgi(o: Nat, i: Nat) -> Nat: ...
def sgd(j: Nat, i: Nat) -> Nat: ...
def gN(g: Nat, k: Nat) -> Nat: ...
def glp(g: Nat, k: Nat) -> Real: ...
def gI(r: Nat, a: Nat) -> Real: ...
def gS(r: Nat) -> Real: ...
ng = par(19)
@table(1500, 5, 6, 6)
def sp(o: Nat, t: Nat, i: Nat, j: Nat) -> Real:
    return exp(slp(o % 729, t, i, j))
def mu(o: Nat) -> Real:
    return smu(o % 729)
def sov(o: Nat) -> Nat: ...
@table(2, 6, 6, 6)
def som(v: Nat, i: Nat, j: Nat, k: Nat) -> Real:
    return exp(slo(v, i, j, k))
@table(ng, 7)
def gp(g: Nat, k: Nat) -> Real:
    return exp(glp(g, k))
@table(6, 6, 6, mv)
def sL(i: Nat, j: Nat, k: Nat, a: Nat) -> Real:
    return WW(i, j, 6 + a, k)
def Fo(i: Nat, p: Nat) -> Real:
    return hs(i, p) + sum(4 * WW(i, j, p, j) - 2 * WW(i, j, j, p) for j in range(6))
assert psd(6, lambda i, j: (fo(i) if i == j else 0) - Fo(i, j)) #fo
assert psd(6 * 6, lambda A, B: WW(A // 6, A % 6, B // 6, B % 6) - (dd(A // 6, A % 6) if A == B else 0)) #dd
@table(6, mv)
def F0(k: Nat, a: Nat) -> Real:
    return hs(k, 6 + a) + sum(2 * sL(k, j, j, a) - sL(j, k, j, a) for j in range(6))
@table(6, 729, mv)
def sF(k: Nat, o: Nat, a: Nat) -> Real:
    return F0(k, a) - sum((sv(i, k, a) if oc(o + 3 ** k, i) == 2 else 0) + ((real(1) if oc(o, k) == 0 else real(0)) * mI(k, a) if k == i else hl(o, i) * sL(k, i, i, a)) for i in range(6))
@table(ng, 6, mv, par(20))
def gx(g: Nat, t: Nat, a: Nat, k: Nat) -> Real:
    return gS(gN(g, 3 + t) + k) * gI(gN(g, 3 + t) + k, a)
@table(ng, mv, mv)
def gX(g: Nat, a: Nat, b: Nat) -> Real:
    return sum(gx(g, 0, a, k) * gx(g, 0, b, k) for k in range(gN(g, 2))) + (gp(g, 6) if a == b else 0)
@table(ng, 6, mv)
def gL(g: Nat, k: Nat, a: Nat) -> Real:
    return sL(gN(g, 0), gN(g, 0), k, a) - (mI(gN(g, 0), a) if k == gN(g, 0) else 0) - (gx(g, 5, a, 0) if k == gN(g, 0) else 0)
@table(ng, mv, mv)
def gXL(g: Nat, a: Nat, b: Nat) -> Real:
    return sum(gp(g, k) * (gL(g, k, a) * gL(g, k, b)) for k in range(6))
@table(ng, mv, mv)
def gT(g: Nat, a: Nat, b: Nat) -> Real:
    return sum(gx(g, 3, a, k) * gx(g, 4, b, k) for k in range(gN(g, 9)))
@table(ng, 3)
def gnr(g: Nat, t: Nat) -> Real:
    return sum(gx(g, 4, a, k) * gx(g, 4, a, k) for k in range(gN(g, 9)) for a in range(mv)) if t == 0 else sum(gT(g, a, b) * gT(g, a, b) for a in range(mv) for b in range(mv)) if t == 1 else sum(gx(g, 5, a, 0) * gx(g, 5, a, 0) for a in range(mv))
@table(ng, mv, mv)
def gY(g: Nat, a: Nat, b: Nat) -> Real:
    return gnr(g, 0) * sum(gx(g, 3, a, k) * gx(g, 3, b, k) for k in range(gN(g, 9)))
def gU(g: Nat, i: Nat, j: Nat, a: Nat, b: Nat) -> Real:
    return WW(i, i, 6 + a, 6 + b) - gT(g, a, b) + sum(gp(g, k) * (gL(g, k, a) * sv(i, k, b) + sv(i, k, a) * gL(g, k, b)) for k in range(6)) if i == j else WW(i, j, 6 + a, 6 + b)
@table(ng, mv, mv)
def gres(g: Nat, a: Nat, b: Nat) -> Real:
    return gU(g, gN(g, 0), gN(g, 1), a, b) - sum(gx(g, 0, a, k) * gx(g, 1, b, k) + gx(g, 2, a, k) * gx(g, 0, b, k) for k in range(gN(g, 2)))
@table(ng)
def gc(g: Nat) -> Real:
    return sum(gx(g, 1, a, k) ** 2 + gx(g, 2, a, k) ** 2 for k in range(gN(g, 2)) for a in range(mv)) + sum(gres(g, k, a) ** 2 + gres(g, a, k) ** 2 for k in range(mv) for a in range(mv)) / (4 * gp(g, 6))
@table(ng)
def gd(g: Nat) -> Real:
    return sum((gx(g, 1, a, k) - gx(g, 2, a, k)) ** 2 for k in range(gN(g, 2)) for a in range(mv)) + sum((gres(g, k, a) - gres(g, a, k)) ** 2 for k in range(mv) for a in range(mv)) / (4 * gp(g, 6))
assert all(all(gN(sgi(o, i), 0) == i and gN(sgi(o, i), 1) == i for o in range(729)) and all(gN(sgd(j, i), 0) == j and gN(sgd(j, i), 1) == i for j in range(i)) for i in range(6)) #gid
@table(2, 6, 6, mv, mv)
def XS(v: Nat, i: Nat, j: Nat, a: Nat, b: Nat) -> Real:
    return sum((0 if k == j else som(v, i, j, k) * (sL(i, j, k, a) * sL(i, j, k, b))) for k in range(6))
@table(2, 6, mv, mv)
def J2(v: Nat, i: Nat, a: Nat, b: Nat) -> Real:
    return 0.5 * JJ(v, 0, i, a, b) + 1.5 * JJ(v, 1, i, a, b)
def nP(o: Nat, t: Nat) -> Nat: ...
@table(729, 7, mv)
def pP(o: Nat, k: Nat, a: Nat) -> Real:
    return gS(nP(o, 1) + k) * gI(nP(o, 1) + k, a)
def gu(o: Nat, i: Nat) -> Real:
    return real(0) if oc(o, i) == 0 else real(1)
def iw(i: Nat, o: Nat, f: Real) -> Real:
    return f if o < 729 and oc(o, i) == 0 else 0
def o1(o: Nat, i: Nat, k: Nat) -> Nat:
    return o + 3 ** k - 3 ** i - 3 ** i
def o2(o: Nat, i: Nat) -> Nat:
    return o - 3 ** i - 3 ** i
def iw1(o: Nat, i: Nat, k: Nat, f: Real) -> Real:
    return hl(o, k) * (gu(o + 3 ** k - 3 ** i, i) * iw(i, o1(o, i, k), f))
def iw2(o: Nat, i: Nat, f: Real) -> Real:
    return nn(o, i, i) * iw(i, o2(o, i), f)
@table(729, 6, 2)
def lowc(o: Nat, i: Nat, t: Nat) -> Real:
    return iw1(o, i, i, 1 / sp(o1(o, i, i), 4, 0, i)) if t == 0 else iw2(o, i, 1 / 2 / sp(o2(o, i), 4, 1, i))
@table(729, 6, 2)
def lowg(o: Nat, i: Nat, t: Nat) -> Nat:
    return sgi(o1(o, i, i) if t == 0 else o2(o, i), i)
def ver(o: Nat) -> Nat:
    return 1 if o % 81 == 80 else 0
@table(729, 6)
def sver(o: Nat, i: Nat) -> Nat:
    return ver(o - 3 ** i)
@table(729, 6, 6)
def cS(o: Nat, i: Nat, j: Nat) -> Real:
    return (0 if i == j or hl(o, i) * hl(o, j) == 0 else hl(o, j) * sp(o, 0, i, j))
@table(729, 6, 6)
def cD(o: Nat, j: Nat, i: Nat) -> Real:
    return min(3, hl(o, j) * hl(o, i)) * sp(o, 1, j, i)
def kP(o: Nat, c: Nat) -> Real: ...
@table(4, 4, 4)
def aG(c: Nat, i: Nat, j: Nat) -> Real:
    return sum(aO(c, i, 6 + a) * aO(c, j, 6 + a) for a in range(mv))
@table(4, mv, mv)
def aP1(c: Nat, a: Nat, b: Nat) -> Real:
    return sum(aO(c, i, 6 + a) * aO(c, i, 6 + b) for i in range(4))
@table(4, mv, mv)
def aP2(c: Nat, a: Nat, b: Nat) -> Real:
    return sum(aG(c, i, j) * (aO(c, i, 6 + a) * aO(c, j, 6 + b)) for i in range(4) for j in range(4))
def sM(o: Nat, a: Nat, b: Nat) -> Real:
    return hs(6 + a, 6 + b) - sp(o, 2, 4, 0) * Rv(a, b) - (mu(o) if a == b else 0) - sum(sp(o, 2, 3, i) * (sF(i, o, a) * sF(i, o, b)) + (0 if hl(o, i) == 0 else sum(cS(o, i, j) * XS(sov(o), i, j, a, b) for j in range(6)) + sum(cD(o, j, i) * gX(sgd(j, i), a, b) for j in range(i))) + (sp(o, 1, i, i) * gX(sgi(o, i), a, b) + gXL(sgi(o, i), a, b) if oc(o, i) == 0 else -JJ(sver(o, i), 2, i, a, b) if oc(o, i) == 1 else -J2(sver(o, i), i, a, b)) + (lowc(o, i, 0) * (gx(lowg(o, i, 0), 5, a, 0) * gx(lowg(o, i, 0), 5, b, 0)) + lowc(o, i, 1) * gY(lowg(o, i, 1), a, b)) for i in range(6)) + sum(pP(o, k, a) * pP(o, k, b) for k in range(nP(o, 0))) - pU(ver(o)) / 2 * sum(aP2(c, a, b) - 2 * kP(o, c) * aP1(c, a, b) for c in range(4))
assert all(psd(mv, lambda a, b: 0 if a < b else sM(o, a, b) if a == b else 2 * sM(o, a, b)) for o in range(729)) #sec
def cth(v: Nat) -> Real:
    return 1 - ep(6) - (sum((chg(A) + ep(A)) * (2 * exp(clr(v, A))) for A in range(6)) + cR(v, 1) + cR(v, 2))
def cde(v: Nat) -> Real:
    return rho + ep(6) * mb(3) + bB + (cR(v, 0) + cR(v, 2) * mb(v))
def msy(v: Nat, s: Real) -> Real:
    return mc(v, 0) + sum(mz(v, j) * exp(-(1 / (4 * me(j))) * s) for j in range(mn))
thT = cR(0, 2) + cth(0)
assert 0 <= cth(0) and all(cR(0, 2) / mc(0, 0) + 1 / mc(4 + v, 0) <= thT * (mg(28000) / 2) + (cR(0, 2) * mb(0) + mb(4 + v)) and all(cR(0, 2) / msy(0, mg(i + 1)) + 1 / msy(4 + v, mg(i + 1)) <= thT * (mg(i) / 2) + (cR(0, 2) * mb(0) + mb(4 + v)) for i in range(28000)) for v in range(2)) #share
assert all(-100 <= mu(o) and mu(o) < rho and sum(sp(o, 2, 0, i) for i in range(6)) <= 1 and sum(sp(o, 2, 0, i) * mb(em(i)) + sp(o, 2, 1, i) + sp(o, 2, 2, i) for i in range(6)) + cde(0) <= (rho - mu(o)) * sp(o, 2, 4, 0) / (rho - mu(o) + sp(o, 2, 4, 0)) for o in range(729)) #Q
E0 = sum(hs(i, i) + Fo(i, i) for i in range(6))
C0 = -sum(mfq(A) * sum(mfq(B) * wf(nd2(A, B)) for B in range(6)) for A in range(6)) / 2 - 6 * wf(0) - 66 * wc
def En(o: Nat) -> Real:
    return E0 - sum(fo(i) * hl(o, i) for i in range(6)) + sum(dd(i, j) * hl(o, j) * hl(o + 3 ** j, i) for i in range(6) for j in range(6))
def qS(i: Nat, j: Nat, k: Nat, o: Nat) -> Real:
    return 0 if hl(o, i) * hl(o, j) == 0 else 1 / (sp(o, 0, i, j) * som(sov(o), i, j, k))
@table(6, 6)
def svv(i: Nat, k: Nat) -> Real:
    return sum(sv(i, k, a) * sv(i, k, a) for a in range(mv))
@table(6, 6, 6)
def sLL(i: Nat, j: Nat, k: Nat) -> Real:
    return sum(sL(i, j, k, a) * sL(i, j, k, a) for a in range(mv))
def costI(o: Nat, i: Nat) -> Real:
    return iw2(o, i, gc(sgi(o2(o, i), i)) / 2 / sp(o2(o, i), 1, i, i) + sum(gp(sgi(o2(o, i), i), k) * svv(i, k) for k in range(6))) + sum(iw1(o, i, k, 1 / gp(sgi(o1(o, i, k), i), k)) for k in range(6)) + (iw(i, o, sp(o, 4, 0, i)) + iw1(o, i, i, gnr(sgi(o1(o, i, i), i), 2) / sp(o1(o, i, i), 4, 0, i))) + (iw(i, o, sp(o, 4, 1, i)) + iw2(o, i, gnr(sgi(o2(o, i), i), 1) / 2 / sp(o2(o, i), 4, 1, i)))
def cost(o: Nat) -> Real:
    return sum(oc(o, i) * (1 / (sp(o - 3 ** i, 2, 3, i) + sp(o - 3 ** i, 4, 2, i))) + hl(o, i) * (sp(o, 4, 2, i) * sum(sF(i, o, a) * sF(i, o, a) for a in range(mv))) + sum((0 if i == j else sum((0 if k == j else hl(o, k) * (oc(o + 3 ** k, i) * (gu(o + 3 ** k - 3 ** i, j) * qS(i, j, k, o + 3 ** k - 3 ** i - 3 ** j)))) for k in range(6))) for j in range(6)) + sum((gc(sgd(j, i)) + gd(sgd(j, i))) * (nn(o, j, i) * (1 / sp(o - 3 ** j - 3 ** i, 1, j, i))) for j in range(i)) + costI(o, i) for i in range(6)) + 2 * sum(pP(o, k, a) * pP(o, k, a) for k in range(nP(o, 0)) for a in range(mv)) + pU(ver(o)) / 2 * sum(kP(o, c) ** 2 for c in range(4))
def cq(t: Nat, i: Nat) -> Real:
    return cq0(i) if t == 0 else cq1(i) if t == 1 else cq1(i) / ew(i)
def cusp(i: Nat, o: Nat) -> Real:
    return cq(0, i) / 4 * (nn(o, i, i) * (1 / sp(o - 3 ** i - 3 ** i, 2, 0, i))) + cq(1, i) / 4 * (nn(o, i, i) * (1 / sp(o - 3 ** i - 3 ** i, 2, 1, i))) + cq(2, i) / 4 * (nn(o, i, i) * sum(hl(o - 3 ** i - 3 ** i, b) * (1 / sp(o - 3 ** i - 3 ** i + 3 ** b, 2, 2, i)) for b in range(6)))
def level(o: Nat) -> Real:
    return enuc + C0 + En(o) + mu(o) * (12 - sum(real(oc(o, i)) for i in range(6))) - cost(o) - sum(cusp(i, o) + oc(o, i) * (sp(o - 3 ** i, 2, 4, 0) * ro(i)) for i in range(6))
ground = show(level(728))
assert all(-31.0082 <= level(o) for o in range(729)) #low
```

## Proof

Comments that start with `-->` or `/->` are Lean's own output: what is new in the first goal and its hypotheses before the next tactic, apart from very long entries. In them, … is a subterm that hasn't changed since that goal or hypothesis was last shown.

```lean
-- Left out here: 49 repetitive declarations (f_deg, f_hadd, f_uh1, …, f_low).
noncomputable section
open MeasureTheory Real Finset Filter Topology
namespace Pf
section nice
variable {E F : Type*} [NormedAddCommGroup E] [MeasurableSpace E] [NormedAddCommGroup F] [MeasurableSpace F]

/-- measurable, of polynomial growth -/
@[fun_prop] def Temp (f : E → F) : Prop := Measurable f ∧ ∃ (n : ℕ) (C : ℝ), 0 ≤ C ∧ ∀ x, ‖f x‖ ≤ C * (1 + ‖x‖) ^ n
/-- measurable, of rapid decay -/
def Nice (f : E → ℝ) : Prop := Measurable f ∧ ∀ n : ℕ, ∃ C : ℝ, ∀ x, (1 + ‖x‖) ^ n * |f x| ≤ C

lemma Temp.of_le {f : E → F} (h : Measurable f) (h2 : ∀ x, ‖f x‖ ≤ ‖x‖) : Temp f :=
  ⟨h, 1, 1, zero_le_one, fun x => by have := h2 x; simp; /-> this : ‖f x‖ ≤ ‖x‖  ⊢ ‖f x‖ ≤ 1 + ‖x‖ -/ linarith⟩
lemma Temp.of_bdd {f : E → F} (h : Measurable f) (C : ℝ) (h2 : ∀ x, ‖f x‖ ≤ C) : Temp f :=
  ⟨h, 0, C, (norm_nonneg _).trans (h2 0), by simpa using h2⟩
@[fun_prop] lemma Temp.id : Temp (fun x : E => x) := .of_le measurable_id fun _ => le_rfl
@[fun_prop] lemma Temp.const (c : F) : Temp (fun _ : E => c) := .of_bdd measurable_const _ fun _ => le_rfl
@[fun_prop] lemma Temp.comp {G : Type*} [NormedAddCommGroup G] [MeasurableSpace G] {f : F → G} {g : E → F}
    (hf : Temp f) (hg : Temp g) : Temp fun x => f (g x) := by
  obtain ⟨m1, n, C, hC, h⟩ := hf
  --> m1 : Measurable f;  n : ℕ;  C : ℝ;  hC : 0 ≤ C;  h : ∀ (x : F), ‖f x‖ ≤ C * (1 + ‖x‖) ^ n
  obtain ⟨m2, k, D, hD, h2⟩ := hg
  --> m2 : Measurable g;  k : ℕ;  D : ℝ;  hD : 0 ≤ D;  h2 : ∀ (x : E), ‖g x‖ ≤ D * (1 + ‖x‖) ^ k
  refine ⟨m1.comp m2, k * n, C * (1 + D) ^ n, by positivity, fun x => (h _).trans ?_⟩
  --> x : E  ⊢ C * (1 + ‖g x‖) ^ n ≤ C * (1 + D) ^ n * (1 + ‖x‖) ^ (k * n)
  rw [mul_assoc, pow_mul, ← mul_pow]
  --> ⊢ C * (1 + ‖g x‖) ^ n ≤ C * ((1 + D) * (1 + ‖x‖) ^ k) ^ n
  have : 1 ≤ (1 + ‖x‖) ^ k := one_le_pow₀ (by simp)
  gcongr
  --> ⊢ 1 + ‖g x‖ ≤ (1 + D) * (1 + ‖x‖) ^ k
  linarith [h2 x]
@[fun_prop] lemma Temp.fst : Temp (fun x : E × F => x.1) := .of_le measurable_fst norm_fst_le
@[fun_prop] lemma Temp.snd : Temp (fun x : E × F => x.2) := .of_le measurable_snd norm_snd_le
@[fun_prop] lemma Temp.app {n : ℕ} (i : Fin n) : Temp (fun x : Fin n → E => x i) :=
  .of_le (measurable_pi_apply i) fun x => norm_le_pi_norm x i
@[fun_prop] lemma Temp.coord {f : E → Space} (hf : Temp f) (i : Fin 3) : Temp (fun x => f x i) :=
  Temp.comp (f := fun x : Space => x i) (.of_le (by fun_prop) fun x => PiLp.norm_apply_le x i) hf
@[fun_prop] lemma Temp.add [MeasurableAdd₂ F] {f g : E → F} (hf : Temp f) (hg : Temp g) : Temp fun x => f x + g x := by
  obtain ⟨m1, n, C, hC, h⟩ := hf
  --> m1 : Measurable f;  n : ℕ;  C : ℝ;  hC : 0 ≤ C;  h : ∀ (x : E), ‖f x‖ ≤ C * (1 + ‖x‖) ^ n
  obtain ⟨m2, k, D, hD, h2⟩ := hg
  --> m2 : Measurable g;  k : ℕ;  D : ℝ;  hD : 0 ≤ D;  h2 : ∀ (x : E), ‖g x‖ ≤ D * (1 + ‖x‖) ^ k
  refine ⟨m1.add m2, n + k, C + D, by positivity, fun x => (norm_add_le_of_le (h x) (h2 x)).trans ?_⟩
  --> x : E  ⊢ C * (1 + ‖x‖) ^ n + D * (1 + ‖x‖) ^ k ≤ (C + D) * (1 + ‖x‖) ^ (n + k)
  rw [add_mul]
  --> ⊢ C * (1 + ‖x‖) ^ n + D * (1 + ‖x‖) ^ k ≤ C * (1 + ‖x‖) ^ (n + k) + D * (1 + ‖x‖) ^ (n + k)
  gcongr <;> simp
@[fun_prop] lemma Temp.neg [MeasurableNeg F] {f : E → F} (hf : Temp f) : Temp fun x => - f x :=
  ⟨hf.1.neg, by simpa using hf.2⟩
@[fun_prop] lemma Temp.sub [MeasurableAdd₂ F] [MeasurableNeg F] {f g : E → F} (hf : Temp f) (hg : Temp g) : Temp fun x => f x - g x := by
  simpa [sub_eq_add_neg] using hf.add hg.neg
@[fun_prop] lemma Temp.norm [OpensMeasurableSpace F] {f : E → F} (hf : Temp f) : Temp fun x => ‖f x‖ :=
  ⟨hf.1.norm, by simpa using hf.2⟩
@[fun_prop] lemma Temp.mul {f g : E → ℝ} (hf : Temp f) (hg : Temp g) : Temp fun x => f x * g x := by
  obtain ⟨m1, n, C, hC, h⟩ := hf
  --> m1 : Measurable f;  n : ℕ;  C : ℝ;  hC : 0 ≤ C;  h : ∀ (x : E), ‖f x‖ ≤ C * (1 + ‖x‖) ^ n
  obtain ⟨m2, k, D, hD, h2⟩ := hg
  --> m2 : Measurable g;  k : ℕ;  D : ℝ;  hD : 0 ≤ D;  h2 : ∀ (x : E), ‖g x‖ ≤ D * (1 + ‖x‖) ^ k
  exact ⟨m1.mul m2, n + k, C * D, by positivity, fun x => (norm_mul_le_of_le (h x) (h2 x)).trans (le_of_eq (by ring))⟩
@[fun_prop] lemma Temp.pow {f : E → ℝ} (hf : Temp f) (n : ℕ) : Temp fun x => f x ^ n := …  -- left out, as it's much like another proof
@[fun_prop] lemma Temp.sum {ι : Type*} (s : Finset ι) {f : ι → E → ℝ} (hf : ∀ i ∈ s, Temp (f i)) : Temp fun x => ∑ i ∈ s, f i x := by
  induction s using Finset.cons_induction with
  --> hf : ∀ i ∈ ∅, Temp (f i)  ⊢ Temp fun x => ∑ i ∈ ∅, f i x
  | empty => simpa using Temp.const 0
  --> a : ι;  h : a ∉ s;  ih : (∀ i ∈ s, Temp (f i)) → Temp fun x => ∑ i ∈ s, f i x
  --> hf : ∀ i ∈ cons a s h, Temp (f i)  ⊢ Temp fun x => ∑ i ∈ cons a s h, f i x
  | cons a s h ih => simp only [sum_cons]; /-> ⊢ Temp fun x => f a x + ∑ i ∈ s, f i x -/ exact (hf a (by simp)).add (ih fun i hi => hf i (by simp [hi]))
@[fun_prop] lemma Temp.prod {ι : Type*} (s : Finset ι) {f : ι → E → ℝ} (hf : ∀ i ∈ s, Temp (f i)) : Temp fun x => ∏ i ∈ s, f i x := by
  induction s using Finset.cons_induction with
  --> hf : ∀ i ∈ ∅, Temp (f i)  ⊢ Temp fun x => ∏ i ∈ ∅, f i x
  | empty => simpa using Temp.const 1
  --> a : ι;  h : a ∉ s;  ih : (∀ i ∈ s, Temp (f i)) → Temp fun x => ∏ i ∈ s, f i x
  --> hf : ∀ i ∈ cons a s h, Temp (f i)  ⊢ Temp fun x => ∏ i ∈ cons a s h, f i x
  | cons a s h ih => simp only [prod_cons]; /-> ⊢ Temp fun x => f a x * ∏ i ∈ s, f i x -/ exact (hf a (by simp)).mul (ih fun i hi => hf i (by simp [hi]))

variable {f g : E → ℝ}
lemma Nice.bdd (hf : Nice f) : ∃ C, ∀ x, |f x| ≤ C := by simpa using hf.2 0
lemma Nice.temp (hf : Nice f) : Temp f := let ⟨C, h⟩ := hf.bdd; .of_bdd hf.1 C h
lemma Nice.zero : Nice fun _ : E => 0 := ⟨measurable_const, fun _ => ⟨0, by simp⟩⟩
lemma Nice.congr (hf : Nice f) (h : ∀ x, f x = g x) : Nice g := funext h ▸ hf
lemma Nice.add (hf : Nice f) (hg : Nice g) : Nice fun x => f x + g x := by
  refine ⟨hf.1.add hg.1, fun n => ?_⟩
  obtain ⟨C, h⟩ := hf.2 n
  obtain ⟨D, h2⟩ := hg.2 n
  refine ⟨C + D, fun x => le_trans ?_ (add_le_add (h x) (h2 x))⟩
  rw [← mul_add]; gcongr; exact abs_add_le _ _
lemma Nice.mulT (hf : Nice f) (hg : Temp g) : Nice fun x => f x * g x := by
  obtain ⟨m2, k, D, hD, h2⟩ := hg
  --> m2 : Measurable g;  k : ℕ;  D : ℝ;  hD : 0 ≤ D;  h2 : ∀ (x : E), ‖g x‖ ≤ D * (1 + ‖x‖) ^ k
  refine ⟨hf.1.mul m2, fun n => ?_⟩
  --> n : ℕ  ⊢ ∃ C, ∀ (x : E), (1 + ‖x‖) ^ n * |(fun x => f x * g x) x| ≤ C
  obtain ⟨C, h⟩ := hf.2 (n + k)
  --> C : ℝ;  h : ∀ (x : E), (1 + ‖x‖) ^ (n + k) * |f x| ≤ C
  refine ⟨D * C, fun x => le_trans ?_ (mul_le_mul_of_nonneg_left (h x) hD)⟩
  --> x : E  ⊢ (1 + ‖x‖) ^ n * |(fun x => f x * g x) x| ≤ D * ((1 + ‖x‖) ^ (n + k) * |f x|)
  calc _ ≤ (1 + ‖x‖) ^ n * (|f x| * (D * (1 + ‖x‖) ^ k)) := by rw [abs_mul]; gcongr; /-> ⊢ |g x| ≤ D * (1 + ‖x‖) ^ k -/ exact h2 x
    _ = _ := by ring
lemma Nice.Tmul (hf : Nice f) (hg : Temp g) : Nice fun x => g x * f x := (hf.mulT hg).congr fun _ => mul_comm _ _
lemma Nice.mul (hf : Nice f) (hg : Nice g) : Nice fun x => f x * g x := hf.mulT hg.temp
lemma Nice.sq (hf : Nice f) : Nice fun x => f x ^ 2 := (hf.mul hf).congr fun _ => by ring
lemma Nice.cmul (hf : Nice f) (c : ℝ) : Nice fun x => c * f x := hf.Tmul (.const c)
lemma Nice.sub (hf : Nice f) (hg : Nice g) : Nice fun x => f x - g x := (hf.add (hg.cmul (-1))).congr fun _ => by ring
lemma Nice.abs (hf : Nice f) : Nice fun x => |f x| := ⟨hf.1.abs, by simpa using hf.2⟩
lemma Nice.sum {ι : Type*} (s : Finset ι) {f : ι → E → ℝ} (hf : ∀ i, Nice (f i)) : Nice fun x => ∑ i ∈ s, f i x := by
  induction s using Finset.cons_induction with
  | empty => simpa using Nice.zero
  | cons a s h ih => simp only [sum_cons]; exact (hf a).add ih
lemma Nice.comp (hf : Nice f) {u : F → E} (hu : Measurable u) (h : ∀ x, ‖x‖ ≤ ‖u x‖) : Nice fun x => f (u x) := by
  refine ⟨hf.1.comp hu, fun n => ?_⟩
  obtain ⟨C, h1⟩ := hf.2 n
  exact ⟨C, fun x => le_trans (by gcongr; exact h x) (h1 (u x))⟩
lemma Nice.tens {g : F → ℝ} (hf : Nice f) (hg : Nice g) : Nice fun z : E × F => f z.1 * g z.2 := …  -- left out, as it's proved elsewhere
lemma Nice.pi {n : ℕ} {f : Fin n → E → ℝ} (hf : ∀ i, Nice (f i)) : Nice fun x : Fin n → E => ∏ i, f i (x i) := by
  refine ⟨Finset.measurable_prod _ fun i _ => (hf i).1.comp (measurable_pi_apply i), fun k => ?_⟩
  --> k : ℕ  ⊢ ∃ C, ∀ (x : Fin n → E), (1 + ‖x‖) ^ k * |(fun x => ∏ i, f i (x i)) x| ≤ C
  choose C h using fun i => (hf i).2 k
  --> C : Fin n → ℝ;  h : ∀ (i : Fin n) (x : E), (1 + ‖x‖) ^ k * |f i x| ≤ C i
  refine ⟨∏ i, C i, fun x => le_trans ?_ (prod_le_prod (fun i _ => by positivity) fun i _ => h i (x i))⟩
  --> x : Fin n → E  ⊢ (1 + ‖x‖) ^ k * |(fun x => ∏ i, f i (x i)) x| ≤ ∏ i, (1 + ‖x i‖) ^ k * |f i (x i)|
  rw [prod_mul_distrib, prod_pow, abs_prod]
  --> ⊢ (1 + ‖x‖) ^ k * ∏ x_1, |f x_1 (x x_1)| ≤ (∏ x_1, (1 + ‖x x_1‖)) ^ k * ∏ x_1, |f x_1 (x x_1)|
  gcongr
  --> ⊢ 1 + ‖x‖ ≤ ∏ x_1, (1 + ‖x x_1‖)
  rw [← le_sub_iff_add_le', pi_norm_le_iff_of_nonneg (sub_nonneg.2 (one_le_prod (by simp)))]
  --> ⊢ ∀ (i : Fin n), ‖x i‖ ≤ ∏ i, (1 + ‖x i‖) - 1
  intro i
  --> i : Fin n
  rw [le_sub_iff_add_le', ← mul_prod_erase _ _ (mem_univ i)]
  --> ⊢ 1 + ‖x i‖ ≤ (1 + ‖x i‖) * ∏ x_1 ∈ univ.erase i, (1 + ‖x x_1‖)
  exact le_mul_of_one_le_right (by positivity) (one_le_prod (by simp))
lemma Nice.swap {f : E × F → ℝ} (hf : Nice f) : Nice fun z : F × E => f (z.2, z.1) :=
  hf.comp measurable_swap fun x => by simp [Prod.norm_def, max_comm]
lemma Nice.right {f : E × F → ℝ} (hf : Nice f) (x : E) : Nice fun y => f (x, y) :=
  hf.comp measurable_prodMk_left fun y => norm_snd_le (x, y)
lemma Nice.left {f : E × F → ℝ} (hf : Nice f) (y : F) : Nice fun x => f (x, y) := hf.swap.right y
lemma Nice.of_cs [OpensMeasurableSpace E] (h : Continuous f) (h2 : HasCompactSupport f) : Nice f := by
  refine ⟨h.measurable, fun n => ?_⟩
  --> n : ℕ  ⊢ ∃ C, ∀ (x : E), (1 + ‖x‖) ^ n * |f x| ≤ C
  obtain ⟨C, hC⟩ := Continuous.bddAbove_range_of_hasCompactSupport (f := fun x => (1 + ‖x‖) ^ n * |f x|) (by fun_prop) h2.abs.mul_left
  --> C : ℝ;  hC : C ∈ upperBounds (Set.range fun x => (1 + ‖x‖) ^ n * |f x|)
  exact ⟨C, fun x => hC ⟨x, rfl⟩⟩
end nice

/-- spaces on which rapidly decaying functions are integrable -/
class Good (E : Type*) [NormedAddCommGroup E] [MeasureSpace E] : Prop extends SFinite (volume : Measure E) where
  ex : ∃ n : ℕ, Integrable fun x : E => ((1 + ‖x‖) ^ n)⁻¹
lemma Good.haar (E : Type*) [NormedAddCommGroup E] [NormedSpace ℝ E] [FiniteDimensional ℝ E] [MeasureSpace E] [BorelSpace E]
    [(volume : Measure E).IsAddHaarMeasure] : Good E where
  ex := ⟨Module.finrank ℝ E + 1, by
    --> ⊢ Integrable (fun x => ((1 + ‖x‖) ^ (Module.finrank ℝ E + 1))⁻¹) volume
    refine (integrable_one_add_norm (E := E) (μ := volume) (r := (Module.finrank ℝ E + 1 : ℕ)) (by simp)).congr (ae_of_all _ fun x => ?_)
    --> x : E
    --> ⊢ (fun x => (1 + ‖x‖) ^ (-↑(Module.finrank ℝ E + 1))) x = (fun x => ((1 + ‖x‖) ^ (Module.finrank ℝ E + 1))⁻¹) x
    simp only; /-> ⊢ (1 + ‖x‖) ^ (-↑(Module.finrank ℝ E + 1)) = ((1 + ‖x‖) ^ (Module.finrank ℝ E + 1))⁻¹ -/ rw [rpow_neg (by positivity), rpow_natCast]⟩
instance : Good ℝ := .haar _
instance : Good Space := .haar _
instance : (volume : Measure (Space × Space)).IsAddHaarMeasure := Measure.prod.instIsAddHaarMeasure _ _
instance : Good (Space × Space) := .haar _
instance (n : ℕ) : Good (Fin n → Space) := .haar _

section good
variable {E F : Type*} [NormedAddCommGroup E] [MeasureSpace E] [Good E] [NormedAddCommGroup F] [MeasureSpace F] [Good F]
lemma Nice.int {f : E → ℝ} (hf : Nice f) : Integrable f := by
  obtain ⟨n, h⟩ := Good.ex (E := E)
  --> n : ℕ;  h : Integrable (fun x => ((1 + ‖x‖) ^ n)⁻¹) volume
  obtain ⟨C, hC⟩ := hf.2 n
  --> C : ℝ;  hC : ∀ (x : E), (1 + ‖x‖) ^ n * |f x| ≤ C
  refine (h.mul_const C).mono' hf.1.aestronglyMeasurable (ae_of_all _ fun x => ?_)
  --> x : E  ⊢ ‖f x‖ ≤ ((1 + ‖x‖) ^ n)⁻¹ * C
  rw [le_inv_mul_iff₀ (by positivity)]; /-> ⊢ (1 + ‖x‖) ^ n * ‖f x‖ ≤ C -/ exact hC x
lemma Nice.split {f : E × F → ℝ} (hf : Nice f) (n k : ℕ) : ∃ C, ∀ x y, |f (x, y)| ≤ (((1 + ‖x‖) ^ n)⁻¹ * C) * ((1 + ‖y‖) ^ k)⁻¹ := by
  obtain ⟨C, hC⟩ := hf.2 (n + k)
  --> C : ℝ;  hC : ∀ (x : E × F), (1 + ‖x‖) ^ (n + k) * |f x| ≤ C
  refine ⟨C, fun x y => ?_⟩
  --> x : E;  y : F
  rw [le_mul_inv_iff₀' (by positivity), le_inv_mul_iff₀ (by positivity), ← mul_assoc]
  --> ⊢ (1 + ‖x‖) ^ n * (1 + ‖y‖) ^ k * |f (x, y)| ≤ C
  refine le_trans ?_ (hC (x, y))
  --> ⊢ (1 + ‖x‖) ^ n * (1 + ‖y‖) ^ k * |f (x, y)| ≤ (1 + ‖(x, y)‖) ^ (n + k) * |f (x, y)|
  rw [pow_add]; /-> ⊢ (1 + ‖x‖) ^ n * (1 + ‖y‖) ^ k * |f (x, y)| ≤ (1 + ‖(x, y)‖) ^ n * (1 + ‖(x, y)‖) ^ k * |f (x, y)| -/ gcongr <;> simp
lemma Nice.int2 {f : E × F → ℝ} (hf : Nice f) : Integrable f (volume.prod volume) := by
  obtain ⟨n, h⟩ := Good.ex (E := E)
  --> n : ℕ;  h : Integrable (fun x => ((1 + ‖x‖) ^ n)⁻¹) volume
  obtain ⟨k, h2⟩ := Good.ex (E := F)
  --> k : ℕ;  h2 : Integrable (fun x => ((1 + ‖x‖) ^ k)⁻¹) volume
  obtain ⟨C, hC⟩ := hf.split n k
  --> C : ℝ;  hC : ∀ (x : E) (y : F), |f (x, y)| ≤ ((1 + ‖x‖) ^ n)⁻¹ * C * ((1 + ‖y‖) ^ k)⁻¹
  exact ((h.mul_const C).mul_prod h2).mono' hf.1.aestronglyMeasurable (ae_of_all _ fun x => hC _ _)
lemma Nice.marg {f : E × F → ℝ} (hf : Nice f) : Nice fun x => ∫ y, f (x, y) := by
  refine ⟨hf.1.stronglyMeasurable.integral_prod_right'.measurable, fun n => ?_⟩
  --> n : ℕ  ⊢ ∃ C, ∀ (x : E), (1 + ‖x‖) ^ n * |(fun x => ∫ (y : F), f (x, y)) x| ≤ C
  obtain ⟨k, h2⟩ := Good.ex (E := F)
  --> k : ℕ;  h2 : Integrable (fun x => ((1 + ‖x‖) ^ k)⁻¹) volume
  obtain ⟨C, hC⟩ := hf.split n k
  --> C : ℝ;  hC : ∀ (x : E) (y : F), |f (x, y)| ≤ ((1 + ‖x‖) ^ n)⁻¹ * C * ((1 + ‖y‖) ^ k)⁻¹
  refine ⟨C * ∫ y : F, ((1 + ‖y‖) ^ k)⁻¹, fun x => ?_⟩
  --> x : E  ⊢ (1 + ‖x‖) ^ n * |(fun x => ∫ (y : F), f (x, y)) x| ≤ C * ∫ (y : F), ((1 + ‖y‖) ^ k)⁻¹
  rw [← le_inv_mul_iff₀ (by positivity), ← mul_assoc, ← integral_const_mul]
  --> ⊢ |(fun x => ∫ (y : F), f (x, y)) x| ≤ ∫ (a : F), ((1 + ‖x‖) ^ n)⁻¹ * C * ((1 + ‖a‖) ^ k)⁻¹
  exact norm_integral_le_of_norm_le (f := fun y => f (x, y)) (h2.const_mul _) (ae_of_all _ (hC x))
lemma Nice.fub {f : E × F → ℝ} (hf : Nice f) : ∫ z, f z = ∫ x, ∫ y, f (x, y) := integral_prod _ hf.int2
lemma Nice.fub' {f : E × F → ℝ} (hf : Nice f) : ∫ z, f z = ∫ y, ∫ x, f (x, y) := integral_prod_symm _ hf.int2
lemma int_tens (f : E → ℝ) (g : F → ℝ) : ∫ z : E × F, f z.1 * g z.2 = (∫ x, f x) * ∫ y, g y := integral_prod_mul f g
lemma int_swap (f : E × F → ℝ) : ∫ z : F × E, f (z.2, z.1) = ∫ z, f z := integral_prod_swap f
lemma icongr {α : Type*} [MeasurableSpace α] {μ : Measure α} {f g : α → ℝ} (h : ∀ x, f x = g x) : ∫ x, f x ∂μ = ∫ x, g x ∂μ := by simp only [h]

/-- admissible weights -/
def Wt (W : E → ℝ) : Prop := Measurable W ∧ ∀ f, Nice f → Integrable fun x => W x * f x
lemma Temp.wt {W : E → ℝ} (h : Temp W) : Wt W := ⟨h.1, fun _ hf => (hf.Tmul h).int⟩
lemma Wt.add {W V : E → ℝ} (h : Wt W) (h2 : Wt V) : Wt fun x => W x + V x :=
  ⟨h.1.add h2.1, fun f hf => by simp only [add_mul]; /-> ⊢ Integrable (fun x => W x * f x + V x * f x) volume -/ exact (h.2 f hf).add (h2.2 f hf)⟩
lemma Wt.mulT {W V : E → ℝ} (h : Wt W) (h2 : Temp V) : Wt fun x => W x * V x :=
  ⟨h.1.mul h2.1, fun f hf => by simp only [mul_assoc]; /-> ⊢ Integrable (fun x => W x * (V x * f x)) volume -/ exact h.2 _ (hf.Tmul h2)⟩
lemma Wt.Tmul {W V : E → ℝ} (h : Wt W) (h2 : Temp V) : Wt fun x => V x * W x := by simpa only [mul_comm] using h.mulT h2
lemma Wt.cmul {W : E → ℝ} (h : Wt W) (c : ℝ) : Wt fun x => c * W x := h.Tmul (.const c)
lemma Wt.sub {W V : E → ℝ} (h : Wt W) (h2 : Wt V) : Wt fun x => W x - V x := by
  simpa [sub_eq_add_neg] using h.add (h2.cmul (-1))
lemma Wt.const (c : ℝ) : Wt fun _ : E => c := (Temp.const c).wt
lemma Wt.sum {ι : Type*} (s : Finset ι) {f : ι → E → ℝ} (hf : ∀ i ∈ s, Wt (f i)) : Wt fun x => ∑ i ∈ s, f i x := …  -- left out, as it's much like another proof

variable (E) in
/-- the space of rapidly decaying functions -/
def NS : Submodule ℝ (E → ℝ) where
  carrier := {f | Nice f}
  add_mem' := Nice.add
  zero_mem' := Nice.zero
  smul_mem' c _ h := h.cmul c
variable (E) in
def NF := ↥(NS E)
instance : AddCommGroup (NF E) := inferInstanceAs (AddCommGroup (NS E))
instance : Module ℝ (NF E) := inferInstanceAs (Module ℝ (NS E))
instance : FunLike (NF E) E ℝ := ⟨fun f => f.1, Subtype.val_injective⟩
def Nice.nf {f : E → ℝ} (h : Nice f) : NF E := ⟨f, h⟩
lemma NF.nice (f : NF E) : Nice f := f.2
@[simp] lemma NF.mk_ap {f : E → ℝ} (h : Nice f) (x : E) : h.nf x = f x := rfl
@[simp] lemma NF.add_ap (f g : NF E) (x : E) : (f + g) x = f x + g x := rfl
@[simp] lemma NF.sub_ap (f g : NF E) (x : E) : (f - g) x = f x - g x := rfl
@[simp] lemma NF.neg_ap (f : NF E) (x : E) : (-f) x = -f x := rfl
@[simp] lemma NF.zero_ap (x : E) : (0 : NF E) x = 0 := rfl
@[simp] lemma NF.smul_ap (c : ℝ) (g : NF E) (x : E) : (c • g) x = c * g x := rfl
@[simp] lemma NF.sum_ap {ι : Type*} (s : Finset ι) (g : ι → NF E) (x : E) : (∑ i ∈ s, g i) x = ∑ i ∈ s, g i x := by
  induction s using Finset.cons_induction <;> simp [*]
@[ext] lemma NF.ext {f g : NF E} (h : ∀ x, f x = g x) : f = g := DFunLike.ext _ _ h

abbrev BF (E : Type*) [NormedAddCommGroup E] [MeasureSpace E] := NF E →ₗ[ℝ] NF E →ₗ[ℝ] ℝ
def Wt.bf {W : E → ℝ} (h : Wt W) : BF E := LinearMap.mk₂ ℝ (fun f g => ∫ x, W x * (f x * g x))
  (fun f f' g => by rw [← integral_add (h.2 _ (f.nice.mul g.nice)) (h.2 _ (f'.nice.mul g.nice))]; /-> ⊢ ∫ (x : E), W x * ((f + f') x * g x) = ∫ (a : E), W a * (f a * g a) + W a * (f' a * g a) -/ exact icongr fun x => by simp; /-> x : E  ⊢ W x * ((f x + f' x) * g x) = W x * (f x * g x) + W x * (f' x * g x) -/ ring)
  (fun c f g => by rw [← integral_smul]; /-> ⊢ ∫ (x : E), W x * ((c • f) x * g x) = ∫ (a : E), c • (W a * (f a * g a)) -/ exact icongr fun x => by simp; /-> x : E  ⊢ W x * (c * f x * g x) = c * (W x * (f x * g x)) -/ ring)
  (fun f f' g => by rw [← integral_add (h.2 _ (f.nice.mul f'.nice)) (h.2 _ (f.nice.mul g.nice))]; /-> ⊢ ∫ (x : E), W x * (f x * (f' + g) x) = ∫ (a : E), W a * (f a * f' a) + W a * (f a * g a) -/ exact icongr fun x => by simp; /-> x : E  ⊢ W x * (f x * (f' x + g x)) = W x * (f x * f' x) + W x * (f x * g x) -/ ring)
  (fun c f g => by rw [← integral_smul]; /-> ⊢ ∫ (x : E), W x * (f x * (c • g) x) = ∫ (a : E), c • (W a * (f a * g a)) -/ exact icongr fun x => by simp; /-> x : E  ⊢ W x * (f x * (c * g x)) = c * (W x * (f x * g x)) -/ ring)
lemma bf_ap {W : E → ℝ} (h : Wt W) (f g : NF E) : h.bf f g = ∫ x, W x * (f x * g x) := rfl
lemma bf_comm {W : E → ℝ} (h : Wt W) (f g : NF E) : h.bf f g = h.bf g f := icongr fun x => by ring
lemma bf_nonneg {W : E → ℝ} (h : Wt W) (h0 : ∀ x, 0 ≤ W x) (f : NF E) : 0 ≤ h.bf f f :=
  integral_nonneg fun x => mul_nonneg (h0 x) (mul_self_nonneg _)
def dot : BF E := (Wt.const 1).bf
lemma dot_ap (f g : NF E) : dot f g = ∫ x, f x * g x := icongr fun _ => one_mul _
lemma dot_comm (f g : NF E) : dot f g = dot g f := bf_comm _ _ _
lemma dot_nonneg (f : NF E) : 0 ≤ dot f f := bf_nonneg _ (fun _ => zero_le_one) _
def Temp.op {W : E → ℝ} (h : Temp W) : NF E →ₗ[ℝ] NF E where
  toFun f := (f.nice.Tmul h).nf
  map_add' f g := by ext; simp; /-> x✝ : E  ⊢ W x✝ * (f x✝ + g x✝) = W x✝ * f x✝ + W x✝ * g x✝ -/ ring
  map_smul' f g := by ext; simp; /-> x✝ : E  ⊢ W x✝ * (f * g x✝) = f * (W x✝ * g x✝) -/ ring
@[simp] lemma op_ap {W : E → ℝ} (h : Temp W) (f : NF E) (x : E) : h.op f x = W x * f x := rfl
def tn : NF E →ₗ[ℝ] NF F →ₗ[ℝ] NF (E × F) := LinearMap.mk₂ ℝ (fun f g => (f.nice.tens g.nice).nf)
  (fun _ _ _ => Subtype.ext (funext fun _ => add_mul _ _ _)) (fun _ _ _ => Subtype.ext (funext fun _ => mul_assoc _ _ _))
  (fun _ _ _ => Subtype.ext (funext fun _ => mul_add _ _ _)) (fun _ _ _ => Subtype.ext (funext fun _ => mul_left_comm _ _ _))
@[simp] lemma tn_ap (f : NF E) (g : NF F) (z : E × F) : tn f g z = f z.1 * g z.2 := rfl
end good

/-- `f` is integrable with integral `v` -/
def HasI {α : Type*} [MeasureSpace α] (f : α → ℝ) (v : ℝ) : Prop := Integrable f ∧ ∫ x, f x = v
section hasi
variable {α : Type*} [MeasureSpace α] {f g : α → ℝ} {u v : ℝ}
lemma HasI.add (h : HasI f u) (k : HasI g v) : HasI (fun x => f x + g x) (u + v) := ⟨h.1.add k.1, by rw [integral_add h.1 k.1, h.2, k.2]⟩
lemma HasI.sub (h : HasI f u) (k : HasI g v) : HasI (fun x => f x - g x) (u - v) := ⟨h.1.sub k.1, by rw [integral_sub h.1 k.1, h.2, k.2]⟩
lemma HasI.cmul (h : HasI f u) (c : ℝ) : HasI (fun x => c * f x) (c * u) := ⟨h.1.const_mul c, by rw [integral_const_mul, h.2]⟩
lemma HasI.sum {ι : Type*} (s : Finset ι) {f : ι → α → ℝ} {u : ι → ℝ} (h : ∀ i ∈ s, HasI (f i) (u i)) :
    HasI (fun x => ∑ i ∈ s, f i x) (∑ i ∈ s, u i) := …  -- left out, as it's much like another proof
lemma HasI.le (h : HasI f u) (k : HasI g v) (l : ∀ x, f x ≤ g x) : u ≤ v := h.2 ▸ k.2 ▸ integral_mono h.1 k.1 l
lemma HasI.le_ae (h : HasI f u) (k : HasI g v) (l : ∀ᵐ x, f x ≤ g x) : u ≤ v := h.2 ▸ k.2 ▸ integral_mono_ae h.1 k.1 l
lemma HasI.eq (h : HasI f u) (l : ∀ x, g x = f x) : ∫ x, g x = u := (icongr l).trans h.2
lemma HasI.congr (h : HasI f u) (l : ∀ x, g x = f x) (e : v = u) : HasI g v := by rwa [funext l, e]
variable {E : Type*} [NormedAddCommGroup E] [MeasureSpace E] [Good E]
lemma Nice.hasI {f : E → ℝ} (h : Nice f) : HasI f (∫ x, f x) := ⟨h.int, rfl⟩
lemma Wt.hasI {W : E → ℝ} (h : Wt W) (f g : NF E) : HasI (fun x => W x * (f x * g x)) (h.bf f g) := ⟨h.2 _ (f.nice.mul g.nice), rfl⟩
lemma dot_hasI (f g : NF E) : HasI (fun x => f x * g x) (dot f g) := ⟨(f.nice.mul g.nice).int, (dot_ap _ _).symm⟩
end hasi

lemma sing_int : Integrable fun x : Space => (Metric.ball (0 : Space) 1).indicator (fun x => 1 / ‖x‖) x := by
  have := (integrable_fun_norm_addHaar (volume : Measure Space) (f := fun r => (Set.Iio (1:ℝ)).indicator (fun r => 1 / r) r)).2 (by
    --> ⊢ IntegrableOn (fun y => y ^ (Module.finrank ℝ Space - 1) • (Set.Iio 1).indicator (fun r => 1 / r) y) (Set.Ioi 0) volume
    have h : IntegrableOn ((Set.Icc (0:ℝ) 1).indicator fun r : ℝ => r) (Set.Ioi 0) :=
      ((integrable_indicator_iff measurableSet_Icc).2 continuous_id.integrableOn_Icc).integrableOn
    refine h.congr ?_
    --> ⊢ ((Set.Icc 0 1).indicator fun r => r) =ᵐ[volume.restrict (Set.Ioi 0)] fun y => …
    filter_upwards [ae_restrict_mem measurableSet_Ioi, ae_restrict_of_ae (Measure.ae_ne volume (1:ℝ))] with r (hr : 0 < r) h1
    --> r : ℝ;  hr : 0 < r;  h1 : r ≠ 1
    --> ⊢ (Set.Icc 0 1).indicator (fun r => r) r = r ^ (Module.finrank ℝ Space - 1) • (Set.Iio 1).indicator (fun r => 1 / r) r
    simp [Set.indicator, hr.le, h1.le_iff_lt]; congr 1; /-> ⊢ r = r ^ 2 * r⁻¹ -/ field_simp)
  --> this : Integrable (fun x => (Set.Iio 1).indicator (fun r => 1 / r) ‖x‖) volume
  simpa [Set.indicator] using this

lemma coul_bound {f : Space → ℝ} (hf : Integrable f) (C : ℝ) (hC : ∀ x, |f x| ≤ C) :
    ∃ D, ∀ A : Space, (Integrable fun x => 1 / ‖x - A‖ * f x) ∧ ∫ x, ‖1 / ‖x - A‖ * f x‖ ≤ D := by
  set s := (Metric.ball (0 : Space) 1).indicator (fun x => 1 / ‖x‖) with hs
  refine ⟨(∫ x, s x) * C + ∫ x, |f x|, fun A => ?_⟩
  --> A : Space  ⊢ … ∧ ∫ (x : Space), ‖1 / ‖x - A‖ * f x‖ ≤ (∫ (x : Space), s x) * C + ∫ (x : Space), |f x|
  have h1 : Integrable fun x => s (x - A) * C := (sing_int.comp_sub_right A).mul_const C
  have h2 (x) : ‖1 / ‖x - A‖ * f x‖ ≤ s (x - A) * C + |f x| := by
    by_cases h : ‖x - A‖ < 1
    --> h : ‖x - A‖ < 1
    · simp [hs, Set.indicator, h]; /-> ⊢ ‖x - A‖⁻¹ * |f x| ≤ ‖x - A‖⁻¹ * C + |f x| -/ exact le_add_of_le_of_nonneg (by gcongr; exact hC x) (abs_nonneg _)
    --> h : ¬‖x - A‖ < 1
    · simp [hs, Set.indicator, h]; /-> ⊢ ‖x - A‖⁻¹ * |f x| ≤ |f x| -/ exact mul_le_of_le_one_left (abs_nonneg _) (inv_le_one_of_one_le₀ (not_lt.1 h))
  have h3 : Integrable fun x => 1 / ‖x - A‖ * f x :=
    (h1.add hf.abs).mono' ((Measurable.aestronglyMeasurable (by fun_prop)).mul hf.1) (ae_of_all _ h2)
  refine ⟨h3, (integral_mono h3.norm (h1.add hf.abs) h2).trans (le_of_eq ?_)⟩
  --> ⊢ ∫ (x : Space), ((fun x => s (x - A) * C) + fun a => |f a|) x = (∫ (x : Space), s x) * C + ∫ (x : Space), |f x|
  rw [integral_add' h1 hf.abs, integral_mul_const, integral_sub_right_eq_self]

lemma wtC (A : Space) : Wt fun x => 1 / ‖x - A‖ := ⟨by fun_prop, fun f hf =>
  let ⟨C, h⟩ := hf.bdd; let ⟨_, k⟩ := coul_bound hf.int C h; (k A).1⟩

lemma coul_prod {F : Type*} [NormedAddCommGroup F] [MeasureSpace F] [Good F] {f : Space × F → ℝ} (hf : Nice f) {A : F → Space} (hA : Measurable A) :
    Integrable fun z : Space × F => 1 / ‖z.1 - A z.2‖ * f z := by
  obtain ⟨n, h⟩ := Good.ex (E := Space)
  --> n : ℕ;  h : Integrable (fun x => ((1 + ‖x‖) ^ n)⁻¹) volume
  obtain ⟨k, h2⟩ := Good.ex (E := F)
  --> k : ℕ;  h2 : Integrable (fun x => ((1 + ‖x‖) ^ k)⁻¹) volume
  obtain ⟨C, hC⟩ := hf.split n k
  --> C : ℝ;  hC : ∀ (x : Space) (y : F), |f (x, y)| ≤ ((1 + ‖x‖) ^ n)⁻¹ * C * ((1 + ‖y‖) ^ k)⁻¹
  obtain ⟨D, hD⟩ := coul_bound (h.mul_const C) |C| fun x => by
    --> x : Space  ⊢ |((1 + ‖x‖) ^ n)⁻¹ * C| ≤ |C|
    rw [abs_mul, abs_of_pos (by positivity)]; /-> ⊢ ((1 + ‖x‖) ^ n)⁻¹ * |C| ≤ |C| -/ exact mul_le_of_le_one_left (abs_nonneg _) (inv_le_one_of_one_le₀ (one_le_pow₀ (by simp)))
  --> D : ℝ
  --> hD : ∀ (A : Space), Integrable (fun x => 1 / ‖x - A‖ * (((1 + ‖x‖) ^ n)⁻¹ * C)) volume ∧ ∫ (x : Space), ‖1 / ‖x - A‖ * (((1 + ‖x‖) ^ n)⁻¹ * C)‖ ≤ D
  have hm : Measurable fun z : Space × F => 1 / ‖z.1 - A z.2‖ * f z := by have := hf.1; /-> this : Measurable f -/ fun_prop
  rw [Measure.volume_eq_prod, integrable_prod_iff' hm.aestronglyMeasurable]
  --> ⊢ (∀ᵐ (y : F), Integrable (fun x => 1 / ‖(x, y).1 - A (x, y).2‖ * f (x, y)) volume) ∧ Integrable (fun y => ∫ (x : Space), ‖1 / ‖(x, y).1 - A (x, y).2‖ * f (x, y)‖ ∂volume) volume
  dsimp only
  --> ⊢ (∀ᵐ (y : F), Integrable (fun x => 1 / ‖x - A y‖ * f (x, y)) volume) ∧ Integrable (fun y => ∫ (x : Space), ‖1 / ‖x - A y‖ * f (x, y)‖ ∂volume) volume
  refine ⟨ae_of_all _ fun y => (wtC (A y)).2 _ (hf.left y), ?_⟩
  --> ⊢ Integrable (fun y => ∫ (x : Space), ‖1 / ‖x - A y‖ * f (x, y)‖ ∂volume) volume
  have hm2 := (hm.norm.stronglyMeasurable.integral_prod_left' (μ := volume)).aestronglyMeasurable (μ := volume)
  --> hm2 : AEStronglyMeasurable (fun y => ∫ (x : Space), ‖1 / ‖(x, y).1 - A (x, y).2‖ * f (x, y)‖) volume
  refine (h2.const_mul D).mono' hm2 (ae_of_all _ fun y => ?_)
  --> y : F  ⊢ ‖∫ (x : Space), ‖1 / ‖x - A y‖ * f (x, y)‖ ∂volume‖ ≤ D * ((1 + ‖y‖) ^ k)⁻¹
  refine le_trans ?_ (mul_le_mul_of_nonneg_right (hD (A y)).2 (by positivity))
  --> ⊢ … ≤ (∫ (x : Space), ‖1 / ‖x - A y‖ * (((1 + ‖x‖) ^ n)⁻¹ * C)‖) * ((1 + ‖y‖) ^ k)⁻¹
  rw [← integral_mul_const]
  --> ⊢ … ≤ ∫ (a : Space), ‖1 / ‖a - A y‖ * (((1 + ‖a‖) ^ n)⁻¹ * C)‖ * ((1 + ‖y‖) ^ k)⁻¹
  refine norm_integral_le_of_norm_le ((hD (A y)).1.norm.mul_const _) (ae_of_all _ fun x => ?_)
  --> x : Space
  --> ⊢ ‖‖1 / ‖x - A y‖ * f (x, y)‖‖ ≤ ‖1 / ‖x - A y‖ * (((1 + ‖x‖) ^ n)⁻¹ * C)‖ * ((1 + ‖y‖) ^ k)⁻¹
  rw [norm_norm, norm_mul, norm_mul, mul_assoc]
  --> ⊢ ‖1 / ‖x - A y‖‖ * ‖f (x, y)‖ ≤ ‖1 / ‖x - A y‖‖ * (‖((1 + ‖x‖) ^ n)⁻¹ * C‖ * ((1 + ‖y‖) ^ k)⁻¹)
  gcongr
  --> ⊢ ‖f (x, y)‖ ≤ ‖((1 + ‖x‖) ^ n)⁻¹ * C‖ * ((1 + ‖y‖) ^ k)⁻¹
  exact (hC x y).trans (by gcongr; /-> ⊢ ((1 + ‖x‖) ^ n)⁻¹ * C ≤ ‖((1 + ‖x‖) ^ n)⁻¹ * C‖ -/ exact le_abs_self _)

lemma wtV : Wt fun z : Space × Space => 1 / ‖z.1 - z.2‖ := ⟨by fun_prop, fun f hf => by
  --> ⊢ Integrable (fun x => (fun z => 1 / ‖z.1 - z.2‖) x * f x) volume
  have := coul_prod hf (A := fun y => y) measurable_id; /-> this : Integrable (fun z => 1 / ‖z.1 - z.2‖ * f z) volume -/ exact this⟩

abbrev F1 := NF Space
abbrev F2 := NF (Space × Space)
abbrev ev (d : Fin 3) : Space := EuclideanSpace.single d 1

/-- `g` is the gradient of `f` -/
def Grad (f : F1) (g : Fin 3 → F1) : Prop := Differentiable ℝ f ∧ ∀ d, Continuous (g d) ∧ ∀ x, fderiv ℝ f x (ev d) = g d x
lemma Grad.add {f f' g g'} (h : Grad f g) (k : Grad f' g') : Grad (f + f') fun d => g d + g' d :=
  ⟨h.1.add k.1, fun d => ⟨(h.2 d).1.add (k.2 d).1, fun x => by
    --> ⊢ (fderiv ℝ (⇑(f + f')) x) (ev d) = ((fun d => g d + g' d) d) x
    change fderiv ℝ (⇑f + ⇑f') x _ = _; rw [fderiv_add (h.1 x) (k.1 x)]; /-> ⊢ (fderiv ℝ (⇑f) x + fderiv ℝ (⇑f') x) (ev d) = ((fun d => g d + g' d) d) x -/ simp [(h.2 d).2, (k.2 d).2]⟩⟩
lemma Grad.smul {f g} (h : Grad f g) (c : ℝ) : Grad (c • f) fun d => c • g d :=
  ⟨h.1.const_smul c, fun d => ⟨(h.2 d).1.const_smul c, fun x => by
    --> ⊢ (fderiv ℝ (⇑(c • f)) x) (ev d) = ((fun d => c • g d) d) x
    change fderiv ℝ (c • ⇑f) x _ = _; rw [fderiv_const_smul (h.1 x)]; /-> ⊢ (c • fderiv ℝ (⇑f) x) (ev d) = ((fun d => c • g d) d) x -/ simp [(h.2 d).2]⟩⟩
lemma Grad.sub {f f' g g'} (h : Grad f g) (k : Grad f' g') : Grad (f - f') fun d => g d - g' d := by
  simpa [sub_eq_add_neg] using h.add (k.smul (-1))
lemma Grad.sum {ι : Type*} (s : Finset ι) {f : ι → F1} {g : ι → Fin 3 → F1} (h : ∀ i, Grad (f i) (g i)) :
    Grad (∑ i ∈ s, f i) fun d => ∑ i ∈ s, g i d := by
  induction s using Finset.cons_induction with
  --> ⊢ Grad (∑ i ∈ ∅, f i) fun d => ∑ i ∈ ∅, g i d
  | empty => exact ⟨differentiable_const (0:ℝ), fun d => ⟨continuous_const (y := (0:ℝ)), fun x => by change fderiv ℝ (fun _ => (0:ℝ)) x _ = _; /-> d : Fin 3;  x : Space  ⊢ (fderiv ℝ (fun x => 0) x) (ev d) = ((fun d => ∑ i ∈ ∅, g i d) d) x -/ simp⟩⟩
  --> a : ι;  h✝ : a ∉ s;  ih : Grad (∑ i ∈ s, f i) fun d => ∑ i ∈ s, g i d
  --> ⊢ Grad (∑ i ∈ cons a s h✝, f i) fun d => ∑ i ∈ cons a s h✝, g i d
  | cons a s _ ih => simp only [sum_cons]; /-> ⊢ Grad (f a + ∑ i ∈ s, f i) fun d => g a d + ∑ i ∈ s, g i d -/ exact (h a).add ih
lemma Grad.ibp {f f' g g'} (h : Grad f g) (k : Grad f' g') (d) : dot f (g' d) = - dot (g d) f' := by
  have := integral_mul_fderiv_eq_neg_fderiv_mul_of_integrable (μ := volume) (f := f) (g := f') (v := ev d)
  --> this : Integrable (fun x => (fderiv ℝ (⇑f) x) (ev d) * f' x) volume → Integrable (fun x => f x * (fderiv ℝ (⇑f') x) (ev d)) volume → Integrable (fun x => f x * f' x) volume → (∀ x ∈ tsupport ⇑f', DifferentiableAt ℝ (⇑f) x) → (∀ x ∈ tsupport ⇑f, DifferentiableAt ℝ (⇑f') x) → ∫ (x : Space), f x * (fderiv ℝ (⇑f') x) (ev d) = -∫ (x : Space), (fderiv ℝ (⇑f) x) (ev d) * f' x
  simp only [(h.2 d).2, (k.2 d).2] at this
  --> this : Integrable (fun x => (g d) x * f' x) volume → Integrable (fun x => f x * (g' d) x) volume → … → … → … → ∫ (x : Space), f x * (g' d) x = -∫ (x : Space), (g d) x * f' x
  simp only [dot_ap]
  --> ⊢ ∫ (x : Space), f x * (g' d) x = -∫ (x : Space), (g d) x * f' x
  exact this (dot_hasI _ _).1 (dot_hasI _ _).1 (dot_hasI _ _).1 (fun x _ => h.1 x) fun x _ => k.1 x

lemma int3 (f : Fin 3 → ℝ → ℝ) : ∫ x : Space, ∏ d, f d (x d) = ∏ d, ∫ x, f d x := by
  rw [← integral_fintype_prod_volume_eq_prod]
  exact (EuclideanSpace.volume_preserving_symm_measurableEquiv_toLp (Fin 3)).integral_comp' (fun x => ∏ d, f d (x d))
lemma nsq (x : Space) : ‖x‖ ^ 2 = ∑ d, x d ^ 2 := by simp [EuclideanSpace.norm_sq_eq]

end Pf
end

noncomputable section
open MeasureTheory Real Finset Filter Topology
namespace Pf

/-- Hermite polynomials -/
def hp (a x : ℝ) : ℕ → ℝ
  | 0 => 1
  | n + 1 => 2 * a * (x * hp a x n - n * hp a x (n - 1))
/-- Hermite Gaussians -/
def hg (a : ℝ) (n : ℕ) (x : ℝ) : ℝ := hp a x n * exp (-a * x ^ 2)
lemma hg_zero (a x) : hg a 0 x = exp (-a * x ^ 2) := by simp [hg, hp]
lemma hg_succ (a x n) : hg a (n + 1) x = 2 * a * (x * hg a n x - n * hg a (n - 1) x) := by
  unfold hg; rw [hp]; /-> ⊢ 2 * a * (x * hp a x n - ↑n * hp a x (n - 1)) * rexp (-a * x ^ 2) = 2 * a * (x * (hp a x n * rexp (-a * x ^ 2)) - ↑n * (hp a x (n - 1) * rexp (-a * x ^ 2))) -/ ring
lemma hg_der (a n x) : HasDerivAt (hg a n) (-hg a (n + 1) x) x := by
  induction n using Nat.strong_induction_on with | _ n ih => ?_
  --> ih : ∀ m < n, HasDerivAt (hg a m) (-hg a (m + 1) x) x
  rcases n with _ | n
  --> ih : ∀ m < 0, HasDerivAt (hg a m) (-hg a (m + 1) x) x  ⊢ HasDerivAt (hg a 0) (-hg a (0 + 1) x) x
  · rw [show hg a 0 = _ from funext (hg_zero a)]
    --> ⊢ HasDerivAt (fun x => rexp (-a * x ^ 2)) (-hg a (0 + 1) x) x
    refine (((hasDerivAt_pow 2 x).const_mul (-a)).exp).congr_deriv ?_
    --> ⊢ rexp (-a * x ^ 2) * (-a * (↑2 * x ^ (2 - 1))) = -hg a (0 + 1) x
    simp [hg_succ, hg_zero]; /-> ⊢ rexp (-(a * x ^ 2)) * (a * (2 * x)) = 2 * a * (x * rexp (-(a * x ^ 2))) -/ ring
  --> ih : ∀ m < n + 1, HasDerivAt (hg a m) (-hg a (m + 1) x) x
  --> ⊢ HasDerivAt (hg a (n + 1)) (-hg a (n + 1 + 1) x) x
  · rw [show hg a (n + 1) = _ from funext fun x => hg_succ a x n]
    --> ⊢ HasDerivAt (fun x => 2 * a * (x * hg a n x - ↑n * hg a (n - 1) x)) (-hg a (n + 1 + 1) x) x
    refine ((((hasDerivAt_id' x).fun_mul (ih n (by omega))).fun_sub ((ih (n - 1) (by omega)).const_mul (n : ℝ))).const_mul (2 * a)).congr_deriv ?_
    --> ⊢ 2 * a * (1 * hg a n x + x * -hg a (n + 1) x - ↑n * -hg a (n - 1 + 1) x) = -hg a (n + 1 + 1) x
    rw [hg_succ a x (n + 1)]
    --> ⊢ … = -(2 * a * (x * hg a (n + 1) x - ↑(n + 1) * hg a (n + 1 - 1) x))
    rcases n with _ | n <;> simp <;> ring
lemma hp_neg (a x n) : hp a (-x) n = (-1) ^ n * hp a x n := by
  induction n using Nat.strong_induction_on with | _ n ih => ?_
  --> ih : ∀ m < n, hp a (-x) m = (-1) ^ m * hp a x m
  rcases n with _ | n
  --> ih : ∀ m < 0, hp a (-x) m = (-1) ^ m * hp a x m  ⊢ hp a (-x) 0 = (-1) ^ 0 * hp a x 0
  · simp [hp]
  --> ih : ∀ m < n + 1, hp a (-x) m = (-1) ^ m * hp a x m
  --> ⊢ hp a (-x) (n + 1) = (-1) ^ (n + 1) * hp a x (n + 1)
  · rw [hp, hp, ih n (by omega), ih (n - 1) (by omega)]; /-> ⊢ 2 * a * (-x * ((-1) ^ n * hp a x n) - ↑n * ((-1) ^ (n - 1) * hp a x (n - 1))) = (-1) ^ (n + 1) * (2 * a * (x * hp a x n - ↑n * hp a x (n - 1))) -/ rcases n with _ | n <;> simp <;> ring
lemma hg_neg (a x n) : hg a n (-x) = (-1) ^ n * hg a n x := by simp [hg, hp_neg, mul_assoc]
@[fun_prop] lemma hg_cont (a n) : Continuous (hg a n) := continuous_iff_continuousAt.2 fun x => (hg_der a n x).continuousAt
lemma hp_temp (a n) : Temp fun x => hp a x n := by
  induction n using Nat.strong_induction_on with | _ n ih => ?_
  --> ih : ∀ m < n, Temp fun x => hp a x m
  rcases n with _ | n
  --> ih : ∀ m < 0, Temp fun x => hp a x m  ⊢ Temp fun x => hp a x 0
  · simp only [hp]; /-> ⊢ Temp fun x => 1 -/ fun_prop
  --> ih : ∀ m < n + 1, Temp fun x => hp a x m  ⊢ Temp fun x => hp a x (n + 1)
  · simp only [hp]; /-> ⊢ Temp fun x => 2 * a * (x * hp a x n - ↑n * hp a x (n - 1)) -/ exact (Temp.const _).mul ((Temp.id.mul (ih n (by omega))).sub ((Temp.const _).mul (ih _ (by omega))))
lemma gauss_nice {a : ℝ} (ha : 0 < a) (P : ℝ) : Nice fun x : ℝ => exp (-a * (x - P) ^ 2) := by
  refine ⟨by fun_prop, fun n => ⟨exp (n * |P| + n ^ 2 / (4 * a)), fun x => ?_⟩⟩
  --> n : ℕ;  x : ℝ
  --> ⊢ (1 + ‖x‖) ^ n * |(fun x => rexp (-a * (x - P) ^ 2)) x| ≤ rexp (↑n * |P| + ↑n ^ 2 / (4 * a))
  calc _ ≤ exp (|P| + |x - P|) ^ n * exp (-a * (x - P) ^ 2) := by
        rw [abs_exp, norm_eq_abs]; gcongr; /-> ⊢ 1 + |x| ≤ rexp (|P| + |x - P|) -/ linarith [add_one_le_exp (|P| + |x - P|), abs_sub_abs_le_abs_sub x P]
    _ ≤ _ := by
      rw [← exp_nat_mul, ← exp_add, exp_le_exp, ← sq_abs (x - P)]
      --> ⊢ ↑n * (|P| + |x - P|) + -a * |x - P| ^ 2 ≤ ↑n * |P| + ↑n ^ 2 / (4 * a)
      have : n * |x - P| - a * |x - P| ^ 2 ≤ n ^ 2 / (4 * a) := by
        rw [le_div_iff₀ (by positivity)]; /-> ⊢ (↑n * |x - P| - a * |x - P| ^ 2) * (4 * a) ≤ ↑n ^ 2 -/ nlinarith [sq_nonneg (n - 2 * a * |x - P|)]
      linarith
lemma hg_nice {a : ℝ} (ha : 0 < a) (n P) : Nice fun x => hg a n (x - P) :=
  (gauss_nice ha P).Tmul ((hp_temp a n).comp (g := fun x => x - P) (by fun_prop))

lemma int_gg {a b : ℝ} (h : 0 < a + b) (A B : ℝ) :
    ∫ x, exp (-a * (x - A) ^ 2) * exp (-b * (x - B) ^ 2) = √(π / (a + b)) * exp (-(a * b / (a + b)) * (A - B) ^ 2) := by
  rw [← integral_gaussian, ← integral_sub_right_eq_self (fun x => exp (-(a + b) * x ^ 2)) ((a * A + b * B) / (a + b)), ← integral_mul_const]
  refine icongr fun x => ?_
  rw [← exp_add, ← exp_add]; congr 1; field_simp; ring

lemma temp_exp {E : Type*} [NormedAddCommGroup E] [MeasurableSpace E] {a : ℝ} (ha : 0 ≤ a) {f : E → ℝ} (hf : Measurable f) :
    Temp fun x => exp (-a * f x ^ 2) := .of_bdd (by fun_prop) 1 fun x => by simp; /-> ⊢ 0 ≤ a * f x ^ 2 -/ positivity
lemma hg_temp {a : ℝ} (ha : 0 ≤ a) (n P) : Temp fun x => hg a n (x - P) :=
  ((hp_temp a n).comp (g := fun x => x - P) (by fun_prop)).mul (temp_exp ha (by fun_prop))

lemma int_hh {a b : ℝ} (ha : 0 ≤ a) (hb : 0 < b) (A B : ℝ) (n m : ℕ) :
    ∫ x, hg a n (x - A) * hg b m (x - B) = (-1) ^ n * √(π / (a + b)) * hg (a * b / (a + b)) (n + m) (A - B) := by
  have I (n m) := ((hg_nice hb m B).Tmul (hg_temp ha n A)).hasI
  --> I : ∀ (n m : ℕ), HasI (fun x => hg a n (x - A) * hg b m (x - B)) (∫ (x : ℝ), hg a n (x - A) * hg b m (x - B))
  have s (n m) : ∫ x, hg a (n + 1) (x - A) * hg b m (x - B) = -∫ x, hg a n (x - A) * hg b (m + 1) (x - B) := by
    have h := (((I (n + 1) m).add (I n (m + 1))).cmul (-1))
    --> h : HasI (fun x => -1 * (hg a (n + 1) (x - A) * hg b m (x - B) + hg a n (x - A) * hg b (m + 1) (x - B))) (-1 * ((∫ (x : ℝ), hg a (n + 1) (x - A) * hg b m (x - B)) + ∫ (x : ℝ), hg a n (x - A) * hg b (m + 1) (x - B)))
    have := integral_eq_zero_of_hasDerivAt_of_integrable (fun x =>
      (((hg_der a n _).comp_sub_const x A).fun_mul ((hg_der b m _).comp_sub_const x B)).congr_deriv (by ring)) h.1 (I n m).1
    --> this : ∫ (x : ℝ), -1 * (hg a (n + 1) (x - A) * hg b m (x - B) + hg a n (x - A) * hg b (m + 1) (x - B)) = 0
    linarith [h.2]
  induction n generalizing m with
  --> ih : ∀ (m : ℕ), ∫ (x : ℝ), hg a n (x - A) * hg b m (x - B) = (-1) ^ n * √(π / (a + b)) * hg (a * b / (a + b)) (n + m) (A - B)
  --> ⊢ ∫ (x : ℝ), hg a (n + 1) (x - A) * hg b m (x - B) = (-1) ^ (n + 1) * √(π / (a + b)) * hg (a * b / (a + b)) (n + 1 + m) (A - B)
  | succ n ih => rw [s, ih]; /-> ⊢ -((-1) ^ n * √(π / (a + b)) * hg (a * b / (a + b)) (n + (m + 1)) (A - B)) = … -/ ring_nf
  | zero =>
    --> ⊢ ∫ (x : ℝ), hg a 0 (x - A) * hg b m (x - B) = (-1) ^ 0 * √(π / (a + b)) * hg (a * b / (a + b)) (0 + m) (A - B)
    have hab : 0 < a + b := by positivity
    induction m using Nat.strong_induction_on with | _ m ih => ?_
    --> ih : ∀ m_1 < m, ∫ (x : ℝ), hg a 0 (x - A) * hg b m_1 (x - B) = (-1) ^ 0 * √(π / (a + b)) * hg (a * b / (a + b)) (0 + m_1) (A - B)
    rcases m with _ | m
    --> ih : ∀ m < 0, ∫ (x : ℝ), hg a 0 (x - A) * hg b m (x - B) = (-1) ^ 0 * √(π / (a + b)) * hg (a * b / (a + b)) (0 + m) (A - B)
    --> ⊢ ∫ (x : ℝ), hg a 0 (x - A) * hg b 0 (x - B) = (-1) ^ 0 * √(π / (a + b)) * hg (a * b / (a + b)) (0 + 0) (A - B)
    · simp only [hg_zero, int_gg hab, add_zero]; /-> ⊢ √(π / (a + b)) * rexp (-(a * b / (a + b)) * (A - B) ^ 2) = (-1) ^ 0 * √(π / (a + b)) * rexp (-(a * b / (a + b)) * (A - B) ^ 2) -/ ring
    --> ih : ∀ m_1 < m + 1, …
    --> ⊢ ∫ (x : ℝ), hg a 0 (x - A) * hg b (m + 1) (x - B) = (-1) ^ 0 * √(π / (a + b)) * hg (a * b / (a + b)) (0 + (m + 1)) (A - B)
    · have := ((((I 1 m).cmul b).add ((I 0 m).cmul (2 * a * b * (A - B)))).sub ((I 0 (m - 1)).cmul (2 * a * b * m))).eq
        (g := fun x => a * (hg a 0 (x - A) * hg b (m + 1) (x - B))) fun x => by simp only [hg_succ]; push_cast; /-> x : ℝ  ⊢ a * (hg a 0 (x - A) * (2 * b * ((x - B) * hg b m (x - B) - ↑m * hg b (m - 1) (x - B)))) = b * (2 * a * ((x - A) * hg a 0 (x - A) - 0 * hg a 0 (x - A)) * hg b m (x - B)) + 2 * a * b * (A - B) * (hg a 0 (x - A) * hg b m (x - B)) - 2 * a * b * ↑m * (hg a 0 (x - A) * hg b (m - 1) (x - B)) -/ ring
      --> this : ∫ (x : ℝ), a * (hg a 0 (x - A) * hg b (m + 1) (x - B)) = ((b * ∫ (x : ℝ), hg a 1 (x - A) * hg b m (x - B)) + 2 * a * b * (A - B) * ∫ (x : ℝ), hg a 0 (x - A) * hg b m (x - B)) - 2 * a * b * ↑m * ∫ (x : ℝ), hg a 0 (x - A) * hg b (m - 1) (x - B)
      rw [integral_const_mul, s 0, ih m (by omega), ih (m - 1) (by omega)] at this
      --> this : a * ∫ (a_1 : ℝ), hg a 0 (a_1 - A) * hg b (m + 1) (a_1 - B) = (b * -∫ (x : ℝ), hg a 0 (x - A) * hg b (m + 1) (x - B)) + 2 * a * b * (A - B) * ((-1) ^ 0 * √(π / (a + b)) * hg (a * b / (a + b)) (0 + m) (A - B)) - 2 * a * b * ↑m * ((-1) ^ 0 * √(π / (a + b)) * hg (a * b / (a + b)) (0 + (m - 1)) (A - B))
      simp only [zero_add] at this ⊢
      --> this : … = (b * -∫ (a_1 : ℝ), hg a 0 (a_1 - A) * hg b (m + 1) (a_1 - B)) + 2 * a * b * (A - B) * ((-1) ^ 0 * √(π / (a + b)) * hg (a * b / (a + b)) m (A - B)) - 2 * a * b * ↑m * ((-1) ^ 0 * √(π / (a + b)) * hg (a * b / (a + b)) (m - 1) (A - B))
      --> ⊢ … = (-1) ^ 0 * √(π / (a + b)) * hg (a * b / (a + b)) (m + 1) (A - B)
      rw [hg_succ _ (A - B)]
      --> ⊢ … = (-1) ^ 0 * √(π / (a + b)) * (2 * (a * b / (a + b)) * ((A - B) * hg (a * b / (a + b)) m (A - B) - ↑m * hg (a * b / (a + b)) (m - 1) (A - B)))
      generalize ∫ x, hg a 0 (x - A) * hg b (m + 1) (x - B) = z at *
      --> z : ℝ;  this : a * z = b * -z + … - …
      --> ⊢ z = (-1) ^ 0 * √(π / (a + b)) * (2 * (a * b / (a + b)) * ((A - B) * hg (a * b / (a + b)) m (A - B) - ↑m * hg (a * b / (a + b)) (m - 1) (A - B)))
      generalize hg (a * b / (a + b)) = H at *
      --> H : ℕ → ℝ → ℝ
      --> ih : ∀ m_1 < m + 1, ∫ (x : ℝ), hg a 0 (x - A) * hg b m_1 (x - B) = (-1) ^ 0 * √(π / (a + b)) * H (0 + m_1) (A - B)
      --> this : a * z = b * -z + 2 * a * b * (A - B) * ((-1) ^ 0 * √(π / (a + b)) * H m (A - B)) - 2 * a * b * ↑m * ((-1) ^ 0 * √(π / (a + b)) * H (m - 1) (A - B))
      --> ⊢ z = (-1) ^ 0 * √(π / (a + b)) * (2 * (a * b / (a + b)) * ((A - B) * H m (A - B) - ↑m * H (m - 1) (A - B)))
      field_simp; /-> ⊢ z * (a + b) = a * b * √(π / (a + b)) * 2 * ((A - B) * H m (A - B) - ↑m * H (m - 1) (A - B)) -/ linarith

/-- Hermite coefficients of a product of two powers -/
def ec (p X Y : ℝ) (i j t : ℕ) : ℝ :=
  if i + j < t then 0 else if j = 0 then
    (if i = 0 then 1 else X * ec p X Y (i - 1) j t + (if t = 0 then 0 else ec p X Y (i - 1) j (t - 1) / (2 * p)) + ((t + 1 : ℕ) : ℝ) * ec p X Y (i - 1) j (t + 1))
  else Y * ec p X Y i (j - 1) t + (if t = 0 then 0 else ec p X Y i (j - 1) (t - 1) / (2 * p)) + ((t + 1 : ℕ) : ℝ) * ec p X Y i (j - 1) (t + 1)

/-- `f` is a combination of Hermite Gaussians -/
def HE (f : ℝ → ℝ) (p P : ℝ) (n : ℕ) (c : ℕ → ℝ) : Prop := (∀ t, n < t → c t = 0) ∧ ∀ x, f x = ∑ t ∈ range (n + 1), c t * hg p t (x - P)
lemma HE.congr {f f' p P n c c'} (h : HE f p P n c) (e : ∀ x, f' x = f x) (k : ∀ t, c' t = c t) : HE f' p P n c' := by rwa [funext e, funext k]
lemma HE.cmul {f p P n c} (h : HE f p P n c) (k : ℝ) : HE (fun x => k * f x) p P n fun t => k * c t :=
  ⟨fun t ht => by simp [h.1 t ht], fun x => by simp [h.2, mul_sum, mul_assoc]⟩
lemma HE.lin {f p P n c} (h : HE f p P n c) (hp : 0 < p) (A : ℝ) :
    HE (fun x => (x - A) * f x) p P (n + 1) fun t => (P - A) * c t + (if t = 0 then 0 else c (t - 1) / (2 * p)) + ((t + 1 : ℕ) : ℝ) * c (t + 1) := by
  refine ⟨fun t ht => by simp [h.1 t (by omega), h.1 (t - 1) (by omega), h.1 (t + 1) (by omega)], fun x => ?_⟩
  --> x : ℝ  ⊢ (fun x => (x - A) * f x) x = ∑ t ∈ range (n + 1 + 1), (fun t => …) t * hg p t (x - P)
  simp only [add_mul, sum_add_distrib]
  --> ⊢ (x - A) * f x = ∑ x_1 ∈ range (n + 1 + 1), (P - A) * c x_1 * hg p x_1 (x - P) + ∑ x_1 ∈ range (n + 1 + 1), (if x_1 = 0 then 0 else c (x_1 - 1) / (2 * p)) * hg p x_1 (x - P) + ∑ x_1 ∈ range (n + 1 + 1), ↑(x_1 + 1) * c (x_1 + 1) * hg p x_1 (x - P)
  rw [sum_range_succ _ (n + 1), sum_range_succ' _ (n + 1)]
  --> ⊢ (x - A) * f x = ∑ x_1 ∈ range (n + 1), (P - A) * c x_1 * hg p x_1 (x - P) + (P - A) * c (n + 1) * hg p (n + 1) (x - P) + (∑ k ∈ range (n + 1), (if k + 1 = 0 then 0 else c (k + 1 - 1) / (2 * p)) * hg p (k + 1) (x - P) + (if 0 = 0 then 0 else c (0 - 1) / (2 * p)) * hg p 0 (x - P)) + …
  have : ∑ t ∈ range (n + 1 + 1), ((t + 1 : ℕ) : ℝ) * c (t + 1) * hg p t (x - P) = ∑ t ∈ range (n + 1 + 1 + 1), t * c t * hg p (t - 1) (x - P) := by
    rw [sum_range_succ' _ (n + 1 + 1)]; /-> ⊢ … = ∑ k ∈ range (n + 1 + 1), ↑(k + 1) * c (k + 1) * hg p (k + 1 - 1) (x - P) + ↑0 * c 0 * hg p (0 - 1) (x - P) -/ simp
  rw [this, sum_range_succ _ (n + 1 + 1), sum_range_succ _ (n + 1), h.1 (n + 1) (by omega), h.1 (n + 1 + 1) (by omega), h.2]
  --> ⊢ (x - A) * ∑ t ∈ range (n + 1), c t * hg p t (x - P) = … + (P - A) * 0 * hg p (n + 1) (x - P) + … + (∑ x_1 ∈ range (n + 1), ↑x_1 * c x_1 * hg p (x_1 - 1) (x - P) + ↑(n + 1) * 0 * hg p (n + 1 - 1) (x - P) + ↑(n + 1 + 1) * 0 * hg p (n + 1 + 1 - 1) (x - P))
  simp [mul_sum, ← sum_add_distrib]
  --> ⊢ ∑ i ∈ range (n + 1), (x - A) * (c i * hg p i (x - P)) = ∑ x_1 ∈ range (n + 1), ((P - A) * c x_1 * hg p x_1 (x - P) + c x_1 / (2 * p) * hg p (x_1 + 1) (x - P) + …)
  refine sum_congr rfl fun t _ => ?_
  --> t : ℕ;  x✝ : t ∈ range (n + 1)
  --> ⊢ (x - A) * (c t * hg p t (x - P)) = (P - A) * c t * hg p t (x - P) + c t / (2 * p) * hg p (t + 1) (x - P) + ↑t * c t * hg p (t - 1) (x - P)
  rw [hg_succ]; field_simp; /-> ⊢ (x - A) * c t * hg p t (x - P) = c t * (hg p t (x - P) * (P - A) + ((x - P) * hg p t (x - P) - ↑t * hg p (t - 1) (x - P)) + ↑t * hg p (t - 1) (x - P)) -/ ring
lemma he_ec {p : ℝ} (hp : 0 < p) (P A B : ℝ) (i j : ℕ) :
    HE (fun x => (x - A) ^ i * (x - B) ^ j * exp (-p * (x - P) ^ 2)) p P (i + j) (ec p (P - A) (P - B) i j) := by
  induction j with
  --> ⊢ HE (fun x => (x - A) ^ i * (x - B) ^ 0 * rexp (-p * (x - P) ^ 2)) p P (i + 0) (ec p (P - A) (P - B) i 0)
  | zero => induction i with
    --> ⊢ HE (fun x => (x - A) ^ 0 * (x - B) ^ 0 * rexp (-p * (x - P) ^ 2)) p P (0 + 0) (ec p (P - A) (P - B) 0 0)
    | zero => exact ⟨fun t ht => by rw [ec, if_pos ht], fun x => by simp [ec, hg_zero]⟩
    | succ i ih =>
      --> ih : HE (fun x => (x - A) ^ i * (x - B) ^ 0 * rexp (-p * (x - P) ^ 2)) p P (i + 0) (ec p (P - A) (P - B) i 0)
      --> ⊢ HE (fun x => (x - A) ^ (i + 1) * (x - B) ^ 0 * rexp (-p * (x - P) ^ 2)) p P (i + 1 + 0) (ec p (P - A) (P - B) (i + 1) 0)
      refine (ih.lin hp A).congr (fun x => by ring) fun t => ?_
      --> t : ℕ
      --> ⊢ ec p (P - A) (P - B) (i + 1) 0 t = ((P - A) * ec p (P - A) (P - B) i 0 t + if t = 0 then 0 else ec p (P - A) (P - B) i 0 (t - 1) / (2 * p)) + ↑(t + 1) * ec p (P - A) (P - B) i 0 (t + 1)
      rw [ec]; by_cases h : i + 1 + 0 < t
      --> h : i + 1 + 0 < t  ⊢ (long)
      · rw [if_pos h]; /-> ⊢ 0 = ((P - A) * ec p (P - A) (P - B) i 0 t + if t = 0 then 0 else ec p (P - A) (P - B) i 0 (t - 1) / (2 * p)) + ↑(t + 1) * ec p (P - A) (P - B) i 0 (t + 1) -/ exact ((ih.lin hp A).1 t h).symm
      --> h : ¬i + 1 + 0 < t  ⊢ (long)
      · rw [if_neg h]; /-> ⊢ (if 0 = 0 then if i + 1 = 0 then 1 else ((P - A) * ec p (P - A) (P - B) (i + 1 - 1) 0 t + if t = 0 then 0 else ec p (P - A) (P - B) (i + 1 - 1) 0 (t - 1) / (2 * p)) + ↑(t + 1) * ec p (P - A) (P - B) (i + 1 - 1) 0 (t + 1) else ((P - B) * ec p (P - A) (P - B) (i + 1) (0 - 1) t + if t = 0 then 0 else ec p (P - A) (P - B) (i + 1) (0 - 1) (t - 1) / (2 * p)) + ↑(t + 1) * ec p (P - A) (P - B) (i + 1) (0 - 1) (t + 1)) = … -/ simp
  | succ j ih =>
    --> ih : HE (fun x => (x - A) ^ i * (x - B) ^ j * rexp (-p * (x - P) ^ 2)) p P (i + j) (ec p (P - A) (P - B) i j)
    --> ⊢ HE (fun x => (x - A) ^ i * (x - B) ^ (j + 1) * rexp (-p * (x - P) ^ 2)) p P (i + (j + 1)) (ec p (P - A) (P - B) i (j + 1))
    refine (ih.lin hp B).congr (fun x => by ring) fun t => ?_
    --> t : ℕ
    --> ⊢ ec p (P - A) (P - B) i (j + 1) t = ((P - B) * ec p (P - A) (P - B) i j t + if t = 0 then 0 else ec p (P - A) (P - B) i j (t - 1) / (2 * p)) + ↑(t + 1) * ec p (P - A) (P - B) i j (t + 1)
    rw [ec]; by_cases h : i + (j + 1) < t
    --> h : i + (j + 1) < t  ⊢ (long)
    · rw [if_pos h]; /-> ⊢ 0 = ((P - B) * ec p (P - A) (P - B) i j t + if t = 0 then 0 else ec p (P - A) (P - B) i j (t - 1) / (2 * p)) + ↑(t + 1) * ec p (P - A) (P - B) i j (t + 1) -/ exact ((ih.lin hp B).1 t h).symm
    --> h : ¬i + (j + 1) < t  ⊢ (long)
    · rw [if_neg h]; /-> ⊢ (if j + 1 = 0 then if i = 0 then 1 else ((P - A) * ec p (P - A) (P - B) (i - 1) (j + 1) t + if t = 0 then 0 else ec p (P - A) (P - B) (i - 1) (j + 1) (t - 1) / (2 * p)) + ↑(t + 1) * ec p (P - A) (P - B) (i - 1) (j + 1) (t + 1) else ((P - B) * ec p (P - A) (P - B) i (j + 1 - 1) t + if t = 0 then 0 else ec p (P - A) (P - B) i (j + 1 - 1) (t - 1) / (2 * p)) + ↑(t + 1) * ec p (P - A) (P - B) i (j + 1 - 1) (t + 1)) = … -/ simp
lemma HE.nice {f p P n c} (h : HE f p P n c) (hp : 0 < p) : Nice f :=
  (Nice.sum _ fun t => (hg_nice hp t P).cmul (c t)).congr fun x => (h.2 x).symm

def cg (a A : ℝ) (i : ℕ) (x : ℝ) : ℝ := (x - A) ^ i * exp (-a * (x - A) ^ 2)
lemma he_cg {a : ℝ} (ha : 0 < a) (A i) : HE (cg a A i) a A i (ec a 0 0 i 0) := by
  exact (he_ec ha A A A i 0).congr (by simp [cg]) (by simp)
lemma he_3 {a b g : ℝ} (h : 0 < a + b + g) (A B C i j) :
    HE (fun x => exp (-g * (x - C) ^ 2) * (cg a A i x * cg b B j x)) (a + b + g) ((a * A + b * B + g * C) / (a + b + g)) (i + j)
      fun t => exp (-(a * b * (A - B) ^ 2 + a * g * (A - C) ^ 2 + b * g * (B - C) ^ 2) / (a + b + g)) *
        ec (a + b + g) ((a * A + b * B + g * C) / (a + b + g) - A) ((a * A + b * B + g * C) / (a + b + g) - B) i j t := by
  refine ((he_ec h _ A B i j).cmul _).congr (fun x => ?_) fun t => rfl
  --> x : ℝ  ⊢ … = … * ((x - A) ^ i * (x - B) ^ j * rexp (-(a + b + g) * (x - …) ^ 2))
  have : exp (-g * (x - C) ^ 2) * exp (-a * (x - A) ^ 2) * exp (-b * (x - B) ^ 2) = exp (-(a * b * (A - B) ^ 2 + a * g * (A - C) ^ 2 + b * g * (B - C) ^ 2) / (a + b + g)) * exp (-(a + b + g) * (x - (a * A + b * B + g * C) / (a + b + g)) ^ 2) := by
    simp only [← exp_add]; congr 1; field_simp; /-> ⊢ (-(g * (x - C) ^ 2) + -(a * (x - A) ^ 2) + -(b * (x - B) ^ 2)) * (a + b + g) = -(a * (b * (A - B) ^ 2 + g * (A - C) ^ 2) + g * b * (B - C) ^ 2) + -(x * (a + b + g) - (a * A + b * B + g * C)) ^ 2 -/ ring
  unfold cg; /-> ⊢ rexp (-g * (x - C) ^ 2) * ((x - A) ^ i * rexp (-a * (x - A) ^ 2) * ((x - B) ^ j * rexp (-b * (x - B) ^ 2))) = … -/ linear_combination (x - A) ^ i * (x - B) ^ j * this
lemma he_2 {a b : ℝ} (h : 0 < a + b) (A B i j) :
    HE (fun x => cg a A i x * cg b B j x) (a + b) ((a * A + b * B) / (a + b)) (i + j)
      fun t => exp (-(a * b * (A - B) ^ 2) / (a + b)) * ec (a + b) ((a * A + b * B) / (a + b) - A) ((a * A + b * B) / (a + b) - B) i j t := by
  simpa using he_3 (a := a) (b := b) (g := 0) (by simpa) A B 0 i j

lemma int_h {p : ℝ} (h : 0 < p) (P n) : ∫ x, hg p n (x - P) = if n = 0 then √(π / p) else 0 := by
  have := int_hh le_rfl h 0 P 0 n
  --> this : ∫ (x : ℝ), hg 0 0 (x - 0) * hg p n (x - P) = (-1) ^ 0 * √(π / (0 + p)) * hg (0 * p / (0 + p)) (0 + n) (0 - P)
  rcases n with _ | n
  --> this : ∫ (x : ℝ), hg 0 0 (x - 0) * hg p 0 (x - P) = (-1) ^ 0 * √(π / (0 + p)) * hg (0 * p / (0 + p)) (0 + 0) (0 - P)
  --> ⊢ ∫ (x : ℝ), hg p 0 (x - P) = if 0 = 0 then √(π / p) else 0
  · simpa [hg_zero] using this
  --> this : ∫ (x : ℝ), hg 0 0 (x - 0) * hg p (n + 1) (x - P) = (-1) ^ 0 * √(π / (0 + p)) * hg (0 * p / (0 + p)) (0 + (n + 1)) (0 - P)
  --> ⊢ ∫ (x : ℝ), hg p (n + 1) (x - P) = if n + 1 = 0 then √(π / p) else 0
  · simpa [hg_zero, hg_succ 0] using this
lemma HE.int {f p P n c} (h : HE f p P n c) (hp : 0 < p) : ∫ x, f x = √(π / p) * c 0 := by
  rw [(HasI.sum _ fun t _ => (hg_nice hp t P).hasI.cmul (c t)).eq h.2]; /-> ⊢ ∑ i ∈ range (n + 1), c i * ∫ (x : ℝ), hg p i (x - P) = √(π / p) * c 0 -/ simp [int_h hp, mul_comm]
lemma conv_h {c q : ℝ} (hc : 0 ≤ c) (hq : 0 < q) (x Q : ℝ) (m : ℕ) :
    ∫ y, exp (-c * (x - y) ^ 2) * hg q m (y - Q) = √(π / (c + q)) * hg (c * q / (c + q)) m (x - Q) := by
  simpa [hg_zero, sub_sq_comm x] using int_hh hc hq x Q 0 m
instance : (volume : Measure (ℝ × ℝ)).IsAddHaarMeasure := Measure.prod.instIsAddHaarMeasure _ _
instance : Good (ℝ × ℝ) := .haar _
lemma int_hkh {p q c : ℝ} (hp : 0 < p) (hq : 0 < q) (hc : 0 ≤ c) (P Q : ℝ) (n m : ℕ) :
    HasI (fun z : ℝ × ℝ => exp (-c * (z.1 - z.2) ^ 2) * (hg p n (z.1 - P) * hg q m (z.2 - Q)))
      (π / √(p * q + c * (p + q)) * ((-1) ^ n * hg (p * q * c / (p * q + c * (p + q))) (n + m) (P - Q))) := by
  have N := ((hg_nice hp n P).tens (hg_nice hq m Q)).Tmul (temp_exp hc (f := fun z : ℝ × ℝ => z.1 - z.2) (by fun_prop))
  --> N : Nice fun x => rexp (-c * (x.1 - x.2) ^ 2) * (hg p n (x.1 - P) * hg q m (x.2 - Q))
  refine ⟨N.int, ?_⟩
  --> ⊢ ∫ (x : ℝ × ℝ), … x = π / √(p * q + c * (p + q)) * …
  rw [N.fub]
  --> ⊢ ∫ (x : ℝ) (y : ℝ), rexp (-c * ((x, y).1 - (x, y).2) ^ 2) * (hg p n ((x, y).1 - P) * hg q m ((x, y).2 - Q)) = …
  simp only [mul_left_comm _ (hg p n _), integral_const_mul, conv_h hc hq]
  --> ⊢ ∫ (x : ℝ), hg p n (x - P) * (√(π / (c + q)) * hg (c * q / (c + q)) m (x - Q)) = …
  simp only [mul_left_comm (hg p n _), integral_const_mul]
  --> ⊢ √(π / (c + q)) * ∫ (a : ℝ), hg p n (a - P) * hg (c * q / (c + q)) m (a - Q) = …
  simp only [mul_comm (hg p n _)]
  --> ⊢ √(π / (c + q)) * ∫ (a : ℝ), hg (c * q / (c + q)) m (a - Q) * hg p n (a - P) = …
  rw [int_hh (by positivity) hp, ← neg_sub P Q, hg_neg]
  --> ⊢ √(π / (c + q)) * ((-1) ^ m * √(π / (c * q / (c + q) + p)) * ((-1) ^ (m + n) * hg (c * q / (c + q) * p / (c * q / (c + q) + p)) (m + n) (P - Q))) = …
  have e1 : c * q / (c + q) * p / (c * q / (c + q) + p) = p * q * c / (p * q + c * (p + q)) := by field_simp; /-> ⊢ c * (q * p + c * (p + q)) = c * (c * q + (c + q) * p) -/ ring
  have e2 : π / √(p * q + c * (p + q)) = √(π / (c + q)) * √(π / (c * q / (c + q) + p)) := by
    rw [← sqrt_mul (by positivity), eq_comm, sqrt_eq_iff_eq_sq (by positivity) (by positivity), div_pow, sq_sqrt (by positivity)]
    --> ⊢ π / (c + q) * (π / (c * q / (c + q) + p)) = π ^ 2 / (p * q + c * (p + q))
    field_simp; /-> ⊢ q * p + c * (p + q) = c * q + (c + q) * p -/ ring
  rw [e1, e2, add_comm m n, pow_add]
  --> ⊢ √(π / (c + q)) * (… * ((-1) ^ n * (-1) ^ m * …)) = √(π / (c + q)) * √(π / (c * q / (c + q) + p)) * ((-1) ^ n * hg (p * q * c / (p * q + c * (p + q))) (n + m) (P - Q))
  rcases neg_one_pow_eq_or ℝ m with h | h <;> rw [h] <;> ring

/-- product functions -/
def pf (f : Fin 3 → ℝ → ℝ) (x : Space) : ℝ := ∏ d, f d (x d)
lemma pf_nice {f : Fin 3 → ℝ → ℝ} (hf : ∀ d, Nice (f d)) : Nice (pf f) := by
  refine ⟨Finset.measurable_prod _ fun i _ => (hf i).1.comp (by fun_prop), fun k => ?_⟩
  --> k : ℕ  ⊢ ∃ C, ∀ (x : Space), (1 + ‖x‖) ^ k * |pf f x| ≤ C
  choose C h using fun i => (hf i).2 k
  --> C : Fin 3 → ℝ;  h : ∀ (i : Fin 3) (x : ℝ), (1 + ‖x‖) ^ k * |f i x| ≤ C i
  refine ⟨∏ i, C i, fun x => le_trans ?_ (prod_le_prod (fun i _ => by positivity) fun i _ => h i (x i))⟩
  --> x : Space  ⊢ (1 + ‖x‖) ^ k * |pf f x| ≤ ∏ i, (1 + ‖x.ofLp i‖) ^ k * |f i (x.ofLp i)|
  rw [prod_mul_distrib, prod_pow, pf, abs_prod]
  --> ⊢ (1 + ‖x‖) ^ k * ∏ x_1, |f x_1 (x.ofLp x_1)| ≤ (∏ x_1, (1 + ‖x.ofLp x_1‖)) ^ k * ∏ x_1, |f x_1 (x.ofLp x_1)|
  gcongr
  --> ⊢ 1 + ‖x‖ ≤ ∏ x_1, (1 + ‖x.ofLp x_1‖)
  have : ‖x‖ ≤ ∑ d, ‖x d‖ := by
    refine le_of_sq_le_sq ?_ (by positivity)
    --> ⊢ ‖x‖ ^ 2 ≤ (∑ d, ‖x.ofLp d‖) ^ 2
    rw [EuclideanSpace.norm_sq_eq]; /-> ⊢ ∑ i, ‖x.ofLp i‖ ^ 2 ≤ (∑ d, ‖x.ofLp d‖) ^ 2 -/ exact sum_sq_le_sq_sum_of_nonneg (by simp)
  simp only [Fin.sum_univ_three, Fin.prod_univ_three] at *
  --> this : ‖x‖ ≤ ‖x.ofLp 0‖ + ‖x.ofLp 1‖ + ‖x.ofLp 2‖
  --> ⊢ 1 + ‖x‖ ≤ (1 + ‖x.ofLp 0‖) * (1 + ‖x.ofLp 1‖) * (1 + ‖x.ofLp 2‖)
  have : 0 ≤ ‖x 0‖ * ‖x 1‖ + ‖x 0‖ * ‖x 2‖ + ‖x 1‖ * ‖x 2‖ + ‖x 0‖ * ‖x 1‖ * ‖x 2‖ := by positivity
  linarith
lemma gs3 (c : ℝ) (x y : Space) : exp (-c * ‖x - y‖ ^ 2) = ∏ d, exp (-c * (x d - y d) ^ 2) := by
  rw [nsq, mul_sum, exp_sum]; rfl
lemma int33 (f : Fin 3 → ℝ × ℝ → ℝ) : ∫ z : Space × Space, ∏ d, f d (z.1 d, z.2 d) = ∏ d, ∫ z, f d z := …  -- left out, as it's proved elsewhere
lemma tK {c : ℝ} (hc : 0 ≤ c) : Temp fun z : Space × Space => exp (-c * ‖z.1 - z.2‖ ^ 2) := temp_exp hc (by fun_prop)
lemma tG {c : ℝ} (hc : 0 ≤ c) (A : Space) : Temp fun z : Space => exp (-c * ‖z - A‖ ^ 2) := temp_exp hc (by fun_prop)
lemma int_pkp (c : ℝ) (f g : Fin 3 → ℝ → ℝ) : ∫ z : Space × Space, exp (-c * ‖z.1 - z.2‖ ^ 2) * (pf f z.1 * pf g z.2) =
    ∏ d, ∫ z : ℝ × ℝ, exp (-c * (z.1 - z.2) ^ 2) * (f d z.1 * g d z.2) := by
  rw [← int33]; /-> ⊢ … = ∫ (z : Space × Space), ∏ d, rexp (-c * ((z.1.ofLp d, z.2.ofLp d).1 - (z.1.ofLp d, z.2.ofLp d).2) ^ 2) * (f d (z.1.ofLp d, z.2.ofLp d).1 * g d (z.1.ofLp d, z.2.ofLp d).2) -/ simp only [gs3, pf, prod_mul_distrib]

/-- the McMurchie–Davidson recursion -/
def rr (F : ℕ → ℝ) (X Y Z : ℝ) (n t u v : ℕ) : ℝ :=
  if t = 0 then if u = 0 then if v = 0 then F n
    else Z * rr F X Y Z (n + 1) t u (v - 1) - ((v - 1 : ℕ) : ℝ) * rr F X Y Z (n + 1) t u (v - 2)
    else Y * rr F X Y Z (n + 1) t (u - 1) v - ((u - 1 : ℕ) : ℝ) * rr F X Y Z (n + 1) t (u - 2) v
    else X * rr F X Y Z (n + 1) (t - 1) u v - ((t - 1 : ℕ) : ℝ) * rr F X Y Z (n + 1) (t - 2) u v
termination_by t + u + v
lemma hp_pos (a x) {n} (h : ¬ n = 0) : hp a x n = 2 * a * (x * hp a x (n - 1) - ((n - 1 : ℕ) : ℝ) * hp a x (n - 2)) := by
  rcases n with _ | n; /-> h : ¬0 = 0  ⊢ hp a x 0 = 2 * a * (x * hp a x (0 - 1) - ↑(0 - 1) * hp a x (0 - 2)) -/ · simp at h
  --> h : ¬n + 1 = 0
  --> ⊢ hp a x (n + 1) = 2 * a * (x * hp a x (n + 1 - 1) - ↑(n + 1 - 1) * hp a x (n + 1 - 2))
  rw [hp]; /-> ⊢ 2 * a * (x * hp a x n - ↑n * hp a x (n - 1)) = … -/ rfl
lemma rr_lin {ι : Type*} (L : (ι → ℝ) → ℝ → Prop) (hL : ∀ a b f g u v, L f u → L g v → L (fun i => a * f i - b * g i) (a * u - b * v))
    (a w : ι → ℝ) (F : ℕ → ℝ) (X Y Z : ℝ) (N : ℕ) (hF : ∀ n ≤ N, L (fun i => w i * (2 * a i) ^ n) (F n)) (n t u v : ℕ) (hN : n + t + u + v ≤ N) :
    L (fun i => w i * (2 * a i) ^ n * (hp (a i) X t * hp (a i) Y u * hp (a i) Z v)) (rr F X Y Z n t u v) := by
  fun_induction rr F X Y Z n t u v with
  --> hN : n + 0 + 0 + 0 ≤ N
  --> ⊢ L (fun i => w i * (2 * a i) ^ n * (hp (a i) X 0 * hp (a i) Y 0 * hp (a i) Z 0)) (F n)
  | case1 n => simpa [hp] using hF n hN
  --> h : ¬v = 0
  --> i1 : n + 1 + 0 + 0 + (v - 1) ≤ N → L (fun i => w i * (2 * a i) ^ (n + 1) * (hp (a i) X 0 * hp (a i) Y 0 * hp (a i) Z (v - 1))) (rr F X Y Z (n + 1) 0 0 (v - 1))
  --> i2 : n + 1 + 0 + 0 + (v - 2) ≤ N → L (fun i => w i * (2 * a i) ^ (n + 1) * (hp (a i) X 0 * hp (a i) Y 0 * hp (a i) Z (v - 2))) (rr F X Y Z (n + 1) 0 0 (v - 2))
  --> hN : n + 0 + 0 + v ≤ N
  --> ⊢ L (fun i => w i * (2 * a i) ^ n * (hp (a i) X 0 * hp (a i) Y 0 * hp (a i) Z v)) (Z * rr F X Y Z (n + 1) 0 0 (v - 1) - ↑(v - 1) * rr F X Y Z (n + 1) 0 0 (v - 2))
  | case2 n v h i1 i2 => convert hL _ _ _ _ _ _ (i1 (by omega)) (i2 (by omega)) using 2; rw [hp_pos _ _ h]; /-> x✝ : ι  ⊢ w x✝ * (2 * a x✝) ^ n * (hp (a x✝) X 0 * hp (a x✝) Y 0 * (2 * a x✝ * (Z * hp (a x✝) Z (v - 1) - ↑(v - 1) * hp (a x✝) Z (v - 2)))) = Z * (w x✝ * (2 * a x✝) ^ (n + 1) * (hp (a x✝) X 0 * hp (a x✝) Y 0 * hp (a x✝) Z (v - 1))) - ↑(v - 1) * (w x✝ * (2 * a x✝) ^ (n + 1) * (hp (a x✝) X 0 * hp (a x✝) Y 0 * hp (a x✝) Z (v - 2))) -/ ring
  --> h : ¬u = 0
  --> i1 : n + 1 + 0 + (u - 1) + v ≤ N → L (fun i => w i * (2 * a i) ^ (n + 1) * (hp (a i) X 0 * hp (a i) Y (u - 1) * hp (a i) Z v)) (rr F X Y Z (n + 1) 0 (u - 1) v)
  --> i2 : n + 1 + 0 + (u - 2) + v ≤ N → L (fun i => w i * (2 * a i) ^ (n + 1) * (hp (a i) X 0 * hp (a i) Y (u - 2) * hp (a i) Z v)) (rr F X Y Z (n + 1) 0 (u - 2) v)
  --> hN : n + 0 + u + v ≤ N
  --> ⊢ L (fun i => w i * (2 * a i) ^ n * (hp (a i) X 0 * hp (a i) Y u * hp (a i) Z v)) (Y * rr F X Y Z (n + 1) 0 (u - 1) v - ↑(u - 1) * rr F X Y Z (n + 1) 0 (u - 2) v)
  | case3 n u v h i1 i2 => convert hL _ _ _ _ _ _ (i1 (by omega)) (i2 (by omega)) using 2; rw [hp_pos _ _ h]; /-> x✝ : ι  ⊢ w x✝ * (2 * a x✝) ^ n * (hp (a x✝) X 0 * (2 * a x✝ * (Y * hp (a x✝) Y (u - 1) - ↑(u - 1) * hp (a x✝) Y (u - 2))) * hp (a x✝) Z v) = Y * (w x✝ * (2 * a x✝) ^ (n + 1) * (hp (a x✝) X 0 * hp (a x✝) Y (u - 1) * hp (a x✝) Z v)) - ↑(u - 1) * (w x✝ * (2 * a x✝) ^ (n + 1) * (hp (a x✝) X 0 * hp (a x✝) Y (u - 2) * hp (a x✝) Z v)) -/ ring
  --> h : ¬t = 0
  --> i1 : n + 1 + (t - 1) + u + v ≤ N → L (fun i => w i * (2 * a i) ^ (n + 1) * (hp (a i) X (t - 1) * hp (a i) Y u * hp (a i) Z v)) (rr F X Y Z (n + 1) (t - 1) u v)
  --> i2 : n + 1 + (t - 2) + u + v ≤ N → L (fun i => w i * (2 * a i) ^ (n + 1) * (hp (a i) X (t - 2) * hp (a i) Y u * hp (a i) Z v)) (rr F X Y Z (n + 1) (t - 2) u v)
  --> ⊢ L … (X * rr F X Y Z (n + 1) (t - 1) u v - ↑(t - 1) * rr F X Y Z (n + 1) (t - 2) u v)
  | case4 n t u v h i1 i2 => convert hL _ _ _ _ _ _ (i1 (by omega)) (i2 (by omega)) using 2; rw [hp_pos _ _ h]; /-> x✝ : ι  ⊢ w x✝ * (2 * a x✝) ^ n * (2 * a x✝ * (X * hp (a x✝) X (t - 1) - ↑(t - 1) * hp (a x✝) X (t - 2)) * hp (a x✝) Y u * hp (a x✝) Z v) = X * (w x✝ * (2 * a x✝) ^ (n + 1) * (hp (a x✝) X (t - 1) * hp (a x✝) Y u * hp (a x✝) Z v)) - ↑(t - 1) * (w x✝ * (2 * a x✝) ^ (n + 1) * (hp (a x✝) X (t - 2) * hp (a x✝) Y u * hp (a x✝) Z v)) -/ ring

def h3 (p : ℝ) (P : Fin 3 → ℝ) (t u v : ℕ) : Space → ℝ := pf fun d x => hg p (![t, u, v] d) (x - P d)
lemma h3_nice {p : ℝ} (hp : 0 < p) (P t u v) : Nice (h3 p P t u v) := pf_nice fun _ => hg_nice hp _ _
def d2 (P Q : Fin 3 → ℝ) : ℝ := (P 0 - Q 0) ^ 2 + (P 1 - Q 1) ^ 2 + (P 2 - Q 2) ^ 2
def rr3 (F : ℕ → ℝ) (P Q : Fin 3 → ℝ) (t u v : ℕ) : ℝ := rr F (P 0 - Q 0) (P 1 - Q 1) (P 2 - Q 2) 0 t u v
def hp3 (a : ℝ) (P Q : Fin 3 → ℝ) (t u v : ℕ) : ℝ := hp a (P 0 - Q 0) t * hp a (P 1 - Q 1) u * hp a (P 2 - Q 2) v
lemma int_h3kh3 {p q c : ℝ} (hp : 0 < p) (hq : 0 < q) (hc : 0 ≤ c) (P Q t u v t' u' v') :
    HasI (fun z : Space × Space => exp (-c * ‖z.1 - z.2‖ ^ 2) * (h3 p P t u v z.1 * h3 q Q t' u' v' z.2))
      ((-1) ^ (t + u + v) * ((π / √(p * q + c * (p + q))) ^ 3 * exp (-(p * q * c / (p * q + c * (p + q))) * d2 P Q) *
        hp3 (p * q * c / (p * q + c * (p + q))) P Q (t + t') (u + u') (v + v'))) := by
  refine ⟨(((h3_nice hp ..).tens (h3_nice hq ..)).Tmul (tK hc)).int, ?_⟩
  --> ⊢ ∫ (x : Space × Space), … x = (-1) ^ (t + u + v) * …
  simp only [h3, int_pkp, (int_hkh hp hq hc _ _ _ _).2]
  --> ⊢ ∏ x, π / √(p * q + c * (p + q)) * ((-1) ^ ![t, u, v] x * hg (p * q * c / (p * q + c * (p + q))) (![t, u, v] x + ![t', u', v'] x) (P x - Q x)) = …
  generalize p * q * c / (p * q + c * (p + q)) = a
  --> a : ℝ
  --> ⊢ ∏ x, π / √(p * q + c * (p + q)) * ((-1) ^ ![t, u, v] x * hg a (![t, u, v] x + ![t', u', v'] x) (P x - Q x)) = (-1) ^ (t + u + v) * ((π / √(p * q + c * (p + q))) ^ 3 * rexp (-a * d2 P Q) * hp3 a P Q (t + t') (u + u') (v + v'))
  generalize π / √(p * q + c * (p + q)) = b
  --> b : ℝ  ⊢ ∏ x, b * … = (-1) ^ (t + u + v) * (b ^ 3 * rexp (-a * d2 P Q) * …)
  simp [Fin.prod_univ_three, hg, hp3, d2, mul_add, exp_add]; ring

/-- the integrals of Hermite Gaussians against a kernel are given by the recursion from `F` -/
def Ker (K : Space × Space → ℝ) (F : ℝ → ℝ → ℝ → ℕ → ℝ) : Prop := ∀ p q, 0 < p → 0 < q → ∀ P Q t u v t' u' v',
  HasI (fun z => K z * (h3 p P t u v z.1 * h3 q Q t' u' v' z.2)) ((-1) ^ (t + u + v) * rr3 (F p q (d2 P Q)) P Q (t + t') (u + u') (v + v'))
def gsum (n : ℕ) (c e : ℕ → ℝ) (s : ℝ) : ℝ := ∑ j ∈ range n, c j * exp (-e j * s)
lemma gsum_temp {E : Type*} [NormedAddCommGroup E] [MeasurableSpace E] {n : ℕ} (c : ℕ → ℝ) {e : ℕ → ℝ} (he : ∀ j, 0 ≤ e j) {f : E → ℝ} (hf : Measurable f) :
    Temp fun x => gsum n c e (f x ^ 2) := Temp.sum _ fun j _ => (Temp.const _).mul (temp_exp (he j) hf)
def FG (n : ℕ) (c e : ℕ → ℝ) (p q s : ℝ) (k : ℕ) : ℝ := ∑ j ∈ range n,
  c j * (π / √(p * q + e j * (p + q))) ^ 3 * exp (-(p * q * e j / (p * q + e j * (p + q))) * s) * (2 * (p * q * e j / (p * q + e j * (p + q)))) ^ k
lemma ker_gsum (n : ℕ) (c : ℕ → ℝ) {e : ℕ → ℝ} (he : ∀ j, 0 ≤ e j) : Ker (fun z => gsum n c e (‖z.1 - z.2‖ ^ 2)) (FG n c e) := by
  intro p q hp hq P Q t u v t' u' v'
  --> p q : ℝ;  hp : 0 < p;  hq : 0 < q;  P Q : Fin 3 → ℝ;  t u v t' u' v' : ℕ
  --> ⊢ HasI (fun z => … z * (h3 p P t u v z.1 * h3 q Q t' u' v' z.2)) ((-1) ^ (t + u + v) * rr3 (FG n c e p q (d2 P Q)) P Q (t + t') (u + u') (v + v'))
  refine (HasI.sum (range n) fun j _ => (int_h3kh3 hp hq (he j) P Q t u v t' u' v').cmul (c j)).congr (by simp [gsum, sum_mul, mul_assoc]) ?_
  --> ⊢ (-1) ^ (t + u + v) * … = ∑ i ∈ range n, c i * ((-1) ^ (t + u + v) * ((π / √(p * q + e i * (p + q))) ^ 3 * rexp (-(p * q * e i / (p * q + e i * (p + q))) * d2 P Q) * hp3 (p * q * e i / (p * q + e i * (p + q))) P Q (t + t') (u + u') (v + v')))
  have := rr_lin (fun f u => ∑ j ∈ range n, f j = u) (by rintro a b f g u v rfl rfl; /-> a b : ℝ;  f g : ℕ → ℝ  ⊢ ∑ j ∈ range n, (fun i => a * f i - b * g i) j = a * ∑ j ∈ range n, f j - b * ∑ j ∈ range n, g j -/ simp [mul_sum])
    (fun j => p * q * e j / (p * q + e j * (p + q))) (fun j => c j * (π / √(p * q + e j * (p + q))) ^ 3 * exp (-(p * q * e j / (p * q + e j * (p + q))) * d2 P Q))
    (FG n c e p q (d2 P Q)) (P 0 - Q 0) (P 1 - Q 1) (P 2 - Q 2) _ (fun _ _ => rfl) 0 (t + t') (u + u') (v + v') le_rfl
  rw [rr3, ← this, mul_sum]
  exact sum_congr rfl fun j _ => by unfold hp3; /-> j : ℕ;  x✝ : j ∈ range n  ⊢ (long) -/ ring

def boys (n : ℕ) (x : ℝ) : ℝ := … (left out)
lemma boys_down (n : ℕ) (x : ℝ) : boys n x = (2 * x * boys (n + 1) x + exp (-x)) / (2 * n + 1) := …  -- left out, as it's much like another proof

/-- Coulomb integrals from Gaussian ones -/
lemma coul_gauss {E : Type*} [NormedAddCommGroup E] [MeasureSpace E] [Good E] {r f : E → ℝ} (hr : Measurable r) (h0 : ∀ x, 0 ≤ r x) (hz : ∀ᵐ x, r x ≠ 0) (hf : Measurable f)
    (hi : Integrable fun x => 1 / r x * f x) {a : ℝ} (ha : 0 < a) (G : ℝ → ℝ) (hc : Continuous G)
    (hG : ∀ c, 0 ≤ c → ∫ x, exp (-c * r x ^ 2) * f x = (1 / √(a + c)) ^ 3 * G (a * c / (a + c))) :
    ∫ x, 1 / r x * f x = 2 / √π / a * ∫ s in (0:ℝ)..1, G (a * s ^ 2) := by
  have e (x) : ∫ t in Set.Ioi (0:ℝ), exp (-t ^ 2 * r x ^ 2) = √π / 2 * (1 / r x) := by
    rw [icongr (g := fun t => exp (-r x ^ 2 * t ^ 2)) fun t => by ring_nf, integral_gaussian_Ioi, sqrt_div pi_pos.le, sqrt_sq (h0 x)]; /-> ⊢ √π / r x / 2 = √π / 2 * (1 / r x) -/ ring
  have I : Integrable (Function.uncurry fun x (t : ℝ) => exp (-t ^ 2 * r x ^ 2) * f x) (volume.prod (volume.restrict (Set.Ioi 0))) := by
    rw [integrable_prod_iff (Measurable.aestronglyMeasurable (by unfold Function.uncurry; /-> ⊢ Measurable fun a => (fun x t => rexp (-t ^ 2 * r x ^ 2) * f x) a.1 a.2 -/ fun_prop))]
    --> ⊢ (∀ᵐ (x : E), Integrable (fun y => Function.uncurry (fun x t => rexp (-t ^ 2 * r x ^ 2) * f x) (x, y)) (volume.restrict (Set.Ioi 0))) ∧ Integrable (fun x => ∫ (y : ℝ) in Set.Ioi 0, ‖Function.uncurry (fun x t => rexp (-t ^ 2 * r x ^ 2) * f x) (x, y)‖) volume
    constructor
    --> ⊢ ∀ᵐ (x : E), …
    · filter_upwards [hz] with x hx
      --> x : E;  hx : r x ≠ 0
      refine ((integrable_exp_neg_mul_sq (b := r x ^ 2) (by positivity)).mul_const (f x)).integrableOn.congr (ae_of_all _ fun t => ?_)
      --> t : ℝ  ⊢ (fun x_1 => rexp (-r x ^ 2 * x_1 ^ 2) * f x) t = … t
      simp only [Function.uncurry]; /-> ⊢ rexp (-r x ^ 2 * t ^ 2) * f x = rexp (-t ^ 2 * r x ^ 2) * f x -/ ring_nf
    --> ⊢ Integrable (fun x => ∫ (y : ℝ) in Set.Ioi 0, ‖Function.uncurry (fun x t => rexp (-t ^ 2 * r x ^ 2) * f x) (x, y)‖) volume
    · refine (hi.norm.const_mul (√π / 2)).congr (ae_of_all _ fun x => ?_)
      --> x : E  ⊢ (fun x => √π / 2 * ‖1 / r x * f x‖) x = … x
      simp only [Function.uncurry, norm_mul, norm_eq_abs, abs_exp, integral_mul_const, e, abs_div, abs_one, abs_of_nonneg (h0 x)]; /-> ⊢ √π / 2 * (1 / r x * |f x|) = √π / 2 * (1 / r x) * |f x| -/ ring
  have S := integral_integral_swap I
  --> S : ∫ (x : E), ∫ (y : ℝ) in Set.Ioi 0, rexp (-y ^ 2 * r x ^ 2) * f x = ∫ (y : ℝ) in Set.Ioi 0, ∫ (x : E), rexp (-y ^ 2 * r x ^ 2) * f x
  have I2 := I.integral_prod_right
  --> I2 : Integrable (fun y => ∫ (x : E), Function.uncurry (fun x t => rexp (-t ^ 2 * r x ^ 2) * f x) (x, y)) (volume.restrict (Set.Ioi 0))
  simp only [Function.uncurry, integral_mul_const, e, hG _ (sq_nonneg _)] at S I2
  --> S : ∫ (x : E), √π / 2 * (1 / r x) * f x = ∫ (y : ℝ) in Set.Ioi 0, (1 / √(a + y ^ 2)) ^ 3 * G (a * y ^ 2 / (a + y ^ 2))
  --> I2 : Integrable (fun y => (1 / √(a + y ^ 2)) ^ 3 * G (a * y ^ 2 / (a + y ^ 2))) (volume.restrict (Set.Ioi 0))
  have hc2 : Continuous fun s => G (a * s ^ 2) := by fun_prop
  have D (u) := (hc2.integral_hasStrictDerivAt 0 u).hasDerivAt
  --> D : ∀ (u : ℝ), HasDerivAt (fun u => ∫ (x : ℝ) in 0..u, G (a * x ^ 2)) (G (a * u ^ 2)) u
  have T : Tendsto (fun t : ℝ => t / √(a + t ^ 2)) atTop (𝓝 1) := by
    have := ((tendsto_const_nhds (x := a)).div_atTop (tendsto_atTop_add_const_left _ a (tendsto_pow_atTop (α := ℝ) two_ne_zero))).const_sub 1 |>.sqrt
    --> this : Tendsto (fun x => √(1 - a / (a + x ^ 2))) atTop (𝓝 √(1 - 0))
    rw [sub_zero, sqrt_one] at this
    --> this : Tendsto (fun x => √(1 - a / (a + x ^ 2))) atTop (𝓝 1)
    refine this.congr' ?_
    --> ⊢ (fun x => √(1 - a / (a + x ^ 2))) =ᶠ[atTop] fun t => t / √(a + t ^ 2)
    filter_upwards [eventually_ge_atTop 0] with t ht
    --> t : ℝ;  ht : 0 ≤ t  ⊢ √(1 - a / (a + t ^ 2)) = t / √(a + t ^ 2)
    rw [sqrt_eq_iff_eq_sq (by rw [sub_nonneg, div_le_one (by positivity)]; nlinarith) (by positivity), div_pow, sq_sqrt (by positivity)]; field_simp; /-> ⊢ a + t ^ 2 - a = t ^ 2 -/ ring
  rw [integral_Ioi_of_hasDerivAt_of_tendsto' (fun t _ => ?_) I2 (((D 1).continuousAt.tendsto.comp T).div_const a)] at S
  --> S : ∫ (x : E), √π / 2 * (1 / r x) * f x = (∫ (x : ℝ) in 0..1, G (a * x ^ 2)) / a - ((fun u => ∫ (x : ℝ) in 0..u, G (a * x ^ 2)) ∘ fun t => t / √(a + t ^ 2)) 0 / a
  · simp only [mul_assoc (√π / 2), integral_const_mul, Function.comp, zero_div, intervalIntegral.integral_same, sub_zero] at S
    --> S : √π / 2 * ∫ (a : E), 1 / r a * f a = (∫ (x : ℝ) in 0..1, G (a * x ^ 2)) / a
    rw [eq_div_iff ha.ne'] at S; rw [← S]; generalize ∫ x, 1 / r x * f x = z; /-> S : (√π / 2 * ∫ (a : E), 1 / r a * f a) * a = ∫ (x : ℝ) in 0..1, G (a * x ^ 2);  z : ℝ  ⊢ z = 2 / √π / a * (√π / 2 * z * a) -/ field_simp
  --> t : ℝ;  x✝ : t ∈ Set.Ici 0
  --> ⊢ HasDerivAt (fun a_1 => ((fun u => ∫ (x : ℝ) in 0..u, G (a * x ^ 2)) ∘ fun t => t / √(a + t ^ 2)) a_1 / a) ((1 / √(a + t ^ 2)) ^ 3 * G (a * t ^ 2 / (a + t ^ 2))) t
  · have p : 0 < a + t ^ 2 := by positivity
    refine (((D _).comp t ((hasDerivAt_id' t).fun_div (((hasDerivAt_pow 2 t).const_add a).sqrt p.ne') (by positivity))).div_const a).congr_deriv ?_
    --> ⊢ G (a * (t / √(a + t ^ 2)) ^ 2) * ((1 * √(a + t ^ 2) - t * (↑2 * t ^ (2 - 1) / (2 * √(a + t ^ 2)))) / √(a + t ^ 2) ^ 2) / a = (1 / √(a + t ^ 2)) ^ 3 * G (a * t ^ 2 / (a + t ^ 2))
    rw [div_pow t, ← mul_div_assoc a, show a * t ^ 2 / √(a + t ^ 2) ^ 2 = a * t ^ 2 / (a + t ^ 2) by rw [sq_sqrt p.le]]
    --> ⊢ G (a * t ^ 2 / (a + t ^ 2)) * … / a = …
    generalize G _ = z
    --> z : ℝ  ⊢ z * … / a = (1 / √(a + t ^ 2)) ^ 3 * z
    have := sq_sqrt p.le
    --> this : √(a + t ^ 2) ^ 2 = a + t ^ 2
    simp; field_simp; rw [this]; /-> ⊢ z * (a + t ^ 2 - t ^ 2) = z * a -/ ring

def FC (p q s : ℝ) (k : ℕ) : ℝ := (π / √(p + q)) ^ 3 * (2 / √π / (p * q / (p + q))) * (2 * (p * q / (p + q))) ^ k * boys k (p * q / (p + q) * s)
@[fun_prop] lemma hp_cont (X n) : Continuous fun a => hp a X n := by
  induction n using Nat.strong_induction_on with | _ n ih => ?_
  --> ih : ∀ m < n, Continuous fun a => hp a X m
  rcases n with _ | n
  --> ih : ∀ m < 0, Continuous fun a => hp a X m  ⊢ Continuous fun a => hp a X 0
  · simp only [hp]; /-> ⊢ Continuous fun a => 1 -/ fun_prop
  --> ih : ∀ m < n + 1, Continuous fun a => hp a X m  ⊢ Continuous fun a => hp a X (n + 1)
  · simp only [hp]; /-> ⊢ Continuous fun a => 2 * a * (X * hp a X n - ↑n * hp a X (n - 1)) -/ exact (continuous_const.mul continuous_id).mul ((continuous_const.mul (ih n (by omega))).sub (continuous_const.mul (ih _ (by omega))))
lemma rr_boys (k a : ℝ) (P Q t u v) : rr3 (fun n => k * (2 * a) ^ n * boys n (a * d2 P Q)) P Q t u v =
    k * ∫ s in (0:ℝ)..1, exp (-(a * s ^ 2) * d2 P Q) * hp3 (a * s ^ 2) P Q t u v := by
  have := rr_lin (fun f u => Continuous f ∧ ∫ s in (0:ℝ)..1, f s = u) (by
      --> ⊢ ∀ (a b : ℝ) (f g : ℝ → ℝ) (u v : ℝ), Continuous f ∧ ∫ (s : ℝ) in 0..1, f s = u → Continuous g ∧ ∫ (s : ℝ) in 0..1, g s = v → (Continuous fun i => a * f i - b * g i) ∧ ∫ (s : ℝ) in 0..1, (fun i => a * f i - b * g i) s = a * u - b * v
      rintro a b f g u v ⟨hf, rfl⟩ ⟨hg, rfl⟩
      --> b : ℝ;  f g : ℝ → ℝ;  hf : Continuous f;  hg : Continuous g
      --> ⊢ … ∧ … = (a * ∫ (s : ℝ) in 0..1, f s) - b * ∫ (s : ℝ) in 0..1, g s
      exact ⟨by fun_prop, by rw [intervalIntegral.integral_sub ((hf.intervalIntegrable _ _).const_mul a) ((hg.intervalIntegrable _ _).const_mul b)]; /-> ⊢ (∫ (x : ℝ) in 0..1, a * f x) - ∫ (x : ℝ) in 0..1, b * g x = … -/ simp⟩)
    (fun s => a * s ^ 2) (fun s => k * exp (-(a * s ^ 2) * d2 P Q)) (fun n => k * (2 * a) ^ n * boys n (a * d2 P Q)) (P 0 - Q 0) (P 1 - Q 1) (P 2 - Q 2) _
    (fun n _ => ⟨by fun_prop, by rw [boys, ← intervalIntegral.integral_const_mul]; congr 1; ext s; ring_nf⟩) 0 t u v le_rfl
  rw [rr3, ← this.2, ← intervalIntegral.integral_const_mul]; congr 1; ext s; unfold hp3; /-> s : ℝ  ⊢ (fun i => k * rexp (-(a * i ^ 2) * d2 P Q) * (2 * (a * i ^ 2)) ^ 0 * (hp (a * i ^ 2) (P 0 - Q 0) t * hp (a * i ^ 2) (P 1 - Q 1) u * hp (a * i ^ 2) (P 2 - Q 2) v)) s = k * (rexp (-(a * s ^ 2) * d2 P Q) * (hp (a * s ^ 2) (P 0 - Q 0) t * hp (a * s ^ 2) (P 1 - Q 1) u * hp (a * s ^ 2) (P 2 - Q 2) v)) -/ ring
lemma ae_ne2 : ∀ᵐ z : Space × Space, ‖z.1 - z.2‖ ≠ 0 := by
  rw [Measure.volume_eq_prod, Measure.ae_prod_iff_ae_ae (by measurability)]
  --> ⊢ ∀ᵐ (x : Space) (y : Space), ‖(x, y).1 - (x, y).2‖ ≠ 0
  refine ae_of_all _ fun x => (Measure.ae_ne volume x).mono fun y h => by simpa [sub_eq_zero] using h.symm
lemma ae_ne1 (A : Space) : ∀ᵐ z : Space, ‖z - A‖ ≠ 0 := (Measure.ae_ne volume A).mono fun y h => by simpa [sub_eq_zero] using h
lemma ker_coul : Ker (fun z => 1 / ‖z.1 - z.2‖) FC := by
  intro p q hp hq P Q t u v t' u' v'
  --> p q : ℝ;  hp : 0 < p;  hq : 0 < q;  P Q : Fin 3 → ℝ;  t u v t' u' v' : ℕ
  --> ⊢ HasI (fun z => (fun z => 1 / ‖z.1 - z.2‖) z * (h3 p P t u v z.1 * h3 q Q t' u' v' z.2)) ((-1) ^ (t + u + v) * rr3 (FC p q (d2 P Q)) P Q (t + t') (u + u') (v + v'))
  have N := (h3_nice hp P t u v).tens (h3_nice hq Q t' u' v')
  --> N : Nice fun z => h3 p P t u v z.1 * h3 q Q t' u' v' z.2
  refine ⟨wtV.2 _ N, ?_⟩
  --> ⊢ ∫ (x : Space × Space), … x = (-1) ^ (t + u + v) * …
  rw [coul_gauss (r := fun z : Space × Space => ‖z.1 - z.2‖) (by fun_prop) (fun _ => norm_nonneg _) ae_ne2 N.1 (wtV.2 _ N) (a := p * q / (p + q)) (by positivity)
    (fun a => (-1) ^ (t + u + v) * (π / √(p + q)) ^ 3 * (exp (-a * d2 P Q) * hp3 a P Q (t + t') (u + u') (v + v'))) (by unfold hp3; fun_prop) fun c hc => ?_]
  --> ⊢ 2 / √π / (p * q / (p + q)) * ∫ (s : ℝ) in 0..1, (-1) ^ (t + u + v) * (π / √(p + q)) ^ 3 * (rexp (-(p * q / (p + q) * s ^ 2) * d2 P Q) * hp3 (p * q / (p + q) * s ^ 2) P Q (t + t') (u + u') (v + v')) = …
  · unfold FC; rw [rr_boys, intervalIntegral.integral_const_mul]; /-> ⊢ 2 / √π / (p * q / (p + q)) * (… * ∫ (x : ℝ) in 0..1, rexp (-(p * q / (p + q) * x ^ 2) * d2 P Q) * hp3 (p * q / (p + q) * x ^ 2) P Q (t + t') (u + u') (v + v')) = (-1) ^ (t + u + v) * ((π / √(p + q)) ^ 3 * (2 / √π / (p * q / (p + q))) * ∫ (s : ℝ) in 0..1, … * …) -/ ring
  --> c : ℝ;  hc : 0 ≤ c
  --> ⊢ ∫ (x : Space × Space), rexp (-c * ‖x.1 - x.2‖ ^ 2) * (h3 p P t u v x.1 * h3 q Q t' u' v' x.2) = (1 / √(p * q / (p + q) + c)) ^ 3 * ((-1) ^ (t + u + v) * (π / √(p + q)) ^ 3 * (rexp (-(p * q / (p + q) * c / (p * q / (p + q) + c)) * d2 P Q) * hp3 (p * q / (p + q) * c / (p * q / (p + q) + c)) P Q (t + t') (u + u') (v + v')))
  · rw [(int_h3kh3 hp hq hc ..).2, show p * q / (p + q) * c / (p * q / (p + q) + c) = p * q * c / (p * q + c * (p + q)) by field_simp,
      show √(p * q + c * (p + q)) = √(p * q / (p + q) + c) * √(p + q) by rw [← sqrt_mul (by positivity)]; congr 1; /-> ⊢ p * q + c * (p + q) = (p * q / (p + q) + c) * (p + q) -/ field_simp]
    --> ⊢ (-1) ^ (t + u + v) * ((π / (√(p * q / (p + q) + c) * √(p + q))) ^ 3 * rexp (-(p * q * c / (p * q + c * (p + q))) * d2 P Q) * hp3 (p * q * c / (p * q + c * (p + q))) P Q (t + t') (u + u') (v + v')) = (1 / √(p * q / (p + q) + c)) ^ 3 * (… * (rexp (-(p * q * c / (p * q + c * (p + q))) * d2 P Q) * hp3 (p * q * c / (p * q + c * (p + q))) P Q (t + t') (u + u') (v + v')))
    ring
def FN (p s : ℝ) (k : ℕ) : ℝ := 2 * π / p * (2 * p) ^ k * boys k (p * s)
lemma nuc_h3 {p : ℝ} (hp : 0 < p) (A : Space) (P t u v) :
    HasI (fun x => 1 / ‖x - A‖ * h3 p P t u v x) (rr3 (FN p (d2 A P)) A P t u v) := by
  have N := h3_nice hp P t u v
  --> N : Nice (h3 p P t u v)
  refine ⟨(wtC A).2 _ N, ?_⟩
  --> ⊢ ∫ (x : Space), (fun x => 1 / ‖x - A‖ * h3 p P t u v x) x = rr3 (FN p (d2 A.ofLp P)) A.ofLp P t u v
  rw [coul_gauss (r := fun z : Space => ‖z - A‖) (by fun_prop) (fun _ => norm_nonneg _) (ae_ne1 A) N.1 ((wtC A).2 _ N) hp
    (fun a => √π ^ 3 * (exp (-a * d2 A P) * hp3 a A P t u v)) (by unfold hp3; fun_prop) fun c hc => ?_]
  --> ⊢ 2 / √π / p * ∫ (s : ℝ) in 0..1, √π ^ 3 * (rexp (-(p * s ^ 2) * d2 A.ofLp P) * hp3 (p * s ^ 2) A.ofLp P t u v) = …
  · unfold FN; rw [rr_boys, intervalIntegral.integral_const_mul, ← mul_assoc]; congr 1; field_simp; /-> ⊢ √π ^ 2 = π -/ exact sq_sqrt pi_pos.le
  --> c : ℝ;  hc : 0 ≤ c
  --> ⊢ ∫ (x : Space), rexp (-c * ‖x - A‖ ^ 2) * h3 p P t u v x = (1 / √(p + c)) ^ 3 * (√π ^ 3 * (rexp (-(p * c / (p + c)) * d2 A.ofLp P) * hp3 (p * c / (p + c)) A.ofLp P t u v))
  · simp only [gs3, h3, pf, ← prod_mul_distrib]
    --> ⊢ ∫ (x : Space), ∏ x_1, rexp (-c * (x.ofLp x_1 - A.ofLp x_1) ^ 2) * hg p (![t, u, v] x_1) (x.ofLp x_1 - P x_1) = …
    rw [int3 fun d x => exp (-c * (x - A d) ^ 2) * hg p (![t, u, v] d) (x - P d)]
    --> ⊢ ∏ d, ∫ (x : ℝ), rexp (-c * (x - A.ofLp d) ^ 2) * hg p (![t, u, v] d) (x - P d) = …
    simp only [sub_sq_comm _ (A _), conv_h hc hp, sqrt_div pi_pos.le, mul_comm c p, add_comm c p]
    --> ⊢ ∏ x, √π / √(p + c) * hg (p * c / (p + c)) (![t, u, v] x) (A.ofLp x - P x) = …
    generalize p * c / (p + c) = a
    --> a : ℝ
    --> ⊢ ∏ x, √π / √(p + c) * hg a (![t, u, v] x) (A.ofLp x - P x) = (1 / √(p + c)) ^ 3 * (√π ^ 3 * (rexp (-a * d2 A.ofLp P) * hp3 a A.ofLp P t u v))
    simp [Fin.prod_univ_three, hg, hp3, d2, mul_add, exp_add]; ring

end Pf
end

noncomputable section
open MeasureTheory Real Finset Filter Topology
open scoped RealInnerProductSpace
namespace Pf

def kin (g : Fin 3 → F1) : ℝ := (∑ d, dot (g d) (g d)) / 2
lemma kin_nonneg (g) : 0 ≤ kin g := div_nonneg (sum_nonneg fun _ _ => dot_nonneg _) zero_le_two
lemma fderiv_line {f : Space → ℝ} (h : Differentiable ℝ f) {x v : Space} {c : ℝ} (k : HasDerivAt (fun t : ℝ => f (x + t • v)) c 0) : fderiv ℝ f x v = c :=
  HasDerivAt.unique ((h x).hasFDerivAt.hasLineDerivAt v) k
lemma Grad.ibpT {f g} (h : Grad f g) {U U' : Space → ℝ} (hU : Temp U) (hU' : Temp U') (hd : Differentiable ℝ U) (d)
    (e : ∀ x, fderiv ℝ U x (ev d) = U' x) : ∫ x, U x * g d x = -∫ x, U' x * f x := by
  have := integral_mul_fderiv_eq_neg_fderiv_mul_of_integrable (μ := volume) (f := U) (g := f) (v := ev d)
  --> this : Integrable (fun x => (fderiv ℝ U x) (ev d) * f x) volume → Integrable (fun x => U x * (fderiv ℝ (⇑f) x) (ev d)) volume → Integrable (fun x => U x * f x) volume → (∀ x ∈ tsupport ⇑f, DifferentiableAt ℝ U x) → (∀ x ∈ tsupport U, DifferentiableAt ℝ (⇑f) x) → ∫ (x : Space), U x * (fderiv ℝ (⇑f) x) (ev d) = -∫ (x : Space), (fderiv ℝ U x) (ev d) * f x
  simp only [(h.2 d).2, e] at this
  --> this : Integrable (fun x => U' x * f x) volume → Integrable (fun x => U x * (g d) x) volume → … → … → … → ∫ (x : Space), U x * (g d) x = -∫ (x : Space), U' x * f x
  exact this (f.nice.Tmul hU').int ((g d).nice.Tmul hU).int (f.nice.Tmul hU).int (fun x _ => hd x) fun x _ => h.1 x

def intL {E : Type*} [NormedAddCommGroup E] [MeasureSpace E] [Good E] {W : E → ℝ} (h : Wt W) : NF E →ₗ[ℝ] ℝ where
  toFun f := ∫ x, W x * f x
  map_add' f g := by rw [← integral_add (h.2 _ f.nice) (h.2 _ g.nice)]; /-> ⊢ ∫ (x : E), W x * (f + g) x = ∫ (a : E), W a * f a + W a * g a -/ exact icongr fun x => mul_add _ _ _
  map_smul' c f := by rw [← integral_smul]; /-> ⊢ ∫ (x : E), W x * (c • f) x = ∫ (a : E), (RingHom.id ℝ) c • (W a * f a) -/ exact icongr fun x => mul_left_comm _ _ _
def Wt.kf {K : Space × Space → ℝ} (h : Wt K) : BF Space := tn.compr₂ (intL h)
lemma kf_ap {K : Space × Space → ℝ} (h : Wt K) (f g : F1) : h.kf f g = ∫ z, K z * (f z.1 * g z.2) := rfl
def KG (a : ℝ) (f g : Space → ℝ) : ℝ := ∫ z : Space × Space, exp (-a * ‖z.1 - z.2‖ ^ 2) * (f z.1 * g z.2)
lemma int_gsum {E : Type*} [NormedAddCommGroup E] [MeasureSpace E] [Good E] (n : ℕ) (c : ℕ → ℝ) {e : ℕ → ℝ} (he : ∀ j, 0 ≤ e j) {r f : E → ℝ} (hr : Measurable r) (hf : Nice f) :
    ∫ z, gsum n c e (r z ^ 2) * f z = ∑ j ∈ range n, c j * ∫ z, exp (-e j * r z ^ 2) * f z :=
  (HasI.sum _ fun j _ => (hf.Tmul (temp_exp (he j) hr)).hasI.cmul (c j)).eq (by simp [gsum, sum_mul, mul_assoc])
lemma g3_nice {a : ℝ} (ha : 0 < a) (A : Space) : Nice fun x : Space => exp (-a * ‖x - A‖ ^ 2) :=
  (pf_nice fun d => gauss_nice ha (A d)).congr fun x => (gs3 _ _ _).symm
lemma g0_nice {a : ℝ} (ha : 0 < a) : Nice fun x : Space => exp (-a * ‖x‖ ^ 2) := by simpa using g3_nice ha 0

section four
lemma tcos {E : Type*} [NormedAddCommGroup E] [MeasurableSpace E] {f : E → ℝ} (h : Measurable f) : Temp fun x => cos (f x) := .of_bdd h.cos 1 fun _ => abs_cos_le_one _
lemma tc (k : Space) : Temp fun x : Space => cos ⟪k, x⟫ := tcos (by fun_prop)
lemma ts (k : Space) : Temp fun x : Space => sin ⟪k, x⟫ := .of_bdd (by fun_prop) 1 fun _ => abs_sin_le_one _
def fc (f : F1) (k : Space) : ℝ := ∫ x, cos ⟪k, x⟫ * f x
def fs (f : F1) (k : Space) : ℝ := ∫ x, sin ⟪k, x⟫ * f x
lemma four_gauss {b : ℝ} (hb : 0 < b) (u : Space) : ∫ k : Space, exp (-b * ‖k‖ ^ 2) * cos ⟪k, u⟫ = √(π / b) ^ 3 * exp (-(1 / (4 * b)) * ‖u‖ ^ 2) := by
  have h := GaussianFourier.integral_cexp_neg_mul_sq_norm_add (b := b) (V := Space) hb Complex.I u
  --> h : ∫ (v : Space), Complex.exp (-↑b * ↑‖v‖ ^ 2 + Complex.I * ↑⟪u, v⟫) = (↑π / ↑b) ^ (↑(Module.finrank ℝ Space) / 2) * Complex.exp (Complex.I ^ 2 * ↑‖u‖ ^ 2 / (4 * ↑b))
  have i := integral_re (GaussianFourier.integrable_cexp_neg_mul_sq_norm_add (b := b) (V := Space) hb Complex.I u)
  --> i : ∫ (x : Space), RCLike.re (Complex.exp (-↑b * ↑‖x‖ ^ 2 + Complex.I * ↑⟪u, x⟫)) = RCLike.re (∫ (x : Space), Complex.exp (-↑b * ↑‖x‖ ^ 2 + Complex.I * ↑⟪u, x⟫))
  have e : ((π / b : ℂ) ^ (Module.finrank ℝ Space / 2 : ℂ) * Complex.exp (Complex.I ^ 2 * ‖u‖ ^ 2 / (4 * b))) = ((√(π / b) ^ 3 * exp (-(1 / (4 * b)) * ‖u‖ ^ 2) : ℝ) : ℂ) := by
    rw [sqrt_eq_rpow, ← rpow_natCast, ← rpow_mul (by positivity), Complex.ofReal_mul, Complex.ofReal_cpow (by positivity)]
    --> ⊢ … = ↑(π / b) ^ ↑(1 / 2 * ↑3) * ↑(rexp (-(1 / (4 * b)) * ‖u‖ ^ 2))
    simp; /-> ⊢ (↑π / ↑b) ^ (3 / 2) * Complex.exp (-↑‖u‖ ^ 2 / (4 * ↑b)) = (↑π / ↑b) ^ (2⁻¹ * 3) * Complex.exp (-((↑b)⁻¹ * 4⁻¹ * ↑‖u‖ ^ 2)) -/ ring_nf
  rw [h, e] at i
  --> i : … = RCLike.re ↑(√(π / b) ^ 3 * rexp (-(1 / (4 * b)) * ‖u‖ ^ 2))
  refine Eq.trans (icongr fun k => ?_) i
  --> k : Space
  --> ⊢ rexp (-b * ‖k‖ ^ 2) * cos ⟪k, u⟫ = RCLike.re (Complex.exp (-↑b * ↑‖k‖ ^ 2 + Complex.I * ↑⟪u, k⟫))
  simp [Complex.exp_re, sq, real_inner_comm]
lemma four_kg {a : ℝ} (ha : 0 < a) (f g : F1) :
    HasI (fun k : Space => exp (-(1 / (4 * a)) * ‖k‖ ^ 2) * (fc f k * fc g k + fs f k * fs g k)) ((2 * π) ^ 3 * (KG a f g / √(π / a) ^ 3)) := by
  have hb : 0 < 1 / (4 * a) := by positivity
  have N := ((g0_nice hb).tens (f.nice.tens g.nice)).mulT (tcos (f := fun z : Space × Space × Space => ⟪z.1, z.2.1 - z.2.2⟫) (by fun_prop))
  --> N : Nice fun x => rexp (-(1 / (4 * a)) * ‖x.1‖ ^ 2) * (f x.2.1 * g x.2.2) * cos ⟪x.1, x.2.1 - x.2.2⟫
  refine N.marg.hasI.congr (fun k => ?_) ?_
  --> k : Space
  --> ⊢ … = ∫ (y : Space × Space), rexp (-(1 / (4 * a)) * ‖(k, y).1‖ ^ 2) * (f (k, y).2.1 * g (k, y).2.2) * cos ⟪(k, y).1, (k, y).2.1 - (k, y).2.2⟫
  · simp only [fc, fs, ← int_tens]
    --> ⊢ rexp (-(1 / (4 * a)) * ‖k‖ ^ 2) * ((∫ (z : Space × Space), cos ⟪k, z.1⟫ * f z.1 * (cos ⟪k, z.2⟫ * g z.2)) + ∫ (z : Space × Space), sin ⟪k, z.1⟫ * f z.1 * (sin ⟪k, z.2⟫ * g z.2)) = ∫ (y : Space × Space), rexp (-(1 / (4 * a)) * ‖k‖ ^ 2) * (f y.1 * g y.2) * cos ⟪k, y.1 - y.2⟫
    refine (((((f.nice.Tmul (tc k)).tens (g.nice.Tmul (tc k))).hasI.add ((f.nice.Tmul (ts k)).tens (g.nice.Tmul (ts k))).hasI).cmul _).eq fun z => ?_).symm
    --> z : Space × Space
    --> ⊢ rexp (-(1 / (4 * a)) * ‖k‖ ^ 2) * (f z.1 * g z.2) * cos ⟪k, z.1 - z.2⟫ = rexp (-(1 / (4 * a)) * ‖k‖ ^ 2) * (… + …)
    rw [inner_sub_right, cos_sub]; /-> ⊢ … * (cos ⟪k, z.1⟫ * cos ⟪k, z.2⟫ + sin ⟪k, z.1⟫ * sin ⟪k, z.2⟫) = … -/ ring
  --> ⊢ (2 * π) ^ 3 * (KG a ⇑f ⇑g / √(π / a) ^ 3) = ∫ (x : Space) (y : Space × Space), rexp (-(1 / (4 * a)) * ‖(x, y).1‖ ^ 2) * (f (x, y).2.1 * g (x, y).2.2) * cos ⟪(x, y).1, (x, y).2.1 - (x, y).2.2⟫
  · rw [← N.fub, N.fub', KG, ← integral_div, ← integral_const_mul]
    --> ⊢ ∫ (a_1 : Space × Space), (2 * π) ^ 3 * (rexp (-a * ‖a_1.1 - a_1.2‖ ^ 2) * (f a_1.1 * g a_1.2) / √(π / a) ^ 3) = ∫ (y : Space × Space) (x : Space), …
    refine icongr fun z => ?_
    --> z : Space × Space
    --> ⊢ (2 * π) ^ 3 * (rexp (-a * ‖z.1 - z.2‖ ^ 2) * (f z.1 * g z.2) / √(π / a) ^ 3) = ∫ (x : Space), rexp (-(1 / (4 * a)) * ‖(x, z).1‖ ^ 2) * (f (x, z).2.1 * g (x, z).2.2) * cos ⟪(x, z).1, (x, z).2.1 - (x, z).2.2⟫
    simp only [mul_right_comm _ (f _ * g _), integral_mul_const, four_gauss hb]
    --> ⊢ … = √(π / (1 / (4 * a))) ^ 3 * rexp (-(1 / (4 * (1 / (4 * a)))) * ‖z.1 - z.2‖ ^ 2) * (f z.1 * g z.2)
    rw [show 1 / (4 * (1 / (4 * a))) = a by field_simp, show √(π / (1 / (4 * a))) = 2 * π / √(π / a) by
      rw [sqrt_eq_iff_eq_sq (by positivity) (by positivity), div_pow, sq_sqrt (by positivity)]; field_simp; /-> ⊢ 4 = 2 ^ 2 -/ ring]
    --> ⊢ … = (2 * π / √(π / a)) ^ 3 * rexp (-a * ‖z.1 - z.2‖ ^ 2) * (f z.1 * g z.2)
    ring
def G0 (u : Space) : ℝ := (√π ^ 3)⁻¹ * exp (-1 * ‖u‖ ^ 2)
lemma G0_hasI : HasI G0 1 := by
  refine ((g0_nice one_pos).hasI.cmul _).congr (fun _ => rfl) ?_
  --> ⊢ 1 = (√π ^ 3)⁻¹ * ∫ (x : Space), rexp (-1 * ‖x‖ ^ 2)
  have := four_gauss one_pos 0
  --> this : ∫ (k : Space), rexp (-1 * ‖k‖ ^ 2) * cos ⟪k, 0⟫ = √(π / 1) ^ 3 * rexp (-(1 / (4 * 1)) * ‖0‖ ^ 2)
  simp at this ⊢; rw [this]; /-> this : ∫ (k : Space), rexp (-‖k‖ ^ 2) = √π ^ 3  ⊢ 1 = (√π ^ 3)⁻¹ * √π ^ 3 -/ field_simp
lemma kg_scale {t : ℝ} (ht : 0 < t) (f g : F1) : KG (1 / t ^ 2) f g / √(π / (1 / t ^ 2)) ^ 3 = ∫ u, G0 u * ∫ x, f x * g (x + t • u) := by
  obtain ⟨C, hC⟩ := g.nice.bdd
  --> C : ℝ;  hC : ∀ (x : Space), |g x| ≤ C
  simp only [← integral_const_mul, ← mul_assoc]
  --> ⊢ KG (1 / t ^ 2) ⇑f ⇑g / √(π / (1 / t ^ 2)) ^ 3 = ∫ (u : Space) (a : Space), G0 u * f a * g (a + t • u)
  rw [integral_integral_swap (f := fun u x => G0 u * f x * g (x + t • u)) ((G0_hasI.1.mul_prod f.nice.int).mul_bdd (c := C)
    (g.nice.1.comp (by fun_prop)).aestronglyMeasurable (ae_of_all _ fun _ => hC _)),
    KG, ((f.nice.tens g.nice).Tmul (tK (by positivity))).fub, ← integral_div]
  --> ⊢ ∫ (a : Space), (∫ (y : Space), rexp (-(1 / t ^ 2) * ‖(a, y).1 - (a, y).2‖ ^ 2) * (f (a, y).1 * g (a, y).2)) / √(π / (1 / t ^ 2)) ^ 3 = ∫ (y : Space) (x : Space), G0 x * f y * g (y + t • x)
  refine icongr fun x => ?_
  --> x : Space
  --> ⊢ (∫ (y : Space), rexp (-(1 / t ^ 2) * ‖(x, y).1 - (x, y).2‖ ^ 2) * (f (x, y).1 * g (x, y).2)) / √(π / (1 / t ^ 2)) ^ 3 = ∫ (x_1 : Space), G0 x_1 * f x * g (x + t • x_1)
  have := Measure.integral_comp_smul (volume : Measure Space) (fun y => exp (-(1 / t ^ 2) * ‖x - (x + y)‖ ^ 2) * (f x * g (x + y))) t
  --> this : ∫ (x_1 : Space), rexp (-(1 / t ^ 2) * ‖x - (x + t • x_1)‖ ^ 2) * (f x * g (x + t • x_1)) = |(t ^ Module.finrank ℝ Space)⁻¹| • ∫ (x_1 : Space), rexp (-(1 / t ^ 2) * ‖x - (x + x_1)‖ ^ 2) * (f x * g (x + x_1))
  rw [integral_add_left_eq_self (fun y => exp (-(1 / t ^ 2) * ‖x - y‖ ^ 2) * (f x * g y))] at this
  --> this : … = |(t ^ Module.finrank ℝ Space)⁻¹| • ∫ (x_1 : Space), rexp (-(1 / t ^ 2) * ‖x - x_1‖ ^ 2) * (f x * g x_1) ∂volume
  refine Eq.trans ?_ ((congrArg ((√π ^ 3)⁻¹ * ·) this.symm).trans ?_)
  --> ⊢ … = (√π ^ 3)⁻¹ * |(t ^ Module.finrank ℝ Space)⁻¹| • ∫ (x_1 : Space), rexp (-(1 / t ^ 2) * ‖x - x_1‖ ^ 2) * (f x * g x_1) ∂volume
  · dsimp only; generalize ∫ y : Space, exp (-(1 / t ^ 2) * ‖x - y‖ ^ 2) * (f x * g y) = z
    --> z : ℝ  ⊢ z / √(π / (1 / t ^ 2)) ^ 3 = (√π ^ 3)⁻¹ * |(t ^ Module.finrank ℝ Space)⁻¹| • z
    simp [sqrt_mul pi_pos.le, sqrt_sq ht.le, abs_of_pos ht]; /-> ⊢ z / (√π * t) ^ 3 = (√π ^ 3)⁻¹ * ((t ^ 3)⁻¹ * z) -/ ring
  --> ⊢ (√π ^ 3)⁻¹ * ∫ (x_1 : Space), rexp (-(1 / t ^ 2) * ‖x - (x + t • x_1)‖ ^ 2) * (f x * g (x + t • x_1)) = …
  · rw [← integral_const_mul]; refine icongr fun u => ?_
    --> u : Space
    --> ⊢ (√π ^ 3)⁻¹ * (rexp (-(1 / t ^ 2) * ‖x - (x + t • u)‖ ^ 2) * (f x * g (x + t • u))) = G0 u * f x * g (x + t • u)
    simp [G0, norm_smul, mul_pow, ht.ne']; /-> ⊢ (√π ^ 3)⁻¹ * (rexp (-‖u‖ ^ 2) * (f x * g (x + t • u))) = (√π ^ 3)⁻¹ * rexp (-‖u‖ ^ 2) * f x * g (x + t • u) -/ ring
lemma kg_le {t : ℝ} (ht : 0 < t) (f : F1) : KG (1 / t ^ 2) f f / √(π / (1 / t ^ 2)) ^ 3 ≤ dot f f := by
  rw [kg_scale ht]
  --> ⊢ ∫ (u : Space), G0 u * ∫ (x : Space), f x * f (x + t • u) ≤ (dot f) f
  refine (le_abs_self _).trans ((norm_integral_le_of_norm_le (G := ℝ) (G0_hasI.1.mul_const (dot f f)) (ae_of_all _ fun u => ?_)).trans (by rw [integral_mul_const, G0_hasI.2, one_mul]))
  --> u : Space  ⊢ ‖G0 u * ∫ (x : Space), f x * f (x + t • u)‖ ≤ G0 u * (dot f) f
  have p : 0 ≤ G0 u := by unfold G0; /-> ⊢ 0 ≤ (√π ^ 3)⁻¹ * rexp (-1 * ‖u‖ ^ 2) -/ positivity
  rw [norm_mul, norm_of_nonneg p]; gcongr
  --> ⊢ ‖∫ (x : Space), f x * f (x + t • u)‖ ≤ (dot f) f
  have h : HasI (fun x => f (x + t • u) * f (x + t • u)) (dot f f) := ⟨(dot_hasI f f).1.comp_add_right _, (integral_add_right_eq_self (fun x => f x * f x) _).trans (dot_ap _ _).symm⟩
  have k := (h.add (dot_hasI f f)).cmul (1 / 2)
  --> k : HasI (fun x => 1 / 2 * (f (x + t • u) * f (x + t • u) + f x * f x)) (1 / 2 * ((dot f) f + (dot f) f))
  refine (norm_integral_le_of_norm_le k.1 (ae_of_all _ fun x => ?_)).trans (by linarith [k.2])
  --> x : Space  ⊢ ‖f x * f (x + t • u)‖ ≤ 1 / 2 * (f (x + t • u) * f (x + t • u) + f x * f x)
  rw [norm_eq_abs, abs_le]; /-> ⊢ -(1 / 2 * …) ≤ f x * f (x + t • u) ∧ f x * f (x + t • u) ≤ 1 / 2 * (f (x + t • u) * f (x + t • u) + f x * f x) -/ constructor <;> linarith [sq_nonneg (f x + f (x + t • u)), sq_nonneg (f x - f (x + t • u))]

/-- a Gaussian majorant of the resolvent -/
structure Mult where
  n : ℕ
  c0 : ℝ
  β : ℝ
  c : ℕ → ℝ
  e : ℕ → ℝ
  he : ∀ j, 0 < e j
  h0 : 0 ≤ c0
  hc : ∀ j, 0 ≤ c j
  hβ : 0 < β
  h : ∀ s, 0 ≤ s → 1 ≤ (c0 + gsum n (fun j => c j * √(π / e j) ^ 3) (fun j => 1 / (4 * e j)) s) * (s / 2 + β)
lemma Mult.tk (M : Mult) : Temp fun z : Space × Space => gsum M.n M.c M.e (‖z.1 - z.2‖ ^ 2) := gsum_temp _ (fun j => (M.he j).le) (by fun_prop)
def Mult.f (M : Mult) : BF Space := M.c0 • dot + M.tk.wt.kf
lemma Mult.f_ap (M : Mult) (f g : F1) : M.f f g = M.c0 * dot f g + ∑ j ∈ range M.n, M.c j * KG (M.e j) f g := by
  simp only [Mult.f, LinearMap.add_apply, LinearMap.smul_apply, kf_ap]
  --> ⊢ M.c0 • (dot f) g + ∫ (z : Space × Space), gsum M.n M.c M.e (‖z.1 - z.2‖ ^ 2) * (f z.1 * g z.2) = …
  rw [int_gsum _ _ (fun j => (M.he j).le) (by fun_prop) (f.nice.tens g.nice)]; /-> ⊢ M.c0 • (dot f) g + ∑ j ∈ range M.n, M.c j * ∫ (z : Space × Space), rexp (-M.e j * ‖z.1 - z.2‖ ^ 2) * (f z.1 * g z.2) = … -/ rfl
lemma KG_comm (a f g) : KG a f g = KG a g f := by
  rw [KG, ← int_swap]; /-> ⊢ ∫ (z : Space × Space), rexp (-a * ‖(z.2, z.1).1 - (z.2, z.1).2‖ ^ 2) * (f (z.2, z.1).1 * g (z.2, z.1).2) = KG a g f -/ exact icongr fun z => by rw [norm_sub_rev]; /-> z : Space × Space  ⊢ rexp (-a * ‖(z.2, z.1).2 - (z.2, z.1).1‖ ^ 2) * (f (z.2, z.1).1 * g (z.2, z.1).2) = rexp (-a * ‖z.1 - z.2‖ ^ 2) * (g z.1 * f z.2) -/ ring
lemma Mult.comm (M : Mult) (f g : F1) : M.f f g = M.f g f := by simp only [M.f_ap, dot_comm f g, KG_comm _ f g]
theorem Mult.dual (M : Mult) (f : F1) {η g} (h : Grad η g) : 2 * dot f η ≤ M.f f f + (kin g + M.β * dot η η) := by
  have L (k x : Space) (d) : HasDerivAt (fun t : ℝ => ⟪k, x + t • ev d⟫) (k d) 0 := by
    simpa [inner_add_right, inner_smul_right, EuclideanSpace.inner_single_right] using (hasDerivAt_id' (0:ℝ)).mul_const (k d)
  have D (k : Space) : Differentiable ℝ fun x : Space => ⟪k, x⟫ := (differentiable_const k).inner ℝ differentiable_id
  have e1 (k d) : fc (g d) k = k d * fs η k := by
    rw [fc, h.ibpT (tc k) ((Temp.const (-k d)).mul (ts k)) (D k).cos d fun x => fderiv_line (D k).cos ((L k x d).cos.congr_deriv (by simp; /-> x : Space  ⊢ sin ⟪k, x⟫ * k.ofLp d = k.ofLp d * sin ⟪k, x⟫ -/ ring))]
    --> ⊢ -∫ (x : Space), -k.ofLp d * sin ⟪k, x⟫ * η x = k.ofLp d * fs η k
    simp only [mul_assoc, integral_const_mul, fs]; /-> ⊢ -(-k.ofLp d * ∫ (a : Space), sin ⟪k, a⟫ * η a) = k.ofLp d * ∫ (x : Space), sin ⟪k, x⟫ * η x -/ ring
  have e2 (k d) : fs (g d) k = -k d * fc η k := by
    rw [fs, h.ibpT (ts k) ((Temp.const (k d)).mul (tc k)) (D k).sin d fun x => fderiv_line (D k).sin ((L k x d).sin.congr_deriv (by simp; /-> x : Space  ⊢ cos ⟪k, x⟫ * k.ofLp d = k.ofLp d * cos ⟪k, x⟫ -/ ring))]
    --> ⊢ -∫ (x : Space), k.ofLp d * cos ⟪k, x⟫ * η x = -k.ofLp d * fc η k
    simp only [mul_assoc, integral_const_mul, fc]; /-> ⊢ -(k.ofLp d * ∫ (a : Space), cos ⟪k, a⟫ * η a) = -k.ofLp d * ∫ (x : Space), cos ⟪k, x⟫ * η x -/ ring
  obtain ⟨C, hC⟩ := η.nice.bdd
  --> C : ℝ;  hC : ∀ (x : Space), |η x| ≤ C
  have b (v x) : ‖f x * η (x + v)‖ ≤ |f x| * C := by rw [norm_mul]; /-> ⊢ ‖f x‖ * ‖η (x + v)‖ ≤ |f x| * C -/ exact mul_le_mul_of_nonneg_left (hC _) (abs_nonneg _)
  have c0 := h.1.continuous
  --> c0 : Continuous ⇑η
  have c1 : Continuous fun v => ∫ x, f x * η (x + v) := continuous_of_dominated (fun v => (f.nice.1.mul (by fun_prop)).aestronglyMeasurable)
    (fun v => ae_of_all _ (b v)) (f.nice.abs.int.mul_const C) (ae_of_all _ fun x => by fun_prop)
  have c2 : Continuous fun t : ℝ => ∫ u, G0 u * ∫ x, f x * η (x + t • u) := continuous_of_dominated
    (fun t => G0_hasI.1.1.mul (c1.comp (continuous_const_smul t)).aestronglyMeasurable)
    (fun t => ae_of_all _ fun u => norm_mul_le_of_le le_rfl (norm_integral_le_of_norm_le (f.nice.abs.int.mul_const C) (ae_of_all _ (b _))))
    (G0_hasI.1.norm.mul_const _) (ae_of_all _ fun u => continuous_const.mul (c1.comp (by fun_prop : Continuous fun t : ℝ => t • u)))
  have T := ((c2.tendsto 0).mono_left (nhdsWithin_le_nhds (s := Set.Ioi 0))).const_mul 2
  --> T : Tendsto (fun x => 2 * ∫ (u : Space), G0 u * ∫ (x_1 : Space), f x_1 * η (x_1 + x • u)) (𝓝[>] 0) (𝓝 (2 * ∫ (u : Space), G0 u * ∫ (x : Space), f x * η (x + 0 • u)))
  simp only [zero_smul, add_zero, integral_mul_const, G0_hasI.2, one_mul, ← dot_ap] at T
  --> T : Tendsto … (𝓝[>] 0) (𝓝 (2 * (dot f) η))
  refine le_of_tendsto T (eventually_nhdsWithin_of_forall fun t (ht : 0 < t) => ?_)
  --> t : ℝ;  ht : 0 < t
  --> ⊢ 2 * ∫ (u : Space), G0 u * ∫ (x : Space), f x * η (x + t • u) ≤ (M.f f) f + (kin g + M.β * (dot η) η)
  rw [← kg_scale ht]
  --> ⊢ 2 * (KG (1 / t ^ 2) ⇑f ⇑η / √(π / (1 / t ^ 2)) ^ 3) ≤ (M.f f) f + (kin g + M.β * (dot η) η)
  have ha : 0 < 1 / t ^ 2 := by positivity
  have F := four_kg ha
  --> F : ∀ (f g : F1), HasI (fun k => rexp (-(1 / (4 * (1 / t ^ 2))) * ‖k‖ ^ 2) * (fc f k * fc g k + fs f k * fs g k)) ((2 * π) ^ 3 * (KG (1 / t ^ 2) ⇑f ⇑g / √(π / (1 / t ^ 2)) ^ 3))
  have G (j) := ((four_kg (M.he j) f f).cmul (M.c j * √(π / M.e j) ^ 3)).congr (v := (2 * π) ^ 3 * (M.c j * KG (M.e j) f f)) (fun _ => rfl) (by have := M.he j; /-> j : ℕ;  this : 0 < M.e j  ⊢ (2 * π) ^ 3 * (M.c j * KG (M.e j) ⇑f ⇑f) = M.c j * √(π / M.e j) ^ 3 * ((2 * π) ^ 3 * (KG (M.e j) ⇑f ⇑f / √(π / M.e j) ^ 3)) -/ field_simp)
  --> G : ∀ (j : ℕ), HasI (fun x => M.c j * √(π / M.e j) ^ 3 * (rexp (-(1 / (4 * M.e j)) * ‖x‖ ^ 2) * (fc f x * fc f x + fs f x * fs f x))) ((2 * π) ^ 3 * (M.c j * KG (M.e j) ⇑f ⇑f))
  have := ((F f η).cmul 2).le (((((F f f).cmul M.c0).add (HasI.sum (range M.n) fun j _ => G j)).add ((HasI.sum univ fun d _ => F (g d) (g d)).cmul (1 / 2))).add ((F η η).cmul M.β)) fun k => by
    --> k : Space  ⊢ (long)
    have h1 := M.h (‖k‖ ^ 2) (by positivity)
    --> h1 : 1 ≤ (M.c0 + gsum M.n (fun j => M.c j * √(π / M.e j) ^ 3) (fun j => 1 / (4 * M.e j)) (‖k‖ ^ 2)) * (‖k‖ ^ 2 / 2 + M.β)
    --> ⊢ (long)
    have h2 : 0 < ‖k‖ ^ 2 / 2 + M.β := by have := M.hβ; /-> this : 0 < M.β -/ positivity
    have h3 : exp (-(1 / (4 * (1 / t ^ 2))) * ‖k‖ ^ 2) ≤ 1 := by simp; /-> ⊢ 0 ≤ t ^ 2 * 4⁻¹ * ‖k‖ ^ 2 -/ positivity
    have h4 := exp_pos (-(1 / (4 * (1 / t ^ 2))) * ‖k‖ ^ 2)
    --> h4 : 0 < rexp (-(1 / (4 * (1 / t ^ 2))) * ‖k‖ ^ 2)  ⊢ (long)
    have h5 : 0 ≤ ∑ j ∈ range M.n, M.c j * √(π / M.e j) ^ 3 * exp (-(1 / (4 * M.e j)) * ‖k‖ ^ 2) := sum_nonneg fun j _ => by have := M.hc j; /-> j : ℕ;  x✝ : j ∈ range M.n;  this : 0 ≤ M.c j  ⊢ 0 ≤ M.c j * √(π / M.e j) ^ 3 * rexp (-(1 / (4 * M.e j)) * ‖k‖ ^ 2) -/ positivity
    simp only [← mul_assoc (M.c _ * _), ← sum_mul, gsum, e1, e2] at h1 ⊢
    --> h1 : 1 ≤ (M.c0 + ∑ x ∈ range M.n, M.c x * √(π / M.e x) ^ 3 * rexp (-(1 / (4 * M.e x)) * ‖k‖ ^ 2)) * (‖k‖ ^ 2 / 2 + M.β)
    --> ⊢ (long)
    generalize exp (-(1 / (4 * (1 / t ^ 2))) * ‖k‖ ^ 2) = r at *
    --> r : ℝ;  h3 : r ≤ 1;  h4 : 0 < r
    --> ⊢ 2 * (r * (fc f k * fc η k + fs f k * fs η k)) ≤ M.c0 * (r * (fc f k * fc f k + fs f k * fs f k)) + (∑ i ∈ range M.n, M.c i * √(π / M.e i) ^ 3 * rexp (-(1 / (4 * M.e i)) * ‖k‖ ^ 2)) * (fc f k * fc f k + fs f k * fs f k) + 1 / 2 * ∑ x, r * (k.ofLp x * fs η k * (k.ofLp x * fs η k) + -k.ofLp x * fc η k * (-k.ofLp x * fc η k)) + M.β * (r * (fc η k * fc η k + fs η k * fs η k))
    generalize ∑ j ∈ range M.n, M.c j * √(π / M.e j) ^ 3 * exp (-(1 / (4 * M.e j)) * ‖k‖ ^ 2) = m at *
    --> m : ℝ;  h5 : 0 ≤ m;  h1 : 1 ≤ (M.c0 + m) * (‖k‖ ^ 2 / 2 + M.β)
    --> ⊢ … ≤ … + m * (fc f k * fc f k + fs f k * fs f k) + … + …
    have q (x y : ℝ) : 2 * (r * x * y) ≤ (r * M.c0 + m) * x ^ 2 + r * (‖k‖ ^ 2 / 2 + M.β) * y ^ 2 := by
      generalize ‖k‖ ^ 2 / 2 + M.β = A at *
      --> A : ℝ;  h2 : 0 < A;  h1 : 1 ≤ (M.c0 + m) * A
      --> ⊢ 2 * (r * x * y) ≤ (r * M.c0 + m) * x ^ 2 + r * A * y ^ 2
      have : 2 * x * y ≤ (M.c0 + m) * x ^ 2 + A * y ^ 2 := le_of_mul_le_mul_left (by linarith [sq_nonneg (x - A * y), mul_le_mul_of_nonneg_right h1 (sq_nonneg x)]) h2
      linarith [mul_le_mul_of_nonneg_left this h4.le, mul_le_mul_of_nonneg_right h3 (mul_nonneg h5 (sq_nonneg x))]
    simp only [nsq, Fin.sum_univ_three] at q ⊢
    --> q : ∀ (x y : ℝ), 2 * (r * x * y) ≤ (r * M.c0 + m) * x ^ 2 + r * ((k.ofLp 0 ^ 2 + k.ofLp 1 ^ 2 + k.ofLp 2 ^ 2) / 2 + M.β) * y ^ 2
    --> ⊢ … ≤ … + 1 / 2 * (r * (k.ofLp 0 * fs η k * (k.ofLp 0 * fs η k) + -k.ofLp 0 * fc η k * (-k.ofLp 0 * fc η k)) + r * (k.ofLp 1 * fs η k * (k.ofLp 1 * fs η k) + -k.ofLp 1 * fc η k * (-k.ofLp 1 * fc η k)) + r * (k.ofLp 2 * fs η k * (k.ofLp 2 * fs η k) + -k.ofLp 2 * fc η k * (-k.ofLp 2 * fc η k))) + …
    linarith [q (fc f k) (fc η k), q (fs f k) (fs η k)]
  --> this : 2 * ((2 * π) ^ 3 * (KG (1 / t ^ 2) ⇑f ⇑η / √(π / (1 / t ^ 2)) ^ 3)) ≤ M.c0 * ((2 * π) ^ 3 * (KG (1 / t ^ 2) ⇑f ⇑f / √(π / (1 / t ^ 2)) ^ 3)) + ∑ i ∈ range M.n, (2 * π) ^ 3 * (M.c i * KG (M.e i) ⇑f ⇑f) + 1 / 2 * ∑ i, (2 * π) ^ 3 * (KG (1 / t ^ 2) ⇑(g i) ⇑(g i) / √(π / (1 / t ^ 2)) ^ 3) + M.β * ((2 * π) ^ 3 * (KG (1 / t ^ 2) ⇑η ⇑η / √(π / (1 / t ^ 2)) ^ 3))
  rw [← mul_sum] at this
  --> this : … ≤ … + (2 * π) ^ 3 * ∑ i ∈ range M.n, M.c i * KG (M.e i) ⇑f ⇑f + … + …
  rw [M.f_ap, kin]
  --> ⊢ … ≤ M.c0 * (dot f) f + ∑ j ∈ range M.n, M.c j * KG (M.e j) ⇑f ⇑f + ((∑ d, (dot (g d)) (g d)) / 2 + M.β * (dot η) η)
  have h0 := M.h0; have hβ := M.hβ
  --> h0 : 0 ≤ M.c0;  hβ : 0 < M.β
  grw [← kg_le ht f, ← kg_le ht η, ← sum_le_sum fun d _ => kg_le ht (g d)]
  --> ⊢ … ≤ M.c0 * (KG (1 / t ^ 2) ⇑f ⇑f / √(π / (1 / t ^ 2)) ^ 3) + … + ((∑ i, KG (1 / t ^ 2) ⇑(g i) ⇑(g i) / √(π / (1 / t ^ 2)) ^ 3) / 2 + M.β * (KG (1 / t ^ 2) ⇑η ⇑η / √(π / (1 / t ^ 2)) ^ 3))
  refine le_of_mul_le_mul_left ?_ (show 0 < (2 * π) ^ 3 by positivity)
  --> ⊢ (2 * π) ^ 3 * (2 * …) ≤ (2 * π) ^ 3 * (… + …)
  simp only [Fin.sum_univ_three] at this ⊢
  --> this : … ≤ … + 1 / 2 * ((2 * π) ^ 3 * (KG (1 / t ^ 2) ⇑(g 0) ⇑(g 0) / √(π / (1 / t ^ 2)) ^ 3) + (2 * π) ^ 3 * (KG (1 / t ^ 2) ⇑(g 1) ⇑(g 1) / √(π / (1 / t ^ 2)) ^ 3) + (2 * π) ^ 3 * (KG (1 / t ^ 2) ⇑(g 2) ⇑(g 2) / √(π / (1 / t ^ 2)) ^ 3)) + …
  --> ⊢ … ≤ (2 * π) ^ 3 * (… + ((KG (1 / t ^ 2) ⇑(g 0) ⇑(g 0) / √(π / (1 / t ^ 2)) ^ 3 + KG (1 / t ^ 2) ⇑(g 1) ⇑(g 1) / √(π / (1 / t ^ 2)) ^ 3 + KG (1 / t ^ 2) ⇑(g 2) ⇑(g 2) / √(π / (1 / t ^ 2)) ^ 3) / 2 + …))
  linarith
lemma Mult.nonneg (M : Mult) (f : F1) : 0 ≤ M.f f f := by
  simpa [kin] using M.dual f (Grad.sum (∅ : Finset Empty) (f := fun _ => 0) (g := fun _ _ => 0) (by simp))
lemma Mult.dual' (M : Mult) (f : F1) {η g} (h : Grad η g) {p : ℝ} (hp : 0 < p) : 0 ≤ 2 * dot f η + M.f f f / p + p * (kin g + M.β * dot η η) := by
  have := mul_le_mul_of_nonneg_left (M.dual ((-1 / p) • f) h) hp.le
  --> this : p * (2 * (dot ((-1 / p) • f)) η) ≤ p * ((M.f ((-1 / p) • f)) ((-1 / p) • f) + (kin g + M.β * (dot η) η))
  simp only [map_smul, LinearMap.smul_apply, smul_eq_mul] at this
  --> this : p * (2 * (-1 / p * (dot f) η)) ≤ p * (-1 / p * (-1 / p * (M.f f) f) + (kin g + M.β * (dot η) η))
  refine (sub_nonneg.2 this).trans (le_of_eq ?_); field_simp; /-> ⊢ (M.f f) f + p ^ 2 * (kin g + M.β * (dot η) η) - -(p * 2 * (dot f) η) = p * 2 * (dot f) η + (M.f f) f + p ^ 2 * (kin g + M.β * (dot η) η) -/ ring
end four

lemma tcap {r : ℝ} (hr : 0 < r) (A : Space) : Temp fun x : Space => 1 / max ‖x - A‖ r :=
  .of_bdd (by fun_prop) (1 / r) fun x => by rw [norm_of_nonneg (by positivity)]; gcongr; /-> ⊢ r ≤ max ‖x - A‖ r -/ simp
theorem hardy {η g} (h : Grad η g) (A : Space) {r : ℝ} (hr : 0 < r) : (wtC A).bf η η ≤ 2 * r * kin g + (tcap hr A).wt.bf η η := by
  have T : Tendsto (fun a : ℝ => ∫ x, 1 / √(‖x - A‖ ^ 2 + a) * (η x * η x)) (𝓝[>] 0) (𝓝 ((wtC A).bf η η)) := by
    have := η.nice.1
    --> this : Measurable ⇑η
    refine tendsto_integral_filter_of_dominated_convergence _ (.of_forall fun a => Measurable.aestronglyMeasurable (by fun_prop))
      (eventually_nhdsWithin_of_forall fun a (ha : 0 < a) => (ae_ne1 A).mono fun x hx => ?_) ((wtC A).hasI η η).1 ((ae_ne1 A).mono fun x hx => ?_)
    --> a : ℝ;  ha : 0 < a;  x : Space;  hx : ‖x - A‖ ≠ 0
    --> ⊢ ‖1 / √(‖x - A‖ ^ 2 + a) * (η x * η x)‖ ≤ 1 / ‖x - A‖ * (η x * η x)
    · have := mul_self_nonneg (η x)
      --> this : 0 ≤ η x * η x
      rw [norm_of_nonneg (by positivity)]; gcongr; /-> ⊢ ‖x - A‖ ≤ √(‖x - A‖ ^ 2 + a) -/ exact le_sqrt_of_sq_le (by linarith)
    --> x : Space;  hx : ‖x - A‖ ≠ 0
    --> ⊢ Tendsto (fun n => 1 / √(‖x - A‖ ^ 2 + n) * (η x * η x)) (𝓝[>] 0) (𝓝 ((fun x => 1 / ‖x - A‖) x * (η x * η x)))
    · refine (tendsto_const_nhds.div ?_ hx).mul_const _
      --> ⊢ Tendsto (fun n => √(‖x - A‖ ^ 2 + n)) (𝓝[>] 0) (𝓝 ‖x - A‖)
      exact (Continuous.tendsto' (by fun_prop) _ _ (by simp)).mono_left nhdsWithin_le_nhds
  refine le_of_tendsto T (eventually_nhdsWithin_of_forall fun a (ha : 0 < a) => ?_)
  --> a : ℝ;  ha : 0 < a
  --> ⊢ ∫ (x : Space), 1 / √(‖x - A‖ ^ 2 + a) * (η x * η x) ≤ 2 * r * kin g + (⋯.bf η) η
  set u : Space → ℝ := fun x => (‖x - A‖ ^ 2 + a)⁻¹ with hu
  have tu : Temp u := .of_bdd (by fun_prop) a⁻¹ fun x => by rw [norm_of_nonneg (by positivity)]; simp only [hu]; gcongr; /-> x : Space  ⊢ a ≤ ‖x - A‖ ^ 2 + a -/ simp
  have tv : Temp fun x => 1 / √(‖x - A‖ ^ 2 + a) := .of_bdd (by fun_prop) (1 / √a) fun x => by rw [norm_of_nonneg (by positivity)]; gcongr; simp
  have tη := η.nice.temp
  --> tη : Temp ⇑η
  have I (d) : HasI (fun x => (u x - 2 * (x d - A d) ^ 2 * u x ^ 2) * η x ^ 2 + 2 * (x d - A d) * u x * η x * g d x) 0 := by
    have tg := (g d).nice.temp
    --> tg : Temp ⇑(g d)
    have t1 : Temp fun x : Space => (x d - A d) * u x * η x := by fun_prop
    have t2 : Temp fun x : Space => (u x - 2 * (x d - A d) ^ 2 * u x ^ 2) * η x + (x d - A d) * u x * g d x := by fun_prop
    have D : Differentiable ℝ fun x : Space => (x d - A d) * u x * η x :=
      ((by fun_prop : Differentiable ℝ fun x : Space => x d - A d).mul ((((differentiable_id.sub_const A).norm_sq ℝ).add_const a).inv fun x => by positivity)).mul h.1
    refine (((g d).nice.Tmul t1).hasI.add (η.nice.Tmul t2).hasI).congr (fun x => by ring) ?_
    --> ⊢ 0 = (∫ (x : Space), (x.ofLp d - A.ofLp d) * u x * η x * (g d) x) + ∫ (x : Space), (… * η x + (x.ofLp d - A.ofLp d) * u x * (g d) x) * η x
    rw [h.ibpT t1 t2 D d fun x => fderiv_line D ?_]; /-> ⊢ 0 = (-…) + ∫ (x : Space), ((u x - 2 * (x.ofLp d - A.ofLp d) ^ 2 * u x ^ 2) * η x + (x.ofLp d - A.ofLp d) * u x * (g d) x) * η x -/ · ring
    --> x : Space
    --> ⊢ HasDerivAt (fun t => ((x + t • ev d).ofLp d - A.ofLp d) * u (x + t • ev d) * η (x + t • ev d)) … 0
    have l : HasDerivAt (fun t : ℝ => x + t • ev d - A) (ev d) 0 := by simpa using (((hasDerivAt_id' (0:ℝ)).smul_const (ev d)).const_add x).sub_const A
    have l2 : HasDerivAt (fun t : ℝ => (x + t • ev d) d - A d) 1 0 := by simpa using (hasDerivAt_id' (0:ℝ)).const_add (x d)
    refine ((l2.fun_mul ((l.norm_sq.add_const a).fun_inv (by positivity))).fun_mul ((h.1 x).hasFDerivAt.hasLineDerivAt (ev d))).congr_deriv ?_
    --> ⊢ (1 * (‖x + 0 • ev d - A‖ ^ 2 + a)⁻¹ + ((x + 0 • ev d).ofLp d - A.ofLp d) * (-(2 * ⟪x + 0 • ev d - A, ev d⟫) / (‖x + 0 • ev d - A‖ ^ 2 + a) ^ 2)) * η (x + 0 • ev d) + ((x + 0 • ev d).ofLp d - A.ofLp d) * (‖x + 0 • ev d - A‖ ^ 2 + a)⁻¹ * (fderiv ℝ (⇑η) x) (ev d) = … + …
    simp [(h.2 d).2, hu, EuclideanSpace.inner_single_right]; left; /-> ⊢ (‖x - A‖ ^ 2 + a)⁻¹ + (x.ofLp d - A.ofLp d) * (-(2 * (x.ofLp d - A.ofLp d)) / (‖x - A‖ ^ 2 + a) ^ 2) = (‖x - A‖ ^ 2 + a)⁻¹ - 2 * (x.ofLp d - A.ofLp d) ^ 2 * ((‖x - A‖ ^ 2 + a) ^ 2)⁻¹ -/ ring
  refine ((tv.wt.hasI η η).le (((HasI.sum univ fun d _ => (dot_hasI (g d) (g d)).add ((I d).cmul (1 / 2))).cmul r).add ((tcap hr A).wt.hasI η η)) fun x => ?_).trans (le_of_eq (by simp [kin]; /-> ⊢ r * ∑ x, (dot (g x)) (g x) = 2 * r * ((∑ x, (dot (g x)) (g x)) / 2) -/ ring))
  --> x : Space
  --> ⊢ … ≤ r * ∑ i, ((g i) x * (g i) x + 1 / 2 * ((u x - 2 * (x.ofLp i - A.ofLp i) ^ 2 * u x ^ 2) * η x ^ 2 + 2 * (x.ofLp i - A.ofLp i) * u x * η x * (g i) x)) + 1 / max ‖x - A‖ r * (η x * η x)
  have h1 : ‖x - A‖ ^ 2 * u x ≤ 1 := by rw [hu]; simp only; rw [mul_inv_le_iff₀ (by positivity)]; /-> ⊢ ‖x - A‖ ^ 2 ≤ 1 * (‖x - A‖ ^ 2 + a) -/ linarith
  have h2 : 1 / √(‖x - A‖ ^ 2 + a) ≤ r * u x / 4 + 1 / max ‖x - A‖ r := by
    rcases le_total ‖x - A‖ r with k | k
    --> k : ‖x - A‖ ≤ r
    · rw [max_eq_right k, show u x = (1 / √(‖x - A‖ ^ 2 + a)) ^ 2 by rw [div_pow, sq_sqrt (by positivity)]; /-> ⊢ u x = 1 ^ 2 / (‖x - A‖ ^ 2 + a) -/ simp [hu]]
      --> ⊢ 1 / √(‖x - A‖ ^ 2 + a) ≤ r * (1 / √(‖x - A‖ ^ 2 + a)) ^ 2 / 4 + 1 / r
      generalize 1 / √(‖x - A‖ ^ 2 + a) = v
      --> v : ℝ  ⊢ v ≤ r * v ^ 2 / 4 + 1 / r
      field_simp; /-> ⊢ v * r * 4 ≤ v ^ 2 * r ^ 2 + 4 -/ linarith [sq_nonneg (r * v - 2)]
    --> k : r ≤ ‖x - A‖
    · rw [max_eq_left k]; have := hr.trans_le k
      --> this : 0 < ‖x - A‖  ⊢ 1 / √(‖x - A‖ ^ 2 + a) ≤ r * u x / 4 + 1 / ‖x - A‖
      exact le_add_of_nonneg_of_le (by positivity) (by gcongr; exact le_sqrt_of_sq_le (by linarith))
  have h3 := mul_le_mul_of_nonneg_right h1 (show 0 ≤ r * u x * η x ^ 2 by positivity)
  --> h3 : ‖x - A‖ ^ 2 * u x * (r * u x * η x ^ 2) ≤ 1 * (r * u x * η x ^ 2)
  have q (d) := mul_nonneg hr.le (sq_nonneg (g d x + (x d - A d) * u x * η x / 2))
  --> q : ∀ (d : Fin 3), 0 ≤ r * ((g d) x + (x.ofLp d - A.ofLp d) * u x * η x / 2) ^ 2
  simp only [nsq, Fin.sum_univ_three, PiLp.sub_apply] at h3
  --> h3 : ((x.ofLp 0 - A.ofLp 0) ^ 2 + (x.ofLp 1 - A.ofLp 1) ^ 2 + (x.ofLp 2 - A.ofLp 2) ^ 2) * u x * (r * u x * η x ^ 2) ≤ 1 * (r * u x * η x ^ 2)
  rw [Fin.sum_univ_three]
  linarith [mul_le_mul_of_nonneg_right h2 (mul_self_nonneg (η x)), q 0, q 1, q 2]

end Pf
end

noncomputable section
open MeasureTheory Real Finset Filter Topology
open scoped RealInnerProductSpace
namespace Pf

def Mult.sy (M : Mult) (s : ℝ) : ℝ := M.c0 + gsum M.n (fun j => M.c j * √(π / M.e j) ^ 3) (fun j => 1 / (4 * M.e j)) s
lemma Mult.sy_pos (M : Mult) {s : ℝ} (h : 0 ≤ s) : 0 < M.sy s := pos_of_mul_pos_left (one_pos.trans_le (M.h s h)) (by have := M.hβ; /-> this : 0 < M.β  ⊢ 0 ≤ s / 2 + M.β -/ positivity)
/-- the kinetic energy shared between two functionals, wave number by wave number -/
theorem Mult.dual2 (M N : Mult) {p θ β : ℝ} (hp : 0 < p) (hθ : 0 ≤ θ) (hβ : 0 ≤ β) (H : ∀ s, 0 ≤ s → p / M.sy s + 1 / N.sy s ≤ θ * (s / 2) + β) (f1 f2 : F1) {η g} (h : Grad η g) :
    2 * dot (f1 + f2) η ≤ M.f f1 f1 / p + N.f f2 f2 + (θ * kin g + β * dot η η) := by
  generalize hf : f1 + f2 = f
  --> f : F1;  hf : f1 + f2 = f
  --> ⊢ 2 * (dot f) η ≤ (M.f f1) f1 / p + (N.f f2) f2 + (θ * kin g + β * (dot η) η)
  have L (k x : Space) (d) : HasDerivAt (fun t : ℝ => ⟪k, x + t • ev d⟫) (k d) 0 := by
    simpa [inner_add_right, inner_smul_right, EuclideanSpace.inner_single_right] using (hasDerivAt_id' (0:ℝ)).mul_const (k d)
  have D (k : Space) : Differentiable ℝ fun x : Space => ⟪k, x⟫ := (differentiable_const k).inner ℝ differentiable_id
  have e1 (k d) : fc (g d) k = k d * fs η k := by
    rw [fc, h.ibpT (tc k) ((Temp.const (-k d)).mul (ts k)) (D k).cos d fun x => fderiv_line (D k).cos ((L k x d).cos.congr_deriv (by simp; ring))]
    --> ⊢ -∫ (x : Space), -k.ofLp d * sin ⟪k, x⟫ * η x = k.ofLp d * fs η k
    simp only [mul_assoc, integral_const_mul, fs]; ring
  have e2 (k d) : fs (g d) k = -k d * fc η k := by
    rw [fs, h.ibpT (ts k) ((Temp.const (k d)).mul (tc k)) (D k).sin d fun x => fderiv_line (D k).sin ((L k x d).sin.congr_deriv (by simp; ring))]
    --> ⊢ -∫ (x : Space), k.ofLp d * cos ⟪k, x⟫ * η x = -k.ofLp d * fc η k
    simp only [mul_assoc, integral_const_mul, fc]; ring
  obtain ⟨C, hC⟩ := η.nice.bdd
  --> C : ℝ;  hC : ∀ (x : Space), |η x| ≤ C
  have b (v x) : ‖f x * η (x + v)‖ ≤ |f x| * C := by rw [norm_mul]; exact mul_le_mul_of_nonneg_left (hC _) (abs_nonneg _)
  have c0 := h.1.continuous
  --> c0 : Continuous ⇑η
  have c1 : Continuous fun v => ∫ x, f x * η (x + v) := continuous_of_dominated (fun v => (f.nice.1.mul (by fun_prop)).aestronglyMeasurable)
    (fun v => ae_of_all _ (b v)) (f.nice.abs.int.mul_const C) (ae_of_all _ fun x => by fun_prop)
  have c2 : Continuous fun t : ℝ => ∫ u, G0 u * ∫ x, f x * η (x + t • u) := continuous_of_dominated
    (fun t => G0_hasI.1.1.mul (c1.comp (continuous_const_smul t)).aestronglyMeasurable)
    (fun t => ae_of_all _ fun u => norm_mul_le_of_le le_rfl (norm_integral_le_of_norm_le (f.nice.abs.int.mul_const C) (ae_of_all _ (b _))))
    (G0_hasI.1.norm.mul_const _) (ae_of_all _ fun u => continuous_const.mul (c1.comp (by fun_prop : Continuous fun t : ℝ => t • u)))
  have T := ((c2.tendsto 0).mono_left (nhdsWithin_le_nhds (s := Set.Ioi 0))).const_mul 2
  --> T : Tendsto (fun x => 2 * ∫ (u : Space), G0 u * ∫ (x_1 : Space), f x_1 * η (x_1 + x • u)) (𝓝[>] 0) (𝓝 (2 * ∫ (u : Space), G0 u * ∫ (x : Space), f x * η (x + 0 • u)))
  simp only [zero_smul, add_zero, integral_mul_const, G0_hasI.2, one_mul, ← dot_ap] at T
  --> T : Tendsto … (𝓝[>] 0) (𝓝 (2 * (dot f) η))
  refine le_of_tendsto T (eventually_nhdsWithin_of_forall fun t (ht : 0 < t) => ?_)
  --> t : ℝ;  ht : 0 < t  ⊢ 2 * ∫ (u : Space), G0 u * ∫ (x : Space), f x * η (x + t • u) ≤ …
  rw [← kg_scale ht]
  --> ⊢ 2 * (KG (1 / t ^ 2) ⇑f ⇑η / √(π / (1 / t ^ 2)) ^ 3) ≤ …
  have ha : 0 < 1 / t ^ 2 := by positivity
  have F := four_kg ha
  --> F : ∀ (f g : F1), HasI (fun k => rexp (-(1 / (4 * (1 / t ^ 2))) * ‖k‖ ^ 2) * (fc f k * fc g k + fs f k * fs g k)) ((2 * π) ^ 3 * (KG (1 / t ^ 2) ⇑f ⇑g / √(π / (1 / t ^ 2)) ^ 3))
  have G (M : Mult) (f : F1) := ((F f f).cmul M.c0).add (HasI.sum (range M.n) fun j _ =>
    ((four_kg (M.he j) f f).cmul (M.c j * √(π / M.e j) ^ 3)).congr (v := (2 * π) ^ 3 * (M.c j * KG (M.e j) f f)) (fun _ => rfl) (by have := M.he j; field_simp))
  --> G : ∀ (M : Mult) (f : F1), HasI (fun x => M.c0 * (rexp (-(1 / (4 * (1 / t ^ 2))) * ‖x‖ ^ 2) * (fc f x * fc f x + fs f x * fs f x)) + ∑ i ∈ range M.n, M.c i * √(π / M.e i) ^ 3 * (rexp (-(1 / (4 * M.e i)) * ‖x‖ ^ 2) * (fc f x * fc f x + fs f x * fs f x))) (M.c0 * ((2 * π) ^ 3 * (KG (1 / t ^ 2) ⇑f ⇑f / √(π / (1 / t ^ 2)) ^ 3)) + ∑ i ∈ range M.n, (2 * π) ^ 3 * (M.c i * KG (M.e i) ⇑f ⇑f))
  have := ((F f η).cmul 2).le (((((G M f1).cmul (1 / p)).add (G N f2)).add ((HasI.sum univ fun d _ => F (g d) (g d)).cmul (θ / 2))).add ((F η η).cmul β)) fun k => by
    --> k : Space  ⊢ (long)
    have h1 := H (‖k‖ ^ 2) (by positivity)
    --> h1 : p / M.sy (‖k‖ ^ 2) + 1 / N.sy (‖k‖ ^ 2) ≤ θ * (‖k‖ ^ 2 / 2) + β  ⊢ (long)
    have h3 : exp (-(1 / (4 * (1 / t ^ 2))) * ‖k‖ ^ 2) ≤ 1 := by simp; positivity
    have h4 := exp_pos (-(1 / (4 * (1 / t ^ 2))) * ‖k‖ ^ 2)
    --> h4 : 0 < rexp (-(1 / (4 * (1 / t ^ 2))) * ‖k‖ ^ 2)  ⊢ (long)
    have h5 (M : Mult) : ∑ j ∈ range M.n, M.c j * √(π / M.e j) ^ 3 * exp (-(1 / (4 * M.e j)) * ‖k‖ ^ 2) = M.sy (‖k‖ ^ 2) - M.c0 := (add_sub_cancel_left ..).symm
    have h6 (M : Mult) : 0 ≤ M.sy (‖k‖ ^ 2) - M.c0 := h5 M ▸ sum_nonneg fun j _ => by have := M.hc j; /-> H : ∀ (s : ℝ), 0 ≤ s → p / M✝.sy s + 1 / N.sy s ≤ θ * (s / 2) + β;  h1 : p / M✝.sy (‖k‖ ^ 2) + 1 / N.sy (‖k‖ ^ 2) ≤ θ * (‖k‖ ^ 2 / 2) + β;  j : ℕ;  x✝ : j ∈ range M.n;  this : 0 ≤ M.c j  ⊢ 0 ≤ M.c j * √(π / M.e j) ^ 3 * rexp (-(1 / (4 * M.e j)) * ‖k‖ ^ 2) -/ positivity
    have a1 : fc f k = fc f1 k + fc f2 k := hf ▸ map_add (intL (tc k).wt) f1 f2
    have a2 : fs f k = fs f1 k + fs f2 k := hf ▸ map_add (intL (ts k).wt) f1 f2
    simp only [← mul_assoc (M.c _ * _), ← mul_assoc (N.c _ * _), ← sum_mul, h5, e1, e2, a1, a2]
    generalize exp (-(1 / (4 * (1 / t ^ 2))) * ‖k‖ ^ 2) = r at h3 h4 ⊢
    --> r : ℝ;  h3 : r ≤ 1;  h4 : 0 < r  ⊢ (long)
    have q (M : Mult) {p : ℝ} (hp : 0 < p) (x y : ℝ) : 2 * (r * x * y) ≤ 1 / p * ((r * M.c0 + (M.sy (‖k‖ ^ 2) - M.c0)) * x ^ 2) + r * (p / M.sy (‖k‖ ^ 2)) * y ^ 2 := by
      have a := M.sy_pos (sq_nonneg ‖k‖); have b := h6 M; have c := sub_nonneg.2 h3
      --> a : 0 < M.sy (‖k‖ ^ 2);  b : 0 ≤ M.sy (‖k‖ ^ 2) - M.c0;  c : 0 ≤ 1 - r
      generalize M.sy _ = m at a b
      --> m : ℝ;  a : 0 < m;  b : 0 ≤ m - M.c0
      --> ⊢ 2 * (r * x * y) ≤ 1 / p * ((r * M.c0 + (m - M.c0)) * x ^ 2) + r * (p / m) * y ^ 2
      exact sub_nonneg.1 ((by positivity : 0 ≤ r * (m * x - p * y) ^ 2 / (m * p) + (1 - r) * (m - M.c0) * x ^ 2 / p).trans (le_of_eq (by field_simp; /-> ⊢ r * (m * x - p * y) ^ 2 + m * x ^ 2 * (1 - r) * (m - M.c0) = m * x ^ 2 * (r * M.c0 + (m - M.c0)) + r * p ^ 2 * y ^ 2 - r * m * x * p * y * 2 -/ ring)))
    have h1 := mul_le_mul_of_nonneg_right h1 (show 0 ≤ r * (fc η k ^ 2 + fs η k ^ 2) by positivity)
    --> h1 : (p / M.sy (‖k‖ ^ 2) + 1 / N.sy (‖k‖ ^ 2)) * (r * (fc η k ^ 2 + fs η k ^ 2)) ≤ (θ * (‖k‖ ^ 2 / 2) + β) * (r * (fc η k ^ 2 + fs η k ^ 2))
    --> ⊢ (long)
    nth_rw 3 [nsq] at h1; rw [Fin.sum_univ_three] at h1 ⊢
    --> h1 : … ≤ (θ * ((k.ofLp 0 ^ 2 + k.ofLp 1 ^ 2 + k.ofLp 2 ^ 2) / 2) + β) * (r * (fc η k ^ 2 + fs η k ^ 2))
    --> ⊢ (long)
    linear_combination h1 + q M hp (fc f1 k) (fc η k) + q M hp (fs f1 k) (fs η k) + q N one_pos (fc f2 k) (fc η k) + q N one_pos (fs f2 k) (fs η k)
  rw [← mul_sum, ← mul_sum] at this
  rw [M.f_ap, N.f_ap, kin]
  --> ⊢ … ≤ (M.c0 * (dot f1) f1 + ∑ j ∈ range M.n, M.c j * KG (M.e j) ⇑f1 ⇑f1) / p + (N.c0 * (dot f2) f2 + ∑ j ∈ range N.n, N.c j * KG (N.e j) ⇑f2 ⇑f2) + (θ * ((∑ d, (dot (g d)) (g d)) / 2) + β * (dot η) η)
  have h0 := M.h0; have h1 := N.h0
  --> h0 : 0 ≤ M.c0;  h1 : 0 ≤ N.c0
  grw [← kg_le ht f1, ← kg_le ht f2, ← kg_le ht η, ← sum_le_sum fun d _ => kg_le ht (g d)]
  --> ⊢ … ≤ (M.c0 * (KG (1 / t ^ 2) ⇑f1 ⇑f1 / √(π / (1 / t ^ 2)) ^ 3) + …) / p + (N.c0 * (KG (1 / t ^ 2) ⇑f2 ⇑f2 / √(π / (1 / t ^ 2)) ^ 3) + …) + (θ * ((∑ i, KG (1 / t ^ 2) ⇑(g i) ⇑(g i) / √(π / (1 / t ^ 2)) ^ 3) / 2) + β * (KG (1 / t ^ 2) ⇑η ⇑η / √(π / (1 / t ^ 2)) ^ 3))
  refine le_of_mul_le_mul_left ?_ (show 0 < (2 * π) ^ 3 by positivity)
  --> ⊢ (2 * π) ^ 3 * (2 * …) ≤ (2 * π) ^ 3 * (… + …)
  simp only [Fin.sum_univ_three] at this ⊢
  --> ⊢ … ≤ (2 * π) ^ 3 * (… + (θ * ((KG (1 / t ^ 2) ⇑(g 0) ⇑(g 0) / √(π / (1 / t ^ 2)) ^ 3 + KG (1 / t ^ 2) ⇑(g 1) ⇑(g 1) / √(π / (1 / t ^ 2)) ^ 3 + KG (1 / t ^ 2) ⇑(g 2) ⇑(g 2) / √(π / (1 / t ^ 2)) ^ 3) / 2) + …))
  linear_combination this

end Pf
end

noncomputable section
open MeasureTheory Real Finset Filter Topology
namespace Pf

section poinc
variable {α β : Type*} [MeasurableSpace α] [MeasurableSpace β]
def Bd (f : α → ℝ) : Prop := Measurable f ∧ ∃ C, ∀ x, ‖f x‖ ≤ C
variable {f g : α → ℝ}
lemma Bd.comp (h : Bd f) {u : β → α} (hu : Measurable u) : Bd fun x => f (u x) := ⟨h.1.comp hu, h.2.imp fun _ k _ => k _⟩
lemma Bd.add (h : Bd f) (k : Bd g) : Bd fun x => f x + g x := ⟨h.1.add k.1, let ⟨_, a⟩ := h.2; let ⟨_, b⟩ := k.2; ⟨_, fun x => norm_add_le_of_le (a x) (b x)⟩⟩
lemma Bd.sub (h : Bd f) (k : Bd g) : Bd fun x => f x - g x := ⟨h.1.sub k.1, let ⟨_, a⟩ := h.2; let ⟨_, b⟩ := k.2; ⟨_, fun x => norm_sub_le_of_le (a x) (b x)⟩⟩
lemma Bd.sq (h : Bd f) : Bd fun x => f x ^ 2 := ⟨h.1.pow_const 2, let ⟨C, a⟩ := h.2; ⟨C ^ 2, fun x => by rw [norm_pow]; gcongr; exact a x⟩⟩
lemma Bd.int (h : Bd f) {μ : Measure α} [IsProbabilityMeasure μ] : Integrable f μ := let ⟨C, a⟩ := h.2; .of_bound h.1.aestronglyMeasurable C (ae_of_all _ a)
lemma Bd.marg {f : α × β → ℝ} (h : Bd f) (ν : Measure β) [IsProbabilityMeasure ν] : Bd fun x => ∫ y, f (x, y) ∂ν :=
  ⟨h.1.stronglyMeasurable.integral_prod_right'.measurable, let ⟨_, a⟩ := h.2; ⟨_, fun _ => norm_integral_le_of_norm_le_const (ae_of_all _ fun _ => a _)⟩⟩
lemma Bd.var (h : Bd f) (μ : Measure α) [IsProbabilityMeasure μ] : ∫ x, (f x - ∫ y, f y ∂μ) ^ 2 ∂μ = ∫ x, f x ^ 2 ∂μ - (∫ x, f x ∂μ) ^ 2 := by
  obtain ⟨C, a⟩ := h.2
  --> C : ℝ;  a : ∀ (x : α), ‖f x‖ ≤ C
  exact (ProbabilityTheory.variance_eq_integral h.1.aemeasurable).symm.trans (ProbabilityTheory.variance_eq_sub (.of_bound h.1.aestronglyMeasurable C (ae_of_all _ a)))
def Poi (μ : Measure α) (f g : α → ℝ) : Prop := ∫ x, f x ^ 2 ∂μ ≤ (∫ x, f x ∂μ) ^ 2 + ∫ x, g x ∂μ
lemma Poi.prod {μ : Measure α} {ν : Measure β} [IsProbabilityMeasure μ] [IsProbabilityMeasure ν] {f g h : α × β → ℝ} (hf : Bd f) (hg : Bd g) (hh : Bd h)
    (h1 : ∀ y, Poi μ (fun x => f (x, y)) fun x => g (x, y)) (h2 : ∀ x, Poi ν (fun y => f (x, y)) fun y => h (x, y)) : Poi (μ.prod ν) f fun z => g z + h z := by
  have n : Bd fun y => ∫ x, f (x, y) ∂μ := (hf.comp measurable_swap).marg μ
  have d := hf.sub (n.comp measurable_snd)
  --> d : Bd fun x => f x - ∫ (x_1 : α), f (x_1, x.2) ∂μ
  have a := integral_mono (μ := μ) (hf.sq.marg ν).int ((hf.marg ν).sq.add (hh.marg ν)).int h2
  --> a : ∫ (x : α), ∫ (y : β), f (x, y) ^ 2 ∂ν ∂μ ≤ ∫ (x : α), (∫ (y : β), f (x, y) ∂ν) ^ 2 + ∫ (y : β), h (x, y) ∂ν ∂μ
  rw [integral_add (hf.marg ν).sq.int (hh.marg ν).int, ← integral_prod _ hf.sq.int, ← integral_prod _ hh.int] at a
  --> a : ∫ (z : α × β), f z ^ 2 ∂μ.prod ν ≤ ∫ (a : α), (∫ (y : β), f (a, y) ∂ν) ^ 2 ∂μ + ∫ (z : α × β), h z ∂μ.prod ν
  have b := (hf.marg ν).var μ
  --> b : ∫ (x : α), (∫ (y : β), f (x, y) ∂ν - ∫ (y : α), ∫ (y_1 : β), f (y, y_1) ∂ν ∂μ) ^ 2 ∂μ = ∫ (x : α), (∫ (y : β), f (x, y) ∂ν) ^ 2 ∂μ - (∫ (x : α), ∫ (y : β), f (x, y) ∂ν ∂μ) ^ 2
  rw [← integral_prod _ hf.int] at b
  --> b : ∫ (x : α), (∫ (y : β), f (x, y) ∂ν - ∫ (z : α × β), f z ∂μ.prod ν) ^ 2 ∂μ = … - (∫ (z : α × β), f z ∂μ.prod ν) ^ 2
  have c : ∫ x, (∫ y, f (x, y) ∂ν - ∫ z, f z ∂μ.prod ν) ^ 2 ∂μ ≤ ∫ z, g z ∂μ.prod ν := by
    refine (integral_mono_of_nonneg (ae_of_all _ fun _ => sq_nonneg _) (d.sq.marg ν).int (ae_of_all _ fun x => ?_)).trans ?_
    --> x : α  ⊢ … ≤ (fun x => ∫ (y : β), (f (x, y) - ∫ (x_1 : α), f (x_1, (x, y).2) ∂μ) ^ 2 ∂ν) x
    · have v := (d.comp (measurable_prodMk_left (x := x))).var ν
      --> v : ∫ (x_1 : β), (f (x, x_1) - ∫ (x_2 : α), f (x_2, (x, x_1).2) ∂μ - ∫ (y : β), f (x, y) - ∫ (x_2 : α), f (x_2, (x, y).2) ∂μ ∂ν) ^ 2 ∂ν = ∫ (x_1 : β), (f (x, x_1) - ∫ (x_2 : α), f (x_2, (x, x_1).2) ∂μ) ^ 2 ∂ν - (∫ (x_1 : β), f (x, x_1) - ∫ (x_2 : α), f (x_2, (x, x_1).2) ∂μ ∂ν) ^ 2
      have := (integral_nonneg fun _ => sq_nonneg _).trans v.le
      --> this : 0 ≤ ∫ (x_1 : β), (f (x, x_1) - ∫ (x_2 : α), f (x_2, (x, x_1).2) ∂μ) ^ 2 ∂ν - (∫ (x_1 : β), f (x, x_1) - ∫ (x_2 : α), f (x_2, (x, x_1).2) ∂μ ∂ν) ^ 2
      dsimp only at this ⊢
      --> this : 0 ≤ ∫ (x_1 : β), (f (x, x_1) - ∫ (x : α), f (x, x_1) ∂μ) ^ 2 ∂ν - (∫ (x_1 : β), f (x, x_1) - ∫ (x : α), f (x, x_1) ∂μ ∂ν) ^ 2
      --> ⊢ … ≤ ∫ (y : β), (f (x, y) - ∫ (x : α), f (x, y) ∂μ) ^ 2 ∂ν
      rw [integral_sub (hf.comp measurable_prodMk_left).int n.int, ← integral_prod_symm _ hf.int] at this
      --> this : 0 ≤ … - (∫ (a : β), f (x, a) ∂ν - ∫ (z : α × β), f z ∂μ.prod ν) ^ 2
      linarith
    --> ⊢ ∫ (a : α), ∫ (y : β), (f (a, y) - ∫ (x : α), f (x, (a, y).2) ∂μ) ^ 2 ∂ν ∂μ ≤ ∫ (z : α × β), g z ∂μ.prod ν
    · rw [← integral_prod _ d.sq.int, integral_prod_symm _ d.sq.int, integral_prod_symm _ hg.int]
      --> ⊢ ∫ (y : β), ∫ (x : α), (f (x, y) - ∫ (x_1 : α), f (x_1, (x, y).2) ∂μ) ^ 2 ∂μ ∂ν ≤ ∫ (y : β), ∫ (x : α), g (x, y) ∂μ ∂ν
      refine integral_mono ((d.sq.comp measurable_swap).marg μ).int ((hg.comp measurable_swap).marg μ).int fun y => ?_
      --> y : β  ⊢ ∫ (x : α), (f (x, y) - ∫ (x_1 : α), f (x_1, (x, y).2) ∂μ) ^ 2 ∂μ ≤ ∫ (x : α), g (x, y) ∂μ
      exact ((hf.comp (measurable_prodMk_right (y := y))).var μ).le.trans (sub_le_iff_le_add'.2 (h1 y))
  rw [Poi, integral_add hg.int hh.int]; /-> ⊢ ∫ (x : α × β), f x ^ 2 ∂μ.prod ν ≤ (∫ (x : α × β), f x ∂μ.prod ν) ^ 2 + (∫ (a : α × β), g a ∂μ.prod ν + ∫ (a : α × β), h a ∂μ.prod ν) -/ linarith
end poinc

def unif (a b : ℝ) : Measure ℝ := ENNReal.ofReal (b - a)⁻¹ • volume.restrict (Set.Ico a b)
lemma unif_prob {a b : ℝ} (h : a < b) : IsProbabilityMeasure (unif a b) :=
  ⟨by have := sub_pos.2 h; simp [unif]; rw [← ENNReal.ofReal_mul (by positivity), inv_mul_cancel₀ this.ne']; /-> this : 0 < b - a  ⊢ ENNReal.ofReal 1 = 1 -/ simp⟩
lemma unif_int {a b : ℝ} (h : a < b) (f : ℝ → ℝ) : ∫ x, f x ∂unif a b = (b - a)⁻¹ * ∫ x in a..b, f x := by
  simp [unif, intervalIntegral.integral_of_le h.le, integral_Ico_eq_integral_Ioc, h.le]
def ind (a b x : ℝ) : ℝ := if a ≤ x ∧ x < b then 1 else 0
lemma ind_int {a b : ℝ} (h : a ≤ b) (f : ℝ → ℝ) : ∫ x, ind a b x * f x = ∫ x in a..b, f x := …  -- left out, as it's much like another proof
lemma ind_nice (a b) : Nice (ind a b) := by
  refine ⟨Measurable.ite measurableSet_Ico measurable_const measurable_const, fun n => ⟨(1 + max |a| |b|) ^ n, fun x => ?_⟩⟩
  --> n : ℕ;  x : ℝ  ⊢ (1 + ‖x‖) ^ n * |ind a b x| ≤ (1 + max |a| |b|) ^ n
  unfold ind; split_ifs with h
  --> h : a ≤ x ∧ x < b  ⊢ (1 + ‖x‖) ^ n * |1| ≤ (1 + max |a| |b|) ^ n
  · simp only [abs_one, mul_one]; gcongr; /-> ⊢ ‖x‖ ≤ max |a| |b| -/ exact abs_le_max_abs_abs h.1 h.2.le
  --> h : ¬(a ≤ x ∧ x < b)  ⊢ (1 + ‖x‖) ^ n * |0| ≤ (1 + max |a| |b|) ^ n
  · simp; /-> ⊢ 0 ≤ (1 + max |a| |b|) ^ n -/ positivity
lemma poi1 {a b L : ℝ} (h : a < b) (hL : b - a ≤ L) {f g : ℝ → ℝ} (hb : Bd f) (hd : ∀ x, HasDerivAt f (g x) x) (hg : Continuous g) :
    Poi (unif a b) f fun x => (L / 3.14 * g x) ^ 2 := by
  have := unif_prob h
  --> this : IsProbabilityMeasure (unif a b)
  have hba := sub_pos.2 h
  --> hba : 0 < b - a
  have L0 : 0 < L := by linarith
  have hf : Continuous f := continuous_iff_continuousAt.2 fun x => (hd x).continuousAt
  rw [Poi, ← sub_le_iff_le_add', ← hb.var]
  --> ⊢ ∫ (x : ℝ), (f x - ∫ (y : ℝ), f y ∂unif a b) ^ 2 ∂unif a b ≤ ∫ (x : ℝ), (L / 3.14 * g x) ^ 2 ∂unif a b
  have hm := unif_int h f
  --> hm : ∫ (x : ℝ), f x ∂unif a b = (b - a)⁻¹ * ∫ (x : ℝ) in a..b, f x
  generalize ∫ x, f x ∂unif a b = m at *
  --> m : ℝ;  hm : m = (b - a)⁻¹ * ∫ (x : ℝ) in a..b, f x
  --> ⊢ ∫ (x : ℝ), (f x - m) ^ 2 ∂unif a b ≤ ∫ (x : ℝ), (L / 3.14 * g x) ^ 2 ∂unif a b
  rw [unif_int h, unif_int h]; refine mul_le_mul_of_nonneg_left ?_ (by positivity)
  --> ⊢ ∫ (x : ℝ) in a..b, (f x - m) ^ 2 ≤ ∫ (x : ℝ) in a..b, (L / 3.14 * g x) ^ 2
  have hu : Continuous fun x => f x - m := by fun_prop
  have D (x) := (hu.integral_hasStrictDerivAt a x).hasDerivAt
  --> D : ∀ (x : ℝ), HasDerivAt (fun u => ∫ (x : ℝ) in a..u, f x - m) (f x - m) x
  have Fa : (fun x => ∫ t in a..x, f t - m) a = 0 := by simp
  have Fb : (fun x => ∫ t in a..x, f t - m) b = 0 := by
    simp only; rw [intervalIntegral.integral_sub (hf.intervalIntegrable _ _) (by simp), hm]; simp; field_simp; /-> ⊢ (∫ (x : ℝ) in a..b, f x) * (1 - 1) = 0 -/ ring
  generalize (fun x => ∫ t in a..x, f t - m) = F at D Fa Fb
  --> F : ℝ → ℝ;  D : ∀ (x : ℝ), HasDerivAt F (f x - m) x;  Fa : F a = 0;  Fb : F b = 0
  obtain ⟨k, hk⟩ : ∃ k, k = 3.14 / L := ⟨_, rfl⟩
  have k0 : 0 < k := by rw [hk]; /-> ⊢ 0 < 3.14 / L -/ positivity
  have k1 : k * (b - a) < π := lt_of_le_of_lt (by rw [hk]; field_simp; exact hL) pi_gt_d2
  rw [show L / 3.14 = k⁻¹ by simp [hk]]
  --> ⊢ ∫ (x : ℝ) in a..b, (f x - m) ^ 2 ≤ ∫ (x : ℝ) in a..b, (k⁻¹ * g x) ^ 2
  have H (x) (hx : x ∈ Set.Icc a b) : HasDerivAt (fun x => -(2 * (F x * (f x - m)) + k * (tan (k * (x - (a + b) / 2)) * F x ^ 2)))
      ((k⁻¹ * g x) ^ 2 - (f x - m) ^ 2 - ((g x / k + k * F x) ^ 2 + (f x - m + k * tan (k * (x - (a + b) / 2)) * F x) ^ 2)) x := by
    have c : cos (k * (x - (a + b) / 2)) ≠ 0 := (cos_pos_of_mem_Ioo ⟨by nlinarith [hx.1], by nlinarith [hx.2]⟩).ne'
    refine ((((D x).fun_mul ((hd x).sub_const m)).const_mul 2).fun_add ((((hasDerivAt_tan c).comp x (((hasDerivAt_id' x).sub_const _).const_mul k)).fun_mul ((D x).fun_pow 2)).const_mul k)).fun_neg.congr_deriv ?_
    --> ⊢ -(2 * ((f x - m) * (f x - m) + F x * g x) + k * (1 / cos (k * (x - (a + b) / 2)) ^ 2 * (k * 1) * F x ^ 2 + (tan ∘ fun y => k * (y - (a + b) / 2)) x * (↑2 * F x ^ (2 - 1) * (f x - m)))) = (k⁻¹ * g x) ^ 2 - (f x - m) ^ 2 - …
    rw [← inv_one_add_tan_sq c]; simp only [Function.comp]; generalize tan _ = T; simp; field_simp; /-> T : ℝ  ⊢ k ^ 2 * (-(k * F x * (k * (1 + T ^ 2) * F x + T * 2 * (f x - m))) + -(2 * ((f x - m) ^ 2 + F x * g x))) = g x ^ 2 - k ^ 2 * (f x - m) ^ 2 - ((g x + k ^ 2 * F x) ^ 2 + k ^ 2 * (f x - m + k * T * F x) ^ 2) -/ ring
  have := intervalIntegral.sub_le_integral_of_hasDeriv_right_of_le h.le (fun x hx => (H x hx).continuousAt.continuousWithinAt)
    (fun x hx => (H x (Set.Ioo_subset_Icc_self hx)).hasDerivWithinAt) (φ := fun x => (k⁻¹ * g x) ^ 2 - (f x - m) ^ 2) (Continuous.integrableOn_Icc (by fun_prop))
    fun x _ => sub_le_self _ (by positivity)
  --> this : -(2 * (F b * (f b - m)) + k * (tan (k * (b - (a + b) / 2)) * F b ^ 2)) - -(2 * (F a * (f a - m)) + k * (tan (k * (a - (a + b) / 2)) * F a ^ 2)) ≤ ∫ (y : ℝ) in a..b, (k⁻¹ * g y) ^ 2 - (f y - m) ^ 2
  rw [intervalIntegral.integral_sub (Continuous.intervalIntegrable (by fun_prop) _ _) (Continuous.intervalIntegrable (by fun_prop) _ _), Fa, Fb] at this
  --> this : -(2 * (0 * (f b - m)) + k * (tan (k * (b - (a + b) / 2)) * 0 ^ 2)) - -(2 * (0 * (f a - m)) + k * (tan (k * (a - (a + b) / 2)) * 0 ^ 2)) ≤ (∫ (x : ℝ) in a..b, (k⁻¹ * g x) ^ 2) - ∫ (x : ℝ) in a..b, (f x - m) ^ 2
  linarith

def box (a b : Fin 3 → ℝ) : F1 := (pf_nice fun d => ind_nice (a d) (b d)).nf
lemma box_ap (a b) (x : Space) : box a b x = if ∀ d, a d ≤ x d ∧ x d < b d then 1 else 0 := by
  simp only [box, NF.mk_ap, pf, ind, prod_boole]; /-> ⊢ (if ∀ i ∈ univ, a i ≤ x.ofLp i ∧ x.ofLp i < b i then 1 else 0) = … -/ simp
lemma box_nonneg (a b x) : 0 ≤ box a b x := by rw [box_ap]; /-> ⊢ 0 ≤ if ∀ (d : Fin 3), a d ≤ x.ofLp d ∧ x.ofLp d < b d then 1 else 0 -/ positivity
lemma box_hasI {a b : Fin 3 → ℝ} (h : ∀ d, a d ≤ b d) : HasI (box a b) (∏ d, (b d - a d)) :=
  ⟨(box a b).nice.int, (int3 fun d => ind (a d) (b d)).trans (prod_congr rfl fun d _ => by simpa using ind_int (h d) 1)⟩
def e3 : (ℝ × ℝ × ℝ) ≃ᵐ Space := ((MeasurableEquiv.toLp 2 (Fin 3 → ℝ)).symm.trans
  ((MeasurableEquiv.piFinSuccAbove (fun _ => ℝ) 0).trans (MeasurableEquiv.prodCongr (.refl _) MeasurableEquiv.finTwoArrow))).symm
lemma e3_mp : MeasurePreserving e3 := …  -- left out, as it's much like another proof
lemma e3_ap (z : ℝ × ℝ × ℝ) : e3 z = z.1 • ev 0 + z.2.1 • ev 1 + z.2.2 • ev 2 := by
  apply e3.symm.injective; rw [e3.symm_apply_apply]
  have (x : Space) : e3.symm x = (x 0, x 1, x 2) := rfl
  simp [this]
theorem poi3 {a b : Fin 3 → ℝ} {L : ℝ} (h : ∀ d, a d < b d ∧ b d - a d ≤ L) {η g} (G : Grad η g) :
    (box a b).nice.temp.wt.bf η η ≤ dot (box a b) η ^ 2 / ∏ d, (b d - a d) + (L / 3.14) ^ 2 * ∑ d, (box a b).nice.temp.wt.bf (g d) (g d) := by
  have P (d) := unif_prob (h d).1
  --> P : ∀ (d : Fin 3), IsProbabilityMeasure (unif (a d) (b d))
  have B (f : F1) : Bd fun z => f (e3 z) := Bd.comp ⟨f.nice.1, f.nice.bdd⟩ e3.measurable
  have l (d) (u : ℝ → Space) (hu : ∀ t, HasDerivAt u (ev d) t) : Poi (unif (a d) (b d)) (fun t => η (u t)) fun t => (((L / 3.14) • g d) (u t)) ^ 2 := by
    have c : Continuous u := continuous_iff_continuousAt.2 fun x => (hu x).continuousAt
    exact poi1 (h d).1 (h d).2 (Bd.comp ⟨η.nice.1, η.nice.bdd⟩ c.measurable) (fun t => ((G.1 _).hasFDerivAt.comp_hasDerivAt t (hu t)).congr_deriv ((G.2 d).2 _)) ((G.2 d).1.comp c)
  have s (d) (t : ℝ) : HasDerivAt (fun t : ℝ => t • ev d) (ev d) t := by simpa using (hasDerivAt_id' t).smul_const (ev d)
  have Bg (d) := (B ((L / 3.14) • g d)).sq
  --> Bg : ∀ (d : Fin 3), Bd fun x => ((L / 3.14) • g d) (e3 x) ^ 2
  have := Poi.prod (μ := unif (a 0) (b 0)) (ν := (unif (a 1) (b 1)).prod (unif (a 2) (b 2))) (B η) (Bg 0) ((Bg 1).add (Bg 2))
    (fun y => l 0 _ fun t => by simpa [e3_ap] using s 0 t) fun x =>
    Poi.prod ((B η).comp measurable_prodMk_left) ((Bg 1).comp measurable_prodMk_left) ((Bg 2).comp measurable_prodMk_left)
      (fun y => l 1 _ fun t => by simpa [e3_ap] using s 1 t) (fun y => l 2 _ fun t => by simpa [e3_ap] using s 2 t)
  --> this : Poi ((unif (a 0) (b 0)).prod ((unif (a 1) (b 1)).prod (unif (a 2) (b 2)))) (fun z => η (e3 z)) fun z => ((L / 3.14) • g 0) (e3 z) ^ 2 + (((L / 3.14) • g 1) (e3 z) ^ 2 + ((L / 3.14) • g 2) (e3 z) ^ 2)
  have p (d) := sub_pos.2 (h d).1
  --> p : ∀ (d : Fin 3), 0 < b d - a d
  have T (f : Space → ℝ) : ∫ z, f (e3 z) ∂(unif (a 0) (b 0)).prod ((unif (a 1) (b 1)).prod (unif (a 2) (b 2))) = (∫ x, box a b x * f x) / ∏ d, (b d - a d) := by
    simp only [unif, Measure.prod_smul_left, Measure.prod_smul_right, Measure.prod_restrict, integral_smul_measure, ENNReal.toReal_ofReal (inv_pos.2 (p _)).le]
    --> ⊢ (b 2 - a 2)⁻¹ • (b 1 - a 1)⁻¹ • (b 0 - a 0)⁻¹ • ∫ (z : ℝ × ℝ × ℝ) in Set.Ico (a 0) (b 0) ×ˢ Set.Ico (a 1) (b 1) ×ˢ Set.Ico (a 2) (b 2), f (e3 z) ∂volume.prod (volume.prod volume) = …
    rw [← e3_mp.integral_comp', ← integral_indicator (measurableSet_Ico.prod (measurableSet_Ico.prod measurableSet_Ico)), ← Measure.volume_eq_prod, ← Measure.volume_eq_prod,
      icongr (g := fun z => box a b (e3 z) * f (e3 z)) fun z => by simp [box_ap, Set.indicator, Fin.forall_fin_succ, e3_ap]]
    --> ⊢ (b 2 - a 2)⁻¹ • (b 1 - a 1)⁻¹ • (b 0 - a 0)⁻¹ • ∫ (x : ℝ × ℝ × ℝ), (box a b) (e3 x) * f (e3 x) ∂volume = (∫ (x : ℝ × ℝ × ℝ), (box a b) (e3 x) * f (e3 x) ∂volume) / ∏ d, (b d - a d)
    simp only [Fin.prod_univ_three, smul_eq_mul, div_eq_mul_inv, mul_inv]; /-> ⊢ (b 2 - a 2)⁻¹ * ((b 1 - a 1)⁻¹ * ((b 0 - a 0)⁻¹ * …)) = … * ((b 0 - a 0)⁻¹ * (b 1 - a 1)⁻¹ * (b 2 - a 2)⁻¹) -/ ring
  have W := (box a b).nice.temp.wt
  --> W : Wt ⇑(box a b)
  rw [Poi, T (fun x => η x ^ 2), T η, T fun x => ((L / 3.14) • g 0) x ^ 2 + (((L / 3.14) • g 1) x ^ 2 + ((L / 3.14) • g 2) x ^ 2), ← dot_ap,
    (W.hasI η η).eq (g := fun x => box a b x * η x ^ 2) (fun x => by ring),
    ((HasI.sum univ fun d _ => W.hasI (g d) (g d)).cmul ((L / 3.14) ^ 2)).eq fun x => by simp [Fin.sum_univ_three]; ring] at this
  --> this : (W.bf η) η / ∏ d, (b d - a d) ≤ ((dot (box a b)) η / ∏ d, (b d - a d)) ^ 2 + ((L / 3.14) ^ 2 * ∑ i, (W.bf (g i)) (g i)) / ∏ d, (b d - a d)
  have V : 0 < ∏ d, (b d - a d) := prod_pos fun d _ => p d
  rw [div_le_iff₀ V] at this
  --> this : (W.bf η) η ≤ (… + …) * ∏ d, (b d - a d)
  refine this.trans (le_of_eq ?_); generalize ∏ d, (b d - a d) = v at *; /-> v : ℝ;  T : ∀ (f : Space → ℝ), … = (∫ (x : Space), (box a b) x * f x) / v;  this : (W.bf η) η ≤ (((dot (box a b)) η / v) ^ 2 + ((L / 3.14) ^ 2 * ∑ i, (W.bf (g i)) (g i)) / v) * v;  V : 0 < v  ⊢ (((dot (box a b)) η / v) ^ 2 + ((L / 3.14) ^ 2 * ∑ i, (W.bf (g i)) (g i)) / v) * v = (dot (box a b)) η ^ 2 / v + … -/ field_simp

def sub (a b : ℝ) (n i : ℕ) : ℝ := a + (b - a) * i / n
lemma sub_ex {a b x : ℝ} {n : ℕ} (hn : 0 < n) (h : a ≤ x ∧ x < b) : ∃ i < n, sub a b n i ≤ x ∧ x < sub a b n (i + 1) := by
  have p : 0 < b - a := by linarith
  have q : (0:ℝ) < n := by simpa
  have z : 0 ≤ (x - a) * n / (b - a) := by have := sub_nonneg.2 h.1; /-> this : 0 ≤ x - a -/ positivity
  refine ⟨⌊(x - a) * n / (b - a)⌋₊, (Nat.floor_lt z).2 (by rw [div_lt_iff₀ p]; nlinarith), ?_, ?_⟩
  --> ⊢ sub a b n ⌊(x - a) * ↑n / (b - a)⌋₊ ≤ x
  · rw [sub, ← le_sub_iff_add_le', div_le_iff₀ q, ← le_div_iff₀' p]; /-> ⊢ ↑⌊(x - a) * ↑n / (b - a)⌋₊ ≤ (x - a) * ↑n / (b - a) -/ exact Nat.floor_le z
  --> ⊢ x < sub a b n (⌊(x - a) * ↑n / (b - a)⌋₊ + 1)
  · rw [sub, ← sub_lt_iff_lt_add', lt_div_iff₀ q, ← div_lt_iff₀' p]; /-> ⊢ (x - a) * ↑n / (b - a) < ↑(⌊(x - a) * ↑n / (b - a)⌋₊ + 1) -/ exact Nat.lt_succ_floor _

/-- one box of the crude bound -/
theorem box_bound {a b : Fin 3 → ℝ} {L Λ κ : ℝ} {n : ℕ} (h : ∀ d, a d < b d ∧ b d - a d ≤ L) (hn : 0 < n) (hΛ : 0 ≤ Λ) {W : Space → ℝ} (hW : Temp W) (D : ℕ → ℕ → ℕ → ℝ)
    (hD : ∀ i < n, ∀ j < n, ∀ k < n, 0 < D i j k)
    (hc : ∀ (i : Fin 3 → ℕ) (x : Space), (∀ d, sub (a d) (b d) n (i d) ≤ x d ∧ x d < sub (a d) (b d) n (i d + 1)) → W x + D (i 0) (i 1) (i 2) ≤ Λ)
    (hκ : (Λ - n ^ 3 / ∑ i ∈ range n, ∑ j ∈ range n, ∑ k ∈ range n, 1 / D i j k) / ∏ d, (b d - a d) ≤ κ) {η g} (G : Grad η g) :
    ∫ x, box a b x * (W x * (η x * η x) - Λ * (L / 3.14) ^ 2 * ∑ d, g d x * g d x) ≤ κ * dot (box a b) η ^ 2 := by
  have P := mul_le_mul_of_nonneg_left (poi3 h G) hΛ
  --> P : Λ * (⋯.bf η) η ≤ Λ * ((dot (box a b)) η ^ 2 / ∏ d, (b d - a d) + (L / 3.14) ^ 2 * ∑ d, (⋯.bf (g d)) (g d))
  have w := (box a b).nice.temp.wt
  --> w : Wt ⇑(box a b)
  have w2 := w.mulT hW
  --> w2 : Wt fun x => (box a b) x * W x
  rw [((w2.hasI η η).sub ((HasI.sum univ fun d _ => w.hasI (g d) (g d)).cmul (Λ * (L / 3.14) ^ 2))).eq fun x => by rw [← mul_sum]; /-> x : Space  ⊢ … = (box a b) x * W x * (η x * η x) - Λ * (L / 3.14) ^ 2 * ((box a b) x * ∑ i, (g i) x * (g i) x) -/ ring]
  --> ⊢ (w2.bf η) η - Λ * (L / 3.14) ^ 2 * ∑ i, (w.bf (g i)) (g i) ≤ κ * (dot (box a b)) η ^ 2
  have V : 0 < ∏ d, (b d - a d) := prod_pos fun d _ => sub_pos.2 (h d).1
  let C (i : Fin 3 → ℕ) := box (fun d => sub (a d) (b d) n (i d)) fun d => sub (a d) (b d) n (i d + 1)
  have IC (i) : HasI (C i) ((∏ d, (b d - a d)) / n ^ 3) :=
    (box_hasI fun d => by have := sub_pos.2 (h d).1; unfold sub; gcongr; simp).congr (fun _ => rfl) (by simp [Fin.prod_univ_three, sub]; /-> i : Fin 3 → ℕ  ⊢ (b 0 - a 0) * (b 1 - a 1) * (b 2 - a 2) / ↑n ^ 3 = ((b 0 - a 0) * (↑(i 0) + 1) / ↑n - (b 0 - a 0) * ↑(i 0) / ↑n) * ((b 1 - a 1) * (↑(i 1) + 1) / ↑n - (b 1 - a 1) * ↑(i 1) / ↑n) * ((b 2 - a 2) * (↑(i 2) + 1) / ↑n - (b 2 - a 2) * ↑(i 2) / ↑n) -/ ring)
  have IZ := HasI.sum (range n) fun i _ => HasI.sum (range n) fun j _ => HasI.sum (range n) fun k _ => (IC ![i, j, k]).cmul (1 / D i j k)
  --> IZ : HasI (fun x => ∑ i ∈ range n, ∑ i_1 ∈ range n, ∑ i_2 ∈ range n, 1 / D i i_1 i_2 * (C ![i, i_1, i_2]) x) (∑ i ∈ range n, ∑ i_1 ∈ range n, ∑ i_2 ∈ range n, 1 / D i i_1 i_2 * ((∏ d, (b d - a d)) / ↑n ^ 3))
  simp only [← sum_mul] at IZ
  --> IZ : HasI … ((∑ i ∈ range n, ∑ i_1 ∈ range n, ∑ i_2 ∈ range n, 1 / D i i_1 i_2) * ((∏ d, (b d - a d)) / ↑n ^ 3))
  have Z0 : 0 < ∑ i ∈ range n, ∑ j ∈ range n, ∑ k ∈ range n, 1 / D i j k := by
    have e := nonempty_range_iff.2 hn.ne'
    --> e : (range n).Nonempty
    exact sum_pos (fun i hi => sum_pos (fun j hj => sum_pos (fun k hk => one_div_pos.2 (hD i (mem_range.1 hi) j (mem_range.1 hj) k (mem_range.1 hk))) e) e) e
  generalize ∑ i ∈ range n, ∑ j ∈ range n, ∑ k ∈ range n, 1 / D i j k = Z at *
  --> Z : ℝ;  hκ : (Λ - ↑n ^ 3 / Z) / ∏ d, (b d - a d) ≤ κ;  IZ : HasI … (Z * ((∏ d, (b d - a d)) / ↑n ^ 3))
  --> Z0 : 0 < Z
  generalize ∏ d, (b d - a d) = v at *
  --> v : ℝ
  --> P : Λ * (⋯.bf η) η ≤ Λ * ((dot (box a b)) η ^ 2 / v + (L / 3.14) ^ 2 * ∑ d, (⋯.bf (g d)) (g d))
  --> V : 0 < v;  IC : ∀ (i : Fin 3 → ℕ), HasI (⇑(C i)) (v / ↑n ^ 3);  hκ : (Λ - ↑n ^ 3 / Z) / v ≤ κ
  --> IZ : HasI … (Z * (v / ↑n ^ 3))
  have K (y : ℝ) := ((w2.hasI η η).add ((dot_hasI (box a b) η).cmul (2 * y))).le (((w.hasI η η).cmul Λ).add (IZ.cmul (y ^ 2))) fun x => by
    --> y : ℝ;  x : Space
    --> ⊢ (box a b) x * W x * (η x * η x) + 2 * y * ((box a b) x * η x) ≤ Λ * ((box a b) x * (η x * η x)) + y ^ 2 * ∑ i ∈ range n, ∑ i_1 ∈ range n, ∑ i_2 ∈ range n, 1 / D i i_1 i_2 * (C ![i, i_1, i_2]) x
    simp only [← sum_product']
    --> ⊢ … ≤ Λ * ((box a b) x * (η x * η x)) + y ^ 2 * ∑ x_1 ∈ range n ×ˢ range n ×ˢ range n, 1 / D x_1.1 x_1.2.1 x_1.2.2 * (C ![x_1.1, x_1.2.1, x_1.2.2]) x
    have nn : ∀ i ∈ range n ×ˢ range n ×ˢ range n, 0 ≤ 1 / D i.1 i.2.1 i.2.2 * C ![i.1, i.2.1, i.2.2] x := fun i hi => by
      --> i : ℕ × ℕ × ℕ;  hi : i ∈ range n ×ˢ range n ×ˢ range n
      --> ⊢ 0 ≤ 1 / D i.1 i.2.1 i.2.2 * (C ![i.1, i.2.1, i.2.2]) x
      simp at hi; /-> hi : i.1 < n ∧ i.2.1 < n ∧ i.2.2 < n -/ exact mul_nonneg (one_div_pos.2 (hD _ hi.1 _ hi.2.1 _ hi.2.2)).le (box_nonneg ..)
    rw [box_ap]; split_ifs with hx
    --> hx : ∀ (d : Fin 3), a d ≤ x.ofLp d ∧ x.ofLp d < b d
    --> ⊢ 1 * W x * (η x * η x) + 2 * y * (1 * η x) ≤ Λ * (1 * (η x * η x)) + …
    · choose i hi hs using fun d => sub_ex hn (hx d)
      --> i : Fin 3 → ℕ;  hi : ∀ (d : Fin 3), i d < n
      --> hs : ∀ (d : Fin 3), sub (a d) (b d) n (i d) ≤ x.ofLp d ∧ x.ofLp d < sub (a d) (b d) n (i d + 1)
      have h1 := single_le_sum nn (a := (i 0, i 1, i 2)) (by simp [hi])
      --> h1 : 1 / D (i 0, i 1, i 2).1 (i 0, i 1, i 2).2.1 (i 0, i 1, i 2).2.2 * (C ![(i 0, i 1, i 2).1, (i 0, i 1, i 2).2.1, (i 0, i 1, i 2).2.2]) x ≤ ∑ x_1 ∈ range n ×ˢ range n ×ˢ range n, 1 / D x_1.1 x_1.2.1 x_1.2.2 * (C ![x_1.1, x_1.2.1, x_1.2.2]) x
      have e : C ![i 0, i 1, i 2] x = 1 := by rw [show ![i 0, i 1, i 2] = i by ext d; fin_cases d <;> rfl, box_ap, if_pos hs]
      simp only [e] at h1
      --> h1 : 1 / D (i 0) (i 1) (i 2) * 1 ≤ …
      grw [← h1]
      --> ⊢ 1 * W x * (η x * η x) + 2 * y * (1 * η x) ≤ Λ * (1 * (η x * η x)) + y ^ 2 * (1 / D (i 0) (i 1) (i 2) * 1)
      have h2 := mul_le_mul_of_nonneg_right (hc i x hs) (mul_self_nonneg (η x))
      --> h2 : (W x + D (i 0) (i 1) (i 2)) * (η x * η x) ≤ Λ * (η x * η x)
      have h3 := hD _ (hi 0) _ (hi 1) _ (hi 2)
      --> h3 : 0 < D (i 0) (i 1) (i 2)
      generalize D (i 0) (i 1) (i 2) = δ at h2 h3
      --> δ : ℝ;  h2 : (W x + δ) * (η x * η x) ≤ Λ * (η x * η x);  h3 : 0 < δ
      --> ⊢ 1 * W x * (η x * η x) + 2 * y * (1 * η x) ≤ Λ * (1 * (η x * η x)) + y ^ 2 * (1 / δ * 1)
      have : 2 * y * η x ≤ δ * η x ^ 2 + y ^ 2 * (1 / δ) := by field_simp; /-> ⊢ 2 * y * η x * δ ≤ η x ^ 2 * δ ^ 2 + y ^ 2 -/ linarith [sq_nonneg (δ * η x - y)]
      linarith
    --> hx : ¬∀ (d : Fin 3), a d ≤ x.ofLp d ∧ x.ofLp d < b d
    --> ⊢ 0 * W x * (η x * η x) + 2 * y * (0 * η x) ≤ Λ * (0 * (η x * η x)) + …
    · have := mul_nonneg (sq_nonneg y) (sum_nonneg nn); /-> this : 0 ≤ y ^ 2 * ∑ i ∈ range n ×ˢ range n ×ˢ range n, 1 / D i.1 i.2.1 i.2.2 * (C ![i.1, i.2.1, i.2.2]) x -/ linarith
  --> K : ∀ (y : ℝ), (w2.bf η) η + 2 * y * (dot (box a b)) η ≤ Λ * (w.bf η) η + y ^ 2 * (Z * (v / ↑n ^ 3))
  have K := K (dot (box a b) η * n ^ 3 / Z / v)
  --> K : (w2.bf η) η + 2 * ((dot (box a b)) η * ↑n ^ 3 / Z / v) * (dot (box a b)) η ≤ Λ * (w.bf η) η + ((dot (box a b)) η * ↑n ^ 3 / Z / v) ^ 2 * (Z * (v / ↑n ^ 3))
  generalize dot (box a b) η = m at *
  --> m : ℝ;  P : Λ * (⋯.bf η) η ≤ Λ * (m ^ 2 / v + (L / 3.14) ^ 2 * ∑ d, (⋯.bf (g d)) (g d))
  --> K✝ : ∀ (y : ℝ), (w2.bf η) η + 2 * y * m ≤ Λ * (w.bf η) η + y ^ 2 * (Z * (v / ↑n ^ 3))
  --> K : (w2.bf η) η + 2 * (m * ↑n ^ 3 / Z / v) * m ≤ Λ * (w.bf η) η + (m * ↑n ^ 3 / Z / v) ^ 2 * (Z * (v / ↑n ^ 3))
  --> ⊢ (w2.bf η) η - Λ * (L / 3.14) ^ 2 * ∑ i, (w.bf (g i)) (g i) ≤ κ * m ^ 2
  rw [show (m * n ^ 3 / Z / v) ^ 2 * (Z * (v / n ^ 3)) = m ^ 2 * n ^ 3 / Z / v by field_simp] at K
  --> K : (w2.bf η) η + 2 * (m * ↑n ^ 3 / Z / v) * m ≤ Λ * (w.bf η) η + m ^ 2 * ↑n ^ 3 / Z / v
  linear_combination K + P + m ^ 2 * hκ

end Pf
end

noncomputable section
open MeasureTheory Real Finset Filter Topology
namespace Pf

lemma hs_congr {ι : Type*} {f g : ι → ℝ} {a b} (h : HasSum f a) (k : ∀ i, g i = f i) (e : b = a) : HasSum g b := by rwa [funext k, e]
lemma hs_prod {ι κ : Type*} (f : ι → κ → ℝ) {g : ι → ℝ} {a} (h : ∀ k, HasSum (fun l => f k l ^ 2) (g k)) (k : HasSum g a) : HasSum (fun k : ι × κ => f k.1 k.2 ^ 2) a := by
  have s : Summable fun k : ι × κ => f k.1 k.2 ^ 2 :=
    (summable_prod_of_nonneg fun _ => sq_nonneg _).2 ⟨fun k => (h k).summable, by simpa only [(h _).tsum_eq] using k.summable⟩
  rw [← (s.hasSum.prod_fiberwise h).unique k]; /-> ⊢ HasSum (fun k => f k.1 k.2 ^ 2) (∑' (b : ι × κ), f b.1 b.2 ^ 2) -/ exact s.hasSum
section frame
variable {E F : Type*} [NormedAddCommGroup E] [MeasureSpace E] [Good E] [OpensMeasurableSpace E] [NormedAddCommGroup F] [MeasureSpace F] [Good F] [OpensMeasurableSpace F] [SecondCountableTopology F] {ι κ : Type*}
instance (priority := low) goodProd : Good (E × F) where
  toSFinite := inferInstanceAs (SFinite (Measure.prod _ _))
  ex := by
    --> ⊢ ∃ n, Integrable (fun x => ((1 + ‖x‖) ^ n)⁻¹) volume
    obtain ⟨n, h⟩ := Good.ex (E := E)
    --> n : ℕ;  h : Integrable (fun x => ((1 + ‖x‖) ^ n)⁻¹) volume
    obtain ⟨k, h2⟩ := Good.ex (E := F)
    --> k : ℕ;  h2 : Integrable (fun x => ((1 + ‖x‖) ^ k)⁻¹) volume
    refine ⟨n + k, (h.mul_prod h2).mono' (Measurable.aestronglyMeasurable (by fun_prop)) (ae_of_all _ fun x => ?_)⟩
    --> x : E × F  ⊢ ‖((1 + ‖x‖) ^ (n + k))⁻¹‖ ≤ ((1 + ‖x.1‖) ^ n)⁻¹ * ((1 + ‖x.2‖) ^ k)⁻¹
    rw [norm_of_nonneg (by positivity), pow_add, mul_inv]; gcongr; /-> ⊢ ‖x.1‖ ≤ ‖x‖ -/ exacts [norm_fst_le x, norm_snd_le x]
def Frame (e : ι → NF F) : Prop := ∀ f, HasSum (fun k => dot (e k) f ^ 2) (dot f f)
lemma Frame.pol {e : ι → NF F} (h : Frame e) (f g) : HasSum (fun k => dot (e k) f * dot (e k) g) (dot f g) := by
  exact hs_congr ((((h (f + g)).sub (h f)).sub (h g)).div_const 2) (fun _ => by simp; ring) (by simp [dot_comm g f]; /-> ⊢ (dot f) g = ((dot f) f + (dot f) g + ((dot f) g + (dot g) g) - (dot f) f - (dot g) g) / 2 -/ ring)
/-- contraction in the second variable -/
def ctr (e : NF F) (Φ : NF (E × F)) : NF E := (Φ.nice.Tmul (e.nice.temp.comp Temp.snd)).marg.nf
def slc (Φ : NF (E × F)) (x : E) : NF F := (Φ.nice.right x).nf
@[simp] lemma slc_ap (Φ : NF (E × F)) (x y) : slc Φ x y = Φ (x, y) := rfl
lemma ctr_int (e : NF F) (Φ : NF (E × F)) (x) : ctr e Φ x = ∫ y, e y * Φ (x, y) := rfl
lemma ctr_ap (e : NF F) (Φ : NF (E × F)) (x) : ctr e Φ x = dot e (slc Φ x) := (dot_ap e (slc Φ x)).symm
lemma dot_ctr (f : NF E) (e : NF F) (Φ) : dot f (ctr e Φ) = dot (tn f e) Φ := by
  rw [dot_ap, dot_ap, ((tn f e).nice.mul Φ.nice).fub]; /-> ⊢ ∫ (x : E), f x * (ctr e Φ) x = ∫ (x : E) (y : F), ((tn f) e) (x, y) * Φ (x, y) -/ simp [ctr_int, mul_assoc, integral_const_mul]
lemma Nice.sqrt {f : E → ℝ} (h : Nice f) : Nice fun x => √(f x) := by
  refine ⟨h.1.sqrt, fun n => ?_⟩
  --> n : ℕ  ⊢ ∃ C, ∀ (x : E), (1 + ‖x‖) ^ n * |(fun x => √(f x)) x| ≤ C
  obtain ⟨C, k⟩ := h.2 (n * 2)
  --> C : ℝ;  k : ∀ (x : E), (1 + ‖x‖) ^ (n * 2) * |f x| ≤ C
  refine ⟨√C, fun x => le_sqrt_of_sq_le (le_trans ?_ (k x))⟩
  --> x : E  ⊢ ((1 + ‖x‖) ^ n * |(fun x => √(f x)) x|) ^ 2 ≤ (1 + ‖x‖) ^ (n * 2) * |f x|
  rw [mul_pow, pow_mul, sq_abs, sq_sqrt']; gcongr; /-> ⊢ max (f x) 0 ≤ |f x| -/ simp [le_abs_self]
def nsl (Φ : NF (E × F)) : NF E := (Φ.nice.mul Φ.nice).marg.sqrt.nf
lemma Frame.abs_le {e : ι → NF F} (h : Frame e) (f g) : ∑' k, |dot (e k) f * dot (e k) g| ≤ √(dot f f) * √(dot g g) :=
  (h.pol f g).summable.abs.tsum_le_of_sum_le fun s => by
    --> ⊢ ∑ i ∈ s, |(dot (e i)) f * (dot (e i)) g| ≤ √((dot f) f) * √((dot g) g)
    simp only [abs_mul]; refine (sum_mul_le_sqrt_mul_sqrt _ _ _).trans ?_
    --> ⊢ √(∑ i ∈ s, |(dot (e i)) f| ^ 2) * √(∑ i ∈ s, |(dot (e i)) g| ^ 2) ≤ √((dot f) f) * √((dot g) g)
    simp only [sq_abs]; /-> ⊢ √(∑ x ∈ s, (dot (e x)) f ^ 2) * √(∑ x ∈ s, (dot (e x)) g ^ 2) ≤ √((dot f) f) * √((dot g) g) -/ gcongr <;> exact sum_le_hasSum s (fun _ _ => sq_nonneg _) (h _)
lemma Frame.int {α : Type*} [MeasureSpace α] [Countable ι] {e : ι → NF F} (h : Frame e) (Φ Ψ : NF (E × F)) {W : α → ℝ} {u v : α → E}
    (hW : Measurable W) (hu : Measurable u) (hv : Measurable v) (hi : Integrable fun x => W x * (nsl Φ (u x) * nsl Ψ (v x))) :
    HasSum (fun k => ∫ x, W x * (ctr (e k) Φ (u x) * ctr (e k) Ψ (v x))) (∫ x, W x * ∫ y, Φ (u x, y) * Ψ (v x, y)) := by
  have m (k) : Measurable fun x => W x * (ctr (e k) Φ (u x) * ctr (e k) Ψ (v x)) := hW.mul (((NF.nice _).1.comp hu).mul ((NF.nice _).1.comp hv))
  have s (x) : HasSum (fun k => W x * (ctr (e k) Φ (u x) * ctr (e k) Ψ (v x))) (W x * ∫ y, Φ (u x, y) * Ψ (v x, y)) := by
    simp only [ctr_ap]; /-> ⊢ HasSum (fun k => W x * ((dot (e k)) (slc Φ (u x)) * (dot (e k)) (slc Ψ (v x)))) … -/ exact (dot_ap (slc Φ (u x)) (slc Ψ (v x)) ▸ h.pol _ _).mul_left _
  refine hasSum_integral_of_dominated_convergence (fun k x => |W x * (ctr (e k) Φ (u x) * ctr (e k) Ψ (v x))|) (fun k => (m k).aestronglyMeasurable)
    (fun k => ae_of_all _ fun _ => le_rfl) (ae_of_all _ fun x => (s x).summable.abs) ?_ (ae_of_all _ s)
  --> ⊢ Integrable (fun a => ∑' (n : ι), |W a * ((ctr (e n) Φ) (u a) * (ctr (e n) Ψ) (v a))|) volume
  refine hi.norm.mono' (Measurable.tsum fun k => (m k).abs).aestronglyMeasurable (ae_of_all _ fun x => ?_)
  --> x : α
  --> ⊢ ‖∑' (n : ι), |W x * ((ctr (e n) Φ) (u x) * (ctr (e n) Ψ) (v x))|‖ ≤ ‖W x * ((nsl Φ) (u x) * (nsl Ψ) (v x))‖
  rw [norm_of_nonneg (by positivity)]
  --> ⊢ ∑' (n : ι), |W x * ((ctr (e n) Φ) (u x) * (ctr (e n) Ψ) (v x))| ≤ ‖W x * ((nsl Φ) (u x) * (nsl Ψ) (v x))‖
  simp only [norm_eq_abs, abs_mul (W x), tsum_mul_left, ctr_ap]
  --> ⊢ |W x| * ∑' (x_1 : ι), |(dot (e x_1)) (slc Φ (u x)) * (dot (e x_1)) (slc Ψ (v x))| ≤ |W x| * |(nsl Φ) (u x) * (nsl Ψ) (v x)|
  refine mul_le_mul_of_nonneg_left ((h.abs_le _ _).trans ?_) (abs_nonneg _)
  --> ⊢ √((dot (slc Φ (u x))) (slc Φ (u x))) * √((dot (slc Ψ (v x))) (slc Ψ (v x))) ≤ |(nsl Φ) (u x) * (nsl Ψ) (v x)|
  rw [dot_ap, dot_ap]; /-> ⊢ √(∫ (x_1 : F), (slc Φ (u x)) x_1 * (slc Φ (u x)) x_1) * √(∫ (x_1 : F), (slc Ψ (v x)) x_1 * (slc Ψ (v x)) x_1) ≤ |(nsl Φ) (u x) * (nsl Ψ) (v x)| -/ exact le_abs_self _
lemma Wt.fst {W : E → ℝ} (h : Wt W) : Wt fun z : E × F => W z.1 := by
  refine ⟨h.1.comp measurable_fst, fun f hf => ?_⟩
  --> f : E × F → ℝ;  hf : Nice f  ⊢ Integrable (fun x => (fun z => W z.1) x * f x) volume
  have m : Measurable fun z : E × F => W z.1 * f z := (h.1.comp measurable_fst).mul hf.1
  rw [Measure.volume_eq_prod, integrable_prod_iff m.aestronglyMeasurable]
  --> ⊢ (∀ᵐ (x : E), Integrable (fun y => W (x, y).1 * f (x, y)) volume) ∧ Integrable (fun x => ∫ (y : F), ‖W (x, y).1 * f (x, y)‖) volume
  refine ⟨ae_of_all _ fun x => (hf.right x).int.const_mul (W x), (h.2 _ hf.abs.marg).norm.congr (ae_of_all _ fun x => ?_)⟩
  --> x : E  ⊢ (fun a => ‖W a * ∫ (y : F), |f (a, y)|‖) x = (fun x => ∫ (y : F), ‖W (x, y).1 * f (x, y)‖) x
  simp only [norm_mul, integral_const_mul]; rw [norm_of_nonneg (integral_nonneg fun _ => abs_nonneg _)]; /-> ⊢ ‖W x‖ * ∫ (x_1 : F), |f (x, x_1)| = ‖W x‖ * ∫ (a : F), ‖f (x, a)‖ -/ rfl
lemma Frame.bf [Countable ι] {e : ι → NF F} (h : Frame e) (Φ Ψ : NF (E × F)) {W : E → ℝ} (hW : Wt W) :
    HasSum (fun k => hW.bf (ctr (e k) Φ) (ctr (e k) Ψ)) (∫ z : E × F, W z.1 * (Φ z * Ψ z)) := by
  rw [Measure.volume_eq_prod, integral_prod _ (hW.fst.2 _ (Φ.nice.mul Ψ.nice))]
  --> ⊢ HasSum … (∫ (x : E) (y : F), (fun z => W z.1) (x, y) * (Φ (x, y) * Ψ (x, y)))
  simp only [integral_const_mul]
  --> ⊢ HasSum (fun k => (hW.bf (ctr (e k) Φ)) (ctr (e k) Ψ)) (∫ (x : E), W x * ∫ (a : F), Φ (x, a) * Ψ (x, a))
  exact h.int Φ Ψ hW.1 measurable_id measurable_id (hW.hasI _ _).1
lemma Frame.dot [Countable ι] {e : ι → NF F} (h : Frame e) (Φ Ψ : NF (E × F)) :
    HasSum (fun k => dot (ctr (e k) Φ) (ctr (e k) Ψ)) (dot Φ Ψ) := h.bf Φ Ψ (Wt.const 1)
lemma Frame.tens [Countable ι] {e : ι → NF F} {f : κ → NF E} (hf : Frame f) (h : Frame e) : Frame fun k : ι × κ => tn (f k.2) (e k.1) := by
  intro Φ
  --> Φ : NF (E × F)  ⊢ HasSum (fun k => (Pf.dot ((fun k => (tn (f k.2)) (e k.1)) k)) Φ ^ 2) ((Pf.dot Φ) Φ)
  simp only [← dot_ctr]
  --> ⊢ HasSum (fun k => (Pf.dot (f k.2)) (ctr (e k.1) Φ) ^ 2) ((Pf.dot Φ) Φ)
  exact hs_prod (fun k l => Pf.dot (f l) (ctr (e k) Φ)) (fun k => hf (ctr (e k) Φ)) (h.dot Φ Φ)
lemma dot_cs (f g : NF E) {p : ℝ} (hp : 0 < p) : 0 ≤ 2 * dot f g + dot f f / p + p * dot g g := by
  refine (div_nonneg (dot_nonneg (f + p • g)) hp.le).trans (le_of_eq ?_)
  --> ⊢ (dot (f + p • g)) (f + p • g) / p = 2 * (dot f) g + (dot f) f / p + p * (dot g) g
  simp [dot_comm g f]; field_simp; /-> ⊢ (dot f) f + p * (dot f) g + p * ((dot f) g + p * (dot g) g) = p * (dot f) g * 2 + (dot f) f + p ^ 2 * (dot g) g -/ ring
end frame

abbrev Cf (n : ℕ) := Fin n → Space
lemma cons_mp (n : ℕ) : ∃ e : Space × Cf n ≃ᵐ Cf (n + 1), MeasurePreserving e ∧ ∀ z, e z = Fin.cons z.1 z.2 :=
  ⟨_, (volume_preserving_piFinSuccAbove (fun _ => Space) 0).symm _, fun z => by simp [MeasurableEquiv.piFinSuccAbove, Fin.consEquiv]⟩
lemma int_cons {n : ℕ} (f : Cf (n + 1) → ℝ) : ∫ z : Space × Cf n, f (Fin.cons z.1 z.2) = ∫ x, f x := by
  obtain ⟨e, h, k⟩ := cons_mp n
  --> e : Space × Cf n ≃ᵐ Cf (n + 1);  h : MeasurePreserving (⇑e) volume volume
  --> k : ∀ (z : Space × Cf n), e z = Fin.cons z.1 z.2
  simpa only [k] using h.integral_comp' f
lemma norm_cons {n : ℕ} (z : Space × Cf n) : ‖z‖ ≤ ‖(Fin.cons z.1 z.2 : Cf (n + 1))‖ :=
  max_le (norm_le_pi_norm (Fin.cons z.1 z.2 : Cf (n + 1)) 0) ((pi_norm_le_iff_of_nonneg (norm_nonneg _)).2 fun i => norm_le_pi_norm (Fin.cons z.1 z.2 : Cf (n + 1)) i.succ)
def unc {n : ℕ} (Φ : NF (Cf (n + 1))) : NF (Space × Cf n) := (Φ.nice.comp (Continuous.measurable (by fun_prop)) norm_cons).nf
@[simp] lemma unc_ap {n : ℕ} (Φ : NF (Cf (n + 1))) (z) : unc Φ z = Φ (Fin.cons z.1 z.2) := rfl
def pe {n : ℕ} (f : Fin n → F1) : NF (Cf n) := (Nice.pi fun i => (f i).nice).nf
@[simp] lemma pe_ap {n : ℕ} (f : Fin n → F1) (x) : pe f x = ∏ i, f i (x i) := rfl
lemma dot_pe {n : ℕ} (f : Fin (n + 1) → F1) (Φ) : dot (pe f) Φ = dot (f 0) (ctr (pe fun i => f i.succ) (unc Φ)) := by
  rw [dot_ctr, dot_ap, dot_ap, ← int_cons]; /-> ⊢ ∫ (z : Space × Cf n), (pe f) (Fin.cons z.1 z.2) * Φ (Fin.cons z.1 z.2) = ∫ (x : Space × Cf n), ((tn (f 0)) (pe fun i => f i.succ)) x * (unc Φ) x -/ simp [Fin.prod_univ_succ]
lemma Frame.pi {e : ℕ → F1} (h : Frame e) (n : ℕ) : Frame fun k : Fin n → ℕ => pe fun i => e (k i) := by
  induction n with
  | zero => intro f; convert hasSum_fintype _; simp [dot_ap, integral_unique, sq, Measure.real, volume_pi]; /-> f : NF (Cf 0)  ⊢ Fintype (Fin 0 → ℕ) -/ infer_instance
  | succ n ih =>
    --> ih : Frame fun k => pe fun i => e (k i)
    intro Φ
    --> Φ : NF (Cf (n + 1))
    --> ⊢ HasSum (fun k => (Pf.dot ((fun k => pe fun i => e (k i)) k)) Φ ^ 2) ((Pf.dot Φ) Φ)
    rw [← ((Equiv.prodComm _ _).trans (Fin.consEquiv fun _ => ℕ)).hasSum_iff]
    --> ⊢ HasSum (… ∘ ⇑((Equiv.prodComm (Fin n → ℕ) ℕ).trans (Fin.consEquiv fun x => ℕ))) ((Pf.dot Φ) Φ)
    convert h.tens ih (unc Φ) using 2
    --> x✝ : (Fin n → ℕ) × ℕ
    --> ⊢ … x✝ = (Pf.dot ((fun k => (tn (e k.2)) (pe fun i => e (k.1 i))) x✝)) (unc Φ) ^ 2
    · simp [dot_pe, dot_ctr]
    --> ⊢ (Pf.dot Φ) Φ = (Pf.dot (unc Φ)) (unc Φ)
    · rw [dot_ap, dot_ap, ← int_cons]; /-> ⊢ ∫ (z : Space × Cf n), Φ (Fin.cons z.1 z.2) * Φ (Fin.cons z.1 z.2) = ∫ (x : Space × Cf n), (unc Φ) x * (unc Φ) x -/ rfl

lemma ex_frame : ∃ e : ℕ → F1, Frame e := by
  have m (f : F1) : MemLp f 2 volume := (memLp_two_iff_integrable_sq f.nice.1.aestronglyMeasurable).2 f.nice.sq.int
  let T : F1 →ₗ[ℝ] Lp ℝ 2 (volume : Measure Space) := ⟨⟨fun f => (m f).toLp, fun _ _ => rfl⟩, fun _ _ => rfl⟩
  have hT (f g) : inner ℝ (T f) (T g) = dot f g := by
    rw [L2.inner_def, dot_ap]; refine integral_congr_ae ?_
    --> ⊢ (fun a => inner ℝ (↑↑(T f) a) (↑↑(T g) a)) =ᵐ[volume] fun x => f x * g x
    filter_upwards [(m f).coeFn_toLp, (m g).coeFn_toLp] with x a b
    --> x : Space;  a : ↑↑(MemLp.toLp ⇑f ⋯) x = f x;  b : ↑↑(MemLp.toLp ⇑g ⋯) x = g x
    --> ⊢ inner ℝ (↑↑(T f) x) (↑↑(T g) x) = f x * g x
    rw [← a, ← b, mul_comm]; /-> ⊢ inner ℝ (↑↑(T f) x) (↑↑(T g) x) = ↑↑(MemLp.toLp ⇑g ⋯) x * ↑↑(MemLp.toLp ⇑f ⋯) x -/ rfl
  have D : Dense (Set.range T) := (Lp.dense_hasCompactSupport_contDiff (p := 2) (F := ℝ) (μ := (volume : Measure Space)) (by simp)).mono (by
    --> ⊢ {f | ∃ g, ↑↑f =ᵐ[volume] g ∧ HasCompactSupport g ∧ ContDiff ℝ (↑⊤) g} ⊆ Set.range ⇑T
    rintro f ⟨g, a, b, c⟩; /-> f : ↥(Lp ℝ 2 volume);  g : Space → ℝ;  a : ↑↑f =ᵐ[volume] g;  b : HasCompactSupport g;  c : ContDiff ℝ (↑⊤) g  ⊢ f ∈ Set.range ⇑T -/ exact ⟨(Nice.of_cs c.continuous b).nf, Lp.ext ((m _).coeFn_toLp.trans a.symm)⟩)
  clear_value T
  have : Fact ((2 : ENNReal) ≠ ⊤) := ⟨by simp⟩
  obtain ⟨s, s1, s2, s3⟩ := D.exists_countable_dense_subset
  --> s : Set ↥(Lp ℝ 2 volume);  s1 : s ⊆ Set.range ⇑T;  s2 : s.Countable;  s3 : Dense s
  obtain ⟨u, rfl⟩ := s2.exists_eq_range s3.nonempty
  --> u : ℕ → ↥(Lp ℝ 2 volume);  s1 : Set.range u ⊆ Set.range ⇑T;  s2 : (Set.range u).Countable
  --> s3 : Dense (Set.range u)
  set v := InnerProductSpace.gramSchmidtNormed ℝ u with hv
  have sp : Submodule.span ℝ (Set.range v) = Submodule.span ℝ (Set.range u) := (InnerProductSpace.span_gramSchmidtNormed_range u).trans (InnerProductSpace.span_gramSchmidt ℝ u)
  have r (k) : v k ∈ LinearMap.range T := (Submodule.span_le (p := LinearMap.range T)).2 s1 (sp ▸ Submodule.subset_span ⟨k, rfl⟩)
  choose e he using r
  --> e : ℕ → F1;  he : ∀ (k : ℕ), T (e k) = v k
  let b := HilbertBasis.mk (InnerProductSpace.gramSchmidtNormed_orthonormal' (𝕜 := ℝ) u) (fun x _ => by
    --> x : ↥(Lp ℝ 2 volume);  x✝ : x ∈ ⊤
    --> ⊢ x ∈ (Submodule.span ℝ (Set.range fun i => InnerProductSpace.gramSchmidtNormed ℝ u ↑i)).topologicalClosure
    refine closure_mono (Submodule.span_le.1 (sp ▸ Submodule.span_le.2 ?_)) (s3 x)
    --> ⊢ Set.range v ⊆ ↑(Submodule.span ℝ (Set.range fun i => InnerProductSpace.gramSchmidtNormed ℝ u ↑i))
    rintro _ ⟨k, rfl⟩
    --> k : ℕ  ⊢ v k ∈ ↑(Submodule.span ℝ (Set.range fun i => InnerProductSpace.gramSchmidtNormed ℝ u ↑i))
    by_cases h : v k = 0
    --> h : v k = 0
    · simp [h]
    --> h : ¬v k = 0
    · exact Submodule.subset_span ⟨⟨k, h⟩, rfl⟩)
  refine ⟨e, fun f => ?_⟩
  --> f : NF Space  ⊢ HasSum (fun k => (dot (e k)) f ^ 2) ((dot f) f)
  simp only [← hT, he]
  --> ⊢ HasSum (fun k => inner ℝ (v k) (T f) ^ 2) (inner ℝ (T f) (T f))
  rw [← hasSum_subtype_iff_of_support_subset (s := {k | v k ≠ 0}) fun k h z => by simp [z] at h]
  --> ⊢ HasSum ((fun k => inner ℝ (v k) (T f) ^ 2) ∘ Subtype.val) (inner ℝ (T f) (T f))
  refine hs_congr (b.hasSum_inner_mul_inner (T f) (T f)) (fun k => ?_) rfl
  --> k : ↑{k | v k ≠ 0}
  --> ⊢ ((fun k => inner ℝ (v k) (T f) ^ 2) ∘ Subtype.val) k = inner ℝ (T f) (b k) * inner ℝ (b k) (T f)
  rw [show b k = v k from congrFun (HilbertBasis.coe_mk _ _) k, Function.comp, sq, real_inner_comm (T f)]

def ON (m : ℕ) (χ : ℕ → F1) : Prop := ∀ i < m, ∀ j < m, dot (χ i) (χ j) = if i = j then 1 else 0
def QQ (m : ℕ) (χ : ℕ → F1) (f : F1) : F1 := f - ∑ p ∈ range m, dot (χ p) f • χ p
lemma QQ_adj (m χ f g) : dot (QQ m χ f) g = dot f (QQ m χ g) := by simp [QQ, dot_comm f, mul_comm]
lemma ON.dot_sum {m χ} (h : ON m χ) (c : ℕ → ℝ) {p} (hp : p < m) : dot (χ p) (∑ q ∈ range m, c q • χ q) = c p := by
  rw [map_sum, sum_congr rfl fun q hq => by rw [map_smul, h p hp q (mem_range.1 hq)]]; /-> ⊢ (∑ q ∈ range m, c q • if p = q then 1 else 0) = c p -/ simp [hp]
lemma QQ_perp {m χ} {η : F1} (h : ∀ p < m, dot (χ p) η = 0) (f) : dot (QQ m χ f) η = dot f η := by
  rw [QQ_adj, QQ, sum_eq_zero fun p hp => by rw [h p (mem_range.1 hp), zero_smul], sub_zero]
lemma ON.QQ_sq {m χ} (h : ON m χ) (f) : dot (QQ m χ f) (QQ m χ f) = dot f f - ∑ p ∈ range m, dot (χ p) f ^ 2 := by
  rw [QQ_perp fun p hp => by rw [QQ, map_sub, h.dot_sum _ hp, sub_self]]; /-> ⊢ (dot f) (QQ m χ f) = (dot f) f - ∑ p ∈ range m, (dot (χ p)) f ^ 2 -/ simp [QQ, dot_comm f, sq]
lemma ON.frame {m χ} (h : ON m χ) : ∃ e : ℕ → F1, Frame e ∧ (∀ p < m, e p = χ p) ∧ ∀ b, m ≤ b → ∀ p < m, dot (χ p) (e b) = 0 := by
  obtain ⟨e, he⟩ := ex_frame
  --> e : ℕ → F1;  he : Frame e
  refine ⟨fun p => if p < m then χ p else QQ m χ (e (p - m)), fun f => ?_, fun p hp => if_pos hp, fun b hb p hp => by
    --> b : ℕ;  hb : m ≤ b;  p : ℕ;  hp : p < m
    --> ⊢ (dot (χ p)) ((fun p => if p < m then χ p else QQ m χ (e (p - m))) b) = 0
    simp only [if_neg hb.not_gt]; /-> ⊢ (dot (χ p)) (QQ m χ (e (b - m))) = 0 -/ rw [QQ, map_sub, h.dot_sum _ hp, sub_self]⟩
  --> f : NF Space
  --> ⊢ HasSum (fun k => (dot ((fun p => if p < m then χ p else QQ m χ (e (p - m))) k)) f ^ 2) ((dot f) f)
  rw [← hasSum_nat_add_iff' m, sum_congr rfl (g := fun p => dot (χ p) f ^ 2) fun p hp => by simp [mem_range.1 hp], ← h.QQ_sq]
  --> ⊢ HasSum (fun n => (dot (… (n + m))) f ^ 2) ((dot (QQ m χ f)) (QQ m χ f))
  simpa [QQ_adj m χ (e _)] using he (QQ m χ f)

lemma grad_ctr {n : ℕ} (e : NF (Cf n)) (Φ : NF (Cf (n + 1))) (g : Fin 3 → NF (Cf (n + 1))) (h : ContDiff ℝ 1 Φ) (hc : HasCompactSupport Φ)
    (hg : ∀ d x, g d x = fderiv ℝ Φ x (Pi.single 0 (ev d))) : Grad (ctr e (unc Φ)) fun d => ctr e (unc (g d)) := by
  have c := h.continuous_fderiv one_ne_zero
  --> c : Continuous (fderiv ℝ ⇑Φ)
  obtain ⟨C, hC⟩ := (hc.fderiv ℝ).exists_bound_of_continuous c
  --> C : ℝ;  hC : ∀ (x : Cf (n + 1)), ‖fderiv ℝ (⇑Φ) x‖ ≤ C
  let S : Space →L[ℝ] Cf (n + 1) := .single ℝ (fun _ => Space) 0
  let G (x : Space) (y : Cf n) := e y • (fderiv ℝ Φ (Fin.cons x y)).comp S
  have b (x y) : ‖G x y‖ ≤ |e y| * (C * ‖S‖) := by
    simp only [G]; rw [norm_smul]; /-> ⊢ ‖e y‖ * ‖fderiv ℝ (⇑Φ) (Fin.cons x y) ∘SL S‖ ≤ |e y| * (C * ‖S‖) -/ exact mul_le_mul_of_nonneg_left ((ContinuousLinearMap.opNorm_comp_le _ _).trans (by gcongr; exact hC _)) (abs_nonneg _)
  have m (x) : AEStronglyMeasurable (G x) := e.nice.1.aestronglyMeasurable.smul (Continuous.aestronglyMeasurable (by fun_prop))
  have i := e.nice.abs.int.mul_const (C * ‖S‖)
  --> i : Integrable (fun x => |e x| * (C * ‖S‖)) volume
  have D (x) : HasFDerivAt (ctr e (unc Φ)) (∫ y, G x y) x := by
    refine hasFDerivAt_integral_of_dominated_of_fderiv_le (F := fun x y => e y * Φ (Fin.cons x y)) (F' := G) (μ := volume) univ_mem
      (.of_forall fun x => by have := (dot_hasI e (slc (unc Φ) x)).1.1; exact this) (dot_hasI e (slc (unc Φ) x)).1 (m x) (ae_of_all _ fun y x _ => b x y) i (ae_of_all _ fun y x _ => ?_)
    --> y : Cf n;  x✝ : x ∈ Set.univ  ⊢ HasFDerivAt (fun x => e y * Φ (Fin.cons x y)) (G x y) x
    have : HasFDerivAt (fun x => (Fin.cons x y : Cf (n + 1))) S x := by
      refine ((S.hasFDerivAt (x := x)).add_const (Fin.cons 0 y)).congr_of_eventuallyEq (.of_forall fun z => ?_)
      --> z : Space  ⊢ (fun x => Fin.cons x y) z = (fun x => S x + Fin.cons 0 y) z
      funext i; /-> i : Fin (n + 1)  ⊢ (fun x => Fin.cons x y) z i = (fun x => S x + Fin.cons 0 y) z i -/ cases i using Fin.cases <;> simp [S]
    exact ((h.differentiable one_ne_zero _).hasFDerivAt.comp x this).const_mul _
  have ap (x d) : (∫ y, G x y) (ev d) = ctr e (unc (g d)) x := by
    rw [ContinuousLinearMap.integral_apply (i.mono' (m x) (ae_of_all _ (b x)))]; /-> ⊢ ∫ (x_1 : Cf n), (G x x_1) (ev d) = (ctr e (unc (g d))) x -/ simp [ctr_int, G, S, hg]
  refine ⟨fun x => (D x).differentiableAt, fun d => ⟨Continuous.congr (Continuous.clm_apply ?_ continuous_const) (ap · d), fun x => by rw [(D x).fderiv, ap]⟩⟩
  --> d : Fin 3  ⊢ Continuous fun x => ∫ (y : Cf n), G x y
  exact continuous_of_dominated m (fun x => ae_of_all _ (b x)) i (ae_of_all _ fun y => by simp only [G]; /-> y : Cf n  ⊢ Continuous fun x => e y • fderiv ℝ (⇑Φ) (Fin.cons x y) ∘SL S -/ fun_prop)

end Pf
end

noncomputable section
open Finset
namespace Pf

abbrev SO := ℕ × Bool
abbrev LS := List SO
def Anti (u : LS → ℝ) : Prop := ∀ l p q r, u (l ++ p :: q :: r) = -u (l ++ q :: p :: r)
def Symm (u : LS → ℝ) : Prop := ∀ l p q r, u (l ++ p :: q :: r) = u (l ++ q :: p :: r)
def FS : Submodule ℝ (LS → ℝ) where
  carrier := {u | Anti u}
  add_mem' h k l p q r := by simp [h l p q r, k l p q r, add_comm]
  zero_mem' := by simp [Anti]
  smul_mem' c _ h l p q r := by simp [h l p q r]
/-- Fock space -/
def FV := ↥FS
instance : AddCommGroup FV := inferInstanceAs (AddCommGroup FS)
instance : Module ℝ FV := inferInstanceAs (Module ℝ FS)
instance : FunLike FV LS ℝ := ⟨fun f => f.1, Subtype.val_injective⟩
def Anti.fv {f : LS → ℝ} (h : Anti f) : FV := ⟨f, h⟩
lemma FV.anti (f : FV) : Anti f := f.2
@[simp] lemma FV.mk_ap {f : LS → ℝ} (h : Anti f) (x) : h.fv x = f x := rfl
@[simp] lemma FV.add_ap (f g : FV) (x) : (f + g) x = f x + g x := rfl
@[simp] lemma FV.sub_ap (f g : FV) (x) : (f - g) x = f x - g x := rfl
@[simp] lemma FV.neg_ap (f : FV) (x) : (-f) x = -f x := rfl
@[simp] lemma FV.zero_ap (x) : (0 : FV) x = 0 := rfl
@[simp] lemma FV.smul_ap (c : ℝ) (g : FV) (x) : (c • g) x = c * g x := rfl
@[simp] lemma FV.sum_ap {ι : Type*} (s : Finset ι) (g : ι → FV) (x) : (∑ i ∈ s, g i) x = ∑ i ∈ s, g i x := by
  induction s using Finset.cons_induction <;> simp [*]
@[ext] lemma FV.ext {f g : FV} (h : ∀ x, f x = g x) : f = g := DFunLike.ext _ _ h
lemma FV.swap (u : FV) (p q l) : u (p :: q :: l) = -u (q :: p :: l) := u.anti [] p q l

def an (p : SO) : FV →ₗ[ℝ] FV where
  toFun u := Anti.fv (f := fun l => u (p :: l)) fun l => u.anti (p :: l)
  map_add' _ _ := rfl
  map_smul' _ _ := rfl
lemma an_ap (p u l) : an p u l = u (p :: l) := rfl
lemma an_an (p q u) : an p (an q u) = -an q (an p u) := FV.ext fun _ => u.swap _ _ _
lemma FV.mem (u : FV) {p l} (h : p ∈ l) : u (p :: l) = 0 := by
  induction l generalizing u with
  --> h : p ∈ []  ⊢ u [p] = 0
  | nil => simp at h
  | cons q l ih =>
    --> q : SO;  ih : ∀ (u : FV), p ∈ l → u (p :: l) = 0;  h : p ∈ q :: l  ⊢ u (p :: q :: l) = 0
    have := u.swap p q l
    --> this : u (p :: q :: l) = -u (q :: p :: l)
    rcases List.mem_cons.1 h with rfl | h
    --> h : p ∈ p :: l;  this : u (p :: p :: l) = -u (p :: p :: l)  ⊢ u (p :: p :: l) = 0
    · linarith
    --> h : p ∈ l
    · rw [this, ← an_ap, ih _ h, neg_zero]
lemma FV.dup (u : FV) {l : LS} (h : ¬ l.Nodup) : u l = 0 := by
  induction l generalizing u with
  --> h : ¬[].Nodup  ⊢ u [] = 0
  | nil => simp at h
  | cons q l ih =>
    --> q : SO;  l : List SO;  ih : ∀ (u : FV), ¬l.Nodup → u l = 0;  h : ¬(q :: l).Nodup  ⊢ u (q :: l) = 0
    by_cases k : q ∈ l
    --> k : q ∈ l
    · exact u.mem k
    --> k : q ∉ l
    · exact ih (an q u) (by simpa [k] using h)
def cr0 (p : SO) : LS → FV →ₗ[ℝ] ℝ
  | [] => 0
  | q :: l => (if q = p then (1:ℝ) else 0) • ⟨⟨fun u => u l, fun _ _ => rfl⟩, fun _ _ => rfl⟩ - (cr0 p l).comp (an q)
lemma cr0_cons (p q l u) : cr0 p (q :: l) u = (if q = p then (1:ℝ) else 0) * u l - cr0 p l (an q u) := rfl
def cr (p : SO) : FV →ₗ[ℝ] FV where
  toFun u := Anti.fv (f := fun l => cr0 p l u) fun l a b r => by
    --> ⊢ (fun l => (cr0 p l) u) (l ++ a :: b :: r) = -(fun l => (cr0 p l) u) (l ++ b :: a :: r)
    induction l generalizing u with
    --> ⊢ (fun l => (cr0 p l) u) ([] ++ a :: b :: r) = -(fun l => (cr0 p l) u) ([] ++ b :: a :: r)
    | nil => simp only [List.nil_append, cr0_cons, an_an a b, map_neg, an_ap]; /-> ⊢ (if a = p then 1 else 0) * u (b :: r) - ((if b = p then 1 else 0) * u (a :: r) - (cr0 p r) ((an b) ((an a) u))) = -((if b = p then 1 else 0) * u (a :: r) - ((if a = p then 1 else 0) * u (b :: r) - -(cr0 p r) ((an b) ((an a) u)))) -/ ring
    --> q : SO
    --> ih : ∀ (u : FV), (fun l => (cr0 p l) u) (l ++ a :: b :: r) = -(fun l => (cr0 p l) u) (l ++ b :: a :: r)
    --> ⊢ (fun l => (cr0 p l) u) (q :: l ++ a :: b :: r) = -(fun l => (cr0 p l) u) (q :: l ++ b :: a :: r)
    | cons q l ih => simp only [List.cons_append, cr0_cons, ih, u.anti l a b r]; /-> ⊢ (if q = p then 1 else 0) * -u (l ++ b :: a :: r) - -(cr0 p (l ++ b :: a :: r)) ((an q) u) = -((if q = p then 1 else 0) * u (l ++ b :: a :: r) - (cr0 p (l ++ b :: a :: r)) ((an q) u)) -/ ring
  map_add' _ _ := FV.ext fun l => map_add (cr0 p l) _ _
  map_smul' _ _ := FV.ext fun l => map_smul (cr0 p l) _ _
lemma an_cr (q p u) : an q (cr p u) = (if q = p then (1:ℝ) else 0) • u - cr p (an q u) := rfl
lemma an_cr_ne {q p} (h : q ≠ p) (u) : an q (cr p u) = -cr p (an q u) := by simp [an_cr, h]
lemma cr_nil (p u) : cr p u [] = 0 := rfl
lemma cr_cr (p q u) : cr p (cr q u) = -cr q (cr p u) := by
  ext l
  --> l : LS  ⊢ ((cr p) ((cr q) u)) l = (-(cr q) ((cr p) u)) l
  induction l generalizing u with
  --> ⊢ ((cr p) ((cr q) u)) [] = (-(cr q) ((cr p) u)) []
  | nil => simp [cr_nil]
  --> r : SO;  l : List SO;  ih : ∀ (u : FV), ((cr p) ((cr q) u)) l = (-(cr q) ((cr p) u)) l
  --> ⊢ ((cr p) ((cr q) u)) (r :: l) = (-(cr q) ((cr p) u)) (r :: l)
  | cons r l ih => simp only [FV.neg_ap, ← an_ap r, an_cr, map_sub, map_smul, map_neg, FV.sub_ap, FV.smul_ap, ih]; /-> ⊢ (if r = p then 1 else 0) * ((cr q) u) l - ((if r = q then 1 else 0) * ((cr p) u) l - -((cr q) ((cr p) ((an r) u))) l) = -((if r = q then 1 else 0) * ((cr p) u) l - ((if r = p then 1 else 0) * ((cr q) u) l - ((cr q) ((cr p) ((an r) u))) l)) -/ ring
lemma cr_nmem {p} {l : LS} (h : p ∉ l) (u) : cr p u l = 0 := by
  induction l generalizing u with
  --> h : p ∉ []  ⊢ ((cr p) u) [] = 0
  | nil => rfl
  --> r : SO;  l : List SO;  ih : p ∉ l → ∀ (u : FV), ((cr p) u) l = 0;  h : p ∉ r :: l
  --> ⊢ ((cr p) u) (r :: l) = 0
  | cons r l ih => simp at h; /-> h : ¬p = r ∧ p ∉ l -/ rw [← an_ap, an_cr_ne (Ne.symm h.1), FV.neg_ap, ih h.2, neg_zero]

def ls0 (N : ℕ) : ℕ → (LS → ℝ) →ₗ[ℝ] ℝ
  | 0 => LinearMap.proj []
  | n + 1 => ((n : ℝ) + 1)⁻¹ • ∑ p ∈ range N ×ˢ univ, (ls0 N n).comp (LinearMap.funLeft ℝ ℝ (p :: ·))
/-- the sum over lists of length `n`, divided by `n!` -/
def ls (N n : ℕ) (F : LS → ℝ) : ℝ := ls0 N n F
variable {N n : ℕ}
lemma ls_nil (F) : ls N 0 F = F [] := rfl
lemma ls_succ (F) : ls N (n + 1) F = ((n : ℝ) + 1)⁻¹ * ∑ p ∈ range N ×ˢ univ, ls N n fun l => F (p :: l) := by
  simp only [ls, ls0, LinearMap.smul_apply, LinearMap.sum_apply]; /-> ⊢ (↑n + 1)⁻¹ • ∑ d ∈ range N ×ˢ univ, (ls0 N n ∘ₗ LinearMap.funLeft ℝ ℝ fun x => d :: x) F = (↑n + 1)⁻¹ * ∑ p ∈ range N ×ˢ univ, (ls0 N n) fun l => F (p :: l) -/ rfl
lemma ls_add (F G : LS → ℝ) : ls N n (fun l => F l + G l) = ls N n F + ls N n G := map_add _ F G
lemma ls_sub (F G : LS → ℝ) : ls N n (fun l => F l - G l) = ls N n F - ls N n G := map_sub _ F G
lemma ls_neg (F : LS → ℝ) : ls N n (fun l => -F l) = -ls N n F := map_neg _ F
lemma ls_mul (c : ℝ) (F : LS → ℝ) : ls N n (fun l => c * F l) = c * ls N n F := map_smul (ls0 N n) c F
@[simp] lemma ls_zero : ls N n (fun _ => 0) = 0 := map_zero _
lemma ls_sum {ι : Type*} (s : Finset ι) (F : ι → LS → ℝ) : ls N n (fun l => ∑ i ∈ s, F i l) = ∑ i ∈ s, ls N n (F i) := by
  induction s using Finset.cons_induction <;> simp [*, ls_add]
attribute [irreducible] ls
lemma ls_mono' {F G : LS → ℝ} (h : ∀ l : LS, l.length = n → (∀ p ∈ l, p.1 < N) → F l ≤ G l) : ls N n F ≤ ls N n G := by
  induction n generalizing F G with
  --> h : ∀ (l : LS), List.length l = 0 → (∀ p ∈ l, p.1 < N) → F l ≤ G l  ⊢ ls N 0 F ≤ ls N 0 G
  | zero => simp [ls_nil, h]
  | succ n ih =>
    --> ih : ∀ {F G : LS → ℝ}, (∀ (l : LS), List.length l = n → (∀ p ∈ l, p.1 < N) → F l ≤ G l) → ls N n F ≤ ls N n G
    --> h : ∀ (l : LS), List.length l = n + 1 → (∀ p ∈ l, p.1 < N) → F l ≤ G l
    --> ⊢ ls N (n + 1) F ≤ ls N (n + 1) G
    rw [ls_succ, ls_succ]; gcongr with p hp
    --> p : ℕ × Bool;  hp : p ∈ range N ×ˢ univ  ⊢ (ls N n fun l => F (p :: l)) ≤ ls N n fun l => G (p :: l)
    exact ih fun l a b => h _ (by simpa) (List.forall_mem_cons.2 ⟨by simpa using hp, b⟩)
lemma ls_mono {F G : LS → ℝ} (h : ∀ l, F l ≤ G l) : ls N n F ≤ ls N n G := ls_mono' fun l _ _ => h l
lemma ls_nonneg {G : LS → ℝ} (h : ∀ l, 0 ≤ G l) : 0 ≤ ls N n G := ls_zero.ge.trans (ls_mono h)
lemma ls_congr {F G : LS → ℝ} (h : ∀ l, F l = G l) : ls N n F = ls N n G := by rw [funext h]
lemma ls_congr' {F G : LS → ℝ} (h : ∀ l : LS, l.length = n → (∀ p ∈ l, p.1 < N) → F l = G l) : ls N n F = ls N n G :=
  le_antisymm (ls_mono' fun l a b => (h l a b).le) (ls_mono' fun l a b => (h l a b).ge)
lemma ls_succ' (F : LS → ℝ) : ∑ p ∈ range N ×ˢ univ, (ls N n fun l => F (p :: l)) = (n + 1) * ls N (n + 1) F := by rw [ls_succ]; /-> ⊢ … = (↑n + 1) * ((↑n + 1)⁻¹ * ∑ p ∈ range N ×ˢ univ, ls N n fun l => F (p :: l)) -/ field_simp

def ip (N n : ℕ) : FV →ₗ[ℝ] FV →ₗ[ℝ] ℝ := LinearMap.mk₂ ℝ (fun u v => ls N n fun l => u l * v l)
  (by simp [add_mul, ls_add]) (by simp [mul_assoc, ls_mul]) (by simp [mul_add, ls_add]) (fun c u v => by simp [mul_left_comm _ c, ls_mul])
lemma ip_ap (u v) : ip N n u v = ls N n fun l => u l * v l := rfl
lemma ip_comm (u v) : ip N n u v = ip N n v u := ls_congr fun _ => mul_comm _ _
lemma ip_nonneg (u) : 0 ≤ ip N n u u := ls_nonneg fun _ => mul_self_nonneg _
lemma ip_succ (u v) : ∑ p ∈ range N ×ˢ univ, ip N n (an p u) (an p v) = (n + 1) * ip N (n + 1) u v := ls_succ' fun l => u l * v l
lemma ip_cr {p : SO} (hp : p.1 < N) (u v) : ip N (n + 1) u (cr p v) = ip N n (an p u) v := by
  have e (n u v) : (n + 1 : ℕ) * ip N (n + 1) u (cr p v) = ip N n (an p u) v - ∑ q ∈ range N ×ˢ univ, ip N n (an q u) (cr p (an q v)) := by
    push_cast; rw [← ip_succ]; simp only [an_cr, map_sub, map_smul, sum_sub_distrib]; /-> ⊢ ∑ x ∈ range N ×ˢ univ, (if x = p then 1 else 0) • ((ip N n) ((an x) u)) v - ∑ x ∈ range N ×ˢ univ, ((ip N n) ((an x) u)) ((cr p) ((an x) v)) = ((ip N n) ((an p) u)) v - ∑ x ∈ range N ×ˢ univ, ((ip N n) ((an x) u)) ((cr p) ((an x) v)) -/ simp [hp]
  induction n generalizing u v with
  --> ⊢ ((ip N (0 + 1)) u) ((cr p) v) = ((ip N 0) ((an p) u)) v
  | zero => simpa [ip_ap (n := 0), ls_nil, cr_nil] using e 0 u v
  | succ n ih =>
    --> ih : ∀ (u v : FV), ((ip N (n + 1)) u) ((cr p) v) = ((ip N n) ((an p) u)) v
    --> ⊢ ((ip N (n + 1 + 1)) u) ((cr p) v) = ((ip N (n + 1)) ((an p) u)) v
    refine mul_left_cancel₀ (by positivity) ((e _ u v).trans ?_)
    --> ⊢ ((ip N (n + 1)) ((an p) u)) v - ∑ q ∈ range N ×ˢ univ, ((ip N (n + 1)) ((an q) u)) ((cr p) ((an q) v)) = ↑(n + 1 + 1) * ((ip N (n + 1)) ((an p) u)) v
    simp only [ih, an_an p _ u, map_neg, LinearMap.neg_apply, sum_neg_distrib, ip_succ]; push_cast; /-> ⊢ ((ip N (n + 1)) ((an p) u)) v - -((↑n + 1) * ((ip N (n + 1)) ((an p) u)) v) = (↑n + 1 + 1) * ((ip N (n + 1)) ((an p) u)) v -/ ring
lemma cr_ip {p : SO} (hp : p.1 < N) (u v) : ip N (n + 1) (cr p u) v = ip N n u (an p v) := by rw [ip_comm, ip_cr hp, ip_comm]
lemma ip_cr_cr {p q : SO} (hp : p.1 < N) (hq : q.1 < N) (u v) :
    ip N (n + 2) (cr p u) (cr q v) = (if p = q then (1:ℝ) else 0) * ip N (n + 1) u v - ip N n (an q u) (an p v) := by
  rw [cr_ip hp, an_cr, map_sub, map_smul, ip_cr hq]; /-> ⊢ (if p = q then 1 else 0) • ((ip N (n + 1)) u) v - ((ip N n) ((an q) u)) ((an p) v) = … -/ rfl

def Symm.D {F : LS → ℝ} (h : Symm F) (u : FV) : FV := Anti.fv (f := fun l => F l * u l) fun l p q r => by simp [h l p q r, u.anti l p q r]
@[simp] lemma D_ap {F : LS → ℝ} (h : Symm F) (u l) : h.D u l = F l * u l := rfl
/-- occupation of a spin orbital -/
def nb (p : SO) (l : LS) : ℕ := if p ∈ l then 1 else 0
lemma cr_an (p u l) : cr p (an p u) l = nb p l * u l := by
  by_cases h : p ∈ l
  --> h : p ∈ l
  · have := (cr p u).mem h
    --> this : ((cr p) u) (p :: l) = 0
    rw [← an_ap, an_cr] at this; simp [nb, h] at this ⊢; /-> this : u l - ((cr p) ((an p) u)) l = 0  ⊢ ((cr p) ((an p) u)) l = u l -/ linarith
  --> h : p ∉ l
  · simp [nb, h, cr_nmem h]
lemma nb_symm (p) (l a b r) : nb p (l ++ a :: b :: r) = nb p (l ++ b :: a :: r) := by simp [nb, or_left_comm]
def wt (p : SO) : ℕ := if p.1 < 6 then 3 ^ p.1 else 0
def code (l : LS) : ℕ := (l.map wt).sum
lemma code_symm (l a b r) : code (l ++ a :: b :: r) = code (l ++ b :: a :: r) := by simp [code, add_left_comm]
lemma code_occ {i} (h : i < 6) (σ l) : code ((i, σ) :: l) = code l + 3 ^ i := by simp [code, wt, h, add_comm]
@[simp] lemma code_vir (a σ l) : code ((6 + a, σ) :: l) = code l := by simp [code, wt]
def oc (o i : ℕ) : ℕ := o / 3 ^ i % 3
lemma nb_cons {p : SO} {l : LS} (h : p ∉ l) (q) : nb q (p :: l) = (if q = p then 1 else 0) + nb q l := by
  by_cases k : q = p <;> simp [nb, k, h]
lemma code_eq {l : LS} (h : l.Nodup) : code l = ∑ i ∈ range 6, (nb (i, true) l + nb (i, false) l) * 3 ^ i := by
  induction l with
  --> h : [].Nodup  ⊢ code [] = ∑ i ∈ range 6, (nb (i, true) [] + nb (i, false) []) * 3 ^ i
  | nil => simp [code, nb]
  | cons p l ih =>
    --> p : SO;  l : List SO
    --> ih : l.Nodup → code l = ∑ i ∈ range 6, (nb (i, true) l + nb (i, false) l) * 3 ^ i;  h : (p :: l).Nodup
    --> ⊢ code (p :: l) = ∑ i ∈ range 6, (nb (i, true) (p :: l) + nb (i, false) (p :: l)) * 3 ^ i
    rw [List.nodup_cons] at h
    --> h : p ∉ l ∧ l.Nodup
    rw [show code (p :: l) = wt p + code l from rfl, ih h.2]
    --> ⊢ wt p + ∑ i ∈ range 6, (nb (i, true) l + nb (i, false) l) * 3 ^ i = …
    rcases p with ⟨i, _ | _⟩ <;> simp [nb_cons h.1, add_mul, sum_add_distrib, wt] <;> ring
lemma nb_le (p l) : nb p l ≤ 1 := by unfold nb; /-> ⊢ (if p ∈ l then 1 else 0) ≤ 1 -/ split_ifs <;> simp
lemma code_spec {l : LS} (h : l.Nodup) : code l < 729 ∧ ∀ i < 6, oc (code l) i = nb (i, true) l + nb (i, false) l := by
  have b (i) : nb (i, true) l + nb (i, false) l ≤ 2 := add_le_add (nb_le _ _) (nb_le _ _)
  have (x : ℕ → ℕ) (b : ∀ i, x i ≤ 2) (o) (e : o = ∑ i ∈ range 6, x i * 3 ^ i) : o < 729 ∧ ∀ i < 6, oc o i = x i := by
    simp [sum_range_succ] at e
    --> e : o = x 0 + x 1 * 3 + x 2 * 9 + x 3 * 27 + x 4 * 81 + x 5 * 243
    have := b 0; have := b 1; have := b 2; have := b 3; have := b 4; have := b 5
    --> this✝⁴ : x 0 ≤ 2;  this✝³ : x 1 ≤ 2;  this✝² : x 2 ≤ 2;  this✝¹ : x 3 ≤ 2;  this✝ : x 4 ≤ 2
    --> this : x 5 ≤ 2
    refine ⟨by omega, fun i hi => ?_⟩
    --> i : ℕ;  hi : i < 6
    interval_cases i <;> simp [oc] <;> omega
  exact this _ b _ (code_eq h)
lemma oc_code {l : LS} (h : l.Nodup) {i} (hi : i < 6) : oc (code l) i = nb (i, true) l + nb (i, false) l := (code_spec h).2 i hi
lemma oc_le (o i) : oc o i ≤ 2 := by unfold oc; /-> ⊢ o / 3 ^ i % 3 ≤ 2 -/ omega
def hl (o i : ℕ) : ℕ := 2 - oc o i

/-- weighted square norm -/
def nw (N n : ℕ) (f : ℕ → ℝ) (u : FV) : ℝ := ls N n fun l => f (code l) * (u l * u l)
def Dc (f : ℕ → ℝ) (u : FV) : FV := Symm.D (F := fun l => f (code l)) (fun l a b r => congrArg f (code_symm l a b r)) u
@[simp] lemma Dc_ap (f u l) : Dc f u l = f (code l) * u l := rfl
lemma ip_Dc (f u v) : ip N n (Dc f u) v = ls N n fun l => f (code l) * (u l * v l) := ls_congr fun _ => mul_assoc _ _ _
lemma an_Dc {i} (h : i < 6) (σ f u) : an (i, σ) (Dc f u) = Dc (fun o => f (o + 3 ^ i)) (an (i, σ) u) := by ext; /-> x✝ : LS  ⊢ ((an (i, σ)) (Dc f u)) x✝ = (Dc (fun o => f (o + 3 ^ i)) ((an (i, σ)) u)) x✝ -/ simp [an_ap, code_occ h]
lemma shift (hN : 6 ≤ N) {i} (h : i < 6) (σ) (f : ℕ → ℝ) (u v : FV) :
    ls N n (fun l => f (code l) * (u ((i, σ) :: l) * v ((i, σ) :: l))) = ls N (n + 1) fun l => nb (i, σ) l * f (code l - 3 ^ i) * (u l * v l) := by
  have := ip_cr (N := N) (n := n) (p := (i, σ)) (h.trans_le hN) (Dc (fun o => f (o - 3 ^ i)) u) (an (i, σ) v)
  --> this : ((ip N (n + 1)) (Dc (fun o => f (o - 3 ^ i)) u)) ((cr (i, σ)) ((an (i, σ)) v)) = ((ip N n) ((an (i, σ)) (Dc (fun o => f (o - 3 ^ i)) u))) ((an (i, σ)) v)
  rw [an_Dc h, ip_Dc, ip_Dc] at this
  --> this : (ls N (n + 1) fun l => f (code l - 3 ^ i) * (u l * ((cr (i, σ)) ((an (i, σ)) v)) l)) = ls N n fun l => f (code l + 3 ^ i - 3 ^ i) * (((an (i, σ)) u) l * ((an (i, σ)) v) l)
  simp only [Nat.add_sub_cancel, an_ap, cr_an] at this
  --> this : (ls N (n + 1) fun l => f (code l - 3 ^ i) * (u l * (↑(nb (i, σ) l) * v l))) = ls N n fun l => f (code l) * (u ((i, σ) :: l) * v ((i, σ) :: l))
  rw [← this]; /-> ⊢ (ls N (n + 1) fun l => f (code l - 3 ^ i) * (u l * (↑(nb (i, σ) l) * v l))) = … -/ exact ls_congr fun l => by ring
lemma nw_an (hN : 6 ≤ N) {i} (h : i < 6) (f u) : ∑ σ, nw N n f (an (i, σ) u) = nw N (n + 1) (fun o => oc o i * f (o - 3 ^ i)) u := by
  simp only [nw, an_ap, shift hN h, ← ls_sum]
  --> ⊢ (ls N (n + 1) fun l => ∑ i_1, ↑(nb (i, i_1) l) * f (code l - 3 ^ i) * (u l * u l)) = ls N (n + 1) fun l => ↑(oc (code l) i) * f (code l - 3 ^ i) * (u l * u l)
  refine ls_congr fun l => ?_
  --> l : LS
  --> ⊢ ∑ i_1, ↑(nb (i, i_1) l) * f (code l - 3 ^ i) * (u l * u l) = ↑(oc (code l) i) * f (code l - 3 ^ i) * (u l * u l)
  by_cases k : l.Nodup
  --> k : List.Nodup l
  · simp [oc_code k h]; /-> ⊢ ↑(nb (i, true) l) * f (code l - 3 ^ i) * (u l * u l) + ↑(nb (i, false) l) * f (code l - 3 ^ i) * (u l * u l) = (↑(nb (i, true) l) + ↑(nb (i, false) l)) * f (code l - 3 ^ i) * (u l * u l) -/ ring
  --> k : ¬List.Nodup l
  · simp [u.dup k]
lemma nw_cr1 (hN : 6 ≤ N) {i} (h : i < 6) (σ f u) : nw N (n + 1) f (cr (i, σ) u) = ls N n fun l => (1 - nb (i, σ) l) * f (code l + 3 ^ i) * (u l * u l) := by
  rw [nw, ← ip_Dc, ip_cr (h.trans_le hN), an_Dc h, ip_Dc]
  --> ⊢ (ls N n fun l => f (code l + 3 ^ i) * (((an (i, σ)) ((cr (i, σ)) u)) l * u l)) = …
  exact ls_congr fun l => by simp [an_cr, cr_an]; /-> l : LS  ⊢ f (code l + 3 ^ i) * ((u l - ↑(nb (i, σ) l) * u l) * u l) = … -/ ring
lemma nw_cr (hN : 6 ≤ N) {i} (h : i < 6) (f u) : ∑ σ, nw N (n + 1) f (cr (i, σ) u) = nw N n (fun o => hl o i * f (o + 3 ^ i)) u := by
  simp only [nw_cr1 hN h, ← ls_sum]
  --> ⊢ (ls N n fun l => ∑ i_1, (1 - ↑(nb (i, i_1) l)) * f (code l + 3 ^ i) * (u l * u l)) = …
  refine ls_congr fun l => ?_
  --> l : LS  ⊢ … = … (code l) * (u l * u l)
  by_cases k : l.Nodup
  --> k : List.Nodup l
  · simp only [hl, Nat.cast_sub (oc_le _ _)]; simp [oc_code k h]; /-> ⊢ (1 - ↑(nb (i, true) l)) * f (code l + 3 ^ i) * (u l * u l) + (1 - ↑(nb (i, false) l)) * f (code l + 3 ^ i) * (u l * u l) = (2 - (↑(nb (i, true) l) + ↑(nb (i, false) l))) * f (code l + 3 ^ i) * (u l * u l) -/ ring
  --> k : ¬List.Nodup l
  · simp [u.dup k]
lemma nw_nonneg {f : ℕ → ℝ} (h : ∀ o, 0 ≤ f o) (u) : 0 ≤ nw N n f u := ls_nonneg fun _ => mul_nonneg (h _) (mul_self_nonneg _)
lemma nw_mono {f g : ℕ → ℝ} (h : ∀ o < 729, f o ≤ g o) (u) : nw N n f u ≤ nw N n g u := ls_mono fun l => by
  --> ⊢ f (code l) * (u l * u l) ≤ g (code l) * (u l * u l)
  by_cases k : l.Nodup
  --> k : List.Nodup l
  · exact mul_le_mul_of_nonneg_right (h _ (code_spec k).1) (mul_self_nonneg _)
  --> k : ¬List.Nodup l
  · simp [u.dup k]
lemma nw_an_le (hN : 6 ≤ N) {i} (h : i < 6) (σ) {f : ℕ → ℝ} (hf : ∀ o, 0 ≤ f o) (u) : nw N n f (an (i, σ) u) ≤ nw N (n + 1) (fun o => f (o - 3 ^ i)) u := by
  simp only [nw, an_ap, shift hN h]
  --> ⊢ (ls N (n + 1) fun l => ↑(nb (i, σ) l) * f (code l - 3 ^ i) * (u l * u l)) ≤ ls N (n + 1) fun l => f (code l - 3 ^ i) * (u l * u l)
  exact ls_mono fun l => mul_le_mul_of_nonneg_right (mul_le_of_le_one_left (hf _) (mod_cast nb_le _ _)) (mul_self_nonneg _)
lemma shift2 (hN : 6 ≤ N) {i j} (hi : i < 6) (hj : j < 6) {σ τ} (hne : (i, σ) ≠ (j, τ)) (f : ℕ → ℝ) (u v : FV) :
    ls N n (fun l => f (code l) * (u ((i, σ) :: (j, τ) :: l) * v ((i, σ) :: (j, τ) :: l))) =
      ls N (n + 2) fun l => (nb (i, σ) l * nb (j, τ) l : ℕ) * f (code l - 3 ^ i - 3 ^ j) * (u l * v l) := by
  refine (shift hN hj τ f (an (i, σ) u) (an (i, σ) v)).trans ?_
  --> ⊢ (ls N (n + 1) fun l => ↑(nb (j, τ) l) * f (code l - 3 ^ j) * (((an (i, σ)) u) l * ((an (i, σ)) v) l)) = …
  have s : Symm fun l => nb (j, τ) l := fun l a b r => congrArg _ (nb_symm _ l a b r)
  have := shift (n := n + 1) hN hi σ (fun o => f (o - 3 ^ j)) (s.D u) v
  --> this : (ls N (n + 1) fun l => f (code l - 3 ^ j) * ((s.D u) ((i, σ) :: l) * v ((i, σ) :: l))) = ls N (n + 1 + 1) fun l => ↑(nb (i, σ) l) * f (code l - 3 ^ i - 3 ^ j) * ((s.D u) l * v l)
  refine Eq.trans (ls_congr fun l => ?_) (this.trans (ls_congr fun l => by simp; /-> l : LS  ⊢ ↑(nb (i, σ) l) * f (code l - 3 ^ i - 3 ^ j) * (↑(nb (j, τ) l) * u l * v l) = ↑(nb (i, σ) l) * ↑(nb (j, τ) l) * f (code l - 3 ^ i - 3 ^ j) * (u l * v l) -/ ring))
  --> l : LS  ⊢ … = f (code l - 3 ^ j) * ((s.D u) ((i, σ) :: l) * v ((i, σ) :: l))
  rw [D_ap, show nb (j, τ) ((i, σ) :: l) = nb (j, τ) l by simp only [nb, List.mem_cons, hne.symm, false_or], an_ap, an_ap]; /-> ⊢ ↑(nb (j, τ) l) * f (code l - 3 ^ j) * (u ((i, σ) :: l) * v ((i, σ) :: l)) = f (code l - 3 ^ j) * (↑(nb (j, τ) l) * u ((i, σ) :: l) * v ((i, σ) :: l)) -/ ring
def nn (o i j : ℕ) : ℕ := if i = j then oc o i * (oc o i - 1) else min (oc o i) (oc o j)
lemma nw_an2 (hN : 6 ≤ N) {i j} (hi : i < 6) (hj : j < 6) (b : Bool) (hne : i = j → b = true) {f : ℕ → ℝ} (hf : ∀ o, 0 ≤ f o) (u) :
    ∑ σ, nw N n f (an (j, b ^^ σ) (an (i, σ) u)) ≤ nw N (n + 2) (fun o => nn o i j * f (o - 3 ^ i - 3 ^ j)) u := by
  have (σ : Bool) : (i, σ) ≠ (j, b ^^ σ) := fun h => by simp at h; /-> σ : Bool;  h : i = j ∧ σ = (b ^^ σ)  ⊢ False -/ simp [hne h.1] at h
  simp only [nw, an_ap, shift2 hN hi hj (this _), ← ls_sum, ← sum_mul]
  --> ⊢ (ls N (n + 2) fun l => (∑ i_1, ↑(nb (i, i_1) l * nb (j, b ^^ i_1) l)) * f (code l - 3 ^ i - 3 ^ j) * (u l * u l)) ≤ ls N (n + 2) fun l => ↑(nn (code l) i j) * f (code l - 3 ^ i - 3 ^ j) * (u l * u l)
  refine ls_mono fun l => ?_
  --> l : LS
  --> ⊢ (∑ i_1, ↑(nb (i, i_1) l * nb (j, b ^^ i_1) l)) * f (code l - 3 ^ i - 3 ^ j) * (u l * u l) ≤ ↑(nn (code l) i j) * f (code l - 3 ^ i - 3 ^ j) * (u l * u l)
  by_cases k : l.Nodup
  --> k : List.Nodup l
  · refine mul_le_mul_of_nonneg_right (mul_le_mul_of_nonneg_right ?_ (hf _)) (mul_self_nonneg _)
    --> ⊢ ∑ i_1, ↑(nb (i, i_1) l * nb (j, b ^^ i_1) l) ≤ ↑(nn (code l) i j)
    norm_cast
    --> ⊢ ∑ x, nb (i, x) l * nb (j, b ^^ x) l ≤ nn (code l) i j
    simp only [nn, oc_code k hi, oc_code k hj, Fintype.sum_bool, nb]
    by_cases e : i = j
    --> e : i = j  ⊢ (long)
    · subst e; simp only [hne rfl, if_true, Bool.true_xor, Bool.not_true, Bool.not_false]; /-> hj : i < 6;  hne : i = i → b = true;  this : ∀ (σ : Bool), (i, σ) ≠ (i, b ^^ σ)  ⊢ (((if (i, true) ∈ l then 1 else 0) * if (i, false) ∈ l then 1 else 0) + (if (i, false) ∈ l then 1 else 0) * if (i, true) ∈ l then 1 else 0) ≤ ((if (i, true) ∈ l then 1 else 0) + if (i, false) ∈ l then 1 else 0) * (((if (i, true) ∈ l then 1 else 0) + if (i, false) ∈ l then 1 else 0) - 1) -/ split_ifs <;> simp
    --> e : ¬i = j  ⊢ (long)
    · cases b <;> simp only [e, if_false, Bool.true_xor, Bool.false_xor, Bool.not_true, Bool.not_false] <;> split_ifs <;> simp
  --> k : ¬List.Nodup l
  · simp [u.dup k]

def dt (m : ℕ) (x y : ℕ → ℝ) : ℝ := ∑ a ∈ range m, x a * y a
def qf (m : ℕ) (X : ℕ → ℕ → ℝ) (x : ℕ → ℝ) : ℝ := ∑ a ∈ range m, ∑ b ∈ range m, x a * X a b * x b
lemma dt_nonneg (m x) : 0 ≤ dt m x x := sum_nonneg fun _ _ => mul_self_nonneg _
section qf
variable {m : ℕ} (X Y : ℕ → ℕ → ℝ) (x : ℕ → ℝ)
lemma qf_add : qf m (fun a b => X a b + Y a b) x = qf m X x + qf m Y x := by simp [qf, mul_add, add_mul, sum_add_distrib]
lemma qf_sub : qf m (fun a b => X a b - Y a b) x = qf m X x - qf m Y x := by simp [qf, mul_sub, sub_mul]
lemma qf_mul (c : ℝ) : qf m (fun a b => c * X a b) x = c * qf m X x := by simp only [qf, mul_sum]; congr! 2; ring
@[simp] lemma qf_zero : qf m (fun _ _ => 0) x = 0 := by simp [qf]
@[simp] lemma qf_zero' : qf m X (fun _ => 0) = 0 := by simp [qf]
lemma qf_sum {ι : Type*} (s : Finset ι) (X : ι → ℕ → ℕ → ℝ) : qf m (fun a b => ∑ i ∈ s, X i a b) x = ∑ i ∈ s, qf m (X i) x := by
  induction s using Finset.cons_induction <;> simp [*, qf_add]
lemma qf_one (v : ℕ → ℝ) : qf m (fun a b => v a * v b) x = dt m v x ^ 2 := by rw [dt, sq, sum_mul_sum, qf]; congr! 2; /-> a✝¹ : x✝¹ ∈ range m;  a✝ : x✝ ∈ range m  ⊢ x x✝¹ * (v x✝¹ * v x✝) * x x✝ = v x✝¹ * x x✝¹ * (v x✝ * x x✝) -/ ring
lemma qf_diag (v : ℕ → ℝ) : qf m (fun a b => if a = b then v a else 0) x = ∑ a ∈ range m, v a * (x a * x a) :=
  sum_congr rfl fun a h => by simp [mem_range.1 h]; /-> ⊢ x a * v a * x a = v a * (x a * x a) -/ ring
lemma qf_id (c : ℝ) : qf m (fun a b => if a = b then c else 0) x = c * dt m x x := by rw [qf_diag, dt, mul_sum]
lemma qf_congr {X Y : ℕ → ℕ → ℝ} (h : ∀ a < m, ∀ b < m, X a b + X b a = Y a b + Y b a) (x) : qf m X x = qf m Y x := by
  have e (X : ℕ → ℕ → ℝ) : qf m (fun a b => X a b + X b a) x = 2 * qf m X x := by
    rw [qf_add, two_mul]; congr 1; rw [qf, sum_comm, qf]; congr! 2; ring
  refine mul_left_cancel₀ two_ne_zero ?_
  rw [← e, ← e]; exact sum_congr rfl fun a ha => sum_congr rfl fun b hb => by simp only [h a (mem_range.1 ha) b (mem_range.1 hb)]
end qf

/-- particle operators -/
def AA (m : ℕ) (σ : Bool) (x : ℕ → ℝ) (u : FV) : FV := ∑ a ∈ range m, x a • an (6 + a, σ) u
def CC (m : ℕ) (σ : Bool) (x : ℕ → ℝ) (u : FV) : FV := ∑ a ∈ range m, x a • cr (6 + a, σ) u
def pv (u : FV) (σ : Bool) (l : LS) (a : ℕ) : ℝ := u ((6 + a, σ) :: l)
variable {m : ℕ}
lemma AA_ap (σ x u l) : AA m σ x u l = dt m x (pv u σ l) := by simp [AA, dt, pv, an_ap]
lemma ip_CC (hN : 6 + m ≤ N) (σ x u v) : ip N (n + 1) u (CC m σ x v) = ip N n (AA m σ x u) v := by
  simp only [AA, CC, map_sum, map_smul, LinearMap.sum_apply, LinearMap.smul_apply]
  --> ⊢ ∑ x_1 ∈ range m, x x_1 • ((ip N (n + 1)) u) ((cr (6 + x_1, σ)) v) = ∑ x_1 ∈ range m, x x_1 • ((ip N n) ((an (6 + x_1, σ)) u)) v
  exact sum_congr rfl fun a h => by rw [ip_cr (by simp at h ⊢; /-> a : ℕ;  h : a < m  ⊢ 6 + a < N -/ omega)]
lemma pauli_qf (hN : 6 + m ≤ N) (σ X u) : ls N (n + 2) (fun l => qf m X fun a => cr (6 + a, σ) u l) + ls N n (fun l => qf m X (pv u σ l)) =
    (∑ a ∈ range m, X a a) * ip N (n + 1) u u := by
  simp only [qf, ls_sum, sum_mul, ← sum_add_distrib]
  --> ⊢ ∑ x ∈ range m, ∑ x_1 ∈ range m, ((ls N (n + 2) fun l => ((cr (6 + x, σ)) u) l * X x x_1 * ((cr (6 + x_1, σ)) u) l) + ls N n fun l => pv u σ l x * X x x_1 * pv u σ l x_1) = ∑ i ∈ range m, X i i * ((ip N (n + 1)) u) u
  refine sum_congr rfl fun a ha => (sum_congr rfl (g := fun b => if a = b then X a b * ip N (n + 1) u u else 0) fun b hb => ?_).trans (by simp [mem_range.1 ha])
  --> a : ℕ;  ha : a ∈ range m;  b : ℕ;  hb : b ∈ range m
  --> ⊢ ((ls N (n + 2) fun l => ((cr (6 + a, σ)) u) l * X a b * ((cr (6 + b, σ)) u) l) + ls N n fun l => pv u σ l a * X a b * pv u σ l b) = if a = b then X a b * ((ip N (n + 1)) u) u else 0
  have := ip_cr_cr (N := N) (n := n) (p := (6 + a, σ)) (q := (6 + b, σ)) (by simp at ha ⊢; omega) (by simp at hb ⊢; omega) u u
  --> this : ((ip N (n + 2)) ((cr (6 + a, σ)) u)) ((cr (6 + b, σ)) u) = (if (6 + a, σ) = (6 + b, σ) then 1 else 0) * ((ip N (n + 1)) u) u - ((ip N n) ((an (6 + b, σ)) u)) ((an (6 + a, σ)) u)
  rw [ip_comm (an _ _)] at this
  --> this : … = … - ((ip N n) ((an (6 + a, σ)) u)) ((an (6 + b, σ)) u)
  simp only [mul_comm _ (X a b), mul_assoc, ls_mul, pv, ← an_ap, ← ip_ap, this]
  --> ⊢ X a b * ((if (6 + a, σ) = (6 + b, σ) then 1 else 0) * ((ip N (n + 1)) u) u - ((ip N n) ((an (6 + a, σ)) u)) ((an (6 + b, σ)) u)) + X a b * ((ip N n) ((an (6 + a, σ)) u)) ((an (6 + b, σ)) u) = …
  by_cases h : a = b <;> simp [h]; /-> h : a = b  ⊢ X b b * (((ip N (n + 1)) u) u - ((ip N n) ((an (6 + b, σ)) u)) ((an (6 + b, σ)) u)) + X b b * ((ip N n) ((an (6 + b, σ)) u)) ((an (6 + b, σ)) u) = X b b * ((ip N (n + 1)) u) u -/ ring
lemma CC_le (hN : 6 + m ≤ N) (σ x u) : ip N (n + 2) (CC m σ x u) (CC m σ x u) ≤ dt m x x * ip N (n + 1) u u := by
  rw [dt, ← pauli_qf hN σ fun a b => x a * x b]
  --> ⊢ … ≤ (ls N (n + 2) fun l => qf m (fun a b => x a * x b) fun a => ((cr (6 + a, σ)) u) l) + ls N n fun l => qf m (fun a b => x a * x b) (pv u σ l)
  simp only [qf_one]
  --> ⊢ … ≤ (ls N (n + 2) fun l => (dt m x fun a => ((cr (6 + a, σ)) u) l) ^ 2) + ls N n fun l => dt m x (pv u σ l) ^ 2
  exact le_add_of_le_of_nonneg (ls_congr fun l => by simp [CC, dt, sq]).le (ls_nonneg fun _ => sq_nonneg _)
lemma ip_cs (u v) : 0 ≤ 2 * ip N n u v + ip N n u u + ip N n v v := by
  have := ip_nonneg (N := N) (n := n) (u + v)
  --> this : 0 ≤ ((ip N n) (u + v)) (u + v)
  simp only [map_add, LinearMap.add_apply, ip_comm v u] at this; /-> this : 0 ≤ ((ip N n) u) u + ((ip N n) u) v + (((ip N n) u) v + ((ip N n) v) v) -/ linarith
/-- weights that do not see the particles -/
def HW (F : LS → ℝ) : Prop := Symm F ∧ (∀ a σ l, F ((6 + a, σ) :: l) = F l) ∧ ∀ l, 0 ≤ F l
lemma HW.sqrt {F} (h : HW F) : ∃ G, HW G ∧ F = fun l => G l * G l :=
  ⟨fun l => √(F l), ⟨fun l a b r => congrArg _ (h.1 l a b r), by simp [h.2.1], by simp⟩, funext fun l => (Real.mul_self_sqrt (h.2.2 l)).symm⟩
lemma hw_code {f : ℕ → ℝ} (h : ∀ o, 0 ≤ f o) : HW fun l => f (code l) := ⟨fun l a b r => congrArg f (code_symm l a b r), by simp, fun _ => h _⟩
lemma HW.an {F} (h : HW F) (a σ u) : an (6 + a, σ) (h.1.D u) = h.1.D (an (6 + a, σ) u) := by ext; /-> x✝ : LS  ⊢ ((Pf.an (6 + a, σ)) (⋯.D u)) x✝ = (⋯.D ((Pf.an (6 + a, σ)) u)) x✝ -/ simp [an_ap, h.2.1]
lemma HW.cr {F} (h : HW F) (a σ u l) : cr (6 + a, σ) (h.1.D u) l = F l * cr (6 + a, σ) u l := by
  induction l generalizing F u with
  --> ⊢ ((Pf.cr (6 + a, σ)) (⋯.D u)) [] = F [] * ((Pf.cr (6 + a, σ)) u) []
  | nil => simp [cr_nil]
  | cons q l ih =>
    --> q : SO;  l : List SO
    --> ih : ∀ {F : LS → ℝ} (h : HW F) (u : FV), ((Pf.cr (6 + a, σ)) (⋯.D u)) l = F l * ((Pf.cr (6 + a, σ)) u) l
    --> ⊢ ((Pf.cr (6 + a, σ)) (⋯.D u)) (q :: l) = F (q :: l) * ((Pf.cr (6 + a, σ)) u) (q :: l)
    have k : HW fun l => F (q :: l) := ⟨fun l => h.1 (q :: l), fun a σ l => (h.1 [] _ _ _).trans (h.2.1 _ _ _), fun _ => h.2.2 _⟩
    rw [← an_ap, ← an_ap, an_cr, an_cr, show Pf.an q (h.1.D u) = k.1.D (Pf.an q u) from rfl]
    --> ⊢ ((if q = (6 + a, σ) then 1 else 0) • ⋯.D u - (Pf.cr (6 + a, σ)) (⋯.D ((Pf.an q) u))) l = F (q :: l) * ((if q = (6 + a, σ) then 1 else 0) • u - (Pf.cr (6 + a, σ)) ((Pf.an q) u)) l
    by_cases e : q = (6 + a, σ) <;> simp only [FV.sub_ap, FV.smul_ap, ih k, D_ap] <;> simp [e, h.2.1, mul_sub]
lemma HW.adj {F} (h : HW F) (hN : 6 + m ≤ N) (σ x) (u v : FV) : ls N (n + 1) (fun l => F l * (u l * CC m σ x v l)) = ls N n fun l => F l * (AA m σ x u l * v l) := by
  refine Eq.trans (ls_congr fun l => by simp [mul_assoc]) ((ip_CC hN σ x (h.1.D u) v).trans (ls_congr fun l => ?_))
  --> l : LS  ⊢ (AA m σ x (⋯.D u)) l * v l = F l * ((AA m σ x u) l * v l)
  simp [AA, h.an, mul_left_comm _ (F l), ← mul_sum, mul_assoc]
lemma HW.CC_le {F} (h : HW F) (hN : 6 + m ≤ N) (σ x) (u : FV) :
    ls N (n + 2) (fun l => F l * (CC m σ x u l * CC m σ x u l)) ≤ dt m x x * ls N (n + 1) fun l => F l * (u l * u l) := by
  obtain ⟨G, k, rfl⟩ := h.sqrt
  --> G : LS → ℝ;  k : HW G;  h : HW fun l => G l * G l
  --> ⊢ (ls N (n + 2) fun l => (fun l => G l * G l) l * ((CC m σ x u) l * (CC m σ x u) l)) ≤ dt m x x * ls N (n + 1) fun l => (fun l => G l * G l) l * (u l * u l)
  convert Pf.CC_le (n := n) hN σ x (k.1.D u) using 2
  --> ⊢ … = ((ip N (n + 2)) (CC m σ x (⋯.D u))) (CC m σ x (⋯.D u))
  · refine ls_congr fun l => ?_
    --> l : LS
    --> ⊢ (fun l => G l * G l) l * ((CC m σ x u) l * (CC m σ x u) l) = (CC m σ x (⋯.D u)) l * (CC m σ x (⋯.D u)) l
    simp [CC, k.cr, mul_left_comm _ (G l), ← mul_sum]; /-> ⊢ G l * G l * ((∑ i ∈ range m, x i * ((Pf.cr (6 + i, σ)) u) l) * ∑ i ∈ range m, x i * ((Pf.cr (6 + i, σ)) u) l) = G l * ((G l * ∑ i ∈ range m, x i * ((Pf.cr (6 + i, σ)) u) l) * ∑ i ∈ range m, x i * ((Pf.cr (6 + i, σ)) u) l) -/ ring
  --> ⊢ (ls N (n + 1) fun l => (fun l => G l * G l) l * (u l * u l)) = ((ip N (n + 1)) (⋯.D u)) (⋯.D u)
  · exact ls_congr fun l => by simp; /-> l : LS  ⊢ G l * G l * (u l * u l) = G l * u l * (G l * u l) -/ ring
/-- the basic bound for creation of a pair -/
lemma HW.pair {F} (h : HW F) (hN : 6 + m ≤ N) (τ t) (u v : FV) :
    0 ≤ 2 * ls N (n + 1) (fun l => F l * (AA m τ t u l * v l)) + ls N (n + 2) (fun l => F l * u l ^ 2) + dt m t t * ls N (n + 1) fun l => F l * (v l * v l) := by
  grw [← h.CC_le hN τ t v, ← h.adj hN]
  --> ⊢ 0 ≤ ((2 * ls N (n + 1 + 1) fun l => F l * (u l * (CC m τ t v) l)) + ls N (n + 2) fun l => F l * u l ^ 2) + ls N (n + 2) fun l => F l * ((CC m τ t v) l * (CC m τ t v) l)
  simp only [← ls_mul, ← ls_add]
  --> ⊢ 0 ≤ ls N (n + 1 + 1) fun l => 2 * (F l * (u l * (CC m τ t v) l)) + F l * u l ^ 2 + …
  exact ls_nonneg fun l => by linarith [mul_nonneg (h.2.2 l) (sq_nonneg (u l + CC m τ t v l))]

end Pf
end

noncomputable section
open Finset
namespace Pf
variable {N m : ℕ} {u : FV}

def Bq (N : ℕ) (u : FV) (B : ℕ → (ℕ → ℝ) → ℝ) : ℝ := ∑ σ, ls N 11 fun l => B (code l) (pv u σ l)
def LB (N : ℕ) (u : FV) (T : ℝ) (B : ℕ → (ℕ → ℝ) → ℝ) (c : ℕ → ℝ) : Prop := 0 ≤ T + Bq N u B + nw N 12 c u
lemma nw_add {n} (f g : ℕ → ℝ) : nw N n (fun o => f o + g o) u = nw N n f u + nw N n g u := by simp only [nw, add_mul, ls_add]
lemma nw_mul {n} (c : ℝ) (f : ℕ → ℝ) : nw N n (fun o => c * f o) u = c * nw N n f u := by simp only [nw, mul_assoc, ls_mul]
lemma nw_sum {n} {ι : Type*} (s : Finset ι) (f : ι → ℕ → ℝ) : nw N n (fun o => ∑ i ∈ s, f i o) u = ∑ i ∈ s, nw N n (f i) u := by simp only [nw, sum_mul, ls_sum]
lemma nw_const {n} (c : ℝ) : nw N n (fun _ => c) u = c * ip N n u u := ls_mul _ _
lemma LB.add {T B c T' B' c'} (h : LB N u T B c) (k : LB N u T' B' c') : LB N u (T + T') (fun o x => B o x + B' o x) fun o => c o + c' o := by
  simp only [LB, nw_add, Bq, ls_add, sum_add_distrib] at *; /-> h : 0 ≤ (T + ∑ σ, ls N 11 fun l => B (code l) (pv u σ l)) + nw N 12 c u;  k : 0 ≤ (T' + ∑ σ, ls N 11 fun l => B' (code l) (pv u σ l)) + nw N 12 c' u  ⊢ 0 ≤ T + T' + ((∑ x, ls N 11 fun l => B (code l) (pv u x l)) + ∑ x, ls N 11 fun l => B' (code l) (pv u x l)) + (nw N 12 c u + nw N 12 c' u) -/ linarith
lemma LB.zero : LB N u 0 (fun _ _ => 0) fun _ => 0 := by simp [LB, Bq, nw]
lemma LB.sum {ι : Type*} (s : Finset ι) {T : ι → ℝ} {B : ι → ℕ → (ℕ → ℝ) → ℝ} {c : ι → ℕ → ℝ} (h : ∀ i ∈ s, LB N u (T i) (B i) (c i)) :
    LB N u (∑ i ∈ s, T i) (fun o x => ∑ i ∈ s, B i o x) fun o => ∑ i ∈ s, c i o := by
  induction s using Finset.cons_induction with
  --> h : ∀ i ∈ ∅, LB N u (T i) (B i) (c i)
  --> ⊢ LB N u (∑ i ∈ ∅, T i) (fun o x => ∑ i ∈ ∅, B i o x) fun o => ∑ i ∈ ∅, c i o
  | empty => exact LB.zero
  --> a : ι;  h✝ : a ∉ s
  --> ih : (∀ i ∈ s, LB N u (T i) (B i) (c i)) → LB N u (∑ i ∈ s, T i) (fun o x => ∑ i ∈ s, B i o x) fun o => ∑ i ∈ s, c i o
  --> h : ∀ i ∈ cons a s h✝, LB N u (T i) (B i) (c i)
  --> ⊢ LB N u (∑ i ∈ cons a s h✝, T i) (fun o x => ∑ i ∈ cons a s h✝, B i o x) fun o => ∑ i ∈ cons a s h✝, c i o
  | cons a s _ ih => simp only [sum_cons]; /-> ⊢ LB N u (T a + ∑ i ∈ s, T i) (fun o x => B a o x + ∑ i ∈ s, B i o x) fun o => c a o + ∑ i ∈ s, c i o -/ exact (h a (by simp)).add (ih fun i hi => h i (by simp [hi]))
lemma LB.sumr (n : ℕ) {T : ℕ → ℝ} {B : ℕ → ℕ → (ℕ → ℝ) → ℝ} {c : ℕ → ℕ → ℝ} (h : ∀ i < n, LB N u (T i) (B i) (c i)) :
    LB N u (∑ i ∈ range n, T i) (fun o x => ∑ i ∈ range n, B i o x) fun o => ∑ i ∈ range n, c i o := .sum _ fun i hi => h i (mem_range.1 hi)
lemma LB.mono {T B c T' B' c'} (h : LB N u T B c) (hT : T ≤ T') (hB : ∀ o x, B o x ≤ B' o x) (hc : ∀ o < 729, c o ≤ c' o) : LB N u T' B' c' :=
  h.trans (add_le_add (add_le_add hT (sum_le_sum fun _ _ => ls_mono fun _ => hB _ _)) (nw_mono hc _))
lemma amgm {p : ℝ} (h : 0 < p) (a b : ℝ) : 0 ≤ 2 * (a * b) + p * a ^ 2 + 1 / p * (b * b) := by
  refine (div_nonneg (sq_nonneg (p * a + b)) h.le).trans (le_of_eq ?_); field_simp; /-> ⊢ (p * a + b) ^ 2 = p * a * (b * 2 + p * a) + b ^ 2 -/ ring
lemma FV.nz (u : FV) {l : LS} (h : u l ≠ 0) : l.Nodup := not_not.1 fun k => h (u.dup k)
lemma FV.nz2 (u : FV) {p q l} (h : u (p :: q :: l) ≠ 0) : l.Nodup ∧ nb p l = 0 ∧ nb q l = 0 := by
  have := u.nz h; simp at this; /-> this : (¬p = q ∧ p ∉ l) ∧ q ∉ l ∧ l.Nodup -/ simp [nb, this]
lemma pv_dup {l : LS} (h : ¬ l.Nodup) (σ) : pv u σ l = fun _ => 0 := funext fun _ => (an _ u).dup h
def hb (p : SO) (l : LS) : ℕ := 1 - nb p l
lemma hl_code {l : LS} (h : l.Nodup) {i} (hi : i < 6) : hl (code l) i = hb (i, true) l + hb (i, false) l := by
  have := nb_le (i, true) l; have := nb_le (i, false) l
  --> this✝ : nb (i, true) l ≤ 1;  this : nb (i, false) l ≤ 1
  simp only [hl, hb, oc_code h hi]; /-> ⊢ 2 - (nb (i, true) l + nb (i, false) l) = 1 - nb (i, true) l + (1 - nb (i, false) l) -/ omega

def gu (o i : ℕ) : ℝ := if oc o i = 0 then 0 else 1
lemma gu_nn (o i) : 0 ≤ gu o i := by unfold gu; /-> ⊢ 0 ≤ if oc o i = 0 then 0 else 1 -/ positivity
lemma nw_an_le' {n} (hN : 6 ≤ N) {i} (h : i < 6) (σ) {f : ℕ → ℝ} (hf : ∀ o, 0 ≤ f o) (u) : nw N n f (an (i, σ) u) ≤ nw N (n + 1) (fun o => gu o i * f (o - 3 ^ i)) u := by
  simp only [nw, an_ap, shift hN h]
  --> ⊢ (ls N (n + 1) fun l => ↑(nb (i, σ) l) * f (code l - 3 ^ i) * (u l * u l)) ≤ ls N (n + 1) fun l => gu (code l) i * f (code l - 3 ^ i) * (u l * u l)
  refine ls_mono fun l => ?_
  --> l : LS
  --> ⊢ ↑(nb (i, σ) l) * f (code l - 3 ^ i) * (u l * u l) ≤ gu (code l) i * f (code l - 3 ^ i) * (u l * u l)
  by_cases k : l.Nodup
  swap; /-> k : ¬List.Nodup l -/ · simp [u.dup k]
  --> k : List.Nodup l
  refine mul_le_mul_of_nonneg_right (mul_le_mul_of_nonneg_right ?_ (hf _)) (mul_self_nonneg _)
  --> ⊢ ↑(nb (i, σ) l) ≤ gu (code l) i
  have := nb_le (i, σ) l
  --> this : nb (i, σ) l ≤ 1
  rw [gu, oc_code k h]; split_ifs <;> norm_cast; /-> h✝ : nb (i, true) l + nb (i, false) l = 0  ⊢ nb (i, σ) l ≤ 0 -/ cases σ <;> omega
lemma lb_F (hN : 6 ≤ N) {k} (hk : k < 6) (F : ℕ → ℕ → ℝ) {p : ℕ → ℝ} (hp : ∀ o, 0 < p o) :
    LB N u (2 * ∑ σ, ls N 11 fun l => dt m (F (code l)) (pv u σ l) * u ((k, σ) :: l)) (fun o x => p o * dt m (F o) x ^ 2) fun o => oc o k * (1 / p (o - 3 ^ k)) := by
  rw [LB, ← nw_an hN hk fun o => 1 / p o]
  --> ⊢ 0 ≤ (… + Bq N u fun o x => p o * dt m (F o) x ^ 2) + ∑ σ, nw N 11 (fun o => 1 / p o) ((an (k, σ)) u)
  simp only [Bq, nw, mul_sum, ← sum_add_distrib, ← ls_mul, ← ls_add]
  --> ⊢ 0 ≤ ∑ x, ls N 11 fun l => 2 * (dt m (F (code l)) (pv u x l) * u ((k, x) :: l)) + p (code l) * dt m (F (code l)) (pv u x l) ^ 2 + 1 / p (code l) * (((an (k, x)) u) l * ((an (k, x)) u) l)
  exact sum_nonneg fun σ _ => ls_nonneg fun l => amgm (hp _) _ _

def Ph (u : FV) (i j k : ℕ) (σ τ : Bool) : FV := an (j, τ) (an (i, σ) (cr (k, τ) u))
def ST (N m : ℕ) (u : FV) (i j k : ℕ) (L : ℕ → ℝ) : ℝ := ∑ σ, ∑ τ, ip N 11 (AA m σ L u) (Ph u i j k σ τ)
lemma lb_S (hN : 6 ≤ N) {i j k} (hi : i < 6) (hj : j < 6) (hk : k < 6) (L : ℕ → ℝ) {p : ℕ → ℝ} (hp : ∀ o, 0 < p o) :
    LB N u (2 * ST N m u i j k L) (fun o x => (if hl o i * hl o j = 0 then 0 else hl o j * p o) * dt m L x ^ 2)
      fun o => hl o k * (oc (o + 3 ^ k) i * (gu (o + 3 ^ k - 3 ^ i) j * (fun o => if hl o i * hl o j = 0 then 0 else 1 / p o) (o + 3 ^ k - 3 ^ i - 3 ^ j))) := by
  set q := fun o => if hl o i * hl o j = 0 then 0 else 1 / p o with hq
  --> ⊢ LB N u (2 * ST N m u i j k L) … fun o => ↑(hl o k) * (↑(oc (o + 3 ^ k) i) * (gu (o + 3 ^ k - 3 ^ i) j * q (o + 3 ^ k - 3 ^ i - 3 ^ j)))
  have q0 (o) : 0 ≤ q o := by have := hp o; simp only [hq]; /-> this : 0 < p o  ⊢ 0 ≤ if hl o i * hl o j = 0 then 0 else 1 / p o -/ positivity
  rw [LB, ← nw_cr hN hk fun o => oc o i * (gu (o - 3 ^ i) j * q (o - 3 ^ i - 3 ^ j))]
  --> ⊢ 0 ≤ (2 * ST N m u i j k L + Bq N u fun o x => …) + ∑ σ, nw N (12 + 1) (fun o => ↑(oc o i) * (gu (o - 3 ^ i) j * q (o - 3 ^ i - 3 ^ j))) ((cr (k, σ)) u)
  simp only [← nw_an hN hi fun o => gu o j * q (o - 3 ^ j)]
  --> ⊢ 0 ≤ … + ∑ x, ∑ σ, nw N 12 (fun o => gu o j * q (o - 3 ^ j)) ((an (i, σ)) ((cr (k, x)) u))
  grw [← sum_le_sum fun τ _ => sum_le_sum fun σ _ => nw_an_le' (n := 11) hN hj τ q0 (an (i, σ) (cr (k, τ) u))]
  --> ⊢ 0 ≤ … + ∑ i_1, ∑ i_2, nw N 11 q ((an (j, i_1)) ((an (i, i_2)) ((cr (k, i_1)) u)))
  rw [sum_comm, ST, Bq, mul_sum, ← sum_add_distrib, ← sum_add_distrib]
  --> ⊢ 0 ≤ ∑ x, ((2 * ∑ τ, ((ip N 11) (AA m x L u)) (Ph u i j k x τ) + ls N 11 fun l => (if hl (code l) i * hl (code l) j = 0 then 0 else ↑(hl (code l) j) * p (code l)) * dt m L (pv u x l) ^ 2) + ∑ x_1, nw N 11 q ((an (j, x_1)) ((an (i, x)) ((cr (k, x_1)) u))))
  refine sum_nonneg fun σ _ => ?_
  --> σ : Bool;  x✝ : σ ∈ univ
  --> ⊢ 0 ≤ (2 * ∑ τ, ((ip N 11) (AA m σ L u)) (Ph u i j k σ τ) + ls N 11 fun l => … * dt m L (pv u σ l) ^ 2) + ∑ x, nw N 11 q ((an (j, x)) ((an (i, σ)) ((cr (k, x)) u)))
  simp only [ip_ap, nw, ← ls_sum, ← ls_mul, ← ls_add, AA_ap]
  --> ⊢ 0 ≤ ls N 11 fun l => 2 * ∑ i_1, dt m L (pv u σ l) * (Ph u i j k σ i_1) l + … + ∑ i_1, q (code l) * (((an (j, i_1)) ((an (i, σ)) ((cr (k, i_1)) u))) l * ((an (j, i_1)) ((an (i, σ)) ((cr (k, i_1)) u))) l)
  refine ls_nonneg fun l => ?_
  --> l : LS
  --> ⊢ 0 ≤ 2 * ∑ i_1, dt m L (pv u σ l) * (Ph u i j k σ i_1) l + (if hl (code l) i * hl (code l) j = 0 then 0 else ↑(hl (code l) j) * p (code l)) * dt m L (pv u σ l) ^ 2 + ∑ i_1, q (code l) * (((an (j, i_1)) ((an (i, σ)) ((cr (k, i_1)) u))) l * ((an (j, i_1)) ((an (i, σ)) ((cr (k, i_1)) u))) l)
  by_cases d : l.Nodup
  swap; /-> d : ¬List.Nodup l -/ · simp [pv_dup d, FV.dup _ d, dt]
  --> d : List.Nodup l
  generalize dt m L (pv u σ l) = a
  --> a : ℝ  ⊢ 0 ≤ 2 * ∑ i_1, a * (Ph u i j k σ i_1) l + … * a ^ 2 + …
  have (τ : Bool) : 0 ≤ 2 * (a * Ph u i j k σ τ l) + (if hl (code l) i * hl (code l) j = 0 then 0 else hb (j, τ) l * p (code l)) * a ^ 2 + q (code l) * (Ph u i j k σ τ l * Ph u i j k σ τ l) := by
    by_cases z : Ph u i j k σ τ l = 0
    --> z : (Ph u i j k σ τ) l = 0
    · have := hp (code l); simp only [z, mul_zero]; /-> this : 0 < p (code l)  ⊢ 0 ≤ 0 + (if hl (code l) i * hl (code l) j = 0 then 0 else ↑(hb (j, τ) l) * p (code l)) * a ^ 2 + 0 -/ positivity
    --> z : ¬(Ph u i j k σ τ) l = 0
    · obtain ⟨_, a, b⟩ := (cr (k, τ) u).nz2 z
      --> a : nb (i, σ) l = 0;  b : nb (j, τ) l = 0  ⊢ 0 ≤ 2 * (a✝ * (Ph u i j k σ τ) l) + … * a✝ ^ 2 + …
      have : hl (code l) i * hl (code l) j ≠ 0 := by cases σ <;> cases τ <;> simp [hl_code d hi, hl_code d hj, hb, a, b]
      simp only [hq, if_neg this, hb, b, Nat.sub_zero, Nat.cast_one, one_mul]; /-> ⊢ 0 ≤ 2 * (a✝ * (Ph u i j k σ τ) l) + p (code l) * a✝ ^ 2 + 1 / p (code l) * … -/ exact amgm (hp _) _ _
  refine (add_nonneg (this true) (this false)).trans (le_of_eq ?_)
  --> ⊢ 2 * (a * (Ph u i j k σ true) l) + (if hl (code l) i * hl (code l) j = 0 then 0 else ↑(hb (j, true) l) * p (code l)) * a ^ 2 + q (code l) * ((Ph u i j k σ true) l * (Ph u i j k σ true) l) + (2 * (a * (Ph u i j k σ false) l) + (if hl (code l) i * hl (code l) j = 0 then 0 else ↑(hb (j, false) l) * p (code l)) * a ^ 2 + q (code l) * ((Ph u i j k σ false) l * (Ph u i j k σ false) l)) = …
  simp only [Fintype.sum_bool, Ph]; split_ifs <;> (try simp only [hl_code d hj, Nat.cast_add]) <;> ring

def bu (m : ℕ) (u : FV) (U : ℕ → ℕ → ℝ) (σ τ : Bool) (l : LS) : ℝ := ∑ a ∈ range m, ∑ b ∈ range m, U a b * u ((6 + a, σ) :: (6 + b, τ) :: l)
lemma bu_add (U V : ℕ → ℕ → ℝ) (σ τ l) : bu m u (fun a b => U a b + V a b) σ τ l = bu m u U σ τ l + bu m u V σ τ l := by simp [bu, add_mul, sum_add_distrib]
lemma bu_sum {ι : Type*} (s : Finset ι) (U : ι → ℕ → ℕ → ℝ) (σ τ l) : bu m u (fun a b => ∑ k ∈ s, U k a b) σ τ l = ∑ k ∈ s, bu m u (U k) σ τ l := by
  induction s using Finset.cons_induction with
  --> ⊢ bu m u (fun a b => ∑ k ∈ ∅, U k a b) σ τ l = ∑ k ∈ ∅, bu m u (U k) σ τ l
  | empty => simp [bu]
  --> a : ι;  h✝ : a ∉ s;  ih : bu m u (fun a b => ∑ k ∈ s, U k a b) σ τ l = ∑ k ∈ s, bu m u (U k) σ τ l
  --> ⊢ bu m u (fun a_1 b => ∑ k ∈ cons a s h✝, U k a_1 b) σ τ l = ∑ k ∈ cons a s h✝, bu m u (U k) σ τ l
  | cons a s _ ih => simp only [sum_cons, bu_add, ih]
lemma bu_mul (c : ℝ) (U : ℕ → ℕ → ℝ) (σ τ l) : bu m u (fun a b => c * U a b) σ τ l = c * bu m u U σ τ l := by simp [bu, mul_sum, mul_assoc]
lemma bu_one (x t : ℕ → ℝ) (σ τ l) : bu m u (fun a b => x a * t b) σ τ l = AA m τ t (AA m σ x u) l := by
  rw [bu, sum_comm]; simp [AA_ap, dt, pv, mul_sum]; congr! 2; /-> a✝¹ : x✝¹ ∈ range m;  a✝ : x✝ ∈ range m  ⊢ x x✝ * t x✝¹ * u ((6 + x✝, σ) :: (6 + x✝¹, τ) :: l) = t x✝¹ * (x x✝ * u ((6 + x✝, σ) :: (6 + x✝¹, τ) :: l)) -/ ring
lemma AA_AA (x t σ τ l) : AA m τ t (AA m σ x u) l = -AA m σ x (AA m τ t u) l := by
  rw [← bu_one, ← bu_one, bu, sum_comm]; simp only [bu, ← sum_neg_distrib]; congr! 2; rw [u.swap]; /-> a✝¹ : x✝¹ ∈ range m;  a✝ : x✝ ∈ range m  ⊢ x x✝ * t x✝¹ * -u ((6 + x✝¹, τ) :: (6 + x✝, σ) :: l) = -(t x✝¹ * x x✝ * u ((6 + x✝¹, τ) :: (6 + x✝, σ) :: l)) -/ ring
def Gad (m : ℕ) (U X : ℕ → ℕ → ℝ) (c d : ℝ) : Prop := ∃ (ι : Type) (s : Finset ι) (x t t' : ι → ℕ → ℝ),
  (∀ a < m, ∀ b < m, U a b = ∑ k ∈ s, (x k a * t k b + t' k a * x k b)) ∧ (∀ v, qf m X v = ∑ k ∈ s, dt m (x k) v ^ 2) ∧
  ∑ k ∈ s, (dt m (t k) (t k) + dt m (t' k) (t' k)) ≤ c ∧ ∑ k ∈ s, dt m (t k - t' k) (t k - t' k) ≤ d
lemma Gad.bound {U X c d} (h : Gad m U X c d) (hN : 6 + m ≤ N) {F} (hF : HW F) (σ τ) (v : FV) :
    0 ≤ 2 * ls N 10 (fun l => F l * (bu m u U σ τ l * v l)) + ls N 11 (fun l => F l * qf m X (pv u σ l)) +
      (if σ = τ then 0 else 1) * ls N 11 (fun l => F l * qf m X (pv u τ l)) + (if σ = τ then d else c) * ls N 10 fun l => F l * (v l * v l) := by
  obtain ⟨ι, s, x, t, t', e, hX, hc, hd⟩ := h
  --> ι : Type;  s : Finset ι;  x t t' : ι → ℕ → ℝ
  --> e : ∀ a < m, ∀ b < m, U a b = ∑ k ∈ s, (x k a * t k b + t' k a * x k b)
  --> hX : ∀ (v : ℕ → ℝ), qf m X v = ∑ k ∈ s, dt m (x k) v ^ 2
  --> hc : ∑ k ∈ s, (dt m (t k) (t k) + dt m (t' k) (t' k)) ≤ c
  --> hd : ∑ k ∈ s, dt m (t k - t' k) (t k - t' k) ≤ d
  have : bu m u U = bu m u fun a b => ∑ k ∈ s, (x k a * t k b + t' k a * x k b) := by
    ext; /-> x✝ : LS  ⊢ bu m u U x✝² x✝¹ x✝ = bu m u (fun a b => ∑ k ∈ s, (x k a * t k b + t' k a * x k b)) x✝² x✝¹ x✝ -/ exact sum_congr rfl fun a ha => sum_congr rfl fun b hb => by rw [e a (mem_range.1 ha) b (mem_range.1 hb)]
  have p : 0 ≤ ls N 10 fun l => F l * (v l * v l) := ls_nonneg fun l => mul_nonneg (hF.2.2 l) (mul_self_nonneg _)
  simp only [this, bu_sum, bu_add, bu_one, hX, ← AA_ap, AA_AA (t' _), sum_mul, mul_sum, ls_sum]
  --> ⊢ 0 ≤ (((∑ i ∈ s, 2 * ls N 10 fun l => F l * (((AA m τ (t i) (AA m σ (x i) u)) l + -(AA m σ (t' i) (AA m τ (x i) u)) l) * v l)) + ∑ i ∈ s, ls N 11 fun l => F l * (AA m σ (x i) u) l ^ 2) + ∑ i ∈ s, (if σ = τ then 0 else 1) * ls N 11 fun l => F l * (AA m τ (x i) u) l ^ 2) + …
  split_ifs with z
  --> z : σ = τ
  --> ⊢ 0 ≤ (… + ∑ x_1 ∈ s, 0 * ls N 11 fun l => F l * (AA m τ (x x_1) u) l ^ 2) + d * ls N 10 fun l => F l * (v l * v l)
  · subst z; grw [← hd]; simp only [zero_mul, sum_const_zero, add_zero, sum_mul, ← sum_add_distrib]
    --> ⊢ 0 ≤ ∑ x_1 ∈ s, (((2 * ls N 10 fun l => F l * (((AA m σ (t x_1) (AA m σ (x x_1) u)) l + -(AA m σ (t' x_1) (AA m σ (x x_1) u)) l) * v l)) + ls N 11 fun l => F l * (AA m σ (x x_1) u) l ^ 2) + dt m (t x_1 - t' x_1) (t x_1 - t' x_1) * ls N 10 fun l => F l * (v l * v l))
    refine sum_nonneg fun k _ => ?_
    --> k : ι;  x✝ : k ∈ s
    --> ⊢ 0 ≤ ((2 * ls N 10 fun l => F l * (((AA m σ (t k) (AA m σ (x k) u)) l + -(AA m σ (t' k) (AA m σ (x k) u)) l) * v l)) + ls N 11 fun l => F l * (AA m σ (x k) u) l ^ 2) + dt m (t k - t' k) (t k - t' k) * ls N 10 fun l => F l * (v l * v l)
    have := hF.pair (n := 9) hN σ (t k - t' k) (AA m σ (x k) u) v
    --> this : 0 ≤ ((2 * ls N (9 + 1) fun l => F l * ((AA m σ (t k - t' k) (AA m σ (x k) u)) l * v l)) + ls N (9 + 2) fun l => F l * (AA m σ (x k) u) l ^ 2) + dt m (t k - t' k) (t k - t' k) * ls N (9 + 1) fun l => F l * (v l * v l)
    simpa only [AA_ap σ (_ - _), AA_ap σ (t k), AA_ap σ (t' k), dt, Pi.sub_apply, sub_mul, sum_sub_distrib, ← sub_eq_add_neg] using this
  --> z : ¬σ = τ
  --> ⊢ 0 ≤ (… + ∑ x_1 ∈ s, 1 * ls N 11 fun l => F l * (AA m τ (x x_1) u) l ^ 2) + c * ls N 10 fun l => F l * (v l * v l)
  · grw [← hc]; simp only [one_mul, sum_mul, ← sum_add_distrib]
    --> ⊢ 0 ≤ ∑ x_1 ∈ s, ((((2 * ls N 10 fun l => F l * (((AA m τ (t x_1) (AA m σ (x x_1) u)) l + -(AA m σ (t' x_1) (AA m τ (x x_1) u)) l) * v l)) + ls N 11 fun l => F l * (AA m σ (x x_1) u) l ^ 2) + …) + (dt m (t x_1) (t x_1) + dt m (t' x_1) (t' x_1)) * ls N 10 fun l => F l * (v l * v l))
    refine sum_nonneg fun k _ => ?_
    --> k : ι;  x✝ : k ∈ s
    --> ⊢ 0 ≤ (((2 * ls N 10 fun l => F l * (((AA m τ (t k) (AA m σ (x k) u)) l + -(AA m σ (t' k) (AA m τ (x k) u)) l) * v l)) + ls N 11 fun l => F l * (AA m σ (x k) u) l ^ 2) + ls N 11 fun l => F l * (AA m τ (x k) u) l ^ 2) + (dt m (t k) (t k) + dt m (t' k) (t' k)) * ls N 10 fun l => F l * (v l * v l)
    have a := hF.pair (n := 9) hN τ (t k) (AA m σ (x k) u) v
    --> a : 0 ≤ ((2 * ls N (9 + 1) fun l => F l * ((AA m τ (t k) (AA m σ (x k) u)) l * v l)) + ls N (9 + 2) fun l => F l * (AA m σ (x k) u) l ^ 2) + dt m (t k) (t k) * ls N (9 + 1) fun l => F l * (v l * v l)
    have b := hF.pair (n := 9) hN σ (t' k) (AA m τ (x k) u) (-v)
    --> b : 0 ≤ ((2 * ls N (9 + 1) fun l => F l * ((AA m σ (t' k) (AA m τ (x k) u)) l * (-v) l)) + ls N (9 + 2) fun l => F l * (AA m τ (x k) u) l ^ 2) + dt m (t' k) (t' k) * ls N (9 + 1) fun l => F l * ((-v) l * (-v) l)
    simp only [FV.neg_ap, add_mul, mul_add, neg_mul, mul_neg, neg_neg, ls_add, ls_neg] at b ⊢; linarith
def PT (N m : ℕ) (u : FV) (i j : ℕ) (U : ℕ → ℕ → ℝ) : ℝ := ∑ σ, ∑ τ, ls N 10 fun l => bu m u U σ τ l * u ((i, σ) :: (j, τ) :: l)
lemma HW.hb {F} (h : HW F) {i} (hi : i < 6) (σ) : HW fun l => hb (i, σ) l * F l :=
  ⟨fun l a b r => by simp only [Pf.hb, nb_symm _ l a b r, h.1 l a b r], fun a τ l => by simp [Pf.hb, nb, h.2.1, show i ≠ 6 + a by omega], fun l => by have := h.2.2 l; /-> this : 0 ≤ F l  ⊢ 0 ≤ (fun l => ↑(Pf.hb (i, σ) l) * F l) l -/ positivity⟩
lemma lb_D (hN : 6 + m ≤ N) {i j} (hi : i < 6) (hj : j < 6) (hij : i ≠ j) {U X c d} (h : Gad m U X c d) {y : ℕ → ℝ} (hy : ∀ o, 0 < y o) :
    LB N u (2 * PT N m u i j U) (fun o x => (min 3 (hl o i * hl o j) : ℕ) * y o * qf m X x) fun o => (c + d) * (nn o i j * (1 / y (o - 3 ^ i - 3 ^ j))) := by
  have P : 0 ≤ c ∧ 0 ≤ d ∧ ∀ v, 0 ≤ qf m X v := by
    obtain ⟨ι, s, x, t, t', e, hX, hc, hd⟩ := h
    --> ι : Type;  s : Finset ι;  x t t' : ι → ℕ → ℝ
    --> e : ∀ a < m, ∀ b < m, U a b = ∑ k ∈ s, (x k a * t k b + t' k a * x k b)
    --> hX : ∀ (v : ℕ → ℝ), qf m X v = ∑ k ∈ s, dt m (x k) v ^ 2
    --> hc : ∑ k ∈ s, (dt m (t k) (t k) + dt m (t' k) (t' k)) ≤ c
    --> hd : ∑ k ∈ s, dt m (t k - t' k) (t k - t' k) ≤ d
    exact ⟨(sum_nonneg fun _ _ => add_nonneg (dt_nonneg _ _) (dt_nonneg _ _)).trans hc, (sum_nonneg fun _ _ => dt_nonneg _ _).trans hd, fun v => by rw [hX]; /-> v : ℕ → ℝ  ⊢ 0 ≤ ∑ k ∈ s, dt m (x k) v ^ 2 -/ positivity⟩
  have B (σ τ : Bool) := h.bound (u := u) hN (((hw_code fun o => (hy o).le).hb hj τ).hb hi σ) σ τ (Dc (fun o => 1 / y o) (an (j, τ) (an (i, σ) u)))
  have e (σ τ : Bool) (l) (z : ℝ) : hb (i, σ) l * (hb (j, τ) l * y (code l)) * (z * Dc (fun o => 1 / y o) (an (j, τ) (an (i, σ) u)) l) = z * u ((i, σ) :: (j, τ) :: l) := by
    by_cases k : u ((i, σ) :: (j, τ) :: l) = 0
    --> k : u ((i, σ) :: (j, τ) :: l) = 0
    · simp [an_ap, k]
    --> k : ¬u ((i, σ) :: (j, τ) :: l) = 0
    · have := hy (code l); simp [an_ap, hb, u.nz2 k]; /-> this : 0 < y (code l)  ⊢ y (code l) * (z * ((y (code l))⁻¹ * u ((i, σ) :: (j, τ) :: l))) = z * u ((i, σ) :: (j, τ) :: l) -/ field_simp
  simp only [e] at B
  --> B : ∀ (σ τ : Bool), 0 ≤ (((2 * ls N 10 fun l => bu m u U σ τ l * u ((i, σ) :: (j, τ) :: l)) + ls N 11 fun l => ↑(hb (i, σ) l) * (↑(hb (j, τ) l) * y (code l)) * qf m X (pv u σ l)) + (if σ = τ then 0 else 1) * ls N 11 fun l => ↑(hb (i, σ) l) * (↑(hb (j, τ) l) * y (code l)) * qf m X (pv u τ l)) + (if σ = τ then d else c) * ls N 10 fun l => (Dc (fun o => 1 / y o) ((an (j, τ)) ((an (i, σ)) u))) l * u ((i, σ) :: (j, τ) :: l)
  have n (b) := nw_an2 (N := N) (n := 10) (by omega) hi hj b (fun h => absurd h hij) (fun o => (one_div_pos.2 (hy o)).le) u
  --> n : ∀ (b : Bool), ∑ σ, nw N 10 (fun o => 1 / y o) ((an (j, b ^^ σ)) ((an (i, σ)) u)) ≤ nw N (10 + 2) (fun o => ↑(nn o i j) * (1 / y (o - 3 ^ i - 3 ^ j))) u
  have n1 := mul_le_mul_of_nonneg_left (n true) P.1
  --> n1 : c * ∑ σ, nw N 10 (fun o => 1 / y o) ((an (j, true ^^ σ)) ((an (i, σ)) u)) ≤ c * nw N (10 + 2) (fun o => ↑(nn o i j) * (1 / y (o - 3 ^ i - 3 ^ j))) u
  have n2 := mul_le_mul_of_nonneg_left (n false) P.2.1
  --> n2 : d * ∑ σ, nw N 10 (fun o => 1 / y o) ((an (j, false ^^ σ)) ((an (i, σ)) u)) ≤ d * nw N (10 + 2) (fun o => ↑(nn o i j) * (1 / y (o - 3 ^ i - 3 ^ j))) u
  have M (σ : Bool) : (fun f : Bool → Bool → ℝ => f σ σ + f true false + f false true) (fun s t => ls N 11 fun l => hb (i, s) l * (hb (j, t) l * y (code l)) * qf m X (pv u σ l)) ≤
      ls N 11 fun l => (min 3 (hl (code l) i * hl (code l) j) : ℕ) * y (code l) * qf m X (pv u σ l) := by
    simp only [← ls_add, ← mul_assoc, ← add_mul]
    --> ⊢ (ls N 11 fun l => (↑(hb (i, σ) l) * ↑(hb (j, σ) l) + ↑(hb (i, true) l) * ↑(hb (j, false) l) + ↑(hb (i, false) l) * ↑(hb (j, true) l)) * y (code l) * qf m X (pv u σ l)) ≤ …
    refine ls_mono fun l => ?_
    --> l : LS
    --> ⊢ (↑(hb (i, σ) l) * ↑(hb (j, σ) l) + ↑(hb (i, true) l) * ↑(hb (j, false) l) + ↑(hb (i, false) l) * ↑(hb (j, true) l)) * y (code l) * qf m X (pv u σ l) ≤ ↑(min 3 (hl (code l) i * hl (code l) j)) * y (code l) * qf m X (pv u σ l)
    by_cases k : l.Nodup
    swap; · simp [pv_dup k]
    --> k : List.Nodup l
    refine mul_le_mul_of_nonneg_right (mul_le_mul_of_nonneg_right ?_ (hy _).le) (P.2.2 _)
    --> ⊢ ↑(hb (i, σ) l) * ↑(hb (j, σ) l) + ↑(hb (i, true) l) * ↑(hb (j, false) l) + ↑(hb (i, false) l) * ↑(hb (j, true) l) ≤ ↑(min 3 (hl (code l) i * hl (code l) j))
    norm_cast; simp only [hl_code k hi, hl_code k hj, hb, nb]; /-> ⊢ (1 - if (i, σ) ∈ l then 1 else 0) * (1 - if (j, σ) ∈ l then 1 else 0) + (1 - if (i, true) ∈ l then 1 else 0) * (1 - if (j, false) ∈ l then 1 else 0) + (1 - if (i, false) ∈ l then 1 else 0) * (1 - if (j, true) ∈ l then 1 else 0) ≤ min 3 (((1 - if (i, true) ∈ l then 1 else 0) + (1 - if (i, false) ∈ l then 1 else 0)) * ((1 - if (j, true) ∈ l then 1 else 0) + (1 - if (j, false) ∈ l then 1 else 0))) -/ cases σ <;> split_ifs <;> simp
  rw [LB, nw_mul, Bq, PT]
  --> ⊢ 0 ≤ ((2 * ∑ σ, ∑ τ, ls N 10 fun l => bu m u U σ τ l * u ((i, σ) :: (j, τ) :: l)) + ∑ σ, ls N 11 fun l => ↑(min 3 (hl (code l) i * hl (code l) j)) * y (code l) * qf m X (pv u σ l)) + (c + d) * nw N 12 (fun o => ↑(nn o i j) * (1 / y (o - 3 ^ i - 3 ^ j))) u
  generalize nw N 12 _ u = z at n1 n2 ⊢
  --> z : ℝ;  n1 : c * ∑ σ, nw N 10 (fun o => 1 / y o) ((an (j, true ^^ σ)) ((an (i, σ)) u)) ≤ c * z
  --> n2 : d * ∑ σ, nw N 10 (fun o => 1 / y o) ((an (j, false ^^ σ)) ((an (i, σ)) u)) ≤ d * z
  --> ⊢ 0 ≤ … + (c + d) * z
  have := B true true; have := B true false; have := B false true; have := B false false; have := M true; have := M false
  --> this✝ : ((fun f => f true true + f true false + f false true) fun s t => ls N 11 fun l => ↑(hb (i, s) l) * (↑(hb (j, t) l) * y (code l)) * qf m X (pv u true l)) ≤ ls N 11 fun l => ↑(min 3 (hl (code l) i * hl (code l) j)) * y (code l) * qf m X (pv u true l)
  --> this : ((fun f => f false false + f true false + f false true) fun s t => ls N 11 fun l => ↑(hb (i, s) l) * (↑(hb (j, t) l) * y (code l)) * qf m X (pv u false l)) ≤ ls N 11 fun l => ↑(min 3 (hl (code l) i * hl (code l) j)) * y (code l) * qf m X (pv u false l)
  clear B M n e
  simp only [Fintype.sum_bool, nw, Dc_ap, an_ap, mul_assoc, Bool.true_xor, Bool.false_xor, Bool.not_true, Bool.not_false, if_true, if_false, reduceCtorEq] at *
  --> n1 : c * ((ls N 10 fun l => 1 / y (code l) * (u ((i, true) :: (j, false) :: l) * u ((i, true) :: (j, false) :: l))) + ls N 10 fun l => 1 / y (code l) * (u ((i, false) :: (j, true) :: l) * u ((i, false) :: (j, true) :: l))) ≤ c * z
  --> n2 : d * ((ls N 10 fun l => 1 / y (code l) * (u ((i, true) :: (j, true) :: l) * u ((i, true) :: (j, true) :: l))) + ls N 10 fun l => 1 / y (code l) * (u ((i, false) :: (j, false) :: l) * u ((i, false) :: (j, false) :: l))) ≤ d * z
  --> this✝⁴ : 0 ≤ (((2 * ls N 10 fun l => bu m u U true true l * u ((i, true) :: (j, true) :: l)) + ls N 11 fun l => ↑(hb (i, true) l) * (↑(hb (j, true) l) * (y (code l) * qf m X (pv u true l)))) + 0 * ls N 11 fun l => ↑(hb (i, true) l) * (↑(hb (j, true) l) * (y (code l) * qf m X (pv u true l)))) + d * ls N 10 fun l => 1 / y (code l) * (u ((i, true) :: (j, true) :: l) * u ((i, true) :: (j, true) :: l))
  --> this✝³ : 0 ≤ (((2 * ls N 10 fun l => bu m u U true false l * u ((i, true) :: (j, false) :: l)) + ls N 11 fun l => ↑(hb (i, true) l) * (↑(hb (j, false) l) * (y (code l) * qf m X (pv u true l)))) + 1 * ls N 11 fun l => ↑(hb (i, true) l) * (↑(hb (j, false) l) * (y (code l) * qf m X (pv u false l)))) + c * ls N 10 fun l => 1 / y (code l) * (u ((i, true) :: (j, false) :: l) * u ((i, true) :: (j, false) :: l))
  --> this✝² : 0 ≤ (((2 * ls N 10 fun l => bu m u U false true l * u ((i, false) :: (j, true) :: l)) + ls N 11 fun l => ↑(hb (i, false) l) * (↑(hb (j, true) l) * (y (code l) * qf m X (pv u false l)))) + 1 * ls N 11 fun l => ↑(hb (i, false) l) * (↑(hb (j, true) l) * (y (code l) * qf m X (pv u true l)))) + c * ls N 10 fun l => 1 / y (code l) * (u ((i, false) :: (j, true) :: l) * u ((i, false) :: (j, true) :: l))
  --> this✝¹ : 0 ≤ (((2 * ls N 10 fun l => bu m u U false false l * u ((i, false) :: (j, false) :: l)) + ls N 11 fun l => ↑(hb (i, false) l) * (↑(hb (j, false) l) * (y (code l) * qf m X (pv u false l)))) + 0 * ls N 11 fun l => ↑(hb (i, false) l) * (↑(hb (j, false) l) * (y (code l) * qf m X (pv u false l)))) + d * ls N 10 fun l => 1 / y (code l) * (u ((i, false) :: (j, false) :: l) * u ((i, false) :: (j, false) :: l))
  --> this✝ : (((ls N 11 fun l => ↑(hb (i, true) l) * (↑(hb (j, true) l) * (y (code l) * qf m X (pv u true l)))) + ls N 11 fun l => ↑(hb (i, true) l) * (↑(hb (j, false) l) * (y (code l) * qf m X (pv u true l)))) + ls N 11 fun l => ↑(hb (i, false) l) * (↑(hb (j, true) l) * (y (code l) * qf m X (pv u true l)))) ≤ ls N 11 fun l => … * (y (code l) * qf m X (pv u true l))
  --> this : (((ls N 11 fun l => ↑(hb (i, false) l) * (↑(hb (j, false) l) * (y (code l) * qf m X (pv u false l)))) + ls N 11 fun l => ↑(hb (i, true) l) * (↑(hb (j, false) l) * (y (code l) * qf m X (pv u false l)))) + ls N 11 fun l => ↑(hb (i, false) l) * (↑(hb (j, true) l) * (y (code l) * qf m X (pv u false l)))) ≤ ls N 11 fun l => … * (y (code l) * qf m X (pv u false l))
  --> ⊢ (long)
  linarith

def Pi2 (u : FV) (i : ℕ) (σ : Bool) : FV := an (i, !σ) (an (i, σ) u)
def IT (N m : ℕ) (u : FV) (i : ℕ) (U L v : ℕ → ℕ → ℝ) (χ : ℕ → ℝ) : ℝ := ∑ σ, ls N 10 (fun l => χ (code l) * (bu m u U σ (!σ) l * Pi2 u i σ l)) +
  ∑ k ∈ range 6, 2 * ∑ σ, ls N 11 fun l => χ (code l) * ((AA m σ (L k) u l - CC m (!σ) (v k) (Pi2 u i σ) l) * Pi2 (cr (k, !σ) u) i σ l)
lemma lb_I0 (hN : 6 + m ≤ N) {i} (hi : i < 6) {U L v X c d} {p : ℕ → ℝ} (h : Gad m (fun a b => U a b + ∑ k ∈ range 6, p k * (L k a * v k b + v k a * L k b)) X c d)
    (hp : ∀ k, 0 < p k) {y : ℝ} (hy : 0 < y) {χ : ℕ → ℝ} (hχ : ∀ o, 0 ≤ χ o) :
    LB N u (IT N m u i U L v χ) (fun o x => χ o * (y * qf m X x + ∑ k ∈ range 6, p k * dt m (L k) x ^ 2))
      fun o => (c / 2 / y + ∑ k ∈ range 6, p k * dt m (v k) (v k)) * (nn o i i * χ (o - 3 ^ i - 3 ^ i)) + ∑ k ∈ range 6, 1 / p k * (hl o k * (gu (o + 3 ^ k - 3 ^ i) i * χ (o + 3 ^ k - 3 ^ i - 3 ^ i))) := by
  have h6 : 6 ≤ N := by omega
  have H := hw_code hχ
  --> H : HW fun l => χ (code l)
  have n : ∑ σ, nw N 10 χ (Pi2 u i σ) ≤ nw N 12 (fun o => nn o i i * χ (o - 3 ^ i - 3 ^ i)) u := by simpa only [Bool.true_xor, Pi2] using nw_an2 (n := 10) h6 hi hi true (fun _ => rfl) hχ u
  have P : 0 ≤ c := by
    obtain ⟨ι, s, x, t, t', e, hX, hc, hd⟩ := h
    --> ι : Type;  s : Finset ι;  x t t' : ι → ℕ → ℝ
    --> e : ∀ a < m, ∀ b < m, (fun a b => U a b + ∑ k ∈ range 6, p k * (L k a * v k b + v k a * L k b)) a b = ∑ k ∈ s, (x k a * t k b + t' k a * x k b)
    --> hX : ∀ (v : ℕ → ℝ), qf m X v = ∑ k ∈ s, dt m (x k) v ^ 2
    --> hc : ∑ k ∈ s, (dt m (t k) (t k) + dt m (t' k) (t' k)) ≤ c
    --> hd : ∑ k ∈ s, dt m (t k - t' k) (t k - t' k) ≤ d
    exact (sum_nonneg fun _ _ => add_nonneg (dt_nonneg _ _) (dt_nonneg _ _)).trans hc
  let T (U) := ∑ σ, ls N 10 (fun l => χ (code l) * (bu m u U σ (!σ) l * Pi2 u i σ l))
  have A (U) (h : Gad m U X c d) : LB N u (T U) (fun o x => y * (χ o * qf m X x)) fun o => c / 2 / y * (nn o i i * χ (o - 3 ^ i - 3 ^ i)) := by
    rw [LB, nw_mul]; grw [← n]
    --> ⊢ 0 ≤ (T U + Bq N u fun o x => y * (χ o * qf m X x)) + c / 2 / y * ∑ σ, nw N 10 χ (Pi2 u i σ)
    refine (mul_nonneg (half_pos hy).le (sum_nonneg (s := univ) fun σ _ => h.bound (u := u) hN H σ (!σ) (y⁻¹ • Pi2 u i σ))).trans (le_of_eq ?_)
    --> ⊢ y / 2 * ∑ i_1, ((((2 * ls N 10 fun l => χ (code l) * (bu m u U i_1 (!i_1) l * (y⁻¹ • Pi2 u i i_1) l)) + ls N 11 fun l => χ (code l) * qf m X (pv u i_1 l)) + (if i_1 = !i_1 then 0 else 1) * ls N 11 fun l => χ (code l) * qf m X (pv u (!i_1) l)) + (if i_1 = !i_1 then d else c) * ls N 10 fun l => χ (code l) * ((y⁻¹ • Pi2 u i i_1) l * (y⁻¹ • Pi2 u i i_1) l)) = …
    simp only [FV.smul_ap, mul_assoc, mul_left_comm (χ _) y⁻¹, mul_left_comm (bu ..) y⁻¹, mul_left_comm (Pi2 u i _ _) y⁻¹, ls_mul, T, Bq, nw]
    simp only [Fintype.sum_bool, Bool.not_true, Bool.not_false, reduceCtorEq, if_false]
    field_simp; ring
  have B (k) (hk : k < 6) : LB N u (2 * ∑ σ, ls N 11 (fun l => χ (code l) * ((AA m σ (L k) u l - CC m (!σ) (v k) (Pi2 u i σ) l) * Pi2 (cr (k, !σ) u) i σ l)) - T fun a b => p k * (L k a * v k b + v k a * L k b))
      (fun o x => p k * (χ o * dt m (L k) x ^ 2)) fun o => p k * dt m (v k) (v k) * (nn o i i * χ (o - 3 ^ i - 3 ^ i)) + 1 / p k * (hl o k * (gu (o + 3 ^ k - 3 ^ i) i * χ (o + 3 ^ k - 3 ^ i - 3 ^ i))) := by
    have := hp k; have := dt_nonneg m (v k)
    --> this✝ : 0 < p k;  this : 0 ≤ dt m (v k) (v k)
    rw [LB, nw_add, nw_mul, nw_mul, ← nw_cr h6 hk fun o => gu (o - 3 ^ i) i * χ (o - 3 ^ i - 3 ^ i)]
    --> ⊢ 0 ≤ (… + Bq N u fun o x => p k * (χ o * dt m (L k) x ^ 2)) + (p k * dt m (v k) (v k) * nw N 12 (fun o => ↑(nn o i i) * χ (o - 3 ^ i - 3 ^ i)) u + 1 / p k * ∑ σ, nw N (12 + 1) (fun o => gu (o - 3 ^ i) i * χ (o - 3 ^ i - 3 ^ i)) ((cr (k, σ)) u))
    grw [← n, ← sum_le_sum fun σ _ => (nw_an_le' (n := 11) h6 hi σ hχ _).trans (nw_an_le h6 hi (!σ) (fun o => mul_nonneg (gu_nn o i) (hχ (o - 3 ^ i))) (cr (k, σ) u))]
    --> ⊢ 0 ≤ … + (p k * dt m (v k) (v k) * ∑ σ, nw N 10 χ (Pi2 u i σ) + 1 / p k * ∑ i_1, nw N 11 χ ((an (i, i_1)) ((an (i, !i_1)) ((cr (k, i_1)) u))))
    have c (σ : Bool) := mul_le_mul_of_nonneg_left (H.CC_le (n := 9) hN (!σ) (v k) (Pi2 u i σ)) (hp k).le
    --> h : Gad m (fun a b => U a b + ∑ k ∈ range 6, p k * (L k a * v k b + v k a * L k b)) X c✝ d
    --> P : 0 ≤ c✝
    --> A : ∀ (U : ℕ → ℕ → ℝ), Gad m U X c✝ d → LB N u (T U) (fun o x => y * (χ o * qf m X x)) fun o => c✝ / 2 / y * …
    --> c : ∀ (σ : Bool), (p k * ls N (9 + 2) fun l => χ (code l) * ((CC m (!σ) (v k) (Pi2 u i σ)) l * (CC m (!σ) (v k) (Pi2 u i σ)) l)) ≤ p k * (dt m (v k) (v k) * ls N (9 + 1) fun l => χ (code l) * ((Pi2 u i σ) l * (Pi2 u i σ) l))
    have a (A C Z : FV) : 0 ≤ 2 * ls N 11 (fun l => χ (code l) * ((A l - C l) * Z l)) + p k * (ls N 11 (fun l => χ (code l) * A l ^ 2) - 2 * ls N 11 (fun l => χ (code l) * (A l * C l)) + nw N 11 χ C) + 1 / p k * nw N 11 χ Z := by
      simp only [nw, ← ls_mul, ← ls_sub, ← ls_add]
      --> ⊢ 0 ≤ ls N 11 fun l => 2 * (χ (code l) * ((A l - C l) * Z l)) + p k * (χ (code l) * A l ^ 2 - 2 * (χ (code l) * (A l * C l)) + χ (code l) * (C l * C l)) + 1 / p k * (χ (code l) * (Z l * Z l))
      exact ls_nonneg fun l => (mul_nonneg (hχ (code l)) (amgm (hp k) (A l - C l) (Z l))).trans (le_of_eq (by ring))
    have b (σ : Bool) := a (AA m σ (L k) u) (CC m (!σ) (v k) (Pi2 u i σ)) (Pi2 (cr (k, !σ) u) i σ)
    --> b : ∀ (σ : Bool), 0 ≤ (2 * ls N 11 fun l => χ (code l) * (((AA m σ (L k) u) l - (CC m (!σ) (v k) (Pi2 u i σ)) l) * (Pi2 ((cr (k, !σ)) u) i σ) l)) + p k * (((ls N 11 fun l => χ (code l) * (AA m σ (L k) u) l ^ 2) - 2 * ls N 11 fun l => χ (code l) * ((AA m σ (L k) u) l * (CC m (!σ) (v k) (Pi2 u i σ)) l)) + nw N 11 χ (CC m (!σ) (v k) (Pi2 u i σ))) + 1 / p k * nw N 11 χ (Pi2 ((cr (k, !σ)) u) i σ)
    have b1 := b true; have b2 := b false; have c1 := c true; have c2 := c false
    --> b1 : 0 ≤ (2 * ls N 11 fun l => χ (code l) * (((AA m true (L k) u) l - (CC m (!true) (v k) (Pi2 u i true)) l) * (Pi2 ((cr (k, !true)) u) i true) l)) + p k * (((ls N 11 fun l => χ (code l) * (AA m true (L k) u) l ^ 2) - 2 * ls N 11 fun l => χ (code l) * ((AA m true (L k) u) l * (CC m (!true) (v k) (Pi2 u i true)) l)) + nw N 11 χ (CC m (!true) (v k) (Pi2 u i true))) + 1 / p k * nw N 11 χ (Pi2 ((cr (k, !true)) u) i true)
    --> c1 : (p k * ls N (9 + 2) fun l => χ (code l) * ((CC m (!true) (v k) (Pi2 u i true)) l * (CC m (!true) (v k) (Pi2 u i true)) l)) ≤ p k * (dt m (v k) (v k) * ls N (9 + 1) fun l => χ (code l) * ((Pi2 u i true) l * (Pi2 u i true) l))
    --> c2 : (p k * ls N (9 + 2) fun l => χ (code l) * ((CC m (!false) (v k) (Pi2 u i false)) l * (CC m (!false) (v k) (Pi2 u i false)) l)) ≤ p k * (dt m (v k) (v k) * ls N (9 + 1) fun l => χ (code l) * ((Pi2 u i false) l * (Pi2 u i false) l))
    rw [H.adj hN] at b1 b2
    --> b1 : 0 ≤ … + p k * ((… - 2 * ls N 10 fun l => χ (code l) * ((AA m (!true) (v k) (AA m true (L k) u)) l * (Pi2 u i true) l)) + …) + …
    simp only [T, Bq, bu_mul, bu_add, bu_one, AA_AA (v k), ← AA_ap, mul_assoc, mul_left_comm (χ _) (p k), ls_mul]
    --> ⊢ 0 ≤ ((… - ∑ x, p k * ls N 10 fun l => χ (code l) * (((AA m (!x) (v k) (AA m x (L k) u)) l + -(AA m x (v k) (AA m (!x) (L k) u)) l) * (Pi2 u i x) l)) + ∑ x, p k * ls N 11 fun l => χ (code l) * (AA m x (L k) u) l ^ 2) + (p k * (dt m (v k) (v k) * ∑ σ, nw N 10 χ (Pi2 u i σ)) + …)
    simp only [Fintype.sum_bool, Bool.not_true, Bool.not_false, nw, Pi2, an_an (i, true) (i, false) u, FV.neg_ap, add_mul, mul_add, neg_mul, mul_neg, neg_neg, ls_add, ls_neg] at b1 b2 c1 c2 ⊢
    --> c1 : (p k * ls N (9 + 2) fun l => χ (code l) * ((CC m false (v k) ((an (i, false)) ((an (i, true)) u))) l * (CC m false (v k) ((an (i, false)) ((an (i, true)) u))) l)) ≤ p k * (dt m (v k) (v k) * ls N (9 + 1) fun l => χ (code l) * (((an (i, false)) ((an (i, true)) u)) l * ((an (i, false)) ((an (i, true)) u)) l))
    --> c2 : (p k * ls N (9 + 2) fun l => χ (code l) * ((CC m true (v k) (-(an (i, false)) ((an (i, true)) u))) l * (CC m true (v k) (-(an (i, false)) ((an (i, true)) u))) l)) ≤ p k * (dt m (v k) (v k) * ls N (9 + 1) fun l => χ (code l) * (((an (i, false)) ((an (i, true)) u)) l * ((an (i, false)) ((an (i, true)) u)) l))
    --> ⊢ (long)
    linarith
  refine ((A _ h).add (LB.sumr 6 B)).mono (le_of_eq ?_) (fun o x => by simp [mul_add, mul_sum, mul_left_comm]) fun o _ => by simp only [sum_add_distrib, add_mul, sum_mul]; /-> o : ℕ;  x✝ : o < 729  ⊢ (long) -/ linarith
  --> ⊢ (T fun a b => U a b + ∑ k ∈ range 6, p k * (L k a * v k b + v k a * L k b)) + ∑ i_1 ∈ range 6, ((2 * ∑ σ, ls N 11 fun l => χ (code l) * (((AA m σ (L i_1) u) l - (CC m (!σ) (v i_1) (Pi2 u i σ)) l) * (Pi2 ((cr (i_1, !σ)) u) i σ) l)) - T fun a b => p i_1 * (L i_1 a * v i_1 b + v i_1 a * L i_1 b)) = IT N m u i U L v χ
  simp only [T, IT, sum_sub_distrib, bu_add U, bu_sum, add_mul, mul_add (χ _), sum_mul, mul_sum _ _ (χ _), ls_add, ls_sum, sum_add_distrib]
  rw [sum_comm (s := univ)]; ring
lemma Pi2_nz {i σ l} (hi : i < 6) (h : Pi2 u i σ l ≠ 0) : code l < 729 ∧ oc (code l) i = 0 := by
  obtain ⟨d, a, b⟩ := u.nz2 h
  --> d : List.Nodup l;  a : nb (i, σ) l = 0;  b : nb (i, !σ) l = 0
  refine ⟨(code_spec d).1, ?_⟩
  --> ⊢ oc (code l) i = 0
  rw [oc_code d hi]; /-> ⊢ nb (i, true) l + nb (i, false) l = 0 -/ cases σ <;> simp_all
lemma AA_an (σ x p) (u : FV) : AA m σ x (an p u) = -an p (AA m σ x u) := by simp [AA, an_an _ p]
lemma IT_one (hN : 6 + m ≤ N) {i} (hi : i < 6) (U L v) : IT N m u i U L v (fun _ => 1) = PT N m u i i U + ∑ k ∈ range 6, (2 * ST N m u i i k (L k) +
    2 * ∑ σ, ls N 11 fun l => (if oc (code l + 3 ^ k) i = 2 then 1 else 0) * (dt m (v k) (pv u σ l) * u ((k, σ) :: l))) := by
  have z (p) (u : FV) : an p (an p u) = 0 := FV.ext fun l => u.mem (by simp)
  have z2 (p l) : u (p :: p :: l) = 0 := u.mem (by simp)
  rw [IT]; congr 1
  --> ⊢ (∑ σ, ls N 10 fun l => 1 * (bu m u U σ (!σ) l * (Pi2 u i σ) l)) = PT N m u i i U
  · simp [PT, Pi2, an_ap, z2]
  --> ⊢ (∑ k ∈ range 6, 2 * ∑ σ, ls N 11 fun l => 1 * (((AA m σ (L k) u) l - (CC m (!σ) (v k) (Pi2 u i σ)) l) * (Pi2 ((cr (k, !σ)) u) i σ) l)) = …
  refine sum_congr rfl fun k hk => ?_
  --> k : ℕ;  hk : k ∈ range 6  ⊢ (2 * …) = 2 * ST N m u i i k (L k) + …
  have hk := mem_range.1 hk
  --> hk : k < 6
  have e (σ : Bool) : ip N 11 (CC m (!σ) (v k) (Pi2 u i σ)) (Pi2 (cr (k, !σ) u) i σ) = -ls N 11 fun l => (if oc (code l + 3 ^ k) i = 2 then 1 else 0) * (dt m (v k) (pv u (!σ) l) * u ((k, !σ) :: l)) := by
    have a : AA m (!σ) (v k) (cr (k, !σ) u) = -cr (k, !σ) (AA m (!σ) (v k) u) := by
      simp [AA, an_cr, show ∀ a, 6 + a ≠ k by omega]
    have b := ip_cr (N := N) (n := 11) (p := (k, !σ)) (by simp; omega) (Dc (fun o => if oc o i = 2 then 1 else 0) u) (AA m (!σ) (v k) u)
    --> b : ((ip N (11 + 1)) (Dc (fun o => if oc o i = 2 then 1 else 0) u)) ((cr (k, !σ)) (AA m (!σ) (v k) u)) = ((ip N 11) ((an (k, !σ)) (Dc (fun o => if oc o i = 2 then 1 else 0) u))) (AA m (!σ) (v k) u)
    rw [an_Dc hk, ip_Dc, ip_Dc] at b
    --> b : (ls N (11 + 1) fun l => (if oc (code l) i = 2 then 1 else 0) * (u l * ((cr (k, !σ)) (AA m (!σ) (v k) u)) l)) = ls N 11 fun l => (if oc (code l + 3 ^ k) i = 2 then 1 else 0) * (((an (k, !σ)) u) l * (AA m (!σ) (v k) u) l)
    rw [ip_comm, ip_CC hN]; simp only [Pi2, AA_an, a, map_neg, neg_neg, LinearMap.neg_apply, neg_inj]
    --> ⊢ ((ip N 10) ((an (i, !σ)) ((an (i, σ)) ((cr (k, !σ)) (AA m (!σ) (v k) u))))) ((an (i, !σ)) ((an (i, σ)) u)) = …
    refine (shift2 (by omega) hi hi (σ := σ) (τ := !σ) (by simp) (fun _ => 1) (cr (k, !σ) (AA m (!σ) (v k) u)) u |>.symm.trans (ls_congr fun l => one_mul _)).symm.trans (Eq.trans (ls_congr fun l => ?_) (b.trans (ls_congr fun l => by rw [AA_ap, an_ap]; /-> l : LS  ⊢ … * (u ((k, !σ) :: l) * dt m (v k) (pv u (!σ) l)) = (if oc (code l + 3 ^ k) i = 2 then 1 else 0) * … -/ ring)))
    --> l : LS
    --> ⊢ ↑(nb (i, σ) l * nb (i, !σ) l) * 1 * (((cr (k, !σ)) (AA m (!σ) (v k) u)) l * u l) = (if oc (code l) i = 2 then 1 else 0) * (u l * ((cr (k, !σ)) (AA m (!σ) (v k) u)) l)
    by_cases d : l.Nodup
    swap; · simp [u.dup d]
    --> d : List.Nodup l
    rw [mul_comm (u l)]; congr 1
    --> ⊢ ↑(nb (i, σ) l * nb (i, !σ) l) * 1 = if oc (code l) i = 2 then 1 else 0
    simp only [oc_code d hi, nb]; /-> ⊢ ↑((if (i, σ) ∈ l then 1 else 0) * if (i, !σ) ∈ l then 1 else 0) * 1 = if ((if (i, true) ∈ l then 1 else 0) + if (i, false) ∈ l then 1 else 0) = 2 then 1 else 0 -/ by_cases h1 : (i, true) ∈ l <;> by_cases h2 : (i, false) ∈ l <;> cases σ <;> simp [h1, h2]
  simp only [one_mul, sub_mul, ls_sub, ← ip_ap, e]
  --> ⊢ 2 * ∑ x, (((ip N 11) (AA m x (L k) u)) (Pi2 ((cr (k, !x)) u) i x) - -ls N 11 fun l => … * (dt m (v k) (pv u (!x) l) * u ((k, !x) :: l))) = 2 * ST N m u i i k (L k) + 2 * ∑ σ, ls N 11 fun l => (if oc (code l + 3 ^ k) i = 2 then 1 else 0) * …
  simp only [ST, Ph, Pi2, Fintype.sum_bool, z, map_zero, Bool.not_true, Bool.not_false]; ring
def ga (N : ℕ) (u : FV) (p q : ℕ) : ℝ := ∑ σ, ip N 11 (an (p, σ) u) (an (q, σ) u)
def Ga (N : ℕ) (u : FV) (i j p q : ℕ) : ℝ := ∑ σ, ∑ τ, ip N 10 (an (j, τ) (an (i, σ) u)) (an (q, τ) (an (p, σ) u))
lemma ga_comm (p q) : ga N u p q = ga N u q p := sum_congr rfl fun _ _ => ip_comm _ _
lemma Ga_swap (i j p q) : Ga N u i j p q = Ga N u j i q p := by
  rw [Ga, sum_comm, Ga]; congr! 2; rw [an_an, an_an (q, _)]; /-> x✝¹ : Bool;  a✝¹ : x✝¹ ∈ univ;  x✝ : Bool;  a✝ : x✝ ∈ univ  ⊢ ((ip N 10) (-(an (i, x✝)) ((an (j, x✝¹)) u))) (-(an (p, x✝)) ((an (q, x✝¹)) u)) = ((ip N 10) ((an (i, x✝)) ((an (j, x✝¹)) u))) ((an (p, x✝)) ((an (q, x✝¹)) u)) -/ simp
lemma cr_an2 (K J I) (u : FV) : cr K (an J (an I u)) = (if J = K then (1:ℝ) else 0) • an I u - (if I = K then (1:ℝ) else 0) • an J u + an J (an I (cr K u)) := by
  simp only [an_cr, map_sub, map_smul]; /-> ⊢ (cr K) ((an J) ((an I) u)) = … + ((if I = K then 1 else 0) • (an J) u - ((if J = K then 1 else 0) • (an I) u - (cr K) ((an J) ((an I) u)))) -/ abel
lemma Ga_S {k} (hk : k < N) (i j p) : Ga N u i j p k = (if j = k then 2 * ga N u i p else 0) - (if i = k then ga N u j p else 0) + ∑ σ, ∑ τ, ip N 11 (Ph u i j k σ τ) (an (p, σ) u) := by
  have e (τ : Bool) := cr_ip (N := N) (n := 10) (p := (k, τ)) hk
  --> e : ∀ (τ : Bool) (u v : FV), ((ip N (10 + 1)) ((cr (k, τ)) u)) v = ((ip N 10) u) ((an (k, τ)) v)
  simp only [Ga, ← e, cr_an2, Ph, ga]
  by_cases a : j = k <;> by_cases b : i = k <;> simp [a, b] <;> ring
def et (N : ℕ) (u : FV) (p q : ℕ) : ℝ := ∑ σ, ip N 13 (cr (p, σ) u) (cr (q, σ) u)
def Qa (N : ℕ) (u : FV) (i j p q : ℕ) : ℝ := ∑ σ, ∑ τ, ip N 14 (cr (i, σ) (cr (j, τ) u)) (cr (p, σ) (cr (q, τ) u))
lemma et_eq {p q} (hp : p < N) (hq : q < N) : et N u p q = (if p = q then 2 * ip N 12 u u else 0) - ga N u p q := by
  rw [ga_comm]; simp only [et, ga, fun σ => ip_cr_cr (n := 11) (p := (p, σ)) (q := (q, σ)) hp hq]
  --> ⊢ ∑ x, ((if (p, x) = (q, x) then 1 else 0) * ((ip N (11 + 1)) u) u - ((ip N 11) ((an (q, x)) u)) ((an (p, x)) u)) = … - ∑ σ, ((ip N 11) ((an (q, σ)) u)) ((an (p, σ)) u)
  by_cases a : p = q <;> simp [a]
lemma Ga_Q {i j p k} (hi : i < N) (hj : j < N) (hp : p < N) (hk : k < N) : Ga N u i j p k = Qa N u i j p k +
    (if j = k then 2 * ga N u i p else 0) - (if i = k then ga N u j p else 0) + (if j = p then et N u i k else 0) - (if i = p then 2 * et N u j k else 0) := by
  have e (σ τ : Bool) : ip N 11 (Ph u i j k σ τ) (an (p, σ) u) = (if (j, τ) = (p, σ) then 1 else 0) * ip N 13 (cr (i, σ) u) (cr (k, τ) u) - (if (i, σ) = (p, σ) then 1 else 0) * ip N 13 (cr (j, τ) u) (cr (k, τ) u) + ip N 14 (cr (i, σ) (cr (j, τ) u)) (cr (p, σ) (cr (k, τ) u)) := by
    rw [← cr_ip (p := (p, σ)) hp, Ph, cr_an2, ip_comm]
    --> ⊢ ((ip N (11 + 1)) u) ((if (j, τ) = (p, σ) then 1 else 0) • (an (i, σ)) ((cr (k, τ)) u) - (if (i, σ) = (p, σ) then 1 else 0) • (an (j, τ)) ((cr (k, τ)) u) + (an (j, τ)) ((an (i, σ)) ((cr (p, σ)) ((cr (k, τ)) u)))) = …
    simp only [map_add, map_sub, map_smul, smul_eq_mul, cr_ip (p := (i, σ)) hi, cr_ip (p := (j, τ)) hj]
  simp only [Ga_S hk, e, Qa, et]
  generalize (if j = k then _ else 0 : ℝ) = x; generalize (if i = k then _ else 0 : ℝ) = y
  --> x y : ℝ  ⊢ (long)
  by_cases a : j = p <;> by_cases b : i = p <;> simp [a, b] <;> ring

def HT (N m : ℕ) (u : FV) (i : ℕ) (Jp Jm : ℕ → ℕ → ℕ → ℝ) : ℝ := ∑ σ, ∑ τ, ls N 10 fun l =>
  (qf m (Jp (code l)) (fun a => u ((i, σ) :: (6 + a, τ) :: l) + u ((6 + a, σ) :: (i, τ) :: l)) + qf m (Jm (code l)) fun a => u ((i, σ) :: (6 + a, τ) :: l) - u ((6 + a, σ) :: (i, τ) :: l)) / 4
lemma lb_H (hN : 6 ≤ N) {i} (hi : i < 6) {Jp Jm J : ℕ → ℕ → ℕ → ℝ} (h1 : ∀ o x, qf m (J o) x ≤ qf m (Jp o) x) (h2 : ∀ o x, qf m (J o) x ≤ qf m (Jm o) x) :
    LB N u (HT N m u i Jp Jm) (fun o x => -if oc o i = 0 then 0 else if oc o i = 1 then qf m (J (o - 3 ^ i)) x else 0.5 * qf m (Jp (o - 3 ^ i)) x + 1.5 * qf m (Jm (o - 3 ^ i)) x) fun _ => 0 := by
  let K (b : Bool) (o : ℕ) : ℕ → ℕ → ℝ := if oc o i = 1 then J (o - 3 ^ i) else if b then Jm (o - 3 ^ i) else fun a c => 1 / 2 * (Jp (o - 3 ^ i) a c + Jm (o - 3 ^ i) a c)
  have S (σ τ : Bool) : ls N 10 (fun l => qf m (K (σ == τ) (code l + 3 ^ i)) (pv u τ ((i, σ) :: l))) = ls N 11 fun l => nb (i, σ) l * qf m (K (σ == τ) (code l)) (pv u τ l) := by
    simp only [qf, mul_sum, ls_sum]; refine sum_congr rfl fun a _ => sum_congr rfl fun b _ => ?_
    --> a : ℕ;  x✝¹ : a ∈ range m;  b : ℕ;  x✝ : b ∈ range m
    --> ⊢ (ls N 10 fun l => pv u τ ((i, σ) :: l) a * K (σ == τ) (code l + 3 ^ i) a b * pv u τ ((i, σ) :: l) b) = ls N 11 fun l => ↑(nb (i, σ) l) * (pv u τ l a * K (σ == τ) (code l) a b * pv u τ l b)
    refine Eq.trans (ls_congr fun l => ?_) ((shift hN hi σ (fun _ => 1) (Dc (fun o => K (σ == τ) o a b) (an (6 + a, τ) u)) (an (6 + b, τ) u)).trans (ls_congr fun l => ?_)) <;>
      simp only [Dc_ap, code_occ hi, an_ap, pv] <;> ring
  have A : ∑ σ, ∑ τ, ls N 10 (fun l => qf m (K (σ == τ) (code l + 3 ^ i)) (pv u τ ((i, σ) :: l))) ≤ HT N m u i Jp Jm := by
    simp only [HT, ← ls_sum]; refine ls_mono fun l => ?_
    --> l : LS
    --> ⊢ ∑ i_1, ∑ i_2, qf m (K (i_1 == i_2) (code l + 3 ^ i)) (pv u i_2 ((i, i_1) :: l)) ≤ ∑ i_1, ∑ i_2, ((qf m (Jp (code l)) fun a => u ((i, i_1) :: (6 + a, i_2) :: l) + u ((6 + a, i_1) :: (i, i_2) :: l)) + qf m (Jm (code l)) fun a => u ((i, i_1) :: (6 + a, i_2) :: l) - u ((6 + a, i_1) :: (i, i_2) :: l)) / 4
    have e (σ τ : Bool) (a) : u ((6 + a, τ) :: (i, σ) :: l) = pv u τ ((i, σ) :: l) a := rfl
    simp only [u.swap (i, _) (6 + _, _), e, Fintype.sum_bool]
    have z (σ : Bool) (h : (i, σ) ∈ l ∨ ¬ l.Nodup) := pv_dup (u := u) (l := (i, σ) :: l) (by simp; /-> σ : Bool;  h : (i, σ) ∈ l ∨ ¬List.Nodup l  ⊢ (i, σ) ∉ l → ¬List.Nodup l -/ tauto)
    --> z : ∀ (σ : Bool), (i, σ) ∈ l ∨ ¬List.Nodup l → ∀ (σ_1 : Bool), pv u σ_1 ((i, σ) :: l) = fun x => 0
    --> ⊢ (long)
    by_cases d : l.Nodup
    swap; /-> d : ¬List.Nodup l  ⊢ (long) -/ · simp [z _ (.inr d)]
    --> d : List.Nodup l  ⊢ (long)
    have o (σ : Bool) (h : (i, σ) ∉ l) := code_occ hi σ l ▸ oc_code (d.cons h) hi
    --> o : ∀ (σ : Bool), (i, σ) ∉ l → oc (code l + 3 ^ i) i = nb (i, true) ((i, σ) :: l) + nb (i, false) ((i, σ) :: l)
    --> ⊢ (long)
    by_cases a : (i, true) ∈ l <;> by_cases b : (i, false) ∈ l
    --> a : (i, true) ∈ l;  b : (i, false) ∈ l  ⊢ (long)
    · simp [z _ (.inl a), z _ (.inl b)]
    --> a : (i, true) ∈ l;  b : (i, false) ∉ l  ⊢ (long)
    · simp [z _ (.inl a), K, o _ b, nb, a, qf, sum_div, ← sum_add_distrib]; exact sum_le_sum fun _ _ => sum_le_sum fun _ _ => by linarith
    --> a : (i, true) ∉ l;  b : (i, false) ∈ l  ⊢ (long)
    · simp [z _ (.inl b), K, o _ a, nb, b, qf, sum_div, ← sum_add_distrib]; exact sum_le_sum fun _ _ => sum_le_sum fun _ _ => by linarith
    --> a : (i, true) ∉ l;  b : (i, false) ∉ l  ⊢ (long)
    · have k (b') : K b' (code l + 3 ^ i) = J (code l) := by simp [K, o _ a, nb, b]
      simp only [k]
      have g (x y) := div_le_div_of_nonneg_right (add_le_add (h1 (code l) x) (h2 (code l) y)) zero_le_four
      --> g : ∀ (x y : ℕ → ℝ), (qf m (J (code l)) x + qf m (J (code l)) y) / 4 ≤ (qf m (Jp (code l)) x + qf m (Jm (code l)) y) / 4
      --> ⊢ (long)
      refine le_trans (le_of_eq ?_) (add_le_add (add_le_add (g _ _) (g _ _)) (add_le_add (g _ _) (g _ _)))
      simp only [qf, sum_div, ← sum_add_distrib]; congr! 2; /-> a✝¹ : x✝¹ ∈ range m;  a✝ : x✝ ∈ range m  ⊢ (long) -/ ring
  simp only [S] at A
  --> A : (∑ x, ∑ x_1, ls N 11 fun l => ↑(nb (i, x) l) * qf m (K (x == x_1) (code l)) (pv u x_1 l)) ≤ HT N m u i Jp Jm
  rw [LB, nw_const, zero_mul, add_zero]; grw [← A]; rw [sum_comm, Bq, ← sum_add_distrib]
  --> ⊢ 0 ≤ ∑ x, ((∑ x_1, ls N 11 fun l => ↑(nb (i, x_1) l) * qf m (K (x_1 == x) (code l)) (pv u x l)) + ls N 11 fun l => -if oc (code l) i = 0 then 0 else if oc (code l) i = 1 then qf m (J (code l - 3 ^ i)) (pv u x l) else 0.5 * qf m (Jp (code l - 3 ^ i)) (pv u x l) + 1.5 * qf m (Jm (code l - 3 ^ i)) (pv u x l))
  refine sum_nonneg fun τ _ => ?_
  --> τ : Bool;  x✝ : τ ∈ univ
  --> ⊢ 0 ≤ (∑ x, ls N 11 fun l => ↑(nb (i, x) l) * qf m (K (x == τ) (code l)) (pv u τ l)) + ls N 11 fun l => -if oc (code l) i = 0 then 0 else if oc (code l) i = 1 then qf m (J (code l - 3 ^ i)) (pv u τ l) else 0.5 * qf m (Jp (code l - 3 ^ i)) (pv u τ l) + 1.5 * qf m (Jm (code l - 3 ^ i)) (pv u τ l)
  rw [← ls_sum, ← ls_add]; refine ls_nonneg fun l => ?_
  --> l : LS  ⊢ 0 ≤ ∑ i_1, ↑(nb (i, i_1) l) * qf m (K (i_1 == τ) (code l)) (pv u τ l) + …
  by_cases d : l.Nodup
  swap; · simp [pv_dup d]
  --> d : List.Nodup l
  by_cases a : (i, true) ∈ l <;> by_cases b : (i, false) ∈ l <;> cases τ <;> simp [K, oc_code d hi, nb, a, b, qf_mul, qf_add] <;> linarith

end Pf
end

noncomputable section
open Finset
namespace Pf
variable {N m n : ℕ} {u : FV}

lemma lb_P (hN : 6 + m ≤ N) (L) {p : ℕ → ℝ} (hp : ∀ o, 0 ≤ p o) : LB N u 0 (fun o x => -(p o * dt m L x ^ 2)) fun o => 2 * dt m L L * p o := by
  have (σ : Bool) : ls N 11 (fun l => p (code l) * dt m L (pv u σ l) ^ 2) ≤ dt m L L * nw N 12 p u := by
    obtain ⟨G, k, e⟩ := (hw_code hp).sqrt
    --> G : LS → ℝ;  k : HW G;  e : (fun l => p (code l)) = fun l => G l * G l
    have e := congrFun e
    --> e : ∀ (a : LS), p (code a) = G a * G a
    rw [show nw N 12 p u = ip N 12 (k.1.D u) (k.1.D u) from ls_congr fun l => by simp only [D_ap, e]; ring, dt, ← pauli_qf hN σ fun a b => L a * L b]
    --> ⊢ … ≤ (ls N (11 + 2) fun l => qf m (fun a b => L a * L b) fun a => ((cr (6 + a, σ)) (⋯.D u)) l) + ls N 11 fun l => qf m (fun a b => L a * L b) (pv (⋯.D u) σ l)
    simp only [qf_one, e]
    --> ⊢ (ls N 11 fun l => G l * G l * dt m L (pv u σ l) ^ 2) ≤ (ls N (11 + 2) fun l => (dt m L …) ^ 2) + ls N 11 fun l => dt m L (pv (⋯.D u) σ l) ^ 2
    exact le_add_of_nonneg_of_le (ls_nonneg fun _ => sq_nonneg _) (ls_congr fun l => by simp only [dt, pv, D_ap, k.2.1, mul_left_comm (L _), ← mul_sum]; ring).le
  simp only [LB, Bq, nw_mul, ls_neg, Fintype.sum_bool]; /-> ⊢ 0 ≤ 0 + ((-ls N 11 fun l => p (code l) * dt m L (pv u true l) ^ 2) + -ls N 11 fun l => p (code l) * dt m L (pv u false l) ^ 2) + 2 * dt m L L * nw N 12 p u -/ linarith only [this true, this false]
lemma lb_P' (hN : 6 + m ≤ N) (r : ℕ → ℕ) (L : ℕ → ℕ → ℕ → ℝ) : LB N u 0 (fun o x => -if o < 729 then ∑ k ∈ range (r o), dt m (L o k) x ^ 2 else 0) fun o => 2 * ∑ k ∈ range (r o), dt m (L o k) (L o k) :=
  (LB.sumr 729 fun o _ => LB.sumr (r o) fun k _ => lb_P (u := u) hN (L o k) (p := fun z => if z = o then 1 else 0) fun _ => by positivity).mono (by simp) (fun o x => by simp) fun o ho => by simp [ho, mul_sum]
lemma HW.pauli {F} (h : HW F) (hN : 6 + m ≤ N) (σ L) : ls N 11 (fun l => F l * dt m L (pv u σ l) ^ 2) ≤ dt m L L * ls N 12 fun l => F l * (u l * u l) := by
  obtain ⟨G, k, rfl⟩ := h.sqrt
  --> G : LS → ℝ;  k : HW G;  h : HW fun l => G l * G l
  --> ⊢ (ls N 11 fun l => (fun l => G l * G l) l * dt m L (pv u σ l) ^ 2) ≤ dt m L L * ls N 12 fun l => (fun l => G l * G l) l * (u l * u l)
  rw [show (ls N 12 fun l => G l * G l * (u l * u l)) = ip N 12 (k.1.D u) (k.1.D u) from ls_congr fun l => by simp only [D_ap]; ring, dt.eq_1 m L L, ← pauli_qf hN σ fun a b => L a * L b]
  --> ⊢ … ≤ (ls N (11 + 2) fun l => qf m (fun a b => L a * L b) fun a => ((Pf.cr (6 + a, σ)) (⋯.D u)) l) + ls N 11 fun l => qf m (fun a b => L a * L b) (pv (⋯.D u) σ l)
  simp only [qf_one]
  --> ⊢ (ls N 11 fun l => G l * G l * dt m L (pv u σ l) ^ 2) ≤ (ls N (11 + 2) fun l => (dt m L …) ^ 2) + ls N 11 fun l => dt m L (pv (⋯.D u) σ l) ^ 2
  exact le_add_of_nonneg_of_le (ls_nonneg fun _ => sq_nonneg _) (ls_congr fun l => by simp only [dt, pv, D_ap, k.2.1, mul_left_comm (L _), ← mul_sum]; ring).le
lemma lb_F' (hN : 6 + m ≤ N) {k} (hk : k < 6) (F : ℕ → ℕ → ℝ) {p q : ℕ → ℝ} (hp : ∀ o, 0 < p o) (hq : ∀ o, 0 < q o) :
    LB N u (2 * ∑ σ, ls N 11 fun l => dt m (F (code l)) (pv u σ l) * u ((k, σ) :: l)) (fun o x => p o * dt m (F o) x ^ 2) fun o => oc o k * (1 / (p (o - 3 ^ k) + q (o - 3 ^ k))) + hl o k * (q o * dt m (F o) (F o)) := by
  have a (σ : Bool) : ls N 11 (fun l => hb (k, σ) l * q (code l) * dt m (F (code l)) (pv u σ l) ^ 2) ≤ ls N 12 fun l => hb (k, σ) l * (q (code l) * dt m (F (code l)) (F (code l))) * (u l * u l) := by
    have := sum_le_sum (s := range 729) fun o _ => ((hw_code (f := fun z => if z = o then q o else 0) fun _ => by have := hq o; positivity).hb hk σ).pauli (u := u) hN σ (F o)
    --> this : (∑ i ∈ range 729, ls N 11 fun l => (↑(hb (k, σ) l) * if code l = i then q i else 0) * dt m (F i) (pv u σ l) ^ 2) ≤ ∑ i ∈ range 729, dt m (F i) (F i) * ls N 12 fun l => (↑(hb (k, σ) l) * if code l = i then q i else 0) * (u l * u l)
    simp only [← ls_mul, ← ls_sum] at this
    --> this : (ls N 11 fun l => ∑ i ∈ range 729, …) ≤ ls N 12 fun l => ∑ i ∈ range 729, dt m (F i) (F i) * (… * (u l * u l))
    refine le_of_eq_of_le (ls_congr fun l => ?_) (this.trans_eq (ls_congr fun l => ?_)) <;> by_cases d : l.Nodup
    --> l : LS;  d : List.Nodup l
    --> ⊢ … = ∑ i ∈ range 729, (↑(hb (k, σ) l) * if code l = i then q i else 0) * dt m (F i) (pv u σ l) ^ 2
    · simp [(code_spec d).1]
    --> l : LS;  d : ¬List.Nodup l
    --> ⊢ … = ∑ i ∈ range 729, (↑(hb (k, σ) l) * if code l = i then q i else 0) * dt m (F i) (pv u σ l) ^ 2
    · simp [pv_dup d, dt]
    --> l : LS;  d : List.Nodup l
    --> ⊢ ∑ i ∈ range 729, dt m (F i) (F i) * ((↑(hb (k, σ) l) * if code l = i then q i else 0) * (u l * u l)) = …
    · simp [(code_spec d).1]; /-> ⊢ dt m (F (code l)) (F (code l)) * (↑(hb (k, σ) l) * q (code l) * (u l * u l)) = … -/ ring
    --> l : LS;  d : ¬List.Nodup l
    --> ⊢ ∑ i ∈ range 729, dt m (F i) (F i) * ((↑(hb (k, σ) l) * if code l = i then q i else 0) * (u l * u l)) = …
    · simp [u.dup d]
  have b : ∑ σ, (ls N 12 fun l => hb (k, σ) l * (q (code l) * dt m (F (code l)) (F (code l))) * (u l * u l)) = nw N 12 (fun o => hl o k * (q o * dt m (F o) (F o))) u := by
    rw [← ls_sum]; refine ls_congr fun l => ?_
    --> l : LS  ⊢ ∑ i, ↑(hb (k, i) l) * … * (u l * u l) = … (code l) * (u l * u l)
    by_cases d : l.Nodup
    --> d : List.Nodup l
    · simp [hl_code d hk]; /-> ⊢ ↑(hb (k, true) l) * … * (u l * u l) + ↑(hb (k, false) l) * (q (code l) * dt m (F (code l)) (F (code l))) * (u l * u l) = (↑(hb (k, true) l) + ↑(hb (k, false) l)) * (q (code l) * dt m (F (code l)) (F (code l))) * (u l * u l) -/ ring
    --> d : ¬List.Nodup l
    · simp [u.dup d]
  rw [LB, nw_add, ← b, ← nw_an (by omega) hk fun o => 1 / (p o + q o)]; grw [← sum_le_sum fun σ _ => a σ]
  --> ⊢ 0 ≤ (… + Bq N u fun o x => p o * dt m (F o) x ^ 2) + (∑ σ, nw N 11 (fun o => 1 / (p o + q o)) ((an (k, σ)) u) + ∑ i, ls N 11 fun l => ↑(hb (k, i) l) * q (code l) * dt m (F (code l)) (pv u i l) ^ 2)
  simp only [Bq, nw, mul_sum _ _ (2:ℝ), ← sum_add_distrib, ← ls_mul, ← ls_add]
  --> ⊢ 0 ≤ ∑ x, ls N 11 fun l => 2 * (dt m (F (code l)) (pv u x l) * u ((k, x) :: l)) + p (code l) * dt m (F (code l)) (pv u x l) ^ 2 + (1 / (p (code l) + q (code l)) * (((an (k, x)) u) l * ((an (k, x)) u) l) + ↑(hb (k, x) l) * q (code l) * dt m (F (code l)) (pv u x l) ^ 2)
  refine sum_nonneg fun σ _ => ls_nonneg fun l => ?_
  --> σ : Bool;  x✝ : σ ∈ univ;  l : LS
  --> ⊢ 0 ≤ 2 * (dt m (F (code l)) (pv u σ l) * u ((k, σ) :: l)) + p (code l) * dt m (F (code l)) (pv u σ l) ^ 2 + (1 / (p (code l) + q (code l)) * (((an (k, σ)) u) l * ((an (k, σ)) u) l) + ↑(hb (k, σ) l) * q (code l) * dt m (F (code l)) (pv u σ l) ^ 2)
  by_cases z : (k, σ) ∈ l
  --> z : (k, σ) ∈ l
  · have := hp (code l); have := hq (code l); simp only [an_ap, u.mem z, mul_zero]; /-> this✝ : 0 < p (code l);  this : 0 < q (code l)  ⊢ 0 ≤ 0 + … + (0 + …) -/ positivity
  --> z : (k, σ) ∉ l
  · simp only [hb, nb, if_neg z, an_ap, Nat.sub_zero, Nat.cast_one]; /-> ⊢ 0 ≤ … + (1 / (p (code l) + q (code l)) * (u ((k, σ) :: l) * u ((k, σ) :: l)) + 1 * q (code l) * dt m (F (code l)) (pv u σ l) ^ 2) -/ linarith only [amgm (add_pos (hp (code l)) (hq (code l))) (dt m (F (code l)) (pv u σ l)) (u ((k, σ) :: l))]
lemma AA_cr {k} (hk : k < 6) (σ τ x) (u : FV) : AA m σ x (cr (k, τ) u) = -cr (k, τ) (AA m σ x u) := by simp [AA, an_cr, show ∀ a, 6 + a ≠ k by omega]
lemma AA_CC {σ τ : Bool} (h : σ ≠ τ) (x y) (u : FV) : AA m σ x (CC m τ y u) = -CC m τ y (AA m σ x u) := by
  simp [AA, CC, an_cr, h, smul_sum]; rw [sum_comm]; /-> ⊢ ∑ y_1 ∈ range m, ∑ x_1 ∈ range m, x x_1 • y y_1 • (cr (6 + y_1, τ)) ((an (6 + x_1, σ)) u) = ∑ x_1 ∈ range m, ∑ x_2 ∈ range m, y x_1 • x x_2 • (cr (6 + x_1, τ)) ((an (6 + x_2, σ)) u) -/ simp only [smul_comm (x _)]
lemma AA_Dc (σ x f) (u : FV) : AA m σ x (Dc f u) = Dc f (AA m σ x u) := by ext; /-> x✝ : LS  ⊢ (AA m σ x (Dc f u)) x✝ = (Dc f (AA m σ x u)) x✝ -/ simp [AA_ap, dt, pv, mul_sum, mul_left_comm]
lemma CC_two (hN : 6 + m ≤ N) (s) (v w : FV) : ip N (n + 2) (CC m true s v + CC m false s w) (CC m true s v + CC m false s w) ≤
    dt m s s * (ip N (n + 1) v v + ip N (n + 1) w w) + (ip N n (AA m false s v) (AA m false s v) + ip N n (AA m true s w) (AA m true s w)) := by
  have e : ip N (n + 2) (CC m true s v) (CC m false s w) = -ip N n (AA m true s w) (AA m false s v) := by rw [ip_CC hN, AA_CC (by decide), ip_comm, map_neg, ip_CC hN]
  simp only [map_add, LinearMap.add_apply, ip_comm (CC m false s w) (CC m true s v), e]
  --> ⊢ ((ip N (n + 2)) (CC m true s v)) (CC m true s v) + -((ip N n) (AA m true s w)) (AA m false s v) + (-((ip N n) (AA m true s w)) (AA m false s v) + ((ip N (n + 2)) (CC m false s w)) (CC m false s w)) ≤ …
  linarith only [CC_le (n := n) hN true s v, CC_le (n := n) hN false s w, ip_cs (N := N) (n := n) (AA m true s w) (AA m false s v)]
lemma ip_kap {κ : ℝ} (h : 0 < κ) (u v : FV) : 0 ≤ 2 * ip N n u v + κ * ip N n u u + 1 / κ * ip N n v v := by
  simp only [ip_ap, ← ls_mul, ← ls_add]; /-> ⊢ 0 ≤ ls N n fun l => 2 * (u l * v l) + κ * (u l * u l) + 1 / κ * (v l * v l) -/ exact ls_nonneg fun l => by simpa only [sq] using amgm h (u l) (v l)
lemma ip_DD {χ : ℕ → ℝ} (h : ∀ o, χ o * χ o = χ o) (u v : FV) : ip N n (Dc χ u) (Dc χ v) = ls N n fun l => χ (code l) * (u l * v l) :=
  ls_congr fun l => by rw [Dc_ap, Dc_ap, mul_mul_mul_comm, h]
lemma nw_neg (f) (u : FV) : nw N n f (-u) = nw N n f u := by simp [nw]
lemma lb_G4 (hN : 6 + m ≤ N) {i} (hi : i < 6) (s) {κ : ℝ} (hκ : 0 < κ) {χ : ℕ → ℝ} (h : ∀ o, χ o * χ o = χ o) :
    LB N u (2 * ∑ σ, ls N 11 fun l => χ (code l) * (AA m σ s u l * Pi2 (cr (i, !σ) u) i σ l)) (fun o x => 1 / κ * (hl o i * (gu (o + 3 ^ i - 3 ^ i) i * χ (o + 3 ^ i - 3 ^ i - 3 ^ i)) * (dt m s x * dt m s x)))
      fun o => κ * χ o + dt m s s / κ * (hl o i * (gu (o + 3 ^ i - 3 ^ i) i * χ (o + 3 ^ i - 3 ^ i - 3 ^ i))) := by
  have h6 : 6 ≤ N := by omega
  have hχ (o) : 0 ≤ χ o := h o ▸ mul_self_nonneg _
  have b (n : ℕ) (u : FV) := (sum_le_sum (s := univ) fun σ _ => (nw_an_le' (n := n) h6 hi σ hχ _).trans (nw_an_le h6 hi (!σ) (fun o => mul_nonneg (gu_nn o i) (hχ (o - 3 ^ i))) (cr (i, σ) u))).trans (nw_cr h6 hi _ u).le
  --> b : ∀ (n : ℕ) (u : FV), ∑ i_1, nw N n χ ((an (i, i_1)) ((an (i, !i_1)) ((cr (i, i_1)) u))) ≤ nw N (n + 1) (fun o => ↑(hl o i) * (gu (o + 3 ^ i - 3 ^ i) i * χ (o + 3 ^ i - 3 ^ i - 3 ^ i))) u
  have c (σ : Bool) := (single_le_sum (f := fun τ : Bool => nw N 10 χ (an (i, τ) (an (i, !τ) (cr (i, τ) (AA m σ s u))))) (fun _ _ => nw_nonneg hχ _) (mem_univ σ)).trans (b 10 (AA m σ s u))
  --> c : ∀ (σ : Bool), nw N 10 χ ((an (i, σ)) ((an (i, !σ)) ((cr (i, σ)) (AA m σ s u)))) ≤ nw N (10 + 1) (fun o => ↑(hl o i) * (gu (o + 3 ^ i - 3 ^ i) i * χ (o + 3 ^ i - 3 ^ i - 3 ^ i))) (AA m σ s u)
  have a := ip_kap (N := N) (n := 12) hκ (Dc χ u) (CC m true s (Dc χ (Pi2 (cr (i, false) u) i true)) + CC m false s (Dc χ (Pi2 (cr (i, true) u) i false)))
  --> a : 0 ≤ 2 * ((ip N 12) (Dc χ u)) (CC m true s (Dc χ (Pi2 ((cr (i, false)) u) i true)) + CC m false s (Dc χ (Pi2 ((cr (i, true)) u) i false))) + κ * ((ip N 12) (Dc χ u)) (Dc χ u) + 1 / κ * ((ip N 12) (CC m true s (Dc χ (Pi2 ((cr (i, false)) u) i true)) + CC m false s (Dc χ (Pi2 ((cr (i, true)) u) i false)))) (CC m true s (Dc χ (Pi2 ((cr (i, false)) u) i true)) + CC m false s (Dc χ (Pi2 ((cr (i, true)) u) i false)))
  grw [CC_two hN] at a
  --> a : 0 ≤ … + 1 / κ * (dt m s s * (((ip N (10 + 1)) …) … + ((ip N (10 + 1)) …) (Dc χ (Pi2 ((cr (i, true)) u) i false))) + (((ip N 10) (AA m false s (Dc χ (Pi2 ((cr (i, false)) u) i true)))) (AA m false s (Dc χ (Pi2 ((cr (i, false)) u) i true))) + ((ip N 10) (AA m true s (Dc χ (Pi2 ((cr (i, true)) u) i false)))) (AA m true s (Dc χ (Pi2 ((cr (i, true)) u) i false)))))
  simp only [map_add, ip_CC hN, AA_Dc, ip_DD h, ← nw.eq_1, Pi2, AA_an, AA_cr hi, map_neg, nw_neg, Bool.not_true, Bool.not_false] at a
  have b := mul_le_mul_of_nonneg_left (b 11 u) (dt_nonneg m s); have c1 := c true; have c2 := c false
  --> b : dt m s s * ∑ i_1, nw N 11 χ … ≤ dt m s s * nw N (11 + 1) … u
  --> c1 : nw N 10 χ ((an (i, true)) ((an (i, !true)) ((cr (i, true)) (AA m true s u)))) ≤ nw N (10 + 1) (fun o => ↑(hl o i) * (gu (o + 3 ^ i - 3 ^ i) i * χ (o + 3 ^ i - 3 ^ i - 3 ^ i))) (AA m true s u)
  --> c2 : nw N 10 χ ((an (i, false)) ((an (i, !false)) ((cr (i, false)) (AA m false s u)))) ≤ nw N (10 + 1) (fun o => ↑(hl o i) * (gu (o + 3 ^ i - 3 ^ i) i * χ (o + 3 ^ i - 3 ^ i - 3 ^ i))) (AA m false s u)
  simp only [LB, Bq, nw_add, nw_mul κ, nw_mul (_ / κ), ls_mul (1 / κ), ← AA_ap, Fintype.sum_bool, Pi2, Bool.not_true, Bool.not_false] at b c1 c2 ⊢
  --> b : dt m s s * (nw N 11 χ ((an (i, true)) ((an (i, false)) ((cr (i, true)) u))) + nw N 11 χ ((an (i, false)) ((an (i, true)) ((cr (i, false)) u)))) ≤ …
  --> c1 : nw N 10 χ ((an (i, true)) ((an (i, false)) ((cr (i, true)) (AA m true s u)))) ≤ …
  --> c2 : nw N 10 χ ((an (i, false)) ((an (i, true)) ((cr (i, false)) (AA m false s u)))) ≤ …  ⊢ (long)
  simp only [nw] at a b c1 c2 ⊢
  --> b : dt m s s * ((ls N 11 fun l => χ (code l) * (… l * ((an (i, true)) ((an (i, false)) ((cr (i, true)) u))) l)) + ls N 11 fun l => χ (code l) * (… l * ((an (i, false)) ((an (i, true)) ((cr (i, false)) u))) l)) ≤ dt m s s * ls N (11 + 1) fun l => ↑(hl (code l) i) * (gu (code l + 3 ^ i - 3 ^ i) i * χ (code l + 3 ^ i - 3 ^ i - 3 ^ i)) * (u l * u l)
  --> c1 : (ls N 10 fun l => χ (code l) * (… l * ((an (i, true)) ((an (i, false)) ((cr (i, true)) (AA m true s u)))) l)) ≤ ls N (10 + 1) fun l => ↑(hl (code l) i) * (gu (code l + 3 ^ i - 3 ^ i) i * χ (code l + 3 ^ i - 3 ^ i - 3 ^ i)) * ((AA m true s u) l * (AA m true s u) l)
  --> c2 : (ls N 10 fun l => χ (code l) * (… l * ((an (i, false)) ((an (i, true)) ((cr (i, false)) (AA m false s u)))) l)) ≤ ls N (10 + 1) fun l => ↑(hl (code l) i) * (gu (code l + 3 ^ i - 3 ^ i) i * χ (code l + 3 ^ i - 3 ^ i - 3 ^ i)) * ((AA m false s u) l * (AA m false s u) l)
  --> ⊢ (long)
  linear_combination a + 1 / κ * (b + c1 + c2)
def Two (m : ℕ) (t Y : ℕ → ℕ → ℝ) : Prop := ∃ (r : ℕ) (x y : ℕ → ℕ → ℝ), t = (fun a b => ∑ k ∈ range r, x k a * y k b) ∧ ∀ v, qf m Y v = (∑ k ∈ range r, dt m (y k) (y k)) * ∑ k ∈ range r, dt m (x k) v ^ 2
lemma pair_norm (hN : 6 + m ≤ N) {t Y} (T : Two m t Y) (σ : Bool) (v : FV) : ip N 12 (∑ a ∈ range m, cr (6 + a, σ) (CC m (!σ) (t a) v)) (∑ a ∈ range m, cr (6 + a, σ) (CC m (!σ) (t a) v)) ≤
    (∑ a ∈ range m, dt m (t a) (t a)) * ip N 10 v v + ls N 9 fun l => qf m Y (pv v σ l) := by
  have l {a} (ha : a ∈ range m) (σ : Bool) : (6 + a, σ).1 < N := by simp at ha ⊢; /-> ha : a < m  ⊢ 6 + a < N -/ omega
  have c1 (a : ℕ) (x) (w : FV) : an (6 + a, σ) (CC m (!σ) x w) = -CC m (!σ) x (an (6 + a, σ) w) := by simp [CC, an_cr]
  have c2 (x y) (w w' : FV) : ip N 10 (CC m (!σ) x w) (CC m (!σ) y w') = dt m x y * ip N 9 w w' - ip N 8 (AA m (!σ) y w) (AA m (!σ) x w') := by
    have : AA m (!σ) y (CC m (!σ) x w) = dt m x y • w - CC m (!σ) x (AA m (!σ) y w) := by
      simp [AA, CC, dt, sum_range, an_cr, smul_sub, smul_sum, Fin.val_inj, sum_smul, smul_smul, mul_comm]; /-> ⊢ ∑ i, ∑ x_1, (x ↑x_1 * y ↑i) • (cr (6 + ↑x_1, !σ)) ((an (6 + ↑i, !σ)) w) = ∑ i, ∑ x_1, (x ↑i * y ↑x_1) • (cr (6 + ↑i, !σ)) ((an (6 + ↑x_1, !σ)) w) -/ exact sum_comm
    rw [ip_CC hN, this, ip_comm, map_sub, map_smul, ip_CC hN, ip_comm w', ip_comm (AA ..)]; /-> ⊢ dt m x y • ((ip N 9) w) w' - … = dt m x y * ((ip N 9) w) w' - ((ip N 8) (AA m (!σ) y w)) (AA m (!σ) x w') -/ rfl
  obtain ⟨Z, hZ⟩ : ∃ Z, Z = ∑ a ∈ range m, AA m (!σ) (t a) (an (6 + a, σ) v) := ⟨_, rfl⟩
  have e : ip N 12 (∑ a ∈ range m, cr (6 + a, σ) (CC m (!σ) (t a) v)) (∑ a ∈ range m, cr (6 + a, σ) (CC m (!σ) (t a) v)) =
      ∑ a ∈ range m, ip N 11 (CC m (!σ) (t a) v) (CC m (!σ) (t a) v) - (∑ b ∈ range m, ip N 9 (AA m σ (t · b) v) (AA m σ (t · b) v) - ip N 8 Z Z) := by
    simp only [hZ, map_sum, LinearMap.sum_apply]
    --> ⊢ ∑ x ∈ range m, ∑ d ∈ range m, ((ip N 12) ((cr (6 + d, σ)) (CC m (!σ) (t d) v))) ((cr (6 + x, σ)) (CC m (!σ) (t x) v)) = … - (… - ∑ x ∈ range m, ∑ d ∈ range m, ((ip N 8) (AA m (!σ) (t d) ((an (6 + d, σ)) v))) (AA m (!σ) (t x) ((an (6 + x, σ)) v)))
    rw [sum_congr rfl fun a ha => sum_congr rfl fun b hb => ip_cr_cr (l hb σ) (l ha σ) _ _]
    --> ⊢ ∑ a ∈ range m, ∑ b ∈ range m, ((if (6 + b, σ) = (6 + a, σ) then 1 else 0) * ((ip N (10 + 1)) (CC m (!σ) (t b) v)) (CC m (!σ) (t a) v) - ((ip N 10) ((an (6 + a, σ)) (CC m (!σ) (t b) v))) ((an (6 + b, σ)) (CC m (!σ) (t a) v))) = …
    simp only [c1, map_neg, LinearMap.neg_apply, neg_neg, c2, sum_sub_distrib]
    refine congrArg₂ _ (sum_congr rfl fun a ha => by simp [mem_range.1 ha]) (congrArg₂ _ ?_ sum_comm)
    --> ⊢ ∑ x ∈ range m, ∑ x_1 ∈ range m, dt m (t x_1) (t x) * ((ip N 9) ((an (6 + x, σ)) v)) ((an (6 + x_1, σ)) v) = …
    simp only [AA, map_sum, LinearMap.sum_apply, map_smul, LinearMap.smul_apply, dt, sum_mul, smul_eq_mul, mul_sum]
    --> ⊢ ∑ x ∈ range m, ∑ x_1 ∈ range m, ∑ i ∈ range m, t x_1 i * t x i * … = ∑ x ∈ range m, ∑ x_1 ∈ range m, ∑ i ∈ range m, t x_1 x * (t i x * ((ip N 9) ((an (6 + i, σ)) v)) ((an (6 + x_1, σ)) v))
    exact (sum_congr rfl fun _ _ => sum_comm.trans (sum_congr rfl fun _ _ => sum_congr rfl fun _ _ => by rw [ip_comm]; ring)).trans sum_comm
  have A := sum_le_sum (s := range m) fun a _ => CC_le (n := 9) hN (!σ) (t a) v
  --> A : ∑ i ∈ range m, ((ip N (9 + 2)) (CC m (!σ) (t i) v)) (CC m (!σ) (t i) v) ≤ ∑ i ∈ range m, dt m (t i) (t i) * ((ip N (9 + 1)) v) v
  have B := sum_nonneg (s := range m) fun b _ => ip_nonneg (N := N) (n := 9) (AA m σ (t · b) v)
  --> B : 0 ≤ ∑ i ∈ range m, ((ip N 9) (AA m σ (fun x => t x i) v)) (AA m σ (fun x => t x i) v)
  suffices ip N 8 Z Z ≤ ls N 9 fun l => qf m Y (pv v σ l) by rw [e, sum_mul]; /-> this : ((ip N 8) Z) Z ≤ ls N 9 fun l => qf m Y (pv v σ l)  ⊢ ∑ a ∈ range m, ((ip N 11) (CC m (!σ) (t a) v)) (CC m (!σ) (t a) v) - (∑ b ∈ range m, ((ip N 9) (AA m σ (fun x => t x b) v)) (AA m σ (fun x => t x b) v) - ((ip N 8) Z) Z) ≤ ∑ i ∈ range m, dt m (t i) (t i) * ((ip N 10) v) v + ls N 9 fun l => qf m Y (pv v σ l) -/ linarith only [this, A, B]
  have hZ : ∀ l, Z l = bu m v t σ (!σ) l := by simp [hZ, AA_ap, bu, dt, pv, an_ap]
  obtain ⟨r, x, y, rfl, hY⟩ := T
  --> r : ℕ;  x y : ℕ → ℕ → ℝ
  --> hY : ∀ (v : ℕ → ℝ), qf m Y v = (∑ k ∈ range r, dt m (y k) (y k)) * ∑ k ∈ range r, dt m (x k) v ^ 2
  --> hZ✝ : Z = ∑ a ∈ range m, AA m (!σ) ((fun a b => ∑ k ∈ range r, x k a * y k b) a) ((an (6 + a, σ)) v)
  --> A : ∑ i ∈ range m, ((ip N (9 + 2)) (CC m (!σ) ((fun a b => ∑ k ∈ range r, x k a * y k b) i) v)) (CC m (!σ) ((fun a b => ∑ k ∈ range r, x k a * y k b) i) v) ≤ ∑ i ∈ range m, dt m ((fun a b => ∑ k ∈ range r, x k a * y k b) i) ((fun a b => ∑ k ∈ range r, x k a * y k b) i) * ((ip N (9 + 1)) v) v
  --> B : 0 ≤ ∑ i ∈ range m, ((ip N 9) (AA m σ (fun x_1 => (fun a b => ∑ k ∈ range r, x k a * y k b) x_1 i) v)) (AA m σ (fun x_1 => (fun a b => ∑ k ∈ range r, x k a * y k b) x_1 i) v)
  --> hZ : ∀ (l : LS), Z l = bu m v (fun a b => ∑ k ∈ range r, x k a * y k b) σ (!σ) l
  have hZ : Z = ∑ k ∈ range r, AA m (!σ) (y k) (AA m σ (x k) v) := by ext; /-> x✝ : LS  ⊢ Z x✝ = (∑ k ∈ range r, AA m (!σ) (y k) (AA m σ (x k) v)) x✝ -/ simp only [hZ, bu_sum, bu_one, FV.sum_ap]
  simp only [hY, ls_mul, ls_sum, ← AA_ap, sq, ← ip_ap]
  --> ⊢ ((ip N 8) Z) Z ≤ (∑ k ∈ range r, dt m (y k) (y k)) * ∑ i ∈ range r, ((ip N 9) (AA m σ (x i) v)) (AA m σ (x i) v)
  have q := discrim_le_zero (a := (∑ k ∈ range r, dt m (y k) (y k)) * ip N 8 Z Z) (b := 2 * ip N 8 Z Z) (c := ∑ k ∈ range r, ip N 9 (AA m σ (x k) v) (AA m σ (x k) v)) fun z => by
    --> z : ℝ
    --> ⊢ 0 ≤ (∑ k ∈ range r, dt m (y k) (y k)) * ((ip N 8) Z) Z * (z * z) + 2 * ((ip N 8) Z) Z * z + ∑ k ∈ range r, ((ip N 9) (AA m σ (x k) v)) (AA m σ (x k) v)
    have := sum_nonneg (s := range r) fun k _ => (ip_cs (N := N) (n := 9) (AA m σ (x k) v) (CC m (!σ) (y k) (z • Z))).trans (add_le_add le_rfl (CC_le hN ..))
    --> this : 0 ≤ ∑ i ∈ range r, (2 * ((ip N 9) (AA m σ (x i) v)) (CC m (!σ) (y i) (z • Z)) + ((ip N 9) (AA m σ (x i) v)) (AA m σ (x i) v) + dt m (y i) (y i) * ((ip N (7 + 1)) (z • Z)) (z • Z))
    simp only [ip_CC hN, sum_add_distrib, ← mul_sum, ← sum_mul] at this
    --> this : 0 ≤ 2 * ∑ i ∈ range r, ((ip N 8) (AA m (!σ) (y i) (AA m σ (x i) v))) (z • Z) + ∑ x_1 ∈ range r, ((ip N 9) (AA m σ (x x_1) v)) (AA m σ (x x_1) v) + (∑ i ∈ range r, dt m (y i) (y i)) * ((ip N (7 + 1)) (z • Z)) (z • Z)
    rw [← LinearMap.sum_apply, ← map_sum, ← hZ] at this
    --> this : 0 ≤ 2 * ((ip N 8) Z) (z • Z) + … + …
    simp only [map_smul, LinearMap.smul_apply, smul_eq_mul] at this; /-> this : 0 ≤ 2 * (z * ((ip N 8) Z) Z) + … + (∑ i ∈ range r, dt m (y i) (y i)) * (z * (z * ((ip N (7 + 1)) Z) Z)) -/ linarith only [this]
  --> q : discrim ((∑ k ∈ range r, dt m (y k) (y k)) * ((ip N 8) Z) Z) (2 * ((ip N 8) Z) Z) (∑ k ∈ range r, ((ip N 9) (AA m σ (x k) v)) (AA m σ (x k) v)) ≤ 0
  rcases (ip_nonneg (N := N) (n := 8) Z).eq_or_lt with k | k
  --> k : 0 = ((ip N 8) Z) Z
  · rw [← k]; /-> ⊢ 0 ≤ (∑ k ∈ range r, dt m (y k) (y k)) * ∑ i ∈ range r, ((ip N 9) (AA m σ (x i) v)) (AA m σ (x i) v) -/ exact mul_nonneg (sum_nonneg fun _ _ => dt_nonneg ..) (sum_nonneg fun _ _ => ip_nonneg _)
  --> k : 0 < ((ip N 8) Z) Z
  · rw [discrim] at q; /-> q : (2 * ((ip N 8) Z) Z) ^ 2 - 4 * … * ∑ k ∈ range r, … ≤ 0 -/ exact le_of_mul_le_mul_left (by linarith only [q]) k
lemma lb_G5 (hN : 6 + m ≤ N) {i} (hi : i < 6) {t Y} (T : Two m t Y) {κ : ℝ} (hκ : 0 < κ) {χ : ℕ → ℝ} (h : ∀ o, χ o * χ o = χ o) :
    LB N u (∑ σ, ls N 10 fun l => χ (code l) * (bu m u t σ (!σ) l * Pi2 u i σ l)) (fun o x => 1 / 2 / κ * (nn o i i * χ (o - 3 ^ i - 3 ^ i) * qf m Y x))
      fun o => κ * χ o + (∑ a ∈ range m, dt m (t a) (t a)) / 2 / κ * (nn o i i * χ (o - 3 ^ i - 3 ^ i)) := by
  have h6 : 6 ≤ N := by omega
  have hχ (o) : 0 ≤ χ o := h o ▸ mul_self_nonneg _
  have b (n : ℕ) (u : FV) : ∑ σ, nw N n χ (Pi2 u i σ) ≤ nw N (n + 2) (fun o => nn o i i * χ (o - 3 ^ i - 3 ^ i)) u := by simpa only [Bool.true_xor, Pi2] using nw_an2 (n := n) h6 hi hi true (fun _ => rfl) hχ u
  have c (σ : Bool) : ls N 9 (fun l => qf m Y (pv (Dc χ (Pi2 u i σ)) σ l)) ≤ ls N 11 fun l => nn (code l) i i * χ (code l - 3 ^ i - 3 ^ i) * qf m Y (pv u σ l) := by
    obtain ⟨r, x, y, -, hY⟩ := T
    --> r : ℕ;  x y : ℕ → ℕ → ℝ
    --> hY : ∀ (v : ℕ → ℝ), qf m Y v = (∑ k ∈ range r, dt m (y k) (y k)) * ∑ k ∈ range r, dt m (x k) v ^ 2
    have := sum_nonneg (s := range r) fun k _ => dt_nonneg m (y k)
    --> this : 0 ≤ ∑ i ∈ range r, dt m (y i) (y i)
    generalize ∑ k ∈ range r, dt m (y k) (y k) = z at this hY
    --> z : ℝ;  this : 0 ≤ z;  hY : ∀ (v : ℕ → ℝ), qf m Y v = z * ∑ k ∈ range r, dt m (x k) v ^ 2
    simp only [hY, mul_left_comm _ z, ls_mul z]; refine mul_le_mul_of_nonneg_left ?_ this
    --> ⊢ (ls N 9 fun l => ∑ k ∈ range r, dt m (x k) (pv (Dc χ (Pi2 u i σ)) σ l) ^ 2) ≤ ls N 11 fun l => … * ∑ k ∈ range r, dt m (x k) (pv u σ l) ^ 2
    simp only [mul_sum, ls_sum, ← AA_ap, sq, ← ip_ap, AA_Dc, ip_DD h]
    --> ⊢ (∑ i_1 ∈ range r, ls N 9 fun l => χ (code l) * ((AA m σ (x i_1) (Pi2 u i σ)) l * (AA m σ (x i_1) (Pi2 u i σ)) l)) ≤ ∑ i_1 ∈ range r, ls N 11 fun l => … * ((AA m σ (x i_1) u) l * (AA m σ (x i_1) u) l)
    exact sum_le_sum fun k _ => le_of_eq_of_le (by simp only [Pi2, AA_an, map_neg, neg_neg]; rfl) ((single_le_sum (f := fun τ => nw N 9 χ (Pi2 (AA m σ (x k) u) i τ)) (fun _ _ => nw_nonneg hχ _) (mem_univ σ)).trans (b 9 _))
  have d (σ : Bool) (v : FV) : ip N 12 (Dc χ u) (∑ a ∈ range m, cr (6 + a, σ) (CC m (!σ) (t a) (Dc χ v))) = ls N 10 fun l => χ (code l) * (bu m u t σ (!σ) l * v l) := by
    simp only [map_sum, bu, sum_mul (range m) (fun _ => ∑ _ ∈ _, _), mul_sum _ _ (χ _), ls_sum]; refine sum_congr rfl fun a ha => ?_
    --> a : ℕ;  ha : a ∈ range m
    --> ⊢ ((ip N 12) (Dc χ u)) ((cr (6 + a, σ)) (CC m (!σ) (t a) (Dc χ v))) = ls N 10 fun l => χ (code l) * ((∑ x ∈ range m, t a x * u ((6 + a, σ) :: (6 + x, !σ) :: l)) * v l)
    rw [ip_cr (by simp at ha ⊢; omega), ip_CC hN, show an (6 + a, σ) (Dc χ u) = Dc χ (an (6 + a, σ) u) by ext; simp [an_ap], AA_Dc, ip_DD h]; simp only [AA_ap]; /-> ⊢ (ls N 10 fun l => χ (code l) * (dt m (t a) (pv ((an (6 + a, σ)) u) (!σ) l) * v l)) = … -/ rfl
  have a (σ : Bool) := (ip_kap (N := N) (n := 12) hκ (Dc χ u) _).trans (add_le_add le_rfl (mul_le_mul_of_nonneg_left ((pair_norm hN T σ (Dc χ (Pi2 u i σ))).trans (add_le_add le_rfl (c σ))) (one_div_pos.2 hκ).le))
  --> a : ∀ (σ : Bool), 0 ≤ 2 * ((ip N 12) (Dc χ u)) (∑ a ∈ range m, (cr (6 + a, σ)) (CC m (!σ) (t a) (Dc χ (Pi2 u i σ)))) + κ * ((ip N 12) (Dc χ u)) (Dc χ u) + 1 / κ * ((∑ a ∈ range m, dt m (t a) (t a)) * ((ip N 10) (Dc χ (Pi2 u i σ))) (Dc χ (Pi2 u i σ)) + ls N 11 fun l => ↑(nn (code l) i i) * χ (code l - 3 ^ i - 3 ^ i) * qf m Y (pv u σ l))
  simp only [d, ip_DD h] at a
  --> a : ∀ (σ : Bool), 0 ≤ ((2 * ls N 10 fun l => χ (code l) * (bu m u t σ (!σ) l * (Pi2 u i σ) l)) + κ * ls N 12 fun l => χ (code l) * (u l * u l)) + 1 / κ * (((∑ a ∈ range m, dt m (t a) (t a)) * ls N 10 fun l => χ (code l) * ((Pi2 u i σ) l * (Pi2 u i σ) l)) + …)
  have b := mul_le_mul_of_nonneg_left (b 10 u) (sum_nonneg (s := range m) fun k _ => dt_nonneg m (t k))
  --> b : (∑ i ∈ range m, dt m (t i) (t i)) * ∑ σ, nw N 10 χ (Pi2 u i σ) ≤ (∑ i ∈ range m, dt m (t i) (t i)) * nw N (10 + 2) … u
  simp only [LB, Bq, nw_add, nw_mul κ, nw_mul (_ / κ), ls_mul (1 / 2 / κ), Fintype.sum_bool] at b ⊢
  --> b : (∑ i ∈ range m, dt m (t i) (t i)) * (nw N 10 χ (Pi2 u i true) + nw N 10 χ (Pi2 u i false)) ≤ …
  --> ⊢ (long)
  simp only [nw] at b ⊢
  --> b : (∑ i ∈ range m, dt m (t i) (t i)) * ((ls N 10 fun l => χ (code l) * ((Pi2 u i true) l * (Pi2 u i true) l)) + ls N 10 fun l => χ (code l) * ((Pi2 u i false) l * (Pi2 u i false) l)) ≤ (∑ i ∈ range m, dt m (t i) (t i)) * ls N (10 + 2) fun l => ↑(nn (code l) i i) * χ (code l - 3 ^ i - 3 ^ i) * (u l * u l)
  --> ⊢ (long)
  linear_combination (a true + a false) / 2 + 1 / 2 / κ * b

lemma CC_CC (hN : 6 + m ≤ N) (σ τ x y) (w w' : FV) : ip N (n + 2) (CC m σ x w) (CC m τ y w') = (if σ = τ then dt m x y * ip N (n + 1) w w' else 0) - ip N n (AA m τ y w) (AA m σ x w') := by
  split_ifs with e
  --> e : σ = τ  ⊢ … = dt m x y * ((ip N (n + 1)) w) w' - …
  · subst e
    --> ⊢ ((ip N (n + 2)) (CC m σ x w)) (CC m σ y w') = dt m x y * ((ip N (n + 1)) w) w' - ((ip N n) (AA m σ y w)) (AA m σ x w')
    have : AA m σ y (CC m σ x w) = dt m x y • w - CC m σ x (AA m σ y w) := by
      simp [AA, CC, dt, sum_range, an_cr, smul_sub, smul_sum, Fin.val_inj, sum_smul, smul_smul, mul_comm]; /-> ⊢ ∑ i, ∑ x_1, (x ↑x_1 * y ↑i) • (cr (6 + ↑x_1, σ)) ((an (6 + ↑i, σ)) w) = ∑ i, ∑ x_1, (x ↑i * y ↑x_1) • (cr (6 + ↑i, σ)) ((an (6 + ↑x_1, σ)) w) -/ exact sum_comm
    rw [ip_CC hN, this, ip_comm, map_sub, map_smul, ip_CC hN, ip_comm w', ip_comm (AA ..)]; /-> ⊢ dt m x y • ((ip N (n + 1)) w) w' - … = dt m x y * ((ip N (n + 1)) w) w' - ((ip N n) (AA m σ y w)) (AA m σ x w') -/ rfl
  --> e : ¬σ = τ  ⊢ ((ip N (n + 2)) (CC m σ x w)) (CC m τ y w') = 0 - ((ip N n) (AA m τ y w)) (AA m σ x w')
  · rw [ip_CC hN, AA_CC (Ne.symm e), ip_comm, map_neg, ip_CC hN, ip_comm, zero_sub]
def PP (N m : ℕ) (u : FV) (a : ℕ → ℕ → ℕ → ℝ) (g : ℕ → ℝ) : ℝ := ∑ σ, ∑ τ, ls N 10 fun l => g (code l) * ∑ c ∈ range 4, ∑ i ∈ range 4, ∑ j ∈ range 4, bu m u (fun p q => a c i p * a c j q) σ τ l ^ 2
lemma lb_PP (hN : 6 + m ≤ N) (a) {g : ℕ → ℝ} (hg : ∀ o, 0 ≤ g o) (k : ℕ → ℕ → ℝ) : LB N u (PP N m u a g)
    (fun o x => g o * ∑ c ∈ range 4, (∑ i ∈ range 4, ∑ j ∈ range 4, dt m (a c i) (a c j) * (dt m (a c i) x * dt m (a c j) x) - 2 * k o c * ∑ i ∈ range 4, dt m (a c i) x * dt m (a c i) x)) fun o => g o * ∑ c ∈ range 4, k o c ^ 2 := by
  obtain ⟨f, rfl⟩ : ∃ f : ℕ → ℝ, g = fun o => f o * f o := ⟨fun o => √(g o), funext fun o => (Real.mul_self_sqrt (hg o)).symm⟩
  --> ⊢ LB N u (PP N m u a fun o => f o * f o) (fun o x => (fun o => f o * f o) o * …) fun o => (fun o => f o * f o) o * ∑ c ∈ range 4, k o c ^ 2
  have e (n : ℕ) (f g : ℕ → ℝ) (v w : FV) : ip N n (Dc f v) (Dc g w) = ls N n fun l => f (code l) * g (code l) * (v l * w l) := ls_congr fun _ => mul_mul_mul_comm ..
  have (c : ℕ) (r : ℕ) : LB N u (∑ σ, ∑ τ, ls N 10 fun l => f (code l) * f (code l) * ∑ i ∈ range r, ∑ j ∈ range r, bu m u (fun p q => a c i p * a c j q) σ τ l ^ 2)
      (fun o x => f o * f o * (∑ i ∈ range r, ∑ j ∈ range r, dt m (a c i) (a c j) * (dt m (a c i) x * dt m (a c j) x)) + 2 * (-(k o c * f o) * f o * ∑ i ∈ range r, dt m (a c i) x * dt m (a c i) x)) fun o => -(k o c * f o) * -(k o c * f o) := by
    have s (σ τ : Bool) : ip N 12 (∑ i ∈ range r, CC m σ (a c i) (Dc f (AA m σ (a c i) u))) (∑ i ∈ range r, CC m τ (a c i) (Dc f (AA m τ (a c i) u))) =
        (if σ = τ then ls N 11 fun l => f (code l) * f (code l) * ∑ i ∈ range r, ∑ j ∈ range r, dt m (a c i) (a c j) * (dt m (a c i) (pv u σ l) * dt m (a c j) (pv u τ l)) else 0) +
        ls N 10 fun l => f (code l) * f (code l) * ∑ i ∈ range r, ∑ j ∈ range r, bu m u (fun p q => a c i p * a c j q) σ τ l ^ 2 := by
      rw [map_sum (ip N 12), LinearMap.sum_apply]; simp only [map_sum, CC_CC hN, AA_Dc, e, sub_eq_add_neg, sum_add_distrib, sum_ite_irrel, sum_const_zero, mul_sum, ls_sum, ← AA_ap, bu_one, ← ls_mul, ← ls_neg, mul_left_comm (dt ..)]
      refine congrArg _ (sum_congr rfl fun i _ => sum_congr rfl fun j _ => ls_congr fun l => ?_)
      --> i : ℕ;  x✝¹ : i ∈ range r;  j : ℕ;  x✝ : j ∈ range r;  l : LS
      --> ⊢ -(f (code l) * f (code l) * ((AA m τ (a c j) (AA m σ (a c i) u)) l * (AA m σ (a c i) (AA m τ (a c j) u)) l)) = f (code l) * f (code l) * (AA m τ (a c j) (AA m σ (a c i) u)) l ^ 2
      rw [AA_AA (a c j) (a c i)]; /-> ⊢ -(f (code l) * f (code l) * (… * -…)) = f (code l) * f (code l) * (AA m τ (a c j) (AA m σ (a c i) u)) l ^ 2 -/ ring
    have t (σ : Bool) : ip N 12 (Dc (fun o => -(k o c * f o)) u) (∑ i ∈ range r, CC m σ (a c i) (Dc f (AA m σ (a c i) u))) = ls N 11 fun l => -(k (code l) c * f (code l)) * f (code l) * ∑ i ∈ range r, dt m (a c i) (pv u σ l) * dt m (a c i) (pv u σ l) := by
      simp only [map_sum, ip_CC hN, AA_Dc, e, mul_sum, ls_sum, AA_ap]
    have := ip_cs (N := N) (n := 12) (Dc (fun o => -(k o c * f o)) u) (∑ σ, ∑ i ∈ range r, CC m σ (a c i) (Dc f (AA m σ (a c i) u)))
    --> this : 0 ≤ 2 * ((ip N 12) (Dc (fun o => -(k o c * f o)) u)) (∑ σ, ∑ i ∈ range r, CC m σ (a c i) (Dc f (AA m σ (a c i) u))) + ((ip N 12) (Dc (fun o => -(k o c * f o)) u)) (Dc (fun o => -(k o c * f o)) u) + ((ip N 12) (∑ σ, ∑ i ∈ range r, CC m σ (a c i) (Dc f (AA m σ (a c i) u)))) (∑ σ, ∑ i ∈ range r, CC m σ (a c i) (Dc f (AA m σ (a c i) u)))
    simp only [Fintype.sum_bool, map_add, LinearMap.add_apply, s, t, e, if_true, reduceCtorEq, if_false] at this
    simp only [LB, Bq, nw, ls_add, ls_mul 2, Fintype.sum_bool]; linarith only [this]
  refine (LB.sumr 4 fun c _ => this c 4).mono (le_of_eq ?_) (fun o x => ?_) fun o _ => ?_
  --> ⊢ (∑ i ∈ range 4, ∑ σ, ∑ τ, ls N 10 fun l => f (code l) * f (code l) * ∑ i_1 ∈ range 4, ∑ j ∈ range 4, bu m u (fun p q => a i i_1 p * a i j q) σ τ l ^ 2) = PP N m u a fun o => f o * f o
  · simp only [PP, sum_comm (s := range 4) (t := univ), ← ls_sum (range 4), ← mul_sum]
  --> o : ℕ;  x : ℕ → ℝ
  --> ⊢ ∑ i ∈ range 4, (f o * f o * ∑ i_1 ∈ range 4, ∑ j ∈ range 4, dt m (a i i_1) (a i j) * (dt m (a i i_1) x * dt m (a i j) x) + 2 * (-(k o i * f o) * f o * ∑ i_1 ∈ range 4, dt m (a i i_1) x * dt m (a i i_1) x)) ≤ …
  all_goals rw [mul_sum]; exact sum_le_sum fun _ _ => le_of_eq (by ring)

/-- the certificate for the creation of two holes in one orbital -/
structure Intra where
  m : ℕ
  i : ℕ
  U : ℕ → ℕ → ℝ
  L : ℕ → ℕ → ℝ
  v : ℕ → ℕ → ℝ
  X : ℕ → ℕ → ℕ → ℝ
  c : ℕ → ℝ
  y : ℕ → ℝ
  p : ℕ → ℕ → ℝ
  s : ℕ → ℕ → ℝ
  t : ℕ → ℕ → ℕ → ℝ
  Y : ℕ → ℕ → ℕ → ℝ
  k4 : ℕ → ℝ
  k5 : ℕ → ℝ
namespace Intra
variable (I : Intra)
def L1 (o k a : ℕ) : ℝ := I.L k a - if k = I.i then I.s o a else 0
def w (f : ℕ → ℝ) (o : ℕ) : ℝ := if o < 729 ∧ oc o I.i = 0 then f o else 0
def w1 (k : ℕ) (f : ℕ → ℝ) (o : ℕ) : ℝ := hl o k * (gu (o + 3 ^ k - 3 ^ I.i) I.i * I.w f (o + 3 ^ k - 3 ^ I.i - 3 ^ I.i))
def w2 (f : ℕ → ℝ) (o : ℕ) : ℝ := nn o I.i I.i * I.w f (o - 3 ^ I.i - 3 ^ I.i)
def cost (o : ℕ) : ℝ := I.w2 (fun o => I.c o / 2 / I.y o + ∑ k ∈ range 6, I.p o k * dt I.m (I.v k) (I.v k)) o + ∑ k ∈ range 6, I.w1 k (fun o => 1 / I.p o k) o +
  (I.w I.k4 o + I.w1 I.i (fun o => dt I.m (I.s o) (I.s o) / I.k4 o) o) + (I.w I.k5 o + I.w2 (fun o => (∑ a ∈ range I.m, dt I.m (I.t o a) (I.t o a)) / 2 / I.k5 o) o)
def bud (o : ℕ) (x : ℕ → ℝ) : ℝ := I.w (fun o => I.y o * qf I.m (I.X o) x + ∑ k ∈ range 6, I.p o k * dt I.m (I.L1 o k) x ^ 2) o +
  I.w1 I.i (fun o => 1 / I.k4 o) o * dt I.m (I.s (o + 3 ^ I.i - 3 ^ I.i - 3 ^ I.i)) x ^ 2 + I.w2 (fun o => 1 / 2 / I.k5 o) o * qf I.m (I.Y (o - 3 ^ I.i - 3 ^ I.i)) x
def OK : Prop := ∀ o < 729, oc o I.i = 0 → (∀ k, 0 < I.p o k) ∧ 0 < I.y o ∧ 0 < I.k4 o ∧ 0 < I.k5 o ∧ Two I.m (I.t o) (I.Y o) ∧
  ∃ d, Gad I.m (fun a b => I.U a b - I.t o a b + ∑ k ∈ range 6, I.p o k * (I.L1 o k a * I.v k b + I.v k a * I.L1 o k b)) (I.X o) (I.c o) d
lemma lb (hN : 6 + I.m ≤ N) (hi : I.i < 6) (h : I.OK) : LB N u (IT N I.m u I.i I.U I.L I.v fun _ => 1) I.bud I.cost := by
  obtain ⟨s, hs⟩ : ∃ s : Finset ℕ, ∀ o, o ∈ s ↔ o < 729 ∧ oc o I.i = 0 := ⟨(range 729).filter fun o => oc o I.i = 0, by simp⟩
  have H (o) (ho : o ∈ s) := h o ((hs o).1 ho).1 ((hs o).1 ho).2
  --> H : ∀ o ∈ s, (∀ (k : ℕ), 0 < I.p o k) ∧ 0 < I.y o ∧ 0 < I.k4 o ∧ 0 < I.k5 o ∧ Two I.m (I.t o) (I.Y o) ∧ ∃ d, Gad I.m (fun a b => I.U a b - I.t o a b + ∑ k ∈ range 6, I.p o k * (I.L1 o k a * I.v k b + I.v k a * I.L1 o k b)) (I.X o) (I.c o) d
  have c (o z : ℕ) : (if z = o then (1:ℝ) else 0) * (if z = o then 1 else 0) = if z = o then 1 else 0 := by simp +contextual
  refine (LB.sum s fun o ho => ((lb_I0 (u := u) hN hi (U := fun a b => I.U a b - I.t o a b) (H o ho).2.2.2.2.2.choose_spec (H o ho).1 (H o ho).2.1 (χ := fun z => if z = o then 1 else 0) fun _ => by positivity).add
    (lb_G4 hN hi (I.s o) (H o ho).2.2.1 (c o))).add (lb_G5 hN hi (H o ho).2.2.2.2.1 (H o ho).2.2.2.1 (c o))).mono (le_of_eq ?_) (fun o x => le_of_eq ?_) fun o _ => le_of_eq ?_
  --> ⊢ ∑ i ∈ s, (((IT N I.m u I.i (fun a b => I.U a b - I.t i a b) (I.L1 i) I.v fun z => if z = i then 1 else 0) + 2 * ∑ σ, ls N 11 fun l => (if code l = i then 1 else 0) * ((AA I.m σ (I.s i) u) l * (Pi2 ((cr (I.i, !σ)) u) I.i σ) l)) + ∑ σ, ls N 10 fun l => (if code l = i then 1 else 0) * (bu I.m u (I.t i) σ (!σ) l * (Pi2 u I.i σ) l)) = IT N I.m u I.i I.U I.L I.v fun x => 1
  · have e (w : FV) (σ l) (z : ℝ) : ∑ o ∈ s, (if code l = o then 1 else 0) * (z * Pi2 w I.i σ l) = 1 * (z * Pi2 w I.i σ l) := by
      by_cases k : Pi2 w I.i σ l = 0
      --> k : (Pi2 w I.i σ) l = 0
      · simp [k]
      --> k : ¬(Pi2 w I.i σ) l = 0
      · simp [hs, Pi2_nz hi k]
    trans ∑ o ∈ s, IT N I.m u I.i I.U I.L I.v fun z => if z = o then 1 else 0
    swap; /-> ⊢ (∑ o ∈ s, IT N I.m u I.i I.U I.L I.v fun z => if z = o then 1 else 0) = IT N I.m u I.i I.U I.L I.v fun x => 1 -/ · simp only [IT, ← e, sum_add_distrib, ls_sum, mul_sum, sum_comm (t := s)]
    --> ⊢ … = ∑ o ∈ s, IT N I.m u I.i I.U I.L I.v fun z => if z = o then 1 else 0
    have (o) (χ : ℕ → ℝ) : IT N I.m u I.i (fun a b => I.U a b - I.t o a b) (I.L1 o) I.v χ + 2 * (∑ σ, ls N 11 fun l => χ (code l) * (AA I.m σ (I.s o) u l * Pi2 (cr (I.i, !σ) u) I.i σ l)) +
        (∑ σ, ls N 10 fun l => χ (code l) * (bu I.m u (I.t o) σ (!σ) l * Pi2 u I.i σ l)) = IT N I.m u I.i I.U I.L I.v χ := by
      have a (σ τ l) : bu I.m u (fun a b => I.U a b - I.t o a b) σ τ l = bu I.m u I.U σ τ l - bu I.m u (I.t o) σ τ l := by simp [bu, sub_mul]
      have b (k σ l) (z : ℝ) : AA I.m σ (I.L1 o k) u l - z = AA I.m σ (I.L k) u l - z - (if k = I.i then 1 else 0) * AA I.m σ (I.s o) u l := by by_cases e : k = I.i <;> simp [AA_ap, dt, L1, e, sub_mul]; /-> e : k = I.i  ⊢ ∑ x ∈ range I.m, I.L I.i x * pv u σ l x - ∑ x ∈ range I.m, I.s o x * pv u σ l x - z = ∑ a ∈ range I.m, I.L I.i a * pv u σ l a - z - ∑ a ∈ range I.m, I.s o a * pv u σ l a -/ ring
      simp only [IT, a, b, sub_mul, mul_sub, ls_sub, sum_sub_distrib, mul_assoc, mul_left_comm (χ _) (ite ..), ls_mul]; simp [hi]; ring
    exact sum_congr rfl fun o _ => this o fun z => if z = o then 1 else 0
  --> o : ℕ;  x : ℕ → ℝ
  --> ⊢ ∑ i ∈ s, ((if o = i then 1 else 0) * (I.y i * qf I.m (I.X i) x + ∑ k ∈ range 6, I.p i k * dt I.m (I.L1 i k) x ^ 2) + 1 / I.k4 i * (↑(hl o I.i) * (gu (o + 3 ^ I.i - 3 ^ I.i) I.i * if o + 3 ^ I.i - 3 ^ I.i - 3 ^ I.i = i then 1 else 0) * (dt I.m (I.s i) x * dt I.m (I.s i) x)) + 1 / 2 / I.k5 i * ((↑(nn o I.i I.i) * if o - 3 ^ I.i - 3 ^ I.i = i then 1 else 0) * qf I.m (I.Y i) x)) = I.bud o x
  · simp only [sum_add_distrib, mul_ite, ite_mul, mul_zero, zero_mul, sum_ite_eq, hs, bud, w, w1, w2]; split_ifs <;> ring
  --> o : ℕ;  x✝ : o < 729  ⊢ (long)
  · simp only [sum_add_distrib, sum_comm (s := s), mul_ite, ite_mul, mul_zero, zero_mul, sum_ite_eq, hs, cost, w, w1, w2]
    refine congrArg₂ _ (congrArg₂ _ (congrArg₂ _ ?_ (sum_congr rfl fun k _ => ?_)) ?_) ?_ <;> split_ifs <;> ring
end Intra

end Pf
end

noncomputable section
open MeasureTheory Real Finset Filter Topology
namespace Pf

abbrev Sys := molecule 12 6 nuclei
def pd {n : ℕ} (Φ : Cf n → ℝ) (i : Fin n) (d : Fin 3) (x : Cf n) : ℝ := fderiv ℝ Φ x (Pi.single i (ev d))
def Sm {n : ℕ} (Φ : Cf n → ℝ) : Prop := ContDiff ℝ (⊤ : ℕ∞) Φ ∧ ∀ i d, Nice (pd Φ i d)
def Vn (x : Space) : ℝ := (nuclei.map fun n => n.1 / ‖x - n.2‖).sum
lemma wtVn : Wt Vn := by
  unfold Vn; generalize nuclei = l
  --> l : List (ℝ × Space)  ⊢ Wt fun x => (List.map (fun n => n.1 / ‖x - n.2‖) l).sum
  induction l with
  --> ⊢ Wt fun x => (List.map (fun n => n.1 / ‖x - n.2‖) []).sum
  | nil => exact Wt.const 0
  --> a : ℝ × Space;  ih : Wt fun x => (List.map (fun n => n.1 / ‖x - n.2‖) l).sum
  --> ⊢ Wt fun x => (List.map (fun n => n.1 / ‖x - n.2‖) (a :: l)).sum
  | cons a l ih => simpa [div_eq_mul_inv] using ((wtC a.2).cmul a.1).add ih
section perm
variable {n : ℕ}
def pm (p : Equiv.Perm (Fin n)) : Cf n ≃L[ℝ] Cf n := (LinearEquiv.funCongrLeft ℝ Space p).toContinuousLinearEquiv
lemma pm_mp (p : Equiv.Perm (Fin n)) : ∃ e : Cf n ≃ᵐ Cf n, MeasurePreserving e ∧ ∀ x, e x = x ∘ p :=
  ⟨_, (volume_measurePreserving_piCongrLeft (fun _ => Space) p).symm _, fun _ => rfl⟩
lemma int_pm (p : Equiv.Perm (Fin n)) (f : Cf n → ℝ) : ∫ x : Cf n, f (x ∘ p) = ∫ x, f x := by
  obtain ⟨e, h, k⟩ := pm_mp p
  simpa only [k] using h.integral_comp' f
lemma Nice.pm {f : Cf n → ℝ} (h : Nice f) (p : Equiv.Perm (Fin n)) : Nice fun x : Cf n => f (x ∘ p) :=
  h.comp (Pf.pm p).continuous.measurable fun x => (pi_norm_le_iff_of_nonneg (norm_nonneg _)).2 fun i => le_of_eq_of_le (by simp) (norm_le_pi_norm (x ∘ p) (p.symm i))
lemma Wt.pm {W : Cf n → ℝ} (h : Wt W) (p : Equiv.Perm (Fin n)) : Wt fun x : Cf n => W (x ∘ p) := by
  refine ⟨h.1.comp (Pf.pm p).continuous.measurable, fun f hf => ?_⟩
  --> f : Cf n → ℝ;  hf : Nice f  ⊢ Integrable (fun x => (fun x => W (x ∘ ⇑p)) x * f x) volume
  obtain ⟨e, m, k⟩ := pm_mp p
  --> e : Cf n ≃ᵐ Cf n;  m : MeasurePreserving (⇑e) volume volume;  k : ∀ (x : Cf n), e x = x ∘ ⇑p
  exact (m.integrable_comp_of_integrable (h.2 _ (hf.pm p.symm))).congr (ae_of_all _ fun x => by simp [k, Function.comp_assoc])
lemma pd_pm (c : ℝ) (Φ : Cf n → ℝ) (p : Equiv.Perm (Fin n)) (i d x) : pd (fun x => c * Φ (x ∘ p)) (p i) d x = c * pd Φ i d (x ∘ p) := by
  change fderiv ℝ (c • (Φ ∘ pm p)) x _ = _
  --> ⊢ (fderiv ℝ (c • Φ ∘ ⇑(pm p)) x) (Pi.single (p i) (ev d)) = c * pd Φ i d (x ∘ ⇑p)
  rw [fderiv_const_smul_field, Pi.smul_apply, (pm p).comp_right_fderiv]
  --> ⊢ (c • fderiv ℝ Φ ((pm p) x) ∘SL ↑(pm p)) (Pi.single (p i) (ev d)) = c * pd Φ i d (x ∘ ⇑p)
  change c * fderiv ℝ Φ (x ∘ p) (Pi.single (p i) (ev d) ∘ p) = _
  --> ⊢ c * (fderiv ℝ Φ (x ∘ ⇑p)) (Pi.single (p i) (ev d) ∘ ⇑p) = c * pd Φ i d (x ∘ ⇑p)
  unfold pd; congr 2; funext j; /-> j : Fin n  ⊢ (Pi.single (p i) (ev d) ∘ ⇑p) j = Pi.single i (ev d) j -/ simp [Pi.single_apply]
lemma Wt.cons {W : Cf (n + 1) → ℝ} (m : Measurable W) (h : Wt fun z : Space × Cf n => W (Fin.cons z.1 z.2)) : Wt W := by
  refine ⟨m, fun f hf => ?_⟩
  --> f : Cf (n + 1) → ℝ;  hf : Nice f  ⊢ Integrable (fun x => W x * f x) volume
  obtain ⟨e, m, k⟩ := cons_mp n
  --> e : Space × Cf n ≃ᵐ Cf (n + 1);  m : MeasurePreserving (⇑e) volume volume
  --> k : ∀ (z : Space × Cf n), e z = Fin.cons z.1 z.2
  rw [← m.integrable_comp_emb e.measurableEmbedding]
  --> ⊢ Integrable ((fun x => W x * f x) ∘ ⇑e) volume
  exact (h.2 _ (unc hf.nf).nice).congr (ae_of_all _ fun x => by simp [k])
lemma Wt.one {W : Space → ℝ} (h : Wt W) (i : Fin 12) : Wt fun x : Cf 12 => W (x i) := by
  simpa using (Wt.cons (n := 11) (W := fun x => W (x 0)) (h.1.comp (measurable_pi_apply 0)) h.fst).pm (Equiv.swap 0 i)
lemma two_pm {i j : Fin 12} (h : i ≠ j) : ∃ p : Equiv.Perm (Fin 12), p 0 = i ∧ p 1 = j := by
  refine ⟨Equiv.swap 0 i * Equiv.swap 1 (Equiv.swap 0 i j), ?_⟩
  revert i j; decide
lemma wtVij {i j : Fin 12} (h : i ≠ j) : Wt fun x : Cf 12 => 1 / ‖x i - x j‖ := by
  obtain ⟨p, rfl, rfl⟩ := two_pm h
  --> p : Equiv.Perm (Fin 12);  h : p 0 ≠ p 1  ⊢ Wt fun x => 1 / ‖x (p 0) - x (p 1)‖
  refine (Wt.cons (n := 11) (W := fun x => 1 / ‖x 0 - x 1‖) (by fun_prop) ?_).pm p
  --> ⊢ Wt fun z => 1 / ‖Fin.cons z.1 z.2 0 - Fin.cons z.1 z.2 1‖
  simp only [Fin.cons_zero, Fin.cons_one]
  --> ⊢ Wt fun z => 1 / ‖z.1 - z.2 0‖
  exact ⟨by fun_prop, fun f hf => by have := coul_prod hf (A := fun y => y 0) (measurable_pi_apply 0); /-> f : Space × Cf 11 → ℝ;  hf : Nice f;  this : Integrable (fun z => 1 / ‖z.1 - z.2 0‖ * f z) volume  ⊢ Integrable (fun x => (fun z => 1 / ‖z.1 - z.2 0‖) x * f x) volume -/ exact this⟩
end perm
def p2 (K : Space → Space → ℝ) (x : Cf 12) : ℝ := ∑ i, ∑ j, if i = j then 0 else K (x i) (x j)
lemma pot_eq (x : Cf 12) : Sys.potential x = 1 / 2 * p2 (fun a b => 1 / ‖a - b‖) x - ∑ i, Vn (x i) + nuclearRepulsion nuclei := by
  simp only [molecule, coulomb, sum_sub_distrib, Vn, p2]; congr 2
  --> ⊢ ∑ x_1, ∑ j < x_1, 1 / ‖x x_1 - x j‖ = 1 / 2 * ∑ x_1, ∑ x_2, if x_1 = x_2 then 0 else 1 / ‖x x_1 - x x_2‖
  have (i j : Fin 12) : (if i = j then 0 else 1 / ‖x i - x j‖) = (if j < i then 1 / ‖x i - x j‖ else 0) + (if i < j then 1 / ‖x j - x i‖ else 0) := by
    rw [norm_sub_rev (x j)]; /-> ⊢ … = … + if i < j then 1 / ‖x i - x j‖ else 0 -/ grind
  simp only [this, sum_add_distrib]; rw [sum_comm (f := fun i j => if i < j then _ else _)]
  --> ⊢ ∑ x_1, ∑ j < x_1, 1 / ‖x x_1 - x j‖ = 1 / 2 * ((∑ x_1, ∑ x_2, if x_2 < x_1 then 1 / ‖x x_1 - x x_2‖ else 0) + ∑ y, ∑ x_1, if x_1 < y then 1 / ‖x y - x x_1‖ else 0)
  simp only [← sum_filter, filter_gt_eq_Iio]; /-> ⊢ ∑ x_1, ∑ j < x_1, 1 / ‖x x_1 - x j‖ = 1 / 2 * (∑ x_1, ∑ j < x_1, 1 / ‖x x_1 - x j‖ + ∑ x_1, ∑ j < x_1, 1 / ‖x x_1 - x j‖) -/ ring
lemma wtP : Wt Sys.potential := by
  rw [funext pot_eq]
  --> ⊢ Wt fun x => 1 / 2 * p2 (fun a b => 1 / ‖a - b‖) x - ∑ i, Vn (x i) + nuclearRepulsion nuclei
  refine (((Wt.sum _ fun i _ => Wt.sum _ fun j _ => ?_).cmul _).sub (Wt.sum _ fun i _ => wtVn.one i)).add (.const _)
  --> i : Fin 12;  x✝¹ : i ∈ univ;  j : Fin 12;  x✝ : j ∈ univ
  --> ⊢ Wt fun x => if i = j then 0 else (fun a b => 1 / ‖a - b‖) (x i) (x j)
  split_ifs with h; /-> h : i = j  ⊢ Wt fun x => 0 -/ exacts [.const 0, wtVij h]
lemma en_eq (Φ : Cf 12 → ℝ) : Sys.energy Φ = ∫ x, (1 / 2 * ∑ i, ∑ d, pd Φ i d x ^ 2 + Sys.potential x * Φ x ^ 2) :=
  icongr fun x => by simp only [kinetic, mul_sum]; congr! 3; simp only [pd, molecule]; /-> x✝¹ : Fin 12;  a✝¹ : x✝¹ ∈ univ;  x✝ : Fin 3;  a✝ : x✝ ∈ univ  ⊢ (fderiv ℝ Φ x) (Pi.single x✝¹ (EuclideanSpace.single x✝ 1)) ^ 2 / (2 * 1) = 1 / 2 * (fderiv ℝ Φ x) (Pi.single x✝¹ (ev x✝)) ^ 2 -/ ring
def ex (B : ℝ) (Φ : Cf 12 → ℝ) : ℝ := Sys.energy Φ - B * ∫ x, Φ x ^ 2
lemma ex_pm (B c : ℝ) (Φ : Cf 12 → ℝ) (p : Equiv.Perm (Fin 12)) : ex B (fun x => c * Φ (x ∘ p)) = c ^ 2 * ex B Φ := by
  rw [ex, ex, en_eq, en_eq, mul_sub, mul_left_comm, ← integral_const_mul (c ^ 2), ← integral_const_mul (c ^ 2)]
  --> ⊢ (∫ (x : Cf 12), 1 / 2 * ∑ i, ∑ d, pd (fun x => c * Φ (x ∘ ⇑p)) i d x ^ 2 + Sys.potential x * (c * Φ (x ∘ ⇑p)) ^ 2) - B * ∫ (x : Cf 12), (c * Φ (x ∘ ⇑p)) ^ 2 = (∫ (a : Cf 12), c ^ 2 * (1 / 2 * ∑ i, ∑ d, pd Φ i d a ^ 2 + Sys.potential a * Φ a ^ 2)) - B * ∫ (a : Cf 12), c ^ 2 * Φ a ^ 2
  congr 1
  --> ⊢ ∫ (x : Cf 12), … = ∫ (a : Cf 12), …
  · refine Eq.trans (icongr fun x => ?_) (int_pm p _)
    --> x : Cf 12
    --> ⊢ … = c ^ 2 * (1 / 2 * ∑ i, ∑ d, pd Φ i d (x ∘ ⇑p) ^ 2 + Sys.potential (x ∘ ⇑p) * Φ (x ∘ ⇑p) ^ 2)
    have : Sys.potential (x ∘ p) = Sys.potential x := by
      simp only [pot_eq, p2]; congr 2
      --> ⊢ (1 / 2 * ∑ x_1, ∑ x_2, if x_1 = x_2 then 0 else 1 / ‖(x ∘ ⇑p) x_1 - (x ∘ ⇑p) x_2‖) = 1 / 2 * ∑ x_1, ∑ x_2, if x_1 = x_2 then 0 else 1 / ‖x x_1 - x x_2‖
      · congr 1; /-> ⊢ (∑ x_1, …) = … -/ exact Fintype.sum_equiv p _ _ fun i => Fintype.sum_equiv p _ _ fun j => by simp
      --> ⊢ ∑ i, Vn ((x ∘ ⇑p) i) = ∑ i, Vn (x i)
      · exact Equiv.sum_comp p fun i => Vn (x i)
    rw [← Equiv.sum_comp p]; simp only [pd_pm, this, mul_pow, ← mul_sum]; /-> ⊢ 1 / 2 * (c ^ 2 * ∑ i, ∑ i_1, pd Φ i i_1 (x ∘ ⇑p) ^ 2) + Sys.potential x * (c ^ 2 * Φ (x ∘ ⇑p) ^ 2) = c ^ 2 * (… + Sys.potential x * Φ (x ∘ ⇑p) ^ 2) -/ ring
  --> ⊢ B * ∫ (x : Cf 12), (c * Φ (x ∘ ⇑p)) ^ 2 = B * ∫ (a : Cf 12), c ^ 2 * Φ a ^ 2
  · congr 1; /-> ⊢ ∫ (x : Cf 12), (c * Φ (x ∘ ⇑p)) ^ 2 = ∫ (a : Cf 12), c ^ 2 * Φ a ^ 2 -/ exact Eq.trans (icongr fun x => mul_pow _ _ _) (int_pm p fun x => c ^ 2 * Φ x ^ 2)
lemma ex_mul (B c : ℝ) (Φ : Cf 12 → ℝ) : ex B (fun x => c * Φ x) = c ^ 2 * ex B Φ := ex_pm B c Φ 1
lemma ex_zero (B) : ex B (fun _ => 0) = 0 := by simpa using ex_mul B 0 0

abbrev Sp (n : ℕ) := Fin n → Bool
def sg {n : ℕ} (p : Equiv.Perm (Fin n)) : ℝ := (p.sign : ℤ)
lemma sg_sq {n} (p : Equiv.Perm (Fin n)) : sg p ^ 2 = 1 := by rcases Int.units_eq_one_or p.sign with h | h <;> simp [sg, h]
lemma sg_mul {n} (p q : Equiv.Perm (Fin n)) : sg (p * q) = sg p * sg q := by simp [sg]
lemma sg_swap {n} {i j : Fin n} (h : i ≠ j) : sg (Equiv.swap i j) = -1 := by simp [sg, h]
def Fam {n : ℕ} (Ψ : Sp n → NF (Cf n)) : Prop := ∀ (p : Equiv.Perm (Fin n)) σ x, Ψ (σ ∘ p) (x ∘ p) = sg p * Ψ σ x
lemma sum_pm {n} (p : Equiv.Perm (Fin n)) (f : Sp n → ℝ) : ∑ σ : Sp n, f (σ ∘ p) = ∑ σ, f σ := Equiv.sum_comp (Equiv.arrowCongr p.symm (.refl _)) f
def den {n : ℕ} (Ψ : Sp n → NF (Cf n)) : NF (Cf n) := (Nice.sum univ fun σ => (Ψ σ).nice.mul (Ψ σ).nice).nf
lemma den_ap {n} (Ψ : Sp n → NF (Cf n)) (x) : den Ψ x = ∑ σ, Ψ σ x * Ψ σ x := rfl
attribute [irreducible] den
lemma den_nonneg {n} (Ψ : Sp n → NF (Cf n)) (x) : 0 ≤ den Ψ x := by rw [den_ap]; /-> ⊢ 0 ≤ ∑ σ, (Ψ σ) x * (Ψ σ) x -/ exact sum_nonneg fun _ _ => mul_self_nonneg _
lemma den_int {n} (Ψ : Sp n → NF (Cf n)) {W : Cf n → ℝ} (h : Wt W) : ∫ x, W x * den Ψ x = ∑ σ, h.bf (Ψ σ) (Ψ σ) :=
  (HasI.sum univ fun σ _ => h.hasI _ _).eq fun x => by rw [den_ap, mul_sum]
variable {Ψ : Sp 12 → NF (Cf 12)}
lemma Fam.inv (h : Fam Ψ) (p : Equiv.Perm (Fin 12)) (σ) : ⇑(Ψ σ) = fun x => sg p * Ψ (σ ∘ p) (x ∘ p) := by
  funext x; /-> x : Cf 12  ⊢ (Ψ σ) x = sg p * (Ψ (σ ∘ ⇑p)) (x ∘ ⇑p) -/ rw [h, ← mul_assoc, ← sq, sg_sq, one_mul]
lemma Fam.den {n} {Ψ : Sp n → NF (Cf n)} (h : Fam Ψ) (p : Equiv.Perm (Fin n)) (x) : den Ψ (x ∘ p) = den Ψ x := by
  rw [den_ap, ← sum_pm p, den_ap]; /-> ⊢ ∑ σ, (Ψ (σ ∘ ⇑p)) (x ∘ ⇑p) * (Ψ (σ ∘ ⇑p)) (x ∘ ⇑p) = ∑ σ, (Ψ σ) x * (Ψ σ) x -/ simp only [h p, ← sq, mul_pow, sg_sq, one_mul]
lemma Fam.one (h : Fam Ψ) {W : Space → ℝ} (hW : Wt W) : HasI (fun x => (∑ i, W (x i)) * Pf.den Ψ x) (12 * ∫ x, W (x 0) * Pf.den Ψ x) := by
  refine (HasI.sum univ (u := fun _ => ∫ x, W (x 0) * Pf.den Ψ x) fun i _ => ⟨(hW.one i).2 _ (Pf.den Ψ).nice, ?_⟩).congr (fun x => sum_mul _ _ _) (by simp)
  --> i : Fin 12;  x✝ : i ∈ univ
  --> ⊢ ∫ (x : Cf 12), (fun x => W (x i)) x * (Pf.den Ψ) x = ∫ (x : Cf 12), W (x 0) * (Pf.den Ψ) x
  rw [← int_pm (Equiv.swap i 0)]; /-> ⊢ ∫ (x : Cf 12), (fun x => W (x i)) (x ∘ ⇑(Equiv.swap i 0)) * (Pf.den Ψ) (x ∘ ⇑(Equiv.swap i 0)) = … -/ simp [h.den]
lemma Fam.two (h : Fam Ψ) {K : Space → Space → ℝ} (hW : ∀ i j, i ≠ j → Wt fun x : Cf 12 => K (x i) (x j)) :
    HasI (fun x => p2 K x * Pf.den Ψ x) (132 * ∫ x, K (x 0) (x 1) * Pf.den Ψ x) := by
  refine (HasI.sum univ fun i _ => HasI.sum (univ.erase i) (u := fun _ => ∫ x, K (x 0) (x 1) * Pf.den Ψ x) fun j hj => ⟨(hW i j (ne_of_mem_erase hj).symm).2 _ (Pf.den Ψ).nice, ?_⟩).congr
    (fun x => by simp only [p2, sum_ite, sum_const_zero, zero_add, sum_mul, filter_ne]) (by simp; /-> ⊢ 132 * ∫ (x : Cf 12), K (x 0) (x 1) * (Pf.den Ψ) x = 12 * (11 * ∫ (x : Cf 12), K (x 0) (x 1) * (Pf.den Ψ) x) -/ ring)
  --> i : Fin 12;  x✝ : i ∈ univ;  j : Fin 12;  hj : j ∈ univ.erase i
  --> ⊢ ∫ (x : Cf 12), (fun x => K (x i) (x j)) x * (Pf.den Ψ) x = ∫ (x : Cf 12), K (x 0) (x 1) * (Pf.den Ψ) x
  obtain ⟨p, rfl, rfl⟩ := two_pm (ne_of_mem_erase hj).symm
  --> p : Equiv.Perm (Fin 12);  x✝ : p 0 ∈ univ;  hj : p 1 ∈ univ.erase (p 0)
  --> ⊢ ∫ (x : Cf 12), (fun x => K (x (p 0)) (x (p 1))) x * (Pf.den Ψ) x = ∫ (x : Cf 12), K (x 0) (x 1) * (Pf.den Ψ) x
  refine Eq.trans ?_ (int_pm p _); /-> ⊢ … = ∫ (x : Cf 12), K ((x ∘ ⇑p) 0) ((x ∘ ⇑p) 1) * (Pf.den Ψ) (x ∘ ⇑p) -/ simp [h.den]
lemma Sm.en {Φ : NF (Cf 12)} (h : Sm Φ) : HasI (fun x => 1 / 2 * ∑ i, ∑ d, pd Φ i d x ^ 2 + Sys.potential x * Φ x ^ 2) (1 / 2 * (∑ i, ∑ d, ∫ x, pd Φ i d x ^ 2) + wtP.bf Φ Φ) :=
  (((HasI.sum univ fun i _ => HasI.sum univ fun d _ => (h.2 i d).sq.hasI).cmul (1 / 2)).add (wtP.hasI Φ Φ)).congr (fun x => by rw [sq]) rfl
theorem Fam.energy (h : Fam Ψ) (s : ∀ σ, Sm (Ψ σ)) (B) : ∑ σ, ex B (Ψ σ) = 6 * (∑ d, ∑ σ, ∫ x, pd (Ψ σ) 0 d x ^ 2) - 12 * (∫ x, Vn (x 0) * Pf.den Ψ x) +
    66 * (∫ x, 1 / ‖x 0 - x 1‖ * Pf.den Ψ x) + (nuclearRepulsion nuclei - B) * ∫ x, Pf.den Ψ x := by
  have a := ((((h.two (K := fun a b => 1 / ‖a - b‖) fun _ _ => wtVij).cmul (1 / 2)).sub (h.one wtVn)).add ((Pf.den Ψ).nice.hasI.cmul (nuclearRepulsion nuclei))).eq
    (g := fun x => Sys.potential x * Pf.den Ψ x) fun x => by rw [pot_eq]; /-> x : Fin 12 → Space  ⊢ (1 / 2 * p2 (fun a b => 1 / ‖a - b‖) x - ∑ i, Vn (x i) + nuclearRepulsion nuclei) * (Pf.den Ψ) x = 1 / 2 * (p2 (fun a b => 1 / ‖a - b‖) x * (Pf.den Ψ) x) - (∑ i, Vn (x i)) * (Pf.den Ψ) x + nuclearRepulsion nuclei * (Pf.den Ψ) x -/ ring
  --> a : ∫ (x : Fin 12 → Space), Sys.potential x * (Pf.den Ψ) x = (1 / 2 * (132 * ∫ (x : Cf 12), 1 / ‖x 0 - x 1‖ * (Pf.den Ψ) x) - 12 * ∫ (x : Cf 12), Vn (x 0) * (Pf.den Ψ) x) + nuclearRepulsion nuclei * ∫ (x : Cf 12), (Pf.den Ψ) x
  have b := (HasI.sum univ fun σ _ => (Ψ σ).nice.sq.hasI).eq (g := Pf.den Ψ) fun x => by simp only [den_ap, sq]
  --> b : ∫ (x : Cf 12), (Pf.den Ψ) x = ∑ i, ∫ (x : Cf 12), (Ψ i) x ^ 2
  have c (i : Fin 12) : ∑ σ, ∑ d, ∫ x, pd (Ψ σ) i d x ^ 2 = ∑ d, ∑ σ, ∫ x, pd (Ψ σ) 0 d x ^ 2 := by
    obtain ⟨p, rfl⟩ : ∃ p : Equiv.Perm (Fin 12), p 0 = i := ⟨Equiv.swap 0 i, by simp⟩
    --> ⊢ ∑ σ, ∑ d, ∫ (x : Cf 12), pd (⇑(Ψ σ)) (p 0) d x ^ 2 = ∑ d, ∑ σ, ∫ (x : Cf 12), pd (⇑(Ψ σ)) 0 d x ^ 2
    rw [sum_comm]; refine sum_congr rfl fun d _ => Eq.trans (sum_congr rfl fun σ _ => Eq.trans (icongr fun x => ?_) (int_pm p fun x => pd (Ψ (σ ∘ p)) 0 d x ^ 2)) (sum_pm p fun σ => ∫ x, pd (Ψ σ) 0 d x ^ 2)
    --> d : Fin 3;  x✝¹ : d ∈ univ;  σ : Sp 12;  x✝ : σ ∈ univ;  x : Cf 12
    --> ⊢ pd (⇑(Ψ σ)) (p 0) d x ^ 2 = pd (⇑(Ψ (σ ∘ ⇑p))) 0 d (x ∘ ⇑p) ^ 2
    rw [h.inv p σ, pd_pm, mul_pow, sg_sq, one_mul]
  simp only [ex, en_eq, (s _).en.2, sum_sub_distrib, sum_add_distrib, ← mul_sum]
  --> ⊢ (1 / 2 * ∑ i, ∑ i_1, ∑ d, ∫ (x : Cf 12), pd (⇑(Ψ i)) i_1 d x ^ 2) + ∑ x, (wtP.bf (Ψ x)) (Ψ x) - B * ∑ i, ∫ (x : Cf 12), (Ψ i) x ^ 2 = …
  rw [← den_int Ψ wtP, a, ← b, sum_comm]; simp only [c, sum_const, card_fin, nsmul_eq_mul]; push_cast; /-> ⊢ 1 / 2 * (12 * …) + ((1 / 2 * (132 * …) - 12 * ∫ (x : Cf 12), Vn (x 0) * (Pf.den Ψ) x) + nuclearRepulsion nuclei * ∫ (x : Cf 12), (Pf.den Ψ) x) - B * ∫ (x : Cf 12), (Pf.den Ψ) x = (((6 * ∑ d, ∑ σ, ∫ (x : Cf 12), pd (⇑(Ψ σ)) 0 d x ^ 2) - 12 * ∫ (x : Cf 12), Vn (x 0) * (Pf.den Ψ) x) + 66 * ∫ (x : Cf 12), 1 / ‖x 0 - x 1‖ * (Pf.den Ψ) x) + … -/ ring

def s0 : Sp 12 := fun i => decide (i.val < 6)
lemma sym_fam {n : ℕ} (s0 : Sp n) (Φ : Cf n → ℝ) (h1 : ContDiff ℝ (⊤ : ℕ∞) Φ) (h2 : HasCompactSupport Φ) (h3 : ∀ i j, i ≠ j → s0 i = s0 j → ∀ x, Φ (x ∘ Equiv.swap i j) = -Φ x) :
    ∃ Ψ : Sp n → NF (Cf n), Fam Ψ ∧ ∀ σ, ∃ (c : ℝ) (p : Equiv.Perm (Fin n)), (σ = s0 → c ≠ 0) ∧ ⇑(Ψ σ) = fun x => c * Φ (x ∘ p) := by
  have st (p : Equiv.Perm (Fin n)) (hp : s0 ∘ p = s0) (x) : sg p * Φ (x ∘ p) = Φ x := by
    induction k : p.support.card using Nat.strong_induction_on generalizing p x with | _ c ih => ?_
    --> c : ℕ
    --> ih : ∀ m < c, ∀ (p : Equiv.Perm (Fin n)), s0 ∘ ⇑p = s0 → ∀ (x : Fin n → Space), #p.support = m → sg p * Φ (x ∘ ⇑p) = Φ x
    --> k : #p.support = c
    by_cases e : p = 1
    --> e : p = 1
    · simp [e, sg]
    --> e : ¬p = 1
    obtain ⟨i, hi⟩ : ∃ i, p i ≠ i := by simpa [Equiv.ext_iff] using e
    have q (j) : s0 (p j) = s0 j := congrFun hp j
    have := ih _ (k ▸ p.card_support_swap_mul hi) (Equiv.swap i (p i) * p) (by funext j; simp only [Function.comp, Equiv.Perm.mul_apply]; rw [Equiv.apply_swap_eq_self (q i).symm, q]) (x ∘ Equiv.swap i (p i)) rfl
    --> this : sg (Equiv.swap i (p i) * p) * Φ ((x ∘ ⇑(Equiv.swap i (p i))) ∘ ⇑(Equiv.swap i (p i) * p)) = Φ (x ∘ ⇑(Equiv.swap i (p i)))
    rw [h3 _ _ hi.symm (q i).symm, sg_mul, sg_swap hi.symm] at this
    --> this : -1 * sg p * Φ ((x ∘ ⇑(Equiv.swap i (p i))) ∘ ⇑(Equiv.swap i (p i) * p)) = -Φ x
    simpa [Function.comp_def] using this
  let Ψ (σ : Sp n) := (Nice.sum univ fun p : Equiv.Perm (Fin n) => (((Nice.of_cs h1.continuous h2).pm p).cmul (sg p)).cmul (if σ ∘ p = s0 then 1 else 0)).nf
  have F : Fam Ψ := fun p σ x => by
    --> p : Equiv.Perm (Fin n);  σ : Fin n → Bool;  x : Fin n → Space
    --> ⊢ (Ψ (σ ∘ ⇑p)) (x ∘ ⇑p) = sg p * (Ψ σ) x
    simp only [Ψ, NF.mk_ap, mul_sum]
    --> ⊢ ∑ i, (if (σ ∘ ⇑p) ∘ ⇑i = s0 then 1 else 0) * (sg i * Φ ((x ∘ ⇑p) ∘ ⇑i)) = ∑ i, sg p * ((if σ ∘ ⇑i = s0 then 1 else 0) * (sg i * Φ (x ∘ ⇑i)))
    refine Fintype.sum_equiv (Equiv.mulLeft p) _ _ fun q => ?_
    --> q : Equiv.Perm (Fin n)
    --> ⊢ (if (σ ∘ ⇑p) ∘ ⇑q = s0 then 1 else 0) * (sg q * Φ ((x ∘ ⇑p) ∘ ⇑q)) = sg p * ((if σ ∘ ⇑((Equiv.mulLeft p) q) = s0 then 1 else 0) * (sg ((Equiv.mulLeft p) q) * Φ (x ∘ ⇑((Equiv.mulLeft p) q))))
    simp only [Equiv.coe_mulLeft, sg_mul, Equiv.Perm.coe_mul, Function.comp_assoc]
    --> ⊢ (if σ ∘ ⇑p ∘ ⇑q = s0 then 1 else 0) * (sg q * Φ (x ∘ ⇑p ∘ ⇑q)) = sg p * ((if σ ∘ ⇑p ∘ ⇑q = s0 then 1 else 0) * (sg p * sg q * Φ (x ∘ ⇑p ∘ ⇑q)))
    by_cases z : σ ∘ p ∘ q = s0
    --> z : σ ∘ ⇑p ∘ ⇑q = s0
    · simp only [z, if_true]; /-> ⊢ 1 * (sg q * Φ (x ∘ ⇑p ∘ ⇑q)) = sg p * (1 * (sg p * sg q * Φ (x ∘ ⇑p ∘ ⇑q))) -/ linear_combination -sg q * Φ (x ∘ p ∘ q) * sg_sq p
    --> z : ¬σ ∘ ⇑p ∘ ⇑q = s0
    · simp [z]
  refine ⟨Ψ, F, fun σ => ?_⟩
  --> σ : Sp n
  by_cases e : ∃ p : Equiv.Perm (Fin n), σ ∘ p = s0
  --> e : ∃ p, σ ∘ ⇑p = s0
  · obtain ⟨p, hp⟩ := e
    --> p : Equiv.Perm (Fin n);  hp : σ ∘ ⇑p = s0
    refine ⟨sg p * ∑ q : Equiv.Perm (Fin n), if s0 ∘ q = s0 then 1 else 0, p, fun _ => mul_ne_zero (by simp [sg]) (sum_pos' (fun _ _ => by positivity) ⟨1, by simp⟩).ne', funext fun x => ?_⟩
    --> x : Cf n  ⊢ (Ψ σ) x = (sg p * ∑ q, if s0 ∘ ⇑q = s0 then 1 else 0) * Φ (x ∘ ⇑p)
    rw [← one_mul (Ψ σ x), ← sg_sq p, sq, mul_assoc, ← F, hp, mul_assoc, sum_mul, ← sq, sg_sq]; congr 1
    --> ⊢ (Ψ s0) (x ∘ ⇑p) = ∑ i, (if s0 ∘ ⇑i = s0 then 1 else 0) * Φ (x ∘ ⇑p)
    refine sum_congr rfl fun q _ => ?_
    --> q : Equiv.Perm (Fin n);  x✝ : q ∈ univ
    --> ⊢ (if s0 ∘ ⇑q = s0 then 1 else 0) * (sg q * Φ ((x ∘ ⇑p) ∘ ⇑q)) = (if s0 ∘ ⇑q = s0 then 1 else 0) * Φ (x ∘ ⇑p)
    split_ifs with k <;> simp [st, k]
  --> e : ¬∃ p, σ ∘ ⇑p = s0
  · push Not at e; /-> e : ∀ (p : Equiv.Perm (Fin n)), σ ∘ ⇑p ≠ s0 -/ exact ⟨0, 1, fun k => absurd k (e 1), by funext x; /-> x : Cf n  ⊢ (Ψ σ) x = 0 * Φ (x ∘ ⇑1) -/ simp [Ψ, e]⟩
lemma sm_cs {Φ : Cf 12 → ℝ} (h : ContDiff ℝ (⊤ : ℕ∞) Φ) (k : HasCompactSupport Φ) : Sm Φ :=
  ⟨h, fun _ _ => .of_cs ((h.continuous_fderiv (by simp)).clm_apply continuous_const) (k.fderiv_apply ℝ _)⟩
def Low (B : ℝ) : Prop := ∀ Φ, Sys.IsState Φ → B ≤ Sys.energy Φ
theorem low_of_fam {B} (H : ∀ Ψ : Sp 12 → NF (Cf 12), Fam Ψ → (∀ σ, ContDiff ℝ (⊤ : ℕ∞) (Ψ σ) ∧ HasCompactSupport (Ψ σ)) → 0 ≤ ∑ σ, ex B (Ψ σ)) : Low B := by
  rintro Φ ⟨h1, h2, h3, h4⟩
  --> Φ : (Fin 12 → Space) → ℝ;  h1 : ContDiff ℝ (↑⊤) Φ;  h2 : HasCompactSupport Φ;  h3 : Sys.Allowed Φ
  --> h4 : ∫ (x : Fin 12 → Space), Φ x ^ 2 = 1  ⊢ B ≤ Sys.energy Φ
  obtain ⟨Ψ, F, k⟩ := sym_fam s0 Φ h1 h2 fun i j a b => h3 i j a (by simpa [s0] using b)
  --> Ψ : Sp 12 → NF (Cf 12);  F : Fam Ψ
  --> k : ∀ (σ : Sp 12), ∃ c p, (σ = s0 → c ≠ 0) ∧ ⇑(Ψ σ) = fun x => c * Φ (x ∘ ⇑p)
  choose c p c0 e using k
  --> c : Sp 12 → ℝ;  p : Sp 12 → Equiv.Perm (Fin 12);  c0 : ∀ (σ : Sp 12), σ = s0 → c σ ≠ 0
  --> e : ∀ (σ : Sp 12), ⇑(Ψ σ) = fun x => c σ * Φ (x ∘ ⇑(p σ))
  have := H Ψ F fun σ => by rw [e]; /-> σ : Sp 12  ⊢ (ContDiff ℝ ↑⊤ fun x => c σ * Φ (x ∘ ⇑(p σ))) ∧ HasCompactSupport fun x => c σ * Φ (x ∘ ⇑(p σ)) -/ exact ⟨contDiff_const.mul (h1.comp (pm (p σ)).contDiff), (h2.comp_homeomorph (pm (p σ)).toHomeomorph).mul_left⟩
  --> this : 0 ≤ ∑ σ, ex B ⇑(Ψ σ)
  simp only [e, ex_pm, ← sum_mul] at this
  --> this : 0 ≤ (∑ i, c i ^ 2) * ex B Φ
  have := nonneg_of_mul_nonneg_right this (sum_pos' (fun _ _ => sq_nonneg _) ⟨s0, mem_univ _, by have := c0 s0 rfl; /-> this : c s0 ≠ 0  ⊢ 0 < c s0 ^ 2 -/ positivity⟩)
  --> this : 0 ≤ ex B Φ
  rw [ex, h4] at this; /-> this : 0 ≤ Sys.energy Φ - B * 1 -/ linarith
theorem Low.claim {B} (h : Low B) (hB : B ≤ 0) : Claim B := Real.le_sInf (by rintro _ ⟨Φ, k, rfl⟩; exact h Φ k) hB
theorem Low.of_claim {B B'} (h : Low B) (k : Claim B') : Low B' := fun Φ s =>
  le_trans k (csInf_le ⟨B, by rintro _ ⟨Φ, k, rfl⟩; exact h Φ k⟩ ⟨Φ, s, rfl⟩)

lemma Low.cs {B} (H : Low B) {Φ : Cf 12 → ℝ} (h1 : ContDiff ℝ (⊤ : ℕ∞) Φ) (h2 : HasCompactSupport Φ) (h3 : Pauli 6 Φ) : 0 ≤ ex B Φ := by
  by_cases z : ∀ x, Φ x = 0
  --> z : ∀ (x : Cf 12), Φ x = 0
  · rw [funext z, ex_zero]
  --> z : ¬∀ (x : Cf 12), Φ x = 0
  push Not at z; obtain ⟨x, hx⟩ := z
  --> x : Cf 12;  hx : Φ x ≠ 0
  have p : 0 < ∫ x, Φ x ^ 2 := integral_pos_of_integrable_nonneg_nonzero (x := x) (h1.continuous.pow 2) (Nice.of_cs h1.continuous h2).sq.int (fun _ => sq_nonneg _) (by simpa)
  have n : ∫ x, ((√(∫ x, Φ x ^ 2))⁻¹ * Φ x) ^ 2 = 1 := by simp only [mul_pow, integral_const_mul, inv_pow, sq_sqrt p.le, inv_mul_cancel₀ p.ne']
  have := H (fun x => (√(∫ x, Φ x ^ 2))⁻¹ * Φ x) ⟨contDiff_const.mul h1, h2.mul_left, fun i j a b x => by simp [h3 i j a b], n⟩
  --> this : B ≤ Sys.energy fun x => (√(∫ (x : Cf 12), Φ x ^ 2))⁻¹ * Φ x
  refine nonneg_of_mul_nonneg_right (a := (√(∫ x, Φ x ^ 2))⁻¹ ^ 2) ?_ (by positivity)
  --> ⊢ 0 ≤ (√(∫ (x : Cf 12), Φ x ^ 2))⁻¹ ^ 2 * ex B Φ
  rw [← ex_mul, ex, n]; /-> ⊢ 0 ≤ (Sys.energy fun x => (√(∫ (x : Cf 12), Φ x ^ 2))⁻¹ * Φ x) - B * 1 -/ linarith
lemma Low.sm {B} (H : Low B) {Φ : NF (Cf 12)} (h : Sm Φ) (h3 : Pauli 6 Φ) : 0 ≤ ex B Φ := by
  obtain ⟨χ, c1, c2, c0, cp⟩ : ∃ χ : Cf 12 → ℝ, ContDiff ℝ (⊤ : ℕ∞) χ ∧ HasCompactSupport χ ∧ χ 0 = 1 ∧ ∀ (p : Equiv.Perm (Fin 12)) x, χ (x ∘ p) = χ x := by
    let b : ContDiffBump (0 : Space) := default
    refine ⟨fun x => ∏ i, b (x i), contDiff_prod fun i _ => b.contDiff.comp (by fun_prop), .intro (isCompact_univ_pi fun _ => b.hasCompactSupport) fun x hx => ?_,
      prod_eq_one fun i _ => b.one_of_mem_closedBall (by simp [b.rIn_pos.le]), fun p x => p.prod_comp univ (fun i => b (x i)) (by simp)⟩
    --> x : Cf 12;  hx : x ∉ Set.univ.pi fun x => tsupport ↑b  ⊢ ∏ i, ↑b (x i) = 0
    obtain ⟨i, hi⟩ := not_forall.1 (mt Set.mem_univ_pi.2 hx)
    --> i : Fin 12;  hi : x i ∉ tsupport ↑b
    exact prod_eq_zero (mem_univ i) (image_eq_zero_of_notMem_tsupport hi)
  have D (t : ℝ) (i d x) : pd (fun x => χ (t • x) * Φ x) i d x = χ (t • x) * pd Φ i d x + t * pd χ i d (t • x) * Φ x := by
    have := (((c1.differentiable (by simp) _).hasFDerivAt.comp x ((hasFDerivAt_id x).fun_const_smul t)).fun_mul (h.1.differentiable (by simp) x).hasFDerivAt).fderiv
    --> this : fderiv ℝ (fun i => (χ ∘ fun i => t • id i) i * Φ i) x = (χ ∘ fun i => t • id i) x • fderiv ℝ (⇑Φ) x + Φ x • fderiv ℝ χ (t • id x) ∘SL (t • ContinuousLinearMap.id ℝ (Cf 12))
    simp only [Function.comp, id] at this
    --> this : fderiv ℝ (fun i => χ (t • i) * Φ i) x = χ (t • x) • fderiv ℝ (⇑Φ) x + Φ x • fderiv ℝ χ (t • x) ∘SL …
    simp only [pd, this]; simp; /-> ⊢ Φ x * (t * (fderiv ℝ χ (t • x)) (Pi.single i (ev d))) = t * (fderiv ℝ χ (t • x)) (Pi.single i (ev d)) * Φ x -/ ring
  have cc := c1.continuous
  --> cc : Continuous χ
  have cd (i d) : Continuous (pd χ i d) := (c1.continuous_fderiv (by simp)).clm_apply continuous_const
  obtain ⟨C, hC⟩ := (Nice.of_cs cc c2).bdd
  --> C : ℝ;  hC : ∀ (x : Cf 12), |χ x| ≤ C
  choose K hK using fun i d => ((sm_cs c1 c2).2 i d).bdd
  --> K : Fin 12 → Fin 3 → ℝ;  hK : ∀ (i : Fin 12) (d : Fin 3) (x : Cf 12), |pd χ i d x| ≤ K i d
  have m1 := Φ.nice.1; have m2 (i d) := (h.2 i d).1; have m3 := wtP.1; have m4 (i d) := (cd i d).measurable; have m5 := cc.measurable
  --> m1 : Measurable ⇑Φ;  m2 : ∀ (i : Fin 12) (d : Fin 3), Measurable (pd (⇑Φ) i d)
  --> m3 : Measurable Sys.potential;  m4 : ∀ (i : Fin 12) (d : Fin 3), Measurable (pd χ i d)
  --> m5 : Measurable χ
  have ev1 : ∀ᶠ t : ℝ in 𝓝 0, |t| ≤ 1 := (eventually_abs_sub_lt 0 one_pos).mono fun t h => by simpa using h.le
  have T : ContinuousAt (fun t : ℝ => ex B fun x => χ (t • x) * Φ x) 0 := by
    simp only [ex, en_eq, D]
    --> ⊢ ContinuousAt (fun t => (∫ (x : Cf 12), 1 / 2 * ∑ x_1, ∑ x_2, (χ (t • x) * pd (⇑Φ) x_1 x_2 x + t * pd χ x_1 x_2 (t • x) * Φ x) ^ 2 + Sys.potential x * (χ (t • x) * Φ x) ^ 2) - B * ∫ (x : Cf 12), (χ (t • x) * Φ x) ^ 2) 0
    refine .sub (continuousAt_of_dominated (.of_forall fun t => Measurable.aestronglyMeasurable (by fun_prop)) (ev1.mono fun t ht => ae_of_all _ fun x => ?_)
      (((Nice.sum univ fun i => Nice.sum univ fun d => (((h.2 i d).abs.cmul C).add (Φ.nice.abs.cmul (1 * K i d))).sq).cmul (1 / 2)).int.fun_add (wtP.2 _ (Φ.nice.abs.cmul C).sq).norm)
      (ae_of_all _ fun x => Continuous.continuousAt (by fun_prop))) (continuousAt_const.mul (continuousAt_of_dominated (.of_forall fun t => Measurable.aestronglyMeasurable (by fun_prop))
      (.of_forall fun t => ae_of_all _ fun x => ?_) (Φ.nice.abs.cmul C).sq.int (ae_of_all _ fun x => Continuous.continuousAt (by fun_prop))))
    --> t : ℝ;  ht : |t| ≤ 1;  x : Cf 12
    --> ⊢ ‖…‖ ≤ 1 / 2 * ∑ i, ∑ i_1, (C * |pd (⇑Φ) i i_1 x| + 1 * K i i_1 * |Φ x|) ^ 2 + ‖Sys.potential x * (C * |Φ x|) ^ 2‖
    · refine norm_add_le_of_le ?_ ?_
      --> ⊢ ‖1 / 2 * ∑ x_1, ∑ x_2, (χ (t • x) * pd (⇑Φ) x_1 x_2 x + t * pd χ x_1 x_2 (t • x) * Φ x) ^ 2‖ ≤ 1 / 2 * ∑ i, ∑ i_1, (C * |pd (⇑Φ) i i_1 x| + 1 * K i i_1 * |Φ x|) ^ 2
      · rw [norm_of_nonneg (by positivity)]; gcongr 3 with i _ d; rw [← sq_abs]
        --> i : Fin 12;  a✝¹ : i ∈ univ;  d : Fin 3;  a✝ : d ∈ univ
        --> ⊢ |χ (t • x) * pd (⇑Φ) i d x + t * pd χ i d (t • x) * Φ x| ^ 2 ≤ (C * |pd (⇑Φ) i d x| + 1 * K i d * |Φ x|) ^ 2
        exact pow_le_pow_left₀ (abs_nonneg _) (norm_add_le_of_le (E := ℝ) (norm_mul_le_of_le (hC _) le_rfl) (norm_mul_le_of_le (norm_mul_le_of_le ht (hK _ _ _)) le_rfl)) 2
      --> ⊢ ‖Sys.potential x * (χ (t • x) * Φ x) ^ 2‖ ≤ ‖Sys.potential x * (C * |Φ x|) ^ 2‖
      · rw [norm_mul, norm_mul, norm_of_nonneg (sq_nonneg (C * _)), norm_pow]; gcongr 2; /-> ⊢ ‖χ (t • x) * Φ x‖ ≤ C * |Φ x| -/ exact norm_mul_le_of_le (hC _) le_rfl
    --> t : ℝ;  x : Cf 12  ⊢ ‖(χ (t • x) * Φ x) ^ 2‖ ≤ (C * |Φ x|) ^ 2
    · rw [norm_pow]; gcongr 1; exact norm_mul_le_of_le (hC _) le_rfl
  have T := T.tendsto.mono_left (nhdsWithin_le_nhds (s := {0}ᶜ))
  --> T : Tendsto (fun t => ex B fun x => χ (t • x) * Φ x) (𝓝[≠] 0) (𝓝 (ex B fun x => χ (0 • x) * Φ x))
  simp only [zero_smul, c0, one_mul] at T
  --> T : Tendsto (fun t => ex B fun x => χ (t • x) * Φ x) (𝓝[≠] 0) (𝓝 (ex B fun x => Φ x))
  refine ge_of_tendsto T (eventually_nhdsWithin_of_forall fun t ht => H.cs ((c1.comp (by fun_prop)).mul h.1) (c2.comp_smul ht).mul_right fun i j a b x => ?_)
  --> t : ℝ;  ht : t ∈ {0}ᶜ;  i j : Fin 12;  a : i ≠ j;  b : ↑i < 6 ↔ ↑j < 6;  x : Fin 12 → Space
  --> ⊢ χ (t • x ∘ ⇑(Equiv.swap i j)) * Φ (x ∘ ⇑(Equiv.swap i j)) = -(χ (t • x) * Φ x)
  simp only [h3 i j a b, mul_neg]; congr 2; /-> ⊢ χ (t • x ∘ ⇑(Equiv.swap i j)) = χ (t • x) -/ exact cp _ (t • x)
theorem Low.fam {B} (H : Low B) (F : Fam Ψ) (s : ∀ σ, Sm (Ψ σ)) (z : ∀ σ x, Ψ σ x ≠ 0 → ∀ b, ∑ i, (if σ i = b then 1 else 0) = 6) : 0 ≤ ∑ σ, ex B (Ψ σ) := by
  refine sum_nonneg fun σ _ => ?_
  --> σ : Sp 12;  x✝ : σ ∈ univ  ⊢ 0 ≤ ex B ⇑(Ψ σ)
  by_cases k : ∀ x, Ψ σ x = 0
  --> k : ∀ (x : Cf 12), (Ψ σ) x = 0
  · rw [funext k, ex_zero]
  --> k : ¬∀ (x : Cf 12), (Ψ σ) x = 0
  push Not at k; obtain ⟨x, hx⟩ := k
  --> x : Cf 12;  hx : (Ψ σ) x ≠ 0
  have e (b) : {i // s0 i = b} ≃ {i // σ i = b} := Fintype.equivOfCardEq (by simp only [Fintype.card_subtype, card_filter, z σ x hx]; /-> b : Bool  ⊢ (∑ i, if s0 i = b then 1 else 0) = 6 -/ cases b <;> rfl)
  rw [F.inv (Equiv.ofFiberEquiv e), ex_pm, show σ ∘ Equiv.ofFiberEquiv e = s0 from funext (Equiv.ofFiberEquiv_map e)]
  --> ⊢ 0 ≤ sg (Equiv.ofFiberEquiv e) ^ 2 * ex B ⇑(Ψ s0)
  refine mul_nonneg (sq_nonneg _) (H.sm (s _) fun i j a b x => ?_)
  --> hx : (Ψ σ) x✝ ≠ 0;  i j : Fin 12;  a : i ≠ j;  b : ↑i < 6 ↔ ↑j < 6;  x : Fin 12 → Space
  --> ⊢ (Ψ s0) (x ∘ ⇑(Equiv.swap i j)) = -(Ψ s0) x
  have := F (Equiv.swap i j) s0 x
  --> this : (Ψ (s0 ∘ ⇑(Equiv.swap i j))) (x ∘ ⇑(Equiv.swap i j)) = sg (Equiv.swap i j) * (Ψ s0) x
  rwa [sg_swap a, neg_one_mul, show s0 ∘ Equiv.swap i j = s0 from funext (Equiv.apply_swap_eq_self (by simpa [s0] using b))] at this

end Pf
end

noncomputable section
open MeasureTheory Real Finset Filter Topology
namespace Pf

lemma sum_cons' {α : Type*} [Fintype α] {n : ℕ} (f : (Fin (n + 1) → α) → ℝ) : ∑ a, f a = ∑ p, ∑ a, f (Fin.cons p a) := by
  rw [← (Fin.consEquiv fun _ => α).sum_comp, Fintype.sum_prod_type]; rfl
lemma FV.perm (u : FV) {n} (p : Equiv.Perm (Fin (n + 1))) (k : Fin (n + 1) → SO) : u (List.ofFn (k ∘ p)) = sg p * u (List.ofFn k) := by
  have h : p ∈ Submonoid.closure _ := (Equiv.Perm.mclosure_swap_castSucc_succ n).ge trivial
  --> h : p ∈ Submonoid.closure (Set.range fun i => Equiv.swap i.castSucc i.succ)
  induction h using Submonoid.closure_induction generalizing k with
  --> ⊢ u (List.ofFn (k ∘ ⇑1)) = sg 1 * u (List.ofFn k)
  | one => simp [sg]
  --> q : Equiv.Perm (Fin (n + 1))
  --> hy✝ : q ∈ Submonoid.closure (Set.range fun i => Equiv.swap i.castSucc i.succ)
  --> a : ∀ (k : Fin (n + 1) → SO), u (List.ofFn (k ∘ ⇑p)) = sg p * u (List.ofFn k)
  --> b : ∀ (k : Fin (n + 1) → SO), u (List.ofFn (k ∘ ⇑q)) = sg q * u (List.ofFn k)
  --> ⊢ u (List.ofFn (k ∘ ⇑(p * q))) = sg (p * q) * u (List.ofFn k)
  | mul p q _ _ a b => rw [Equiv.Perm.coe_mul, ← Function.comp_assoc, b, a, sg_mul]; /-> ⊢ sg q * (sg p * u (List.ofFn k)) = sg p * sg q * u (List.ofFn k) -/ ring
  | mem p h =>
    --> h : p ∈ Set.range fun i => Equiv.swap i.castSucc i.succ
    obtain ⟨i, rfl⟩ := h
    --> i : Fin n
    --> ⊢ u (List.ofFn (k ∘ ⇑((fun i => Equiv.swap i.castSucc i.succ) i))) = sg ((fun i => Equiv.swap i.castSucc i.succ) i) * u (List.ofFn k)
    rw [sg_swap Fin.castSucc_lt_succ.ne, neg_one_mul]
    --> ⊢ u (List.ofFn (k ∘ ⇑((fun i => Equiv.swap i.castSucc i.succ) i))) = -u (List.ofFn k)
    clear p
    induction n generalizing u with
    --> k : Fin (0 + 1) → SO;  i : Fin 0
    | zero => exact i.elim0
    --> ih : ∀ (u : FV) (k : Fin (n + 1) → SO) (i : Fin n), u (List.ofFn (k ∘ ⇑((fun i => Equiv.swap i.castSucc i.succ) i))) = -u (List.ofFn k)
    --> k : Fin (n + 1 + 1) → SO;  i : Fin (n + 1)
    | succ n ih => cases i using Fin.cases with
      --> ⊢ u (List.ofFn (k ∘ ⇑((fun i => Equiv.swap i.castSucc i.succ) 0))) = -u (List.ofFn k)
      | zero => simp only [List.ofFn_succ]; rw [u.swap]; /-> ⊢ -u ((k ∘ ⇑(Equiv.swap (Fin.castSucc 0) (Fin.succ 0))) (Fin.succ 0) :: (k ∘ ⇑(Equiv.swap (Fin.castSucc 0) (Fin.succ 0))) 0 :: List.ofFn fun i => (k ∘ ⇑(Equiv.swap (Fin.castSucc 0) (Fin.succ 0))) i.succ.succ) = -u (k 0 :: k (Fin.succ 0) :: List.ofFn fun i => k i.succ.succ) -/ simp [Equiv.swap_apply_def, Fin.succ_succ_ne_one]
      | succ i =>
        --> i : Fin n  ⊢ u (List.ofFn (k ∘ ⇑((fun i => Equiv.swap i.castSucc i.succ) i.succ))) = -u (List.ofFn k)
        rw [List.ofFn_succ, List.ofFn_succ (f := k)]
        --> ⊢ u (… 0 :: List.ofFn fun i_1 => (k ∘ ⇑((fun i => Equiv.swap i.castSucc i.succ) i.succ)) i_1.succ) = -u (k 0 :: List.ofFn fun i => k i.succ)
        refine Eq.trans ?_ (ih (an (k 0) u) (fun i => k i.succ) i)
        --> ⊢ … = ((an (k 0)) u) (List.ofFn ((fun i => k i.succ) ∘ ⇑((fun i => Equiv.swap i.castSucc i.succ) i)))
        simp only [an_ap, Function.comp_def, ← Fin.succ_castSucc, (Fin.succ_injective _).swap_apply, Equiv.swap_apply_of_ne_of_ne (Fin.succ_ne_zero _).symm (Fin.succ_ne_zero _).symm]

section wf
variable (r : ℕ) (φ : ℕ → F1)
def wf {n : ℕ} (u : FV) (σ : Sp n) : NF (Cf n) := ∑ a : Fin n → Fin r, u (List.ofFn fun i => (a i, σ i)) • pe fun i => φ (a i)
lemma wf_fam {n} (u) : Fam (n := n + 1) (wf r φ u) := fun p σ x => by
  --> ⊢ (wf r φ u (σ ∘ ⇑p)) (x ∘ ⇑p) = sg p * (wf r φ u σ) x
  simp only [wf, NF.sum_ap, NF.smul_ap, pe_ap, mul_sum]
  --> ⊢ ∑ i, u (List.ofFn fun i_1 => (↑(i i_1), (σ ∘ ⇑p) i_1)) * ∏ i_1, (φ ↑(i i_1)) ((x ∘ ⇑p) i_1) = ∑ i, sg p * (u (List.ofFn fun i_1 => (↑(i i_1), σ i_1)) * ∏ i_1, (φ ↑(i i_1)) (x i_1))
  refine (Fintype.sum_equiv (Equiv.arrowCongr p.symm (.refl _)) _ _ fun a => ?_).symm
  --> a : Fin (n + 1) → Fin r
  --> ⊢ sg p * (u (List.ofFn fun i => (↑(a i), σ i)) * ∏ i, (φ ↑(a i)) (x i)) = u (List.ofFn fun i => (↑(((Equiv.symm p).arrowCongr (Equiv.refl (Fin r))) a i), (σ ∘ ⇑p) i)) * ∏ i, (φ ↑(((Equiv.symm p).arrowCongr (Equiv.refl (Fin r))) a i)) ((x ∘ ⇑p) i)
  rw [← mul_assoc, ← u.perm, ← Equiv.prod_comp p]; /-> ⊢ u (List.ofFn ((fun i => (↑(a i), σ i)) ∘ ⇑p)) * ∏ i, (φ ↑(a (p i))) (x (p i)) = … -/ rfl
lemma wf_cons {n} (u s) (σ : Sp n) : unc (wf r φ u (Fin.cons s σ)) = ∑ p ∈ range r, tn (φ p) (wf r φ (an (p, s) u) σ) := by
  ext z
  --> z : Space × Cf n
  --> ⊢ (unc (wf r φ u (Fin.cons s σ))) z = (∑ p ∈ range r, (tn (φ p)) (wf r φ ((an (p, s)) u) σ)) z
  simp only [unc_ap, wf, NF.sum_ap, NF.smul_ap, pe_ap, tn_ap, mul_sum, sum_range, sum_cons', List.ofFn_succ, Fin.prod_univ_succ, Fin.cons_zero, Fin.cons_succ, an_ap, mul_left_comm]
lemma wf_sm {n} (h : ∀ p, ContDiff ℝ (⊤ : ℕ∞) (φ p) ∧ ∃ g, Grad (φ p) g) (u) (σ : Sp n) : Sm (wf r φ u σ) := by
  refine sum_induction _ (fun f : NF (Cf n) => Sm f) (fun a b ha hb => ⟨ha.1.add hb.1, fun i d => ((ha.2 i d).add (hb.2 i d)).congr fun x => ?_⟩)
    ⟨contDiff_const (c := (0:ℝ)), fun i d => Nice.zero.congr fun x => ?_⟩ fun a _ => ?_
  --> a b : NF (Cf n);  ha : Sm ⇑a;  hb : Sm ⇑b;  i : Fin n;  d : Fin 3;  x : Cf n
  --> ⊢ pd (⇑a) i d x + pd (⇑b) i d x = pd (⇑(a + b)) i d x
  · change _ = fderiv ℝ (⇑a + ⇑b) x _; rw [fderiv_add (ha.1.differentiable (by simp) x) (hb.1.differentiable (by simp) x)]; /-> ⊢ pd (⇑a) i d x + pd (⇑b) i d x = (fderiv ℝ (⇑a) x + fderiv ℝ (⇑b) x) (Pi.single i (ev d)) -/ rfl
  --> i : Fin n;  d : Fin 3;  x : Cf n  ⊢ 0 = pd (⇑0) i d x
  · change _ = fderiv ℝ (fun _ => (0:ℝ)) x _; /-> ⊢ 0 = (fderiv ℝ (fun x => 0) x) (Pi.single i (ev d)) -/ simp
  --> a : Fin n → Fin r;  x✝ : a ∈ univ
  --> ⊢ Sm ⇑(u (List.ofFn fun i => (↑(a i), σ i)) • pe fun i => φ ↑(a i))
  generalize u _ = c
  --> c : ℝ  ⊢ Sm ⇑(c • pe fun i => φ ↑(a i))
  change Sm fun x => c * ∏ i, φ (a i) (x i)
  choose h1 g h2 using h
  --> h1 : ∀ (p : ℕ), ContDiff ℝ ↑⊤ ⇑(φ p);  g : ℕ → Fin 3 → F1;  h2 : ∀ (p : ℕ), Grad (φ p) (g p)
  refine ⟨contDiff_const.mul (contDiff_prod fun i _ => (h1 _).comp (by fun_prop)), fun i d => ((pe (Function.update (fun j => φ (a j)) i (g (a i) d))).nice.cmul c).congr fun x => ?_⟩
  --> i : Fin n;  d : Fin 3;  x : Cf n
  --> ⊢ c * (pe (Function.update (fun j => φ ↑(a j)) i (g (↑(a i)) d))) x = pd (fun x => c * ∏ i, (φ ↑(a i)) (x i)) i d x
  have := ((HasFDerivAt.finset_prod (u := univ) fun j _ => ((h2 (a j)).1 (x j)).hasFDerivAt.comp x (hasFDerivAt_apply (𝕜 := ℝ) j x)).const_mul c).fderiv
  --> this : fderiv ℝ (fun y => c * ∏ i, (⇑(φ ↑(a i)) ∘ fun f => f i) y) x = c • ∑ i, (∏ j ∈ univ.erase i, (⇑(φ ↑(a j)) ∘ fun f => f j) x) • fderiv ℝ (⇑(φ ↑(a i))) (x i) ∘SL ContinuousLinearMap.proj i
  simp only [Function.comp] at this
  --> this : fderiv ℝ (fun y => c * ∏ x, (φ ↑(a x)) (y x)) x = c • ∑ x_1, (∏ x_2 ∈ univ.erase x_1, (φ ↑(a x_2)) (x x_2)) • fderiv ℝ (⇑(φ ↑(a x_1))) (x x_1) ∘SL ContinuousLinearMap.proj x_1
  rw [pd, this, pe_ap, ← prod_erase_mul _ _ (mem_univ i), prod_congr rfl fun j hj => by rw [Function.update_of_ne (ne_of_mem_erase hj)]]
  --> ⊢ c * ((∏ j ∈ univ.erase i, (φ ↑(a j)) (x j)) * (Function.update (fun j => φ ↑(a j)) i (g (↑(a i)) d) i) (x i)) = (c • ∑ x_1, (∏ x_2 ∈ univ.erase x_1, (φ ↑(a x_2)) (x x_2)) • fderiv ℝ (⇑(φ ↑(a x_1))) (x x_1) ∘SL ContinuousLinearMap.proj x_1) (Pi.single i (ev d))
  simp [Pi.single_apply, apply_ite, ((h2 _).2 d).2]
lemma wf_nz {n} {u} {σ : Sp n} {x} (h : wf r φ u σ x ≠ 0) : ∃ l : LS, u l ≠ 0 ∧ ∀ b, ∑ i, (if σ i = b then 1 else 0) = (l.map fun p => if p.2 = b then 1 else 0).sum := by
  simp only [wf, NF.sum_ap, NF.smul_ap] at h
  --> h : ∑ i, u (List.ofFn fun i_1 => (↑(i i_1), σ i_1)) * (pe fun i_1 => φ ↑(i i_1)) x ≠ 0
  obtain ⟨a, _, k⟩ := exists_ne_zero_of_sum_ne_zero h
  --> a : Fin n → Fin r;  left✝ : a ∈ univ
  --> k : u (List.ofFn fun i => (↑(a i), σ i)) * (pe fun i => φ ↑(a i)) x ≠ 0
  exact ⟨_, left_ne_zero_of_mul k, fun b => by rw [List.map_ofFn, List.sum_ofFn]; /-> b : Bool  ⊢ (∑ i, if σ i = b then 1 else 0) = ∑ i, ((fun p => if p.2 = b then 1 else 0) ∘ fun i => (↑(a i), σ i)) i -/ rfl⟩
attribute [irreducible] wf
variable {r φ}
lemma HasI.tens {α β : Type*} [MeasureSpace α] [MeasureSpace β] [SFinite (volume : Measure α)] [SFinite (volume : Measure β)] {f : α → ℝ} {g : β → ℝ} {a b} (h : HasI f a) (k : HasI g b) :
    HasI (fun z : α × β => f z.1 * g z.2) (a * b) := ⟨h.1.mul_prod k.1, h.2 ▸ k.2 ▸ integral_prod_mul f g⟩
lemma wf_one0 {n} {W : Space → ℝ} (hW : Wt W) (u v) : ∑ σ : Sp (n + 1), ∫ x, W (x 0) * (wf r φ u σ x * wf r φ v σ x) =
    ∑ p ∈ range r, ∑ q ∈ range r, hW.bf (φ p) (φ q) * ∑ s, ∑ σ : Sp n, dot (wf r φ (an (p, s) u) σ) (wf r φ (an (q, s) v) σ) := by
  simp only [sum_cons', mul_sum, sum_comm (s := range r) (t := univ)]
  --> ⊢ ∑ p, ∑ a, ∫ (x : Cf (n + 1)), W (x 0) * ((wf r φ u (Fin.cons p a)) x * (wf r φ v (Fin.cons p a)) x) = ∑ x, ∑ y, ∑ x_1 ∈ range r, ∑ x_2 ∈ range r, (hW.bf (φ x_1)) (φ x_2) * (dot (wf r φ ((an (x_1, x)) u) y)) (wf r φ ((an (x_2, x)) v) y)
  refine sum_congr rfl fun s _ => sum_congr rfl fun σ _ => ?_
  --> s : Bool;  x✝¹ : s ∈ univ;  σ : Fin n → Bool;  x✝ : σ ∈ univ
  --> ⊢ ∫ (x : Cf (n + 1)), W (x 0) * ((wf r φ u (Fin.cons s σ)) x * (wf r φ v (Fin.cons s σ)) x) = ∑ x ∈ range r, ∑ x_1 ∈ range r, (hW.bf (φ x)) (φ x_1) * (dot (wf r φ ((an (x, s)) u) σ)) (wf r φ ((an (x_1, s)) v) σ)
  rw [← int_cons]
  --> ⊢ ∫ (z : Space × Cf n), W (Fin.cons z.1 z.2 0) * ((wf r φ u (Fin.cons s σ)) (Fin.cons z.1 z.2) * (wf r φ v (Fin.cons s σ)) (Fin.cons z.1 z.2)) = …
  refine (HasI.sum _ fun p _ => HasI.sum _ fun q _ => (hW.hasI _ _).tens (dot_hasI _ _)).eq fun z => ?_
  --> z : Space × Cf n
  --> ⊢ … = ∑ i ∈ range r, ∑ i_1 ∈ range r, W z.1 * ((φ i) z.1 * (φ i_1) z.1) * ((wf r φ ((an (i, s)) u) σ) z.2 * (wf r φ ((an (i_1, s)) v) σ) z.2)
  simp only [← unc_ap, wf_cons, NF.sum_ap, tn_ap, Fin.cons_zero]; rw [sum_mul_sum]; simp only [mul_sum]; congr! 2; /-> a✝¹ : x✝¹ ∈ range r;  a✝ : x✝ ∈ range r  ⊢ W z.1 * ((φ x✝¹) z.1 * (wf r φ ((an (x✝¹, s)) u) σ) z.2 * ((φ x✝) z.1 * (wf r φ ((an (x✝, s)) v) σ) z.2)) = W z.1 * ((φ x✝¹) z.1 * (φ x✝) z.1) * ((wf r φ ((an (x✝¹, s)) u) σ) z.2 * (wf r φ ((an (x✝, s)) v) σ) z.2) -/ ring
lemma wf_dot (h : ON r φ) (n u v) : ∑ σ : Sp n, dot (wf r φ u σ) (wf r φ v σ) = n.factorial * ip r n u v := by
  induction n generalizing u v with
  --> ⊢ ∑ σ, (dot (wf r φ u σ)) (wf r φ v σ) = ↑(Nat.factorial 0) * ((ip r 0) u) v
  | zero => simp [wf, dot_ap, ip_ap, ls_nil, Measure.real, volume_pi, mul_comm]
  | succ n ih =>
    --> ih : ∀ (u v : FV), ∑ σ, (dot (wf r φ u σ)) (wf r φ v σ) = ↑n.factorial * ((ip r n) u) v
    --> ⊢ ∑ σ, (dot (wf r φ u σ)) (wf r φ v σ) = ↑(n + 1).factorial * ((ip r (n + 1)) u) v
    refine (wf_one0 (Wt.const 1) u v).trans ?_
    --> ⊢ ∑ p ∈ range r, ∑ q ∈ range r, (⋯.bf (φ p)) (φ q) * ∑ s, ∑ σ, (dot (wf r φ ((an (p, s)) u) σ)) (wf r φ ((an (q, s)) v) σ) = …
    rw [Nat.factorial_succ]; push_cast; rw [mul_right_comm, ← ip_succ, sum_product, sum_mul]
    --> ⊢ … = ∑ i ∈ range r, (∑ y, ((ip r n) ((an (i, y)) u)) ((an (i, y)) v)) * ↑n.factorial
    refine sum_congr rfl fun p hp => ?_
    --> p : ℕ;  hp : p ∈ range r  ⊢ … = (∑ y, ((ip r n) ((an (p, y)) u)) ((an (p, y)) v)) * ↑n.factorial
    rw [sum_congr rfl fun q hq => by rw [← dot, h p (mem_range.1 hp) q (mem_range.1 hq)]]
    --> ⊢ ∑ q ∈ range r, (if p = q then 1 else 0) * … = …
    simp [ih, mem_range.1 hp]; /-> ⊢ ↑n.factorial * ((ip r n) ((an (p, true)) u)) ((an (p, true)) v) + ↑n.factorial * ((ip r n) ((an (p, false)) u)) ((an (p, false)) v) = (((ip r n) ((an (p, true)) u)) ((an (p, true)) v) + ((ip r n) ((an (p, false)) u)) ((an (p, false)) v)) * ↑n.factorial -/ ring
def unc2 {n : ℕ} (Φ : NF (Cf (n + 2))) : NF ((Space × Space) × Cf n) := (Φ.nice.comp (u := fun z : (Space × Space) × Cf n => Fin.cons z.1.1 (Fin.cons z.1.2 z.2)) (Continuous.measurable (by fun_prop))
  fun z => le_trans ((max_assoc _ _ _).le.trans (max_le_max le_rfl (norm_cons (z.1.2, z.2)))) (norm_cons (z.1.1, Fin.cons z.1.2 z.2))).nf
@[simp] lemma unc2_ap {n : ℕ} (Φ : NF (Cf (n + 2))) (z) : unc2 Φ z = Φ (Fin.cons z.1.1 (Fin.cons z.1.2 z.2)) := rfl
lemma int_cons2 {n : ℕ} (f : Cf (n + 2) → ℝ) : ∫ z : (Space × Space) × Cf n, f (Fin.cons z.1.1 (Fin.cons z.1.2 z.2)) = ∫ x, f x := by
  obtain ⟨e, h, k⟩ := cons_mp n
  --> e : Space × Cf n ≃ᵐ Cf (n + 1);  h : MeasurePreserving (⇑e) volume volume
  --> k : ∀ (z : Space × Cf n), e z = Fin.cons z.1 z.2
  rw [← int_cons, ← MeasurePreserving.integral_comp' (f := MeasurableEquiv.prodAssoc.trans ((MeasurableEquiv.refl Space).prodCongr e)) (μ := volume) (ν := volume)
    (((MeasurePreserving.id volume).prod h).comp volume_preserving_prodAssoc)]
  --> ⊢ … = ∫ (x : (Space × Space) × Cf n), f (Fin.cons ((MeasurableEquiv.prodAssoc.trans ((MeasurableEquiv.refl Space).prodCongr e)) x).1 ((MeasurableEquiv.prodAssoc.trans ((MeasurableEquiv.refl Space).prodCongr e)) x).2)
  exact icongr fun z => by rw [← k (z.1.2, z.2)]; /-> z : (Space × Space) × Cf n  ⊢ f (Fin.cons z.1.1 (e (z.1.2, z.2))) = f (Fin.cons (… z).1 (… z).2) -/ rfl
lemma wf_two (h : ON r φ) {n} (u) : ∑ σ : Sp (n + 2), ∫ x, 1 / ‖x 0 - x 1‖ * (wf r φ u σ x * wf r φ u σ x) =
    ∑ p ∈ range r, ∑ q ∈ range r, ∑ p' ∈ range r, ∑ q' ∈ range r, wtV.bf (tn (φ p) (φ q)) (tn (φ p') (φ q')) * ∑ s, ∑ t, n.factorial * ip r n (an (q, t) (an (p, s) u)) (an (q', t) (an (p', s) u)) := by
  simp only [← wf_dot h, sum_cons', mul_sum, sum_comm (s := range r) (t := univ)]
  --> ⊢ ∑ x, ∑ p, ∑ a, ∫ (x_1 : Cf (n + 2)), 1 / ‖x_1 0 - x_1 1‖ * ((wf r φ u (Fin.cons x (Fin.cons p a))) x_1 * (wf r φ u (Fin.cons x (Fin.cons p a))) x_1) = ∑ x, ∑ x_1, ∑ y, ∑ x_2 ∈ range r, ∑ x_3 ∈ range r, ∑ x_4 ∈ range r, ∑ x_5 ∈ range r, (wtV.bf ((tn (φ x_2)) (φ x_3))) ((tn (φ x_4)) (φ x_5)) * (dot (wf r φ ((an (x_3, x_1)) ((an (x_2, x)) u)) y)) (wf r φ ((an (x_5, x_1)) ((an (x_4, x)) u)) y)
  refine sum_congr rfl fun s _ => sum_congr rfl fun t _ => sum_congr rfl fun σ _ => ?_
  --> s : Bool;  x✝² : s ∈ univ;  t : Bool;  x✝¹ : t ∈ univ;  σ : Fin n → Bool;  x✝ : σ ∈ univ
  --> ⊢ ∫ (x : Cf (n + 2)), 1 / ‖x 0 - x 1‖ * ((wf r φ u (Fin.cons s (Fin.cons t σ))) x * (wf r φ u (Fin.cons s (Fin.cons t σ))) x) = ∑ x ∈ range r, ∑ x_1 ∈ range r, ∑ x_2 ∈ range r, ∑ x_3 ∈ range r, (wtV.bf ((tn (φ x)) (φ x_1))) ((tn (φ x_2)) (φ x_3)) * (dot (wf r φ ((an (x_1, t)) ((an (x, s)) u)) σ)) (wf r φ ((an (x_3, t)) ((an (x_2, s)) u)) σ)
  rw [← int_cons2]
  --> ⊢ ∫ (z : (Space × Space) × Cf n), 1 / ‖Fin.cons z.1.1 (Fin.cons z.1.2 z.2) 0 - Fin.cons z.1.1 (Fin.cons z.1.2 z.2) 1‖ * (… (Fin.cons z.1.1 (Fin.cons z.1.2 z.2)) * … (Fin.cons z.1.1 (Fin.cons z.1.2 z.2))) = …
  refine (HasI.sum _ fun p _ => HasI.sum _ fun q _ => HasI.sum _ fun p _ => HasI.sum _ fun q _ => (wtV.hasI _ _).tens (dot_hasI _ _)).eq fun z => ?_
  --> z : (Space × Space) × Cf n
  --> ⊢ … = ∑ i ∈ range r, ∑ i_1 ∈ range r, ∑ i_2 ∈ range r, ∑ i_3 ∈ range r, 1 / ‖z.1.1 - z.1.2‖ * (((tn (φ i)) (φ i_1)) z.1 * ((tn (φ i_2)) (φ i_3)) z.1) * ((wf r φ ((an (i_1, t)) ((an (i, s)) u)) σ) z.2 * (wf r φ ((an (i_3, t)) ((an (i_2, s)) u)) σ) z.2)
  have e (n u s) (σ : Sp n) (x y) := DFunLike.congr_fun (wf_cons r φ u s σ) (x, y)
  --> e : ∀ (n : ℕ) (u : FV) (s : Bool) (σ : Sp n) (x : Space) (y : Cf n), (unc (wf r φ u (Fin.cons s σ))) (x, y) = (∑ p ∈ range r, (tn (φ p)) (wf r φ ((an (p, s)) u) σ)) (x, y)
  simp only [unc_ap, NF.sum_ap, tn_ap] at e
  --> e : ∀ (n : ℕ) (u : FV) (s : Bool) (σ : Sp n) (x : Space) (y : Cf n), (wf r φ u (Fin.cons s σ)) (Fin.cons x y) = ∑ i ∈ range r, (φ i) x * (wf r φ ((an (i, s)) u) σ) y
  simp only [e, Fin.cons_zero, Fin.cons_one, tn_ap, mul_sum _ _ (φ _ _), sum_mul]; simp only [mul_sum]; congr! 4; ring
lemma pd_zero {n} {Φ : Cf (n + 1) → ℝ} (h : Differentiable ℝ Φ) (d x y) : pd Φ 0 d (Fin.cons x y) = fderiv ℝ (fun x => Φ (Fin.cons x y)) x (ev d) := by
  let S : Space →L[ℝ] Cf (n + 1) := .single ℝ (fun _ => Space) 0
  have : HasFDerivAt (fun x => (Fin.cons x y : Cf (n + 1))) S x := by
    refine ((S.hasFDerivAt (x := x)).add_const (Fin.cons 0 y)).congr_of_eventuallyEq (.of_forall fun z => ?_)
    --> z : Space  ⊢ (fun x => Fin.cons x y) z = (fun x => S x + Fin.cons 0 y) z
    funext i; cases i using Fin.cases <;> simp [S]
  exact (DFunLike.congr_fun ((h _).hasFDerivAt.comp x this).fderiv (ev d)).symm
lemma wf_kin (h : ON r φ) {g : ℕ → Fin 3 → F1} (hs : ∀ p, ContDiff ℝ (⊤ : ℕ∞) (φ p)) (hg : ∀ p, Grad (φ p) (g p)) {n} (u d) : ∑ σ : Sp (n + 1), ∫ x, pd (wf r φ u σ) 0 d x ^ 2 =
    ∑ p ∈ range r, ∑ q ∈ range r, dot (g p d) (g q d) * ∑ s, n.factorial * ip r n (an (p, s) u) (an (q, s) u) := by
  simp only [← wf_dot h, sum_cons', mul_sum, sum_comm (s := range r) (t := univ)]
  --> ⊢ ∑ p, ∑ a, ∫ (x : Cf (n + 1)), pd (⇑(wf r φ u (Fin.cons p a))) 0 d x ^ 2 = ∑ x, ∑ y, ∑ x_1 ∈ range r, ∑ x_2 ∈ range r, (dot (g x_1 d)) (g x_2 d) * (dot (wf r φ ((an (x_1, x)) u) y)) (wf r φ ((an (x_2, x)) u) y)
  refine sum_congr rfl fun s _ => sum_congr rfl fun σ _ => ?_
  --> s : Bool;  x✝¹ : s ∈ univ;  σ : Fin n → Bool;  x✝ : σ ∈ univ
  --> ⊢ ∫ (x : Cf (n + 1)), pd (⇑(wf r φ u (Fin.cons s σ))) 0 d x ^ 2 = ∑ x ∈ range r, ∑ x_1 ∈ range r, (dot (g x d)) (g x_1 d) * (dot (wf r φ ((an (x, s)) u) σ)) (wf r φ ((an (x_1, s)) u) σ)
  rw [← int_cons]
  --> ⊢ ∫ (z : Space × Cf n), pd (⇑(wf r φ u (Fin.cons s σ))) 0 d (Fin.cons z.1 z.2) ^ 2 = …
  refine (HasI.sum _ fun p _ => HasI.sum _ fun q _ => (dot_hasI _ _).tens (dot_hasI _ _)).eq fun z => ?_
  --> z : Space × Cf n
  --> ⊢ … = ∑ i ∈ range r, ∑ i_1 ∈ range r, (g i d) z.1 * (g i_1 d) z.1 * ((wf r φ ((an (i, s)) u) σ) z.2 * (wf r φ ((an (i_1, s)) u) σ) z.2)
  rw [pd_zero ((wf_sm r φ (fun p => ⟨hs p, _, hg p⟩) _ _).1.differentiable (by simp)),
    show (fun x => wf r φ u (Fin.cons s σ) (Fin.cons x z.2)) = ⇑(∑ p ∈ range r, wf r φ (an (p, s) u) σ z.2 • φ p) from
      funext fun x => (DFunLike.congr_fun (wf_cons r φ u s σ) (x, z.2)).trans (by simp [mul_comm]),
    ((Grad.sum _ fun p => (hg p).smul _).2 d).2]
  --> ⊢ ((fun d => ∑ i ∈ range r, (wf r φ ((an (i, s)) u) σ) z.2 • g i d) d) z.1 ^ 2 = …
  simp only [NF.sum_ap, NF.smul_ap, sq, sum_mul_sum]; congr! 2; /-> a✝¹ : x✝¹ ∈ range r;  a✝ : x✝ ∈ range r  ⊢ (wf r φ ((an (x✝¹, s)) u) σ) z.2 * (g x✝¹ d) z.1 * ((wf r φ ((an (x✝, s)) u) σ) z.2 * (g x✝ d) z.1) = (g x✝¹ d) z.1 * (g x✝ d) z.1 * ((wf r φ ((an (x✝¹, s)) u) σ) z.2 * (wf r φ ((an (x✝, s)) u) σ) z.2) -/ ring
end wf

def E1 (r n : ℕ) (h : ℕ → ℕ → ℝ) (u : FV) : ℝ := ∑ p ∈ range r, ∑ q ∈ range r, h p q * ∑ s, ip r n (an (p, s) u) (an (q, s) u)
def E2 (r n : ℕ) (V : ℕ → ℕ → ℕ → ℕ → ℝ) (u : FV) : ℝ := ∑ p ∈ range r, ∑ q ∈ range r, ∑ p' ∈ range r, ∑ q' ∈ range r,
  V p q p' q' * ∑ s, ∑ t, ip r n (an (q, t) (an (p, s) u)) (an (q', t) (an (p', s) u))
def cnt (b : Bool) (l : LS) : ℕ := (l.map fun p => if p.2 = b then 1 else 0).sum
theorem Low.fock {B} (H : Low B) {r φ} (h : ON r φ) {g : ℕ → Fin 3 → F1} (hs : ∀ p, ContDiff ℝ (⊤ : ℕ∞) (φ p)) (hg : ∀ p, Grad (φ p) (g p)) (u : FV)
    (z : ∀ l, u l ≠ 0 → ∀ b, cnt b l = 6) (n : ip r 12 u u = 1) :
    B ≤ E1 r 11 (fun p q => (∑ d, dot (g p d) (g q d)) / 2 - wtVn.bf (φ p) (φ q)) u + E2 r 10 (fun p q p' q' => wtV.bf (tn (φ p) (φ q)) (tn (φ p') (φ q'))) u / 2 + nuclearRepulsion nuclei := by
  have F := wf_fam r φ (n := 11) u
  --> F : Fam (wf r φ u)
  have S := wf_sm r φ (n := 12) (fun p => ⟨hs p, _, hg p⟩) u
  --> S : ∀ (σ : Sp 12), Sm ⇑(wf r φ u σ)
  have := H.fam F S fun σ x k b => let ⟨l, a, c⟩ := wf_nz r φ k; (c b).trans (z l a b)
  --> this : 0 ≤ ∑ σ, ex B ⇑(wf r φ u σ)
  have d := den_int (wf r φ (n := 12) u) (.const 1)
  --> d : ∫ (x : Cf 12), 1 * (den (wf r φ u)) x = ∑ σ, (⋯.bf (wf r φ u σ)) (wf r φ u σ)
  simp only [one_mul] at d
  --> d : ∫ (x : Cf 12), (den (wf r φ u)) x = ∑ σ, (⋯.bf (wf r φ u σ)) (wf r φ u σ)
  rw [F.energy S, den_int _ (wtVn.one 0), den_int _ (wtVij (i := 0) (j := 1) (by decide)), d, ← dot, wf_dot h, n] at this
  --> this : 0 ≤ (6 * ∑ d, ∑ σ, ∫ (x : Cf 12), pd (⇑(wf r φ u σ)) 0 d x ^ 2) - 12 * ∑ σ, (⋯.bf (wf r φ u σ)) (wf r φ u σ) + 66 * ∑ σ, (⋯.bf (wf r φ u σ)) (wf r φ u σ) + (nuclearRepulsion nuclei - B) * (↑(Nat.factorial 12) * 1)
  simp only [wf_kin h hs hg (n := 11), bf_ap (wtVn.one 0), bf_ap (wtVij (i := 0) (j := 1) (by decide))] at this
  --> this : 0 ≤ ((6 * ∑ x, ∑ p ∈ range r, ∑ q ∈ range r, (dot (g p x)) (g q x) * ∑ s, ↑(Nat.factorial 11) * ((ip r 11) ((an (p, s)) u)) ((an (q, s)) u) - 12 * ∑ σ, ∫ (x : Cf 12), Vn (x 0) * ((wf r φ u σ) x * (wf r φ u σ) x)) + 66 * ∑ σ, ∫ (x : Cf 12), 1 / ‖x 0 - x 1‖ * ((wf r φ u σ) x * (wf r φ u σ) x)) + …
  rw [wf_one0 wtVn (n := 11), wf_two h (n := 10)] at this
  --> this : 0 ≤ … - 12 * ∑ p ∈ range r, ∑ q ∈ range r, (wtVn.bf (φ p)) (φ q) * ∑ s, ∑ σ, (dot (wf r φ ((an (p, s)) u) σ)) (wf r φ ((an (q, s)) u) σ) + 66 * ∑ p ∈ range r, ∑ q ∈ range r, ∑ p' ∈ range r, ∑ q' ∈ range r, (wtV.bf ((tn (φ p)) (φ q))) ((tn (φ p')) (φ q')) * ∑ s, ∑ t, ↑(Nat.factorial 10) * ((ip r 10) ((an (q, t)) ((an (p, s)) u))) ((an (q', t)) ((an (p', s)) u)) + …
  simp only [wf_dot h, ← mul_sum, mul_left_comm _ (Nat.factorial _ : ℝ)] at this
  simp only [E1, E2, Fin.sum_univ_three, sub_mul, div_mul_eq_mul_div, add_mul, sum_sub_distrib, ← sum_div, sum_add_distrib] at this ⊢
  rw [show Nat.factorial 10 = 3628800 from rfl, show Nat.factorial 11 = 39916800 from rfl, show Nat.factorial 12 = 479001600 from rfl] at this
  push_cast at this; linarith

end Pf
end

noncomputable section
open MeasureTheory Real Finset Filter Topology
namespace Pf
section apsg
variable {r : ℕ} {c : ℕ → ℝ} {u v w : FV} {P Q : SO}
def jp (r : ℕ) : ℕ → FV →ₗ[ℝ] FV →ₗ[ℝ] ℝ
  | 0 => 0
  | 1 => 0
  | n + 2 => ip r n
lemma jp_comm (n u v) : jp r n u v = jp r n v u := by rcases n with _ | _ | n <;> simp [jp, ip_comm u]
lemma jp_cr (h : P.1 < r) (n u v) : jp r (n + 1) (cr P u) v = jp r n u (an P v) := by
  rcases n with _ | _ | n
  --> ⊢ ((jp r (0 + 1)) ((cr P) u)) v = ((jp r 0) u) ((an P) v)
  · rfl
  --> ⊢ ((jp r (0 + 1 + 1)) ((cr P) u)) v = ((jp r (0 + 1)) u) ((an P) v)
  · simp [jp, ip_ap, ls_nil, cr_nil]
  --> ⊢ ((jp r (n + 1 + 1 + 1)) ((cr P) u)) v = ((jp r (n + 1 + 1)) u) ((an P) v)
  · exact cr_ip h u v
def GG (r : ℕ) (c : ℕ → ℝ) : FV →ₗ[ℝ] FV := ∑ k ∈ range r, c k • (cr (k, true)).comp (cr (k, false))
lemma GG_ap (u) : GG r c u = ∑ k ∈ range r, c k • cr (k, true) (cr (k, false) u) := by simp [GG]
def sc (c : ℕ → ℝ) (P : SO) : ℝ := if P.2 then c P.1 else -c P.1
def RR (c : ℕ → ℝ) (P : SO) (u : FV) : FV := sc c P • cr (P.1, !P.2) u
lemma an_GG' (P u) : an P (GG r c u) = (if P.1 < r then RR c P u else 0) + GG r c (an P u) := by
  simp only [GG_ap, map_sum, map_smul, an_cr, map_sub]
  --> ⊢ ∑ x ∈ range r, c x • ((if P = (x, true) then 1 else 0) • (cr (x, false)) u - ((if P = (x, false) then 1 else 0) • (cr (x, true)) u - (cr (x, true)) ((cr (x, false)) ((an P) u)))) = (if P.1 < r then RR c P u else 0) + ∑ k ∈ range r, c k • (cr (k, true)) ((cr (k, false)) ((an P) u))
  rcases P with ⟨p, _ | _⟩ <;> simp [RR, sc, smul_sub, sum_add_distrib]
  --> p : ℕ
  --> ⊢ (∑ x ∈ range r, c x • (cr (x, true)) ((cr (x, false)) ((an (p, false)) u)) - if p < r then c p • (cr (p, true)) u else 0) = (if p < r then -(c p • (cr (p, true)) u) else 0) + ∑ x ∈ range r, c x • (cr (x, true)) ((cr (x, false)) ((an (p, false)) u))
  split_ifs <;> abel
lemma an_GG (h : P.1 < r) (u) : an P (GG r c u) = RR c P u + GG r c (an P u) := by rw [an_GG', if_pos h]
lemma an_RR (Q P u) : an Q (RR c P u) = (if Q = (P.1, !P.2) then sc c P else 0) • u - RR c P (an Q u) := by simp [RR, an_cr, smul_sub]
def Cl (c : ℕ → ℝ) (u : FV) : Prop := ∀ p s, c p ≠ 0 → an (p, s) u = 0
lemma Cl.an (h : Cl c u) (P) : Cl c (an P u) := fun p s k => by rw [an_an, h p s k]; /-> ⊢ -(Pf.an P) 0 = 0 -/ simp
lemma R_cl (h : P.1 < r) (hw : Cl c w) (n v) : jp r (n + 1) (RR c P v) w = 0 := by
  by_cases k : c P.1 = 0
  --> k : c P.1 = 0
  · simp [RR, sc, k]
  --> k : ¬c P.1 = 0
  · simp [RR, jp_cr (P := (P.1, !P.2)) h, hw _ _ k]
lemma R_R (h : P.1 < r) (hw : Cl c w) (n v Q) : jp r (n + 1) (RR c P v) (RR c Q w) = (if P = Q then c P.1 ^ 2 else 0) * jp r n v w := by
  by_cases k : c P.1 = 0
  --> k : c P.1 = 0
  · simp [RR, sc, k]
  --> k : ¬c P.1 = 0
  rw [RR, map_smul, LinearMap.smul_apply, jp_cr (by exact h), an_RR, hw _ _ k]
  --> ⊢ sc c P • ((jp r n) v) ((if (P.1, !P.2) = (Q.1, !Q.2) then sc c Q else 0) • w - RR c Q 0) = …
  rcases P with ⟨p, _ | _⟩ <;> rcases Q with ⟨q, _ | _⟩ <;> by_cases e : p = q <;> simp [RR, sc, e] <;> ring
lemma G_any (n v w) : jp r (n + 2) (GG r c v) w = ∑ k ∈ range r, jp r (n + 1) (RR c (k, true) v) (an (k, true) w) := by
  simp only [GG_ap, map_sum, LinearMap.sum_apply]
  --> ⊢ ∑ d ∈ range r, ((jp r (n + 2)) (c d • (cr (d, true)) ((cr (d, false)) v))) w = …
  exact sum_congr rfl fun k h => by simp [jp_cr (P := (k, true)) (mem_range.1 h), RR, sc]
lemma G_cl (hw : Cl c w) (n v) : jp r (n + 2) (GG r c v) w = 0 := (G_any ..).trans (sum_eq_zero fun k h => R_cl (mem_range.1 h) (hw.an _) _ _)
lemma R_G (h : P.1 < r) (hv : Cl c v) (hw : Cl c w) (n) : jp r (n + 2) (RR c P v) (GG r c w) = 0 := by
  by_cases k : c P.1 = 0
  --> k : c P.1 = 0
  · simp [RR, sc, k]
  --> k : ¬c P.1 = 0
  rw [RR, map_smul, LinearMap.smul_apply, jp_cr (by exact h), an_GG (by exact h), hw _ _ k, map_zero, add_zero, jp_comm, R_cl (by exact h) hv, smul_zero]
lemma G_G (hc : ∑ k ∈ range r, c k ^ 2 = 1) (hv : Cl c v) (hw : Cl c w) (n) : jp r (n + 2) (GG r c v) (GG r c w) = jp r n v w := by
  rw [G_any, ← one_mul (jp r n v w), ← hc, sum_mul]
  --> ⊢ ∑ k ∈ range r, ((jp r (n + 1)) (RR c (k, true) v)) ((an (k, true)) ((GG r c) w)) = ∑ i ∈ range r, c i ^ 2 * ((jp r n) v) w
  refine sum_congr rfl fun p h => ?_
  --> p : ℕ;  h : p ∈ range r
  --> ⊢ ((jp r (n + 1)) (RR c (p, true) v)) ((an (p, true)) ((GG r c) w)) = c p ^ 2 * ((jp r n) v) w
  by_cases k : c p = 0
  --> k : c p = 0
  · simp [RR, sc, k]
  --> k : ¬c p = 0
  rw [an_GG (mem_range.1 h), hw _ _ k, map_zero, add_zero, R_R (mem_range.1 h) hw, if_pos rfl]
lemma cr_cnt (l : LS) (h : cr P u l ≠ 0) : ∃ l', u l' ≠ 0 ∧ ∀ b, cnt b l = cnt b (P :: l') := by
  induction l generalizing u with
  --> h : ((cr P) u) [] ≠ 0  ⊢ ∃ l', u l' ≠ 0 ∧ ∀ (b : Bool), cnt b [] = cnt b (P :: l')
  | nil => exact absurd rfl h
  | cons q l ih =>
    --> q : SO;  l : List SO
    --> ih : ∀ {u : FV}, ((cr P) u) l ≠ 0 → ∃ l', u l' ≠ 0 ∧ ∀ (b : Bool), cnt b l = cnt b (P :: l')
    --> h : ((cr P) u) (q :: l) ≠ 0  ⊢ ∃ l', u l' ≠ 0 ∧ ∀ (b : Bool), cnt b (q :: l) = cnt b (P :: l')
    by_cases k : cr P (an q u) l = 0
    --> k : ((cr P) ((an q) u)) l = 0
    · rw [← an_ap, an_cr, FV.sub_ap, FV.smul_ap, k] at h; simp at h; /-> h : q = P ∧ ¬u l = 0 -/ exact ⟨l, h.2, by simp [h.1]⟩
    --> k : ¬((cr P) ((an q) u)) l = 0
    · obtain ⟨l', a, b⟩ := ih k
      --> l' : LS;  a : ((an q) u) l' ≠ 0;  b : ∀ (b : Bool), cnt b l = cnt b (P :: l')
      exact ⟨q :: l', a, fun s => by have := b s; simp only [cnt, List.map_cons, List.sum_cons] at this ⊢; /-> s : Bool;  this : (List.map (fun p => if p.2 = s then 1 else 0) l).sum = (if P.2 = s then 1 else 0) + (List.map (fun p => if p.2 = s then 1 else 0) l').sum  ⊢ (if q.2 = s then 1 else 0) + (List.map (fun p => if p.2 = s then 1 else 0) l).sum = (if P.2 = s then 1 else 0) + ((if q.2 = s then 1 else 0) + (List.map (fun p => if p.2 = s then 1 else 0) l').sum) -/ omega⟩
def w2 (r : ℕ) (a x y : ℕ → ℝ) : ℝ := ∑ p ∈ range r, a p * (x p * y p)
lemma apsg (C : ℕ → ℕ → ℝ) (hd : ∀ i j p, i ≠ j → C i p ≠ 0 → C j p = 0) (n : ℕ) (hc : ∀ i < n, ∑ k ∈ range r, C i k ^ 2 = 1) : ∃ u : FV,
    (∀ j, n ≤ j → Cl (C j) u) ∧ (∀ l, u l ≠ 0 → ∀ b, cnt b l = n) ∧ jp r (2 * n + 2) u u = 1 ∧
    (∀ P Q : SO, P.1 < r → Q.1 < r → jp r (2 * n + 1) (an P u) (an Q u) = if P = Q then ∑ i ∈ range n, C i P.1 ^ 2 else 0) ∧
    ∀ p < r, ∀ q < r, ∀ p' < r, ∀ q' < r, ∑ s, ∑ t, jp r (2 * n) (an (q, t) (an (p, s) u)) (an (q', t) (an (p', s) u)) =
      2 * (if p' = q' then if p = q then ∑ i ∈ range n, C i p * C i p' else 0 else 0) +
      (4 * (if q = q' then if p = p' then 1 else 0 else 0) - 2 * (if p = q' then if q = p' then 1 else 0 else 0)) *
        ((∑ i ∈ range n, C i p ^ 2) * (∑ i ∈ range n, C i q ^ 2) - ∑ i ∈ range n, C i p ^ 2 * C i q ^ 2) := by
  induction n with
  | zero =>
    --> hc : ∀ i < 0, ∑ k ∈ range r, C i k ^ 2 = 1  ⊢ (long)
    have a : Anti fun l => if l = [] then 1 else 0 := by simp [Anti]
    exact ⟨a.fv, fun j _ p s _ => by ext; simp [an_ap], by simp [cnt], by simp [jp, ip_ap, ls_nil], by simp [jp], by simp [jp]⟩
  | succ n ih =>
    --> hc : ∀ i < n + 1, ∑ k ∈ range r, C i k ^ 2 = 1  ⊢ (long)
    obtain ⟨u, h1, h2, h3, h4, h5⟩ := ih fun i h => hc i (by omega)
    --> u : FV;  h1 : ∀ (j : ℕ), n ≤ j → Cl (C j) u;  h2 : ∀ (l : LS), u l ≠ 0 → ∀ (b : Bool), cnt b l = n
    --> h3 : ((jp r (2 * n + 2)) u) u = 1
    --> h4 : ∀ (P Q : SO), P.1 < r → Q.1 < r → ((jp r (2 * n + 1)) ((an P) u)) ((an Q) u) = if P = Q then ∑ i ∈ range n, C i P.1 ^ 2 else 0
    --> h5 : ∀ p < r, ∀ q < r, ∀ p' < r, ∀ q' < r, ∑ s, ∑ t, ((jp r (2 * n)) ((an (q, t)) ((an (p, s)) u))) ((an (q', t)) ((an (p', s)) u)) = (2 * if p' = q' then if p = q then ∑ i ∈ range n, C i p * C i p' else 0 else 0) + ((4 * if q = q' then if p = p' then 1 else 0 else 0) - 2 * if p = q' then if q = p' then 1 else 0 else 0) * ((∑ i ∈ range n, C i p ^ 2) * ∑ i ∈ range n, C i q ^ 2 - ∑ i ∈ range n, C i p ^ 2 * C i q ^ 2)
    --> ⊢ (long)
    have hc := hc n (by omega)
    --> hc : ∑ k ∈ range r, C n k ^ 2 = 1  ⊢ (long)
    have c0 := h1 n le_rfl; have c1 := c0.an; have c2 := fun P => (c1 P).an
    --> c0 : Cl (C n) u;  c1 : ∀ (P : SO), Cl (C n) ((an P) u)
    --> c2 : ∀ (P P_1 : SO), Cl (C n) ((an P_1) ((an P) u))  ⊢ (long)
    rw [show 2 * (n + 1) = 2 * n + 2 from rfl]; generalize 2 * n = d at *
    --> d : ℕ;  h3 : ((jp r (d + 2)) u) u = 1
    --> h4 : ∀ (P Q : SO), P.1 < r → Q.1 < r → ((jp r (d + 1)) ((an P) u)) ((an Q) u) = …
    --> h5 : ∀ p < r, ∀ q < r, ∀ p' < r, ∀ q' < r, ∑ s, ∑ t, ((jp r d) ((an (q, t)) ((an (p, s)) u))) ((an (q', t)) ((an (p', s)) u)) = …
    --> ⊢ (long)
    refine ⟨GG r (C n) u, fun j hj p s k => ?_, fun l k b => ?_, by rw [G_G hc c0 c0, h3], fun P Q hP hQ => ?_, fun p hp q hq p' hp' q' hq' => ?_⟩
    --> j : ℕ;  hj : n + 1 ≤ j;  p : ℕ;  s : Bool;  k : C j p ≠ 0  ⊢ (an (p, s)) ((GG r (C n)) u) = 0
    · simp [an_GG', h1 j (by omega) p s k, RR, sc, hd j n p (by omega) k]
    --> l : LS;  k : ((GG r (C n)) u) l ≠ 0;  b : Bool  ⊢ cnt b l = n + 1
    · simp only [GG_ap, FV.sum_ap, FV.smul_ap] at k
      --> k : ∑ i ∈ range r, C n i * ((cr (i, true)) ((cr (i, false)) u)) l ≠ 0
      obtain ⟨p, _, k⟩ := exists_ne_zero_of_sum_ne_zero k
      --> p : ℕ;  left✝ : p ∈ range r;  k : C n p * ((cr (p, true)) ((cr (p, false)) u)) l ≠ 0
      obtain ⟨l1, k, a⟩ := cr_cnt _ (right_ne_zero_of_mul k)
      --> l1 : LS;  k : ((cr (p, false)) u) l1 ≠ 0;  a : ∀ (b : Bool), cnt b l = cnt b ((p, true) :: l1)
      obtain ⟨l2, k, a'⟩ := cr_cnt _ k
      --> l2 : LS;  k : u l2 ≠ 0;  a' : ∀ (b : Bool), cnt b l1 = cnt b ((p, false) :: l2)
      have x := a b; have y := a' b; have z := h2 _ k b
      --> x : cnt b l = cnt b ((p, true) :: l1);  y : cnt b l1 = cnt b ((p, false) :: l2);  z : cnt b l2 = n
      cases b <;> simp [cnt] at x y z ⊢ <;> omega
    --> P Q : SO;  hP : P.1 < r;  hQ : Q.1 < r
    --> ⊢ ((jp r (d + 2 + 1)) ((an P) ((GG r (C n)) u))) ((an Q) ((GG r (C n)) u)) = if P = Q then ∑ i ∈ range (n + 1), C i P.1 ^ 2 else 0
    · simp only [an_GG hP, an_GG hQ, map_add, LinearMap.add_apply, R_R hP c0, G_G hc (c1 _) (c1 _) (d + 1), jp_comm _ (GG r _ _) (RR ..), R_G hP c0 (c1 _) (d + 1), R_G hQ c0 (c1 _) (d + 1), h3, h4 P Q hP hQ, sum_range_succ]
      --> ⊢ (if P = Q then C n P.1 ^ 2 else 0) * 1 + 0 + (0 + if P = Q then ∑ i ∈ range n, C i P.1 ^ 2 else 0) = if P = Q then ∑ i ∈ range n, C i P.1 ^ 2 + C n P.1 ^ 2 else 0
      split_ifs <;> ring
    --> p : ℕ;  hp : p < r;  q : ℕ;  hq : q < r;  p' : ℕ;  hp' : p' < r;  q' : ℕ;  hq' : q' < r
    --> ⊢ ∑ s, ∑ t, ((jp r (d + 2)) ((an (q, t)) ((an (p, s)) ((GG r (C n)) u)))) ((an (q', t)) ((an (p', s)) ((GG r (C n)) u))) = (2 * if p' = q' then if p = q then ∑ i ∈ range (n + 1), C i p * C i p' else 0 else 0) + … * ((∑ i ∈ range (n + 1), C i p ^ 2) * ∑ i ∈ range (n + 1), C i q ^ 2 - ∑ i ∈ range (n + 1), C i p ^ 2 * C i q ^ 2)
    · have (P Q P' Q' : SO) (hP : P.1 < r) (hQ : Q.1 < r) (hP' : P'.1 < r) (hQ' : Q'.1 < r) : jp r (d + 2) (an Q (an P (GG r (C n) u))) (an Q' (an P' (GG r (C n) u))) =
          jp r d (an Q (an P u)) (an Q' (an P' u)) + ((if Q = (P.1, !P.2) then sc (C n) P else 0) * (if Q' = (P'.1, !P'.2) then sc (C n) P' else 0) +
          (fun f : SO → SO → SO → SO → ℝ => f P P' Q Q' + f Q Q' P P' - f P Q' Q P' - f Q P' P Q') fun A B D E => (if A = B then C n A.1 ^ 2 else 0) * if D = E then ∑ i ∈ range n, C i D.1 ^ 2 else 0) := by
        simp only [an_GG, an_RR, hP, hQ, hP', hQ', map_add, map_sub, map_smul, LinearMap.add_apply, LinearMap.sub_apply, LinearMap.smul_apply, smul_eq_mul,
          jp_comm _ (GG r _ _) (RR ..), jp_comm _ u (RR ..), jp_comm _ u (GG r _ _), R_R, R_G, R_cl, G_cl, G_G hc, c0, c1, c2, h3, h4]
        ring
      simp only [this (p, _) (q, _) (p', _) (q', _) hp hq hp' hq', sum_add_distrib, h5 p hp q hq p' hp' q' hq', sum_range_succ]
      clear this h1 h2 h3 h4 h5 c0 c1 c2 ih hd hc
      --> hc : ∀ i < n + 1, ∑ k ∈ range r, C i k ^ 2 = 1  ⊢ (long)
      simp only [Fintype.sum_bool, Prod.mk.injEq, sc, Bool.not_true, Bool.not_false, reduceCtorEq, and_true, and_false, if_true, if_false, eq_comm (a := q) (b := p), eq_comm (a := q') (b := p')]
      have I (P : Prop) [Decidable P] (x : ℝ) : (if P then x else 0) = (decide P).toNat * x := by by_cases h : P <;> simp [h]
      simp only [I]; ring
end apsg

def ml : F1 →ₗ[ℝ] F1 →ₗ[ℝ] F1 := LinearMap.mk₂ ℝ (fun f g => (f.nice.mul g.nice).nf)
  (fun _ _ _ => NF.ext fun _ => add_mul _ _ _) (fun _ _ _ => NF.ext fun _ => mul_assoc _ _ _)
  (fun _ _ _ => NF.ext fun _ => mul_add _ _ _) (fun _ _ _ => NF.ext fun _ => mul_left_comm _ _ _)
@[simp] lemma ml_ap (f g x) : ml f g x = f x * g x := rfl
lemma ml_comm (f g) : ml f g = ml g f := NF.ext fun _ => mul_comm _ _
lemma bf_tn {K : Space × Space → ℝ} (h : Wt K) (a b c d : F1) : h.bf (tn a b) (tn c d) = h.kf (ml a c) (ml b d) := by
  rw [kf_ap, bf_ap]; /-> ⊢ ∫ (x : Space × Space), K x * (((tn a) b) x * ((tn c) d) x) = ∫ (z : Space × Space), K z * (((ml a) c) z.1 * ((ml b) d) z.2) -/ exact icongr fun z => by simp only [tn_ap, ml_ap]; /-> z : Space × Space  ⊢ K z * (a z.1 * b z.2 * (c z.1 * d z.2)) = K z * (a z.1 * c z.1 * (b z.2 * d z.2)) -/ ring
lemma kf_comm {K : Space × Space → ℝ} (h : Wt K) (s : ∀ z, K (z.2, z.1) = K z) (f g) : h.kf f g = h.kf g f := by
  rw [kf_ap, ← int_swap, kf_ap]; /-> ⊢ ∫ (z : Space × Space), K (z.2, z.1) * (f (z.2, z.1).1 * g (z.2, z.1).2) = ∫ (z : Space × Space), K z * (g z.1 * f z.2) -/ exact icongr fun z => by rw [s]; /-> z : Space × Space  ⊢ K z * (f (z.2, z.1).1 * g (z.2, z.1).2) = K z * (g z.1 * f z.2) -/ ring
def lc {V : Type*} [AddCommGroup V] [Module ℝ V] (n : ℕ) (b : ℕ → V) (x : ℕ → ℝ) : V := ∑ i ∈ range n, x i • b i
section lc
variable {V W : Type*} [AddCommGroup V] [Module ℝ V] [AddCommGroup W] [Module ℝ W]
lemma lc_r (L : V →ₗ[ℝ] ℝ) (n b x) : L (lc n b x) = ∑ i ∈ range n, x i * L (b i) := by simp [lc]
lemma lc_l (B : V →ₗ[ℝ] W →ₗ[ℝ] ℝ) (n b x w) : B (lc n b x) w = ∑ i ∈ range n, x i * B (b i) w := by simp [lc]
end lc
def Gam (r : ℕ) (C : ℕ → ℕ → ℝ) (x x' y y' : ℕ → ℝ) : ℝ :=
  let g := fun i => w2 r fun p => C i p ^ 2
  let t := fun a b c d => (∑ i ∈ range 6, g i a b) * (∑ i ∈ range 6, g i c d) - ∑ i ∈ range 6, g i a b * g i c d
  ∑ i ∈ range 6, w2 r (C i) x y * w2 r (C i) x' y' + 2 * t x x' y y' - t x y' x' y
theorem Low.apsg {B} (H : Low B) {r n : ℕ} {b : ℕ → F1} {X : ℕ → ℕ → ℝ} (h : ON r fun p => lc n b (X p)) {g : ℕ → Fin 3 → F1} (hs : ∀ p, ContDiff ℝ (⊤ : ℕ∞) (b p)) (hg : ∀ p, Grad (b p) (g p))
    (C : ℕ → ℕ → ℝ) (hd : ∀ i j p, i ≠ j → C i p ≠ 0 → C j p = 0) (hc : ∀ i < 6, ∑ k ∈ range r, C i k ^ 2 = 1) :
    B ≤ 2 * (∑ a ∈ range n, ∑ a' ∈ range n, (∑ i ∈ range 6, w2 r (fun p => C i p ^ 2) (X · a) (X · a')) * ((∑ d, dot (g a d) (g a' d)) / 2 - wtVn.bf (b a) (b a'))) +
      ∑ a ∈ range n, ∑ a' ∈ range n, ∑ c ∈ range n, ∑ c' ∈ range n, Gam r C (X · a) (X · a') (X · c) (X · c') * wtV.kf (ml (b a) (b a')) (ml (b c) (b c')) + nuclearRepulsion nuclei := by
  obtain ⟨u, -, h2, h3, h4, h5⟩ := Pf.apsg C hd 6 hc
  --> u : FV;  h2 : ∀ (l : LS), u l ≠ 0 → ∀ (b : Bool), cnt b l = 6;  h3 : ((jp r (2 * 6 + 2)) u) u = 1
  --> h4 : ∀ (P Q : SO), P.1 < r → Q.1 < r → ((jp r (2 * 6 + 1)) ((an P) u)) ((an Q) u) = if P = Q then ∑ i ∈ range 6, C i P.1 ^ 2 else 0
  --> h5 : ∀ p < r, ∀ q < r, ∀ p' < r, ∀ q' < r, ∑ s, ∑ t, ((jp r (2 * 6)) ((an (q, t)) ((an (p, s)) u))) ((an (q', t)) ((an (p', s)) u)) = (2 * if p' = q' then if p = q then ∑ i ∈ range 6, C i p * C i p' else 0 else 0) + ((4 * if q = q' then if p = p' then 1 else 0 else 0) - 2 * if p = q' then if q = p' then 1 else 0 else 0) * ((∑ i ∈ range 6, C i p ^ 2) * ∑ i ∈ range 6, C i q ^ 2 - ∑ i ∈ range 6, C i p ^ 2 * C i q ^ 2)
  have G (p) : Grad (lc n b (X p)) fun d => lc n (g · d) (X p) := Grad.sum _ fun i => (hg i).smul _
  refine (H.fock h (fun p => by rw [show ⇑(lc n b (X p)) = fun x => ∑ i ∈ range n, X p i * b i x by ext; simp [lc]]; exact .sum fun i _ => contDiff_const.mul (hs i)) G u h2 h3).trans (le_of_eq ?_)
  --> ⊢ E1 r 11 (fun p q => (∑ d, (dot (lc n (fun x => g x d) (X p))) (lc n (fun x => g x d) (X q))) / 2 - (wtVn.bf (lc n b (X p))) (lc n b (X q))) u + E2 r 10 (fun p q p' q' => (wtV.bf ((tn (lc n b (X p))) (lc n b (X q)))) ((tn (lc n b (X p'))) (lc n b (X q')))) u / 2 + nuclearRepulsion nuclei = …
  simp only [jp] at h4 h5
  --> h4 : ∀ (P Q : SO), P.1 < r → Q.1 < r → ((ip r 11) ((an P) u)) ((an Q) u) = …
  --> h5 : ∀ p < r, ∀ q < r, ∀ p' < r, ∀ q' < r, ∑ s, ∑ t, ((ip r 10) ((an (q, t)) ((an (p, s)) u))) ((an (q', t)) ((an (p', s)) u)) = …
  congr 2
  --> ⊢ E1 r 11 (fun p q => (∑ d, (dot (lc n (fun x => g x d) (X p))) (lc n (fun x => g x d) (X q))) / 2 - (wtVn.bf (lc n b (X p))) (lc n b (X q))) u = 2 * ∑ a ∈ range n, ∑ a' ∈ range n, (∑ i ∈ range 6, w2 r (fun p => C i p ^ 2) (fun x => X x a) fun x => X x a') * ((∑ d, (dot (g a d)) (g a' d)) / 2 - (wtVn.bf (b a)) (b a'))
  · rw [E1, sum_congr rfl fun p hp => sum_congr rfl fun q hq => by rw [sum_congr rfl fun s _ => h4 (p, s) (q, s) (mem_range.1 hp) (mem_range.1 hq)]]
    --> ⊢ (∑ p ∈ range r, ∑ q ∈ range r, (… - …) * ∑ s, if (p, s) = (q, s) then ∑ i ∈ range 6, C i (p, s).1 ^ 2 else 0) = …
    simp only [w2, sum_comm (s := range 6) (t := range r), ← sum_mul (range 6), sum_mul (range r), sum_comm (s := range n) (t := range r)]
    --> ⊢ (∑ x ∈ range r, ∑ x_1 ∈ range r, ((∑ d, (dot (lc n (fun x => g x d) (X x))) (lc n (fun x => g x d) (X x_1))) / 2 - (wtVn.bf (lc n b (X x))) (lc n b (X x_1))) * ∑ x_2, if (x, x_2) = (x_1, x_2) then ∑ x_3 ∈ range 6, C x_3 x ^ 2 else 0) = 2 * ∑ y ∈ range r, ∑ x ∈ range n, ∑ x_1 ∈ range n, (∑ i ∈ range 6, C i y ^ 2) * (X y x * X y x_1) * ((∑ d, (dot (g x d)) (g x_1 d)) / 2 - (wtVn.bf (b x)) (b x_1))
    rw [mul_sum]; refine sum_congr rfl fun p hp => ?_
    --> p : ℕ;  hp : p ∈ range r
    --> ⊢ (∑ x ∈ range r, ((∑ d, (dot (lc n (fun x => g x d) (X p))) (lc n (fun x => g x d) (X x))) / 2 - (wtVn.bf (lc n b (X p))) (lc n b (X x))) * ∑ x_1, if (p, x_1) = (x, x_1) then ∑ x ∈ range 6, C x p ^ 2 else 0) = 2 * ∑ x ∈ range n, ∑ x_1 ∈ range n, (∑ i ∈ range 6, C i p ^ 2) * (X p x * X p x_1) * …
    rw [sum_eq_single_of_mem p hp fun q _ k => by simp [k.symm]]
    --> ⊢ (((∑ d, (dot (lc n (fun x => g x d) (X p))) (lc n (fun x => g x d) (X p))) / 2 - (wtVn.bf (lc n b (X p))) (lc n b (X p))) * ∑ x, if (p, x) = (p, x) then ∑ x ∈ range 6, C x p ^ 2 else 0) = …
    simp only [lc_l]; simp only [lc_r, if_true, Fintype.sum_bool, Fin.sum_univ_three]
    generalize ∑ i ∈ range 6, C i p ^ 2 = z
    --> z : ℝ  ⊢ (long)
    simp only [mul_sum, ← sum_add_distrib, sum_div, ← sum_sub_distrib, sum_mul]; congr! 2; /-> a✝¹ : x✝¹ ∈ range n;  a✝ : x✝ ∈ range n  ⊢ ((X p x✝¹ * (X p x✝ * (dot (g x✝¹ 0)) (g x✝ 0)) + X p x✝¹ * (X p x✝ * (dot (g x✝¹ 1)) (g x✝ 1)) + X p x✝¹ * (X p x✝ * (dot (g x✝¹ 2)) (g x✝ 2))) / 2 - X p x✝¹ * (X p x✝ * (wtVn.bf (b x✝¹)) (b x✝))) * (z + z) = 2 * (z * (X p x✝¹ * X p x✝) * (((dot (g x✝¹ 0)) (g x✝ 0) + (dot (g x✝¹ 1)) (g x✝ 1) + (dot (g x✝¹ 2)) (g x✝ 2)) / 2 - (wtVn.bf (b x✝¹)) (b x✝))) -/ ring
  --> ⊢ E2 r 10 (fun p q p' q' => (wtV.bf ((tn (lc n b (X p))) (lc n b (X q)))) ((tn (lc n b (X p'))) (lc n b (X q')))) u / 2 = ∑ a ∈ range n, ∑ a' ∈ range n, ∑ c ∈ range n, ∑ c' ∈ range n, (Gam r C (fun x => X x a) (fun x => X x a') (fun x => X x c) fun x => X x c') * (wtV.kf ((ml (b a)) (b a'))) ((ml (b c)) (b c'))
  have S (V : ℕ → ℕ → ℕ → ℕ → ℕ → ℝ) : E2 r 10 (fun p q p' q' => ∑ a ∈ range n, V a p q p' q') u = ∑ a ∈ range n, E2 r 10 (V a) u := by
    simp only [E2, sum_mul, sum_comm (s := range r) (t := range n)]
  have e (p q p' q') : wtV.bf (tn (lc n b (X p)) (lc n b (X q))) (tn (lc n b (X p')) (lc n b (X q'))) = ∑ a ∈ range n, ∑ a' ∈ range n, ∑ c ∈ range n, ∑ c' ∈ range n, X p a * (X p' a' * (X q c * (X q' c' * wtV.kf (ml (b a) (b a')) (ml (b c) (b c'))))) := by
    have (x y : ℕ → ℝ) : ml (lc n b x) (lc n b y) = lc n (fun a => lc n (fun c => ml (b a) (b c)) y) x := by rw [lc, map_sum, LinearMap.sum_apply, lc]; refine sum_congr rfl fun a _ => ?_; rw [map_smul, LinearMap.smul_apply]; /-> a : ℕ;  x✝ : a ∈ range n  ⊢ x a • (ml (b a)) (∑ i ∈ range n, y i • b i) = x a • (fun a => lc n (fun c => (ml (b a)) (b c)) y) a -/ simp [lc]
    simp only [bf_tn, this, lc_l]; /-> ⊢ ∑ x ∈ range n, X p x * ∑ i ∈ range n, X p' i * (wtV.kf ((ml (b x)) (b i))) (lc n (fun a => lc n (fun c => (ml (b a)) (b c)) (X q')) (X q)) = … -/ simp only [lc_r, mul_sum]
  simp only [e, S, sum_div]; congr! 4 with a _ a' _ c _ c' _
  --> a : ℕ;  a✝³ : a ∈ range n;  a' : ℕ;  a✝² : a' ∈ range n;  c : ℕ;  a✝¹ : c ∈ range n;  c' : ℕ
  --> a✝ : c' ∈ range n
  --> ⊢ E2 r 10 (fun p q p' q' => X p a * (X p' a' * (X q c * (X q' c' * …)))) u / 2 = (Gam r C (fun x => X x a) (fun x => X x a') (fun x => X x c) fun x => X x c') * (wtV.kf ((ml (b a)) (b a'))) ((ml (b c)) (b c'))
  generalize wtV.kf _ _ = K
  --> K : ℝ  ⊢ E2 r 10 (fun p q p' q' => X p a * (X p' a' * (X q c * (X q' c' * K)))) u / 2 = … * K
  rw [E2, sum_congr rfl fun p hp => sum_congr rfl fun q hq => sum_congr rfl fun p' hp' => sum_congr rfl fun q' hq' => by rw [h5 p (mem_range.1 hp) q (mem_range.1 hq) p' (mem_range.1 hp') q' (mem_range.1 hq')]]
  --> ⊢ (∑ p ∈ range r, ∑ q ∈ range r, ∑ p' ∈ range r, ∑ q' ∈ range r, … * ((2 * if p' = q' then if p = q then ∑ i ∈ range 6, C i p * C i p' else 0 else 0) + ((4 * if q = q' then if p = p' then 1 else 0 else 0) - 2 * if p = q' then if q = p' then 1 else 0 else 0) * ((∑ i ∈ range 6, C i p ^ 2) * ∑ i ∈ range 6, C i q ^ 2 - ∑ i ∈ range 6, C i p ^ 2 * C i q ^ 2))) / 2 = …
  have D (F A : ℕ → ℕ → ℝ) (V : ℕ → ℕ → ℕ → ℕ → ℝ) : ∑ p ∈ range r, ∑ q ∈ range r, ∑ p' ∈ range r, ∑ q' ∈ range r, V p q p' q' * (2 * (if p' = q' then if p = q then A p p' else 0 else 0) +
      (4 * (if q = q' then if p = p' then 1 else 0 else 0) - 2 * (if p = q' then if q = p' then 1 else 0 else 0)) * F p q) = ∑ p ∈ range r, ∑ q ∈ range r, (V p p q q * (2 * A p q) + (V p q p q * (4 * F p q) - V p q q p * (2 * F p q))) := by
    simp [sum_range, Fin.val_inj, mul_add, sub_mul, mul_sub, sum_add_distrib]
  rw [D]
  --> ⊢ (∑ p ∈ range r, ∑ q ∈ range r, (X p a * (X q a' * (X p c * (X q c' * K))) * (2 * ∑ i ∈ range 6, C i p * C i q) + (X p a * (X p a' * (X q c * (X q c' * K))) * (4 * …) - X p a * (X q a' * (X q c * (X p c' * K))) * (2 * ((∑ i ∈ range 6, C i p ^ 2) * ∑ i ∈ range 6, C i q ^ 2 - ∑ i ∈ range 6, C i p ^ 2 * C i q ^ 2))))) / 2 = …
  simp only [Gam, w2, sum_mul_sum (range r), sum_comm (s := range 6) (t := range r)]
  simp only [← sum_sub_distrib (s := range r), mul_sum (range r), ← sum_add_distrib (s := range r), sum_mul (range r), sum_div (range r)]
  congr! 2; simp only [sum_range_succ, sum_range_zero]; /-> a✝¹ : x✝¹ ∈ range r;  a✝ : x✝ ∈ range r  ⊢ (long) -/ ring

end Pf
end

noncomputable section
open MeasureTheory Real Finset Filter Topology
namespace Pf

def sn (t : ℕ) (x : ℝ) : ℝ := if t % 2 = 0 then x else -x
lemma sn_eq (t x) : sn t x = (-1) ^ t * x := by rw [neg_one_pow_eq_pow_mod_two, sn]; rcases t.mod_two_eq_zero_or_one with h | h <;> simp [h]
def cd (a A : ℝ) (i k : ℕ) (x : ℝ) : ℝ := ∑ t ∈ range (i + 1), (-1) ^ k * ec a 0 0 i 0 t * hg a (t + k) (x - A)
lemma cd_zero {a : ℝ} (h : 0 < a) (A i) : cd a A i 0 = cg a A i := funext fun x => by simp [cd, (he_cg h A i).2]
lemma cd_der (a A i k x) : HasDerivAt (cd a A i k) (cd a A i (k + 1) x) x :=
  HasDerivAt.fun_sum fun t _ => (((hg_der a _ _).comp_sub_const x A).const_mul _).congr_deriv (by rw [add_assoc]; /-> ⊢ (-1) ^ k * ec a 0 0 i 0 t * -hg a (t + (k + 1)) (x - A) = (-1) ^ (k + 1) * ec a 0 0 i 0 t * hg a (t + (k + 1)) (x - A) -/ ring)
@[fun_prop] lemma cd_diff (a A i k) : Differentiable ℝ (cd a A i k) := fun _ => (cd_der ..).differentiableAt
structure Bas where
  al : ℕ → ℝ
  ce : ℕ → ℕ → ℝ
  sh : ℕ → ℕ
  pw : ℕ → ℕ → ℕ
  pos : ∀ s, 0 < al s
def sm (a x : ℝ) (i j k : ℕ) (E F : ℕ → ℝ) : ℝ := ∑ t ∈ range (i + 1), sn t (E t) * ∑ u ∈ range (j + 1), F u * hp a x (t + u + k)
def q3 (P Q : ℕ → ℝ) : ℝ := (P 0 - Q 0) ^ 2 + (P 1 - Q 1) ^ 2 + (P 2 - Q 2) ^ 2
def pt (P : ℕ → ℝ) : Space := WithLp.toLp 2 fun d => P d
@[simp] lemma pt_ap (P d) : pt P d = P d := rfl
lemma sum_sm (z a x : ℝ) (i j k k' : ℕ) (E F : ℕ → ℝ) : ∑ t ∈ range (i + 1), ∑ u ∈ range (j + 1), ((-1) ^ k * E t) * ((-1) ^ k' * F u) * (z * ((-1) ^ (t + k) * hg a (t + k + (u + k')) x)) =
    z * exp (-a * x ^ 2) * ((-1) ^ k' * sm a x i j (k + k') E F) := by
  simp only [sm, sn_eq, mul_sum, hg, add_add_add_comm _ k, pow_add]; congr! 2
  --> a✝¹ : x✝¹ ∈ range (i + 1);  a✝ : x✝ ∈ range (j + 1)
  --> ⊢ (-1) ^ k * E x✝¹ * ((-1) ^ k' * F x✝) * (z * ((-1) ^ x✝¹ * (-1) ^ k * (hp a x (x✝¹ + x✝ + (k + k')) * rexp (-a * x ^ 2)))) = z * rexp (-a * x ^ 2) * ((-1) ^ k' * ((-1) ^ x✝¹ * E x✝¹ * (F x✝ * hp a x (x✝¹ + x✝ + (k + k')))))
  rcases neg_one_pow_eq_or ℝ k with h | h <;> rw [h] <;> ring
lemma prod3 (z a : ℝ) (P Q : ℕ → ℝ) (f : Fin 3 → ℝ) : ∏ d : Fin 3, z * exp (-a * (P d - Q d) ^ 2) * f d = z ^ 3 * exp (-a * q3 P Q) * (f 0 * f 1 * f 2) := by
  simp [Fin.prod_univ_three, q3, mul_add, exp_add]; /-> ⊢ z * rexp (-(a * (P 0 - Q 0) ^ 2)) * f 0 * (z * rexp (-(a * (P 1 - Q 1) ^ 2)) * f 1) * (z * rexp (-(a * (P 2 - Q 2) ^ 2)) * f 2) = z ^ 3 * (rexp (-(a * (P 0 - Q 0) ^ 2)) * rexp (-(a * (P 1 - Q 1) ^ 2)) * rexp (-(a * (P 2 - Q 2) ^ 2))) * (f 0 * f 1 * f 2) -/ ring
lemma int_sks {p q c : ℝ} (hp : 0 < p) (hq : 0 < q) (hc : 0 ≤ c) (P Q : ℝ) (i j k k' : ℕ) (E F : ℕ → ℝ) :
    ∫ z : ℝ × ℝ, exp (-c * (z.1 - z.2) ^ 2) * ((∑ t ∈ range (i + 1), (-1) ^ k * E t * hg p (t + k) (z.1 - P)) * ∑ u ∈ range (j + 1), (-1) ^ k' * F u * hg q (u + k') (z.2 - Q)) =
      π / √(p * q + c * (p + q)) * exp (-(p * q * c / (p * q + c * (p + q))) * (P - Q) ^ 2) * ((-1) ^ k' * sm (p * q * c / (p * q + c * (p + q))) (P - Q) i j (k + k') E F) := by
  rw [← sum_sm]
  --> ⊢ … = ∑ t ∈ range (i + 1), ∑ u ∈ range (j + 1), (-1) ^ k * E t * ((-1) ^ k' * F u) * (π / √(p * q + c * (p + q)) * ((-1) ^ (t + k) * hg (p * q * c / (p * q + c * (p + q))) (t + k + (u + k')) (P - Q)))
  refine (HasI.sum _ fun t _ => HasI.sum _ fun u _ => (int_hkh hp hq hc P Q _ _).cmul _).eq fun z => ?_
  --> z : ℝ × ℝ
  --> ⊢ … = ∑ i ∈ range (i + 1), ∑ i_1 ∈ range (j + 1), (-1) ^ k * E i * ((-1) ^ k' * F i_1) * (rexp (-c * (z.1 - z.2) ^ 2) * (hg p (i + k) (z.1 - P) * hg q (i_1 + k') (z.2 - Q)))
  rw [sum_mul_sum]; simp only [mul_sum]; congr! 2; /-> a✝¹ : x✝¹ ∈ range (i + 1);  a✝ : x✝ ∈ range (j + 1)  ⊢ rexp (-c * (z.1 - z.2) ^ 2) * ((-1) ^ k * E x✝¹ * hg p (x✝¹ + k) (z.1 - P) * ((-1) ^ k' * F x✝ * hg q (x✝ + k') (z.2 - Q))) = (-1) ^ k * E x✝¹ * ((-1) ^ k' * F x✝) * (rexp (-c * (z.1 - z.2) ^ 2) * (hg p (x✝¹ + k) (z.1 - P) * hg q (x✝ + k') (z.2 - Q))) -/ ring
lemma int_pp (f g : Fin 3 → ℝ → ℝ) : ∫ x, pf f x * pf g x = ∏ d, ∫ x, f d x * g d x := by rw [← int3]; simp only [pf, prod_mul_distrib]
namespace Bas
variable (b : Bas)
def D (μ : ℕ) (k : Fin 3 → ℕ) : F1 := Nice.nf (f := pf fun d => cd (b.al (b.sh μ)) (b.ce (b.sh μ) d) (b.pw μ d) (k d))
  (pf_nice fun _ => Nice.sum _ fun _ => (hg_nice (b.pos _) _ _).cmul _)
lemma D_eq (μ k) : ⇑(b.D μ k) = pf fun d => cd (b.al (b.sh μ)) (b.ce (b.sh μ) d) (b.pw μ d) (k d) := rfl
def f (μ : ℕ) : F1 := b.D μ 0
lemma f_ap (μ x) : b.f μ x = ∏ d : Fin 3, cg (b.al (b.sh μ)) (b.ce (b.sh μ) d) (b.pw μ d) (x d) := by simp only [← cd_zero (b.pos _)]; /-> ⊢ (b.f μ) x = ∏ x_1, cd (b.al (b.sh μ)) (b.ce (b.sh μ) ↑x_1) (b.pw μ ↑x_1) 0 (x.ofLp x_1) -/ rfl
lemma smooth (μ) : ContDiff ℝ (⊤ : ℕ∞) (b.f μ) := by rw [show ⇑(b.f μ) = _ from funext (b.f_ap μ)]; simp only [Fin.prod_univ_three, cg]; /-> ⊢ ContDiff ℝ ↑⊤ fun x => (x.ofLp 0 - b.ce (b.sh μ) ↑0) ^ b.pw μ ↑0 * rexp (-b.al (b.sh μ) * (x.ofLp 0 - b.ce (b.sh μ) ↑0) ^ 2) * ((x.ofLp 1 - b.ce (b.sh μ) ↑1) ^ b.pw μ ↑1 * rexp (-b.al (b.sh μ) * (x.ofLp 1 - b.ce (b.sh μ) ↑1) ^ 2)) * ((x.ofLp 2 - b.ce (b.sh μ) ↑2) ^ b.pw μ ↑2 * rexp (-b.al (b.sh μ) * (x.ofLp 2 - b.ce (b.sh μ) ↑2) ^ 2)) -/ fun_prop
lemma gradD (μ k) : Grad (b.D μ k) fun d => b.D μ (k + Pi.single d 1) := by
  have h (k : Fin 3 → ℕ) : Differentiable ℝ (b.D μ k) := by rw [D_eq]; unfold pf; simp only [Fin.prod_univ_three]; /-> ⊢ Differentiable ℝ fun x => cd (b.al (b.sh μ)) (b.ce (b.sh μ) ↑0) (b.pw μ ↑0) (k 0) (x.ofLp 0) * cd (b.al (b.sh μ)) (b.ce (b.sh μ) ↑1) (b.pw μ ↑1) (k 1) (x.ofLp 1) * cd (b.al (b.sh μ)) (b.ce (b.sh μ) ↑2) (b.pw μ ↑2) (k 2) (x.ofLp 2) -/ fun_prop
  refine ⟨h k, fun d => ⟨(h _).continuous, fun x => fderiv_line (h k) ?_⟩⟩
  --> d : Fin 3;  x : Space
  --> ⊢ HasDerivAt (fun t => (b.D μ k) (x + t • ev d)) (((fun d => b.D μ (k + Pi.single d 1)) d) x) 0
  simp only [D_eq, pf]
  --> ⊢ HasDerivAt (fun t => ∏ x_1, cd (b.al (b.sh μ)) (b.ce (b.sh μ) ↑x_1) (b.pw μ ↑x_1) (k x_1) ((x + t • ev d).ofLp x_1)) (∏ x_1, cd (b.al (b.sh μ)) (b.ce (b.sh μ) ↑x_1) (b.pw μ ↑x_1) ((k + Pi.single d 1) x_1) (x.ofLp x_1)) 0
  simp only [← mul_prod_erase univ _ (mem_univ d)]
  --> ⊢ HasDerivAt (fun t => cd (b.al (b.sh μ)) (b.ce (b.sh μ) ↑d) (b.pw μ ↑d) (k d) ((x + t • ev d).ofLp d) * ∏ x_1 ∈ univ.erase d, …) (cd (b.al (b.sh μ)) (b.ce (b.sh μ) ↑d) (b.pw μ ↑d) ((k + Pi.single d 1) d) (x.ofLp d) * ∏ x_1 ∈ univ.erase d, …) 0
  refine ((HasDerivAt.comp_const_add (x d) 0 (cd_der (b.al (b.sh μ)) (b.ce (b.sh μ) d) (b.pw μ d) (k d) _)).mul_const (∏ e ∈ univ.erase d, cd (b.al (b.sh μ)) (b.ce (b.sh μ) e) (b.pw μ e) (k e) (x e))).congr_deriv ?_ |>.congr_of_eventuallyEq (.of_forall fun t => ?_) <;>
    exact congrArg₂ _ (by simp) (prod_congr rfl fun e he => by simp [ne_of_mem_erase he])
def g (μ : ℕ) (d : Fin 3) : F1 := b.D μ (0 + Pi.single d 1)
lemma grad (μ) : Grad (b.f μ) (b.g μ) := b.gradD μ 0
def T (μ : ℕ) : F1 := (-1 / 2 : ℝ) • ∑ d, b.D μ (0 + Pi.single d 1 + Pi.single d 1)
lemma T_ibp (μ) {η g} (h : Grad η g) : (∑ d, dot (b.g μ d) (g d)) / 2 = dot (b.T μ) η := by
  simp only [T, Bas.g, (b.gradD μ _).ibp h]; simp; /-> ⊢ (-∑ x, (dot (b.D μ (Pi.single x 1 + Pi.single x 1))) η) / 2 = -1 / 2 * ∑ x, (dot (b.D μ (Pi.single x 1 + Pi.single x 1))) η -/ ring
def al2 (w : ℝ) (s t : ℕ) : ℝ := b.al s * b.al t / (b.al s + b.al t + b.al s * b.al t * w)
def pre (w : ℝ) (s t : ℕ) : ℝ := √(π / (b.al s + b.al t + b.al s * b.al t * w)) ^ 3 * exp (-b.al2 w s t * q3 (b.ce s) (b.ce t))
def i1 (w : ℝ) (s i t j d k : ℕ) : ℝ := sm (b.al2 w s t) (b.ce s d - b.ce t d) i j k (ec (b.al s) 0 0 i 0) (ec (b.al t) 0 0 j 0)
def i2 (w : ℝ) (μ ν d k : ℕ) : ℝ := b.i1 w (b.sh μ) (b.pw μ d) (b.sh ν) (b.pw ν d) d k
def Conv (B : F1 → F1 → ℝ) (w z : ℝ) : Prop := ∀ μ ν k k', B (b.D μ k) (b.D ν k') = z * b.pre w (b.sh μ) (b.sh ν) * ∏ d : Fin 3, (-1) ^ k' d * b.i2 w μ ν d (k d + k' d)
lemma conv_dot : b.Conv (dot · ·) 0 1 := fun μ ν k k' => by
  --> ⊢ (fun x1 x2 => (dot x1) x2) (b.D μ k) (b.D ν k') = 1 * b.pre 0 (b.sh μ) (b.sh ν) * ∏ d, (-1) ^ k' d * b.i2 0 μ ν (↑d) (k d + k' d)
  have (d : Fin 3) := ((HasI.sum (range (b.pw μ d + 1)) fun t _ => HasI.sum (range (b.pw ν d + 1)) fun u _ =>
    HasI.cmul ⟨((hg_nice (b.pos (b.sh μ)) (t + k d) (b.ce (b.sh μ) d)).mul (hg_nice (b.pos (b.sh ν)) (u + k' d) (b.ce (b.sh ν) d))).int, (int_hh (b.pos _).le (b.pos _) ..).trans ((mul_assoc ..).trans (mul_left_comm ..))⟩
      (((-1) ^ k d * ec (b.al (b.sh μ)) 0 0 (b.pw μ d) 0 t) * ((-1) ^ k' d * ec (b.al (b.sh ν)) 0 0 (b.pw ν d) 0 u))).eq
    (g := fun x => cd (b.al (b.sh μ)) (b.ce (b.sh μ) d) (b.pw μ d) (k d) x * cd (b.al (b.sh ν)) (b.ce (b.sh ν) d) (b.pw ν d) (k' d) x) fun x => by
      --> d : Fin 3;  x : ℝ
      --> ⊢ cd (b.al (b.sh μ)) (b.ce (b.sh μ) ↑d) (b.pw μ ↑d) (k d) x * cd (b.al (b.sh ν)) (b.ce (b.sh ν) ↑d) (b.pw ν ↑d) (k' d) x = ∑ i ∈ range (b.pw μ ↑d + 1), ∑ i_1 ∈ range (b.pw ν ↑d + 1), (-1) ^ k d * ec (b.al (b.sh μ)) 0 0 (b.pw μ ↑d) 0 i * ((-1) ^ k' d * ec (b.al (b.sh ν)) 0 0 (b.pw ν ↑d) 0 i_1) * (hg (b.al (b.sh μ)) (i + k d) (x - b.ce (b.sh μ) ↑d) * hg (b.al (b.sh ν)) (i_1 + k' d) (x - b.ce (b.sh ν) ↑d))
      rw [cd, cd, sum_mul_sum]; congr! 2; ring).trans (sum_sm ..)
  simp only [dot_ap, D_eq, int_pp, this]
  --> ⊢ ∏ x, √(π / (b.al (b.sh μ) + b.al (b.sh ν))) * rexp (-(b.al (b.sh μ) * b.al (b.sh ν) / (b.al (b.sh μ) + b.al (b.sh ν))) * (b.ce (b.sh μ) ↑x - b.ce (b.sh ν) ↑x) ^ 2) * ((-1) ^ k' x * sm (b.al (b.sh μ) * b.al (b.sh ν) / (b.al (b.sh μ) + b.al (b.sh ν))) (b.ce (b.sh μ) ↑x - b.ce (b.sh ν) ↑x) (b.pw μ ↑x) (b.pw ν ↑x) (k x + k' x) (ec (b.al (b.sh μ)) 0 0 (b.pw μ ↑x) 0) (ec (b.al (b.sh ν)) 0 0 (b.pw ν ↑x) 0)) = …
  rw [prod3]; simp only [Fin.prod_univ_three, pre, i2, i1, al2, mul_zero, add_zero, one_mul]
lemma conv_kg {c : ℝ} (hc : 0 < c) : b.Conv ((tK hc.le).wt.kf · ·) (1 / c) (√(π / c) ^ 3) := fun μ ν k k' => by
  --> ⊢ (fun x1 x2 => (⋯.kf x1) x2) (b.D μ k) (b.D ν k') = √(π / c) ^ 3 * b.pre (1 / c) (b.sh μ) (b.sh ν) * ∏ d, (-1) ^ k' d * b.i2 (1 / c) μ ν (↑d) (k d + k' d)
  simp only [kf_ap, D_eq, int_pkp]; simp only [cd, int_sks (b.pos _) (b.pos _) hc.le]
  rw [prod3]; simp only [Fin.prod_univ_three, pre, i2, i1, al2]
  have p := b.pos (b.sh μ); have q := b.pos (b.sh ν)
  --> p : 0 < b.al (b.sh μ);  q : 0 < b.al (b.sh ν)  ⊢ (long)
  generalize b.al (b.sh μ) = x at p ⊢; generalize b.al (b.sh ν) = y at q ⊢
  --> x : ℝ;  p : 0 < x;  y : ℝ;  q : 0 < y  ⊢ (long)
  rw [show x * y * c / (x * y + c * (x + y)) = x * y / (x + y + x * y * (1 / c)) by field_simp; ring, ← mul_assoc (√_ ^ 3), ← mul_pow]; congr 3
  --> ⊢ π / √(x * y + c * (x + y)) = √(π / c) * √(π / (x + y + x * y * (1 / c)))
  rw [← sqrt_mul (by positivity), eq_comm, sqrt_eq_iff_eq_sq (by positivity) (by positivity), div_pow, sq_sqrt (by positivity)]; field_simp; /-> ⊢ x * y + c * (x + y) = c * (x + y) + x * y -/ ring
def cmb (k : ℕ) (x y z : ℕ → ℝ) : ℝ := if k = 0 then x 0 * y 0 * z 0 else if k = 1 then -0.5 * ((x 2 * y 0 + x 0 * y 2) * z 0 + x 0 * y 0 * z 2)
  else 0.25 * ((x 4 * y 0 + x 0 * y 4) * z 0 + x 0 * y 0 * z 4) + 0.5 * ((x 2 * y 0 + x 0 * y 2) * z 2 + x 2 * y 2 * z 0)
def cv (w : ℝ) (k μ ν : ℕ) : ℝ := b.pre w (b.sh μ) (b.sh ν) * cmb k (b.i2 w μ ν 0) (b.i2 w μ ν 1) (b.i2 w μ ν 2)
lemma Conv.ev {b : Bas} {B : BF Space} {w z} (h : b.Conv (B · ·) w z) (μ ν) : B (b.f μ) (b.f ν) = z * b.cv w 0 μ ν ∧ B (b.T μ) (b.f ν) = z * b.cv w 1 μ ν ∧
    B (b.f μ) (b.T ν) = z * b.cv w 1 μ ν ∧ B (b.T μ) (b.T ν) = z * b.cv w 2 μ ν := by
  simp only [Conv] at h
  --> h : ∀ (μ ν : ℕ) (k k' : Fin 3 → ℕ), (B (b.D μ k)) (b.D ν k') = z * b.pre w (b.sh μ) (b.sh ν) * ∏ d, (-1) ^ k' d * b.i2 w μ ν (↑d) (k d + k' d)
  refine ⟨?_, ?_, ?_, ?_⟩ <;> simp [f, T, Fin.sum_univ_three, h, Fin.prod_univ_three, cv, cmb] <;> ring

def sp (e : ℝ) (C : ℕ → ℝ) (s d : ℕ) : ℝ := (b.al s * b.ce s d + e * C d) / (b.al s + e)
def sk (e : ℝ) (C : ℕ → ℝ) (s : ℕ) : ℝ := exp (-(b.al s * e / (b.al s + e)) * q3 (b.ce s) C)
def se (e : ℝ) (C : ℕ → ℝ) (s i d t : ℕ) : ℝ := ec (b.al s + e) (b.sp e C s d - b.ce s d) (b.sp e C s d - C d) i 0 t
def kal (p q c : ℝ) : ℝ := p * q * c / (p * q + c * (p + q))
def kpre (p q c s : ℝ) : ℝ := (π / √(p * q + c * (p + q))) ^ 3 * exp (-kal p q c * s)
def e1 (e e' c : ℝ) (C : ℕ → ℝ) (s i t j d : ℕ) : ℝ := sm (kal (b.al s + e) (b.al t + e') c) (b.sp e C s d - b.sp e' C t d) i j 0 (b.se e C s i d) (b.se e' C t j d)
def ecg (e e' c : ℝ) (C : ℕ → ℝ) (μ ν : ℕ) : ℝ := b.sk e C (b.sh μ) * b.sk e' C (b.sh ν) * kpre (b.al (b.sh μ) + e) (b.al (b.sh ν) + e') c (q3 (b.sp e C (b.sh μ)) (b.sp e' C (b.sh ν))) *
  b.e1 e e' c C (b.sh μ) (b.pw μ 0) (b.sh ν) (b.pw ν 0) 0 * b.e1 e e' c C (b.sh μ) (b.pw μ 1) (b.sh ν) (b.pw ν 1) 1 * b.e1 e e' c C (b.sh μ) (b.pw μ 2) (b.sh ν) (b.pw ν 2) 2
lemma f_mul {e : ℝ} (he : 0 ≤ e) (C μ x) : exp (-e * ‖x - pt C‖ ^ 2) * b.f μ x = b.sk e C (b.sh μ) *
    pf (fun d x => ∑ t ∈ range (b.pw μ d + 1), (-1) ^ 0 * b.se e C (b.sh μ) (b.pw μ d) d t * hg (b.al (b.sh μ) + e) (t + 0) (x - b.sp e C (b.sh μ) d)) x := by
  have := prod3 1 (b.al (b.sh μ) * e / (b.al (b.sh μ) + e)) (b.ce (b.sh μ)) C 1
  --> this : ∏ d, 1 * rexp (-(b.al (b.sh μ) * e / (b.al (b.sh μ) + e)) * (b.ce (b.sh μ) ↑d - C ↑d) ^ 2) * 1 d = 1 ^ 3 * rexp (-(b.al (b.sh μ) * e / (b.al (b.sh μ) + e)) * q3 (b.ce (b.sh μ)) C) * (1 0 * 1 1 * 1 2)
  simp only [one_mul, Pi.one_apply, mul_one, one_pow] at this
  --> this : ∏ x, rexp (… * (b.ce (b.sh μ) ↑x - C ↑x) ^ 2) = …
  rw [gs3, f_ap, sk, ← this, pf, ← prod_mul_distrib, ← prod_mul_distrib]; congr! 1 with d
  --> d : Fin 3;  a✝ : d ∈ univ
  --> ⊢ rexp (-e * (x.ofLp d - (pt C).ofLp d) ^ 2) * cg (b.al (b.sh μ)) (b.ce (b.sh μ) ↑d) (b.pw μ ↑d) (x.ofLp d) = rexp (-(b.al (b.sh μ) * e / (b.al (b.sh μ) + e)) * (b.ce (b.sh μ) ↑d - C ↑d) ^ 2) * ∑ t ∈ range (b.pw μ ↑d + 1), … * hg (b.al (b.sh μ) + e) (t + 0) (x.ofLp d - b.sp e C (b.sh μ) ↑d)
  refine Eq.trans (by simp [cg]; ring) (((he_2 (add_pos_of_pos_of_nonneg (b.pos (b.sh μ)) he) (b.ce (b.sh μ) d) (C d) (b.pw μ d) 0).2 (x d)).trans ?_)
  simp only [mul_sum, add_zero, pow_zero, one_mul, mul_assoc (exp _)]; congr! 3; /-> a✝ : x✝ ∈ range (b.pw μ ↑d + 1)  ⊢ -(b.al (b.sh μ) * e * (b.ce (b.sh μ) ↑d - C ↑d) ^ 2) / (b.al (b.sh μ) + e) = … * (b.ce (b.sh μ) ↑d - C ↑d) ^ 2 -/ ring
lemma ecg_eq {e e' c : ℝ} (he : 0 ≤ e) (he' : 0 ≤ e') (hc : 0 ≤ c) (C μ ν) :
    ∫ z : Space × Space, exp (-e * ‖z.1 - pt C‖ ^ 2) * exp (-e' * ‖z.2 - pt C‖ ^ 2) * exp (-c * ‖z.1 - z.2‖ ^ 2) * (b.f μ z.1 * b.f ν z.2) = b.ecg e e' c C μ ν := by
  have r (a b c x y : ℝ) : a * b * c * (x * y) = c * ((a * x) * (b * y)) := by ring
  simp only [r, b.f_mul he, b.f_mul he']; simp only [← r]; simp only [mul_assoc (b.sk _ _ _ * _)]
  rw [integral_const_mul, int_pkp, prod_congr rfl fun d _ => int_sks (add_pos_of_pos_of_nonneg (b.pos _) he) (add_pos_of_pos_of_nonneg (b.pos _) he') hc .., prod3]
  simp [ecg, e1, kpre, kal]; ring

def gp (s t : ℕ) : ℝ := b.al s + b.al t
def gP (s t d : ℕ) : ℝ := (b.al s * b.ce s d + b.al t * b.ce t d) / (b.al s + b.al t)
def nb (μ ν d : ℕ) : ℕ := b.pw μ d + b.pw ν d + 1
def e2 (μ ν d t : ℕ) : ℝ := ec (b.gp (b.sh μ) (b.sh ν)) (b.gP (b.sh μ) (b.sh ν) d - b.ce (b.sh μ) d) (b.gP (b.sh μ) (b.sh ν) d - b.ce (b.sh ν) d) (b.pw μ d) (b.pw ν d) t
def gk (s t : ℕ) : ℝ := exp (-(b.al s * b.al t / (b.al s + b.al t)) * q3 (b.ce s) (b.ce t))
def nt (μ ν : ℕ) : ℕ := b.nb μ ν 0 * b.nb μ ν 1 * b.nb μ ν 2
def Ec (μ ν k : ℕ) : ℝ := b.gk (b.sh μ) (b.sh ν) * b.e2 μ ν 0 (k / b.nb μ ν 2 / b.nb μ ν 1) * b.e2 μ ν 1 (k / b.nb μ ν 2 % b.nb μ ν 1) * b.e2 μ ν 2 (k % b.nb μ ν 2)
end Bas
lemma sum_divmod {M : Type*} [AddCommMonoid M] (n m : ℕ) (f : ℕ → ℕ → M) : ∑ k ∈ range (n * m), f (k / m) (k % m) = ∑ i ∈ range n, ∑ j ∈ range m, f i j := by
  simp only [sum_range, ← Fintype.sum_prod_type']; exact Fintype.sum_equiv finProdFinEquiv.symm _ _ fun _ => rfl
lemma Bas.prod_eq (b : Bas) (μ ν x) : b.f μ x * b.f ν x = ∑ k ∈ range (b.nt μ ν), b.Ec μ ν k *
    h3 (b.gp (b.sh μ) (b.sh ν)) (fun d => b.gP (b.sh μ) (b.sh ν) d) (k / b.nb μ ν 2 / b.nb μ ν 1) (k / b.nb μ ν 2 % b.nb μ ν 1) (k % b.nb μ ν 2) x := by
  let F (t u v : ℕ) := b.gk (b.sh μ) (b.sh ν) * b.e2 μ ν 0 t * b.e2 μ ν 1 u * b.e2 μ ν 2 v * h3 (b.gp (b.sh μ) (b.sh ν)) (fun d => b.gP (b.sh μ) (b.sh ν) d) t u v x
  refine Eq.trans ?_ ((sum_divmod _ _ fun i v => F (i / b.nb μ ν 1) (i % b.nb μ ν 1) v).trans (sum_divmod _ _ fun t u => ∑ v ∈ range (b.nb μ ν 2), F t u v)).symm
  --> ⊢ (b.f μ) x * (b.f ν) x = ∑ i ∈ range (b.nb μ ν 0), ∑ j ∈ range (b.nb μ ν 1), ∑ v ∈ range (b.nb μ ν 2), F i j v
  rw [b.f_ap, b.f_ap, ← prod_mul_distrib]
  --> ⊢ ∏ x_1, cg (b.al (b.sh μ)) (b.ce (b.sh μ) ↑x_1) (b.pw μ ↑x_1) (x.ofLp x_1) * cg (b.al (b.sh ν)) (b.ce (b.sh ν) ↑x_1) (b.pw ν ↑x_1) (x.ofLp x_1) = …
  refine (prod_congr rfl fun d _ => ((he_2 (add_pos (b.pos _) (b.pos _)) ..).2 _).trans ?_).trans ((prod3 1 (b.al (b.sh μ) * b.al (b.sh ν) / (b.al (b.sh μ) + b.al (b.sh ν))) (b.ce (b.sh μ)) (b.ce (b.sh ν))
    fun d => ∑ t ∈ range (b.nb μ ν d), b.e2 μ ν d t * hg (b.gp (b.sh μ) (b.sh ν)) t (x d - b.gP (b.sh μ) (b.sh ν) d)).trans ?_)
  --> d : Fin 3;  x✝ : d ∈ univ  ⊢ (long)
  · simp only [mul_sum, one_mul, mul_assoc (exp _)]; exact sum_congr rfl fun _ _ => congrArg₂ _ (congrArg _ (by ring)) rfl
  · rw [mul_assoc (∑ _ ∈ _, _)]; simp only [sum_mul_sum]; simp only [mul_sum]; congr! 3
    --> a✝² : x✝² ∈ range (b.nb μ ν 0);  a✝¹ : x✝¹ ∈ range (b.nb μ ν 1);  a✝ : x✝ ∈ range (b.nb μ ν 2)
    --> ⊢ 1 ^ 3 * rexp (-(b.al (b.sh μ) * b.al (b.sh ν) / (b.al (b.sh μ) + b.al (b.sh ν))) * q3 (b.ce (b.sh μ)) (b.ce (b.sh ν))) * (b.e2 μ ν (↑0) x✝² * hg (b.gp (b.sh μ) (b.sh ν)) x✝² (x.ofLp 0 - b.gP (b.sh μ) (b.sh ν) ↑0) * (b.e2 μ ν (↑1) x✝¹ * hg (b.gp (b.sh μ) (b.sh ν)) x✝¹ (x.ofLp 1 - b.gP (b.sh μ) (b.sh ν) ↑1) * (b.e2 μ ν (↑2) x✝ * hg (b.gp (b.sh μ) (b.sh ν)) x✝ (x.ofLp 2 - b.gP (b.sh μ) (b.sh ν) ↑2)))) = F x✝² x✝¹ x✝
    simp [F, Bas.gk, h3, pf, Fin.prod_univ_three]; ring

/-- an enumeration of the Hermite Gaussians of a basis -/
structure Her (b : Bas) (n : ℕ) where
  mo : ℕ → ℕ → ℕ
  gs : ℕ → ℕ
  gt : ℕ → ℕ
  nh : ℕ → ℕ
  ng : ℕ
  gr : ℕ → ℕ → ℕ
  hi : ℕ → ℕ → ℕ → ℕ
  h1 : ∀ μ < n, ∀ ν < n, gr μ ν < ng ∧ ((gs (gr μ ν) = b.sh μ ∧ gt (gr μ ν) = b.sh ν) ∨ (gs (gr μ ν) = b.sh ν ∧ gt (gr μ ν) = b.sh μ))
  h2 : ∀ μ < n, ∀ ν < n, ∀ k < b.nt μ ν, hi μ ν k < nh (gr μ ν) ∧ mo (hi μ ν k) 0 = k / b.nb μ ν 2 / b.nb μ ν 1 ∧ mo (hi μ ν k) 1 = k / b.nb μ ν 2 % b.nb μ ν 1 ∧ mo (hi μ ν k) 2 = k % b.nb μ ν 2
namespace Her
variable {b : Bas} {n : ℕ} (H : Her b n)
def p (a : ℕ) : ℝ := b.gp (H.gs a) (H.gt a)
def P (a d : ℕ) : ℝ := b.gP (H.gs a) (H.gt a) d
lemma pos (a) : 0 < H.p a := add_pos (b.pos _) (b.pos _)
def F (a h : ℕ) : F1 := (h3_nice (H.pos a) (fun d => H.P a d) (H.mo h 0) (H.mo h 1) (H.mo h 2)).nf
lemma ml_eq {μ ν} (h : μ < n) (k : ν < n) : ml (b.f μ) (b.f ν) = lc (b.nt μ ν) (fun k => H.F (H.gr μ ν) (H.hi μ ν k)) (b.Ec μ ν) := by
  ext x; rw [ml_ap, b.prod_eq, lc, NF.sum_ap]; refine sum_congr rfl fun j hj => ?_
  --> x : Space;  j : ℕ;  hj : j ∈ range (b.nt μ ν)
  --> ⊢ b.Ec μ ν j * h3 (b.gp (b.sh μ) (b.sh ν)) (fun d => b.gP (b.sh μ) (b.sh ν) ↑d) (j / b.nb μ ν 2 / b.nb μ ν 1) (j / b.nb μ ν 2 % b.nb μ ν 1) (j % b.nb μ ν 2) x = (b.Ec μ ν j • H.F (H.gr μ ν) (H.hi μ ν j)) x
  simp only [NF.smul_ap, F, NF.mk_ap, H.h2 μ h ν k j (mem_range.1 hj), p, P]
  --> ⊢ … = b.Ec μ ν j * h3 (b.gp (H.gs (H.gr μ ν)) (H.gt (H.gr μ ν))) (fun d => b.gP (H.gs (H.gr μ ν)) (H.gt (H.gr μ ν)) ↑d) (j / b.nb μ ν 2 / b.nb μ ν 1) (j / b.nb μ ν 2 % b.nb μ ν 1) (j % b.nb μ ν 2) x
  rcases (H.h1 μ h ν k).2 with e | e <;> simp only [e, Bas.gp, Bas.gP, add_comm]
lemma pot {W} (w : Wt W) {μ ν} (h : μ < n) (k : ν < n) {T : ℕ → ℕ → ℝ} (e : ∀ a < H.ng, ∀ h < H.nh a, T a h = ∫ x, W x * H.F a h x) :
    ∑ k ∈ range (b.nt μ ν), b.Ec μ ν k * T (H.gr μ ν) (H.hi μ ν k) = w.bf (b.f μ) (b.f ν) := by
  change _ = intL w (ml _ _)
  --> ⊢ ∑ k ∈ range (b.nt μ ν), b.Ec μ ν k * T (H.gr μ ν) (H.hi μ ν k) = (intL w) ((ml (b.f μ)) (b.f ν))
  rw [H.ml_eq h k, lc_r]; /-> ⊢ … = ∑ i ∈ range (b.nt μ ν), b.Ec μ ν i * (intL w) (H.F (H.gr μ ν) (H.hi μ ν i)) -/ exact sum_congr rfl fun j hj => congrArg _ (e _ (H.h1 μ h ν k).1 _ (H.h2 μ h ν k j (mem_range.1 hj)).1)
end Her

def sq2 (p X : ℝ) (t : ℕ) (R : ℕ → ℝ) : ℝ := R (t + 2) / (4 * p ^ 2) + X / p * R (t + 1) + (X ^ 2 + (2 * t + 1) / (2 * p)) * R t + 2 * X * t * R (t - 1) + t * ((t - 1 : ℕ) : ℝ) * R (t - 2)
lemma sq2_hg {p : ℝ} (h : 0 < p) (P A x t) : (x - A) ^ 2 * hg p t (x - P) = sq2 p (P - A) t fun t => hg p t (x - P) := by
  rcases t with _ | t <;> simp [sq2, hg_succ] <;> field_simp <;> ring
lemma HasI.sq2 {f : ℕ → Space → ℝ} {R : ℕ → ℝ} (h : ∀ t, HasI (f t) (R t)) (p X t) : HasI (fun x => sq2 p X t (f · x)) (sq2 p X t R) := by
  simp only [Pf.sq2, div_eq_inv_mul _ (4 * p ^ 2)]
  --> ⊢ HasI (fun x => (4 * p ^ 2)⁻¹ * f (t + 2) x + X / p * f (t + 1) x + (X ^ 2 + (2 * ↑t + 1) / (2 * p)) * f t x + 2 * X * ↑t * f (t - 1) x + ↑t * ↑(t - 1) * f (t - 2) x) ((4 * p ^ 2)⁻¹ * R (t + 2) + X / p * R (t + 1) + (X ^ 2 + (2 * ↑t + 1) / (2 * p)) * R t + 2 * X * ↑t * R (t - 1) + ↑t * ↑(t - 1) * R (t - 2))
  exact (((((h _).cmul _).add ((h _).cmul _)).add ((h _).cmul _)).add ((h _).cmul _)).add ((h _).cmul _)
lemma dist_h3 {p : ℝ} (hp : 0 < p) (A : Space) (P t u v) : ∫ x, ‖x - A‖ * h3 p P t u v x =
    sq2 p (P 0 - A 0) t (rr3 (FN p (d2 A P)) A P · u v) + sq2 p (P 1 - A 1) u (rr3 (FN p (d2 A P)) A P t · v) + sq2 p (P 2 - A 2) v (rr3 (FN p (d2 A P)) A P t u ·) := by
  refine (((HasI.sq2 (nuc_h3 hp A P · u v) ..).add (HasI.sq2 (nuc_h3 hp A P t · v) ..)).add (HasI.sq2 (nuc_h3 hp A P t u ·) ..)).eq fun x => ?_
  --> x : Space
  --> ⊢ ‖x - A‖ * h3 p P t u v x = ((sq2 p (P 0 - A.ofLp 0) t fun x_1 => 1 / ‖x - A‖ * h3 p P x_1 u v x) + sq2 p (P 1 - A.ofLp 1) u fun x_1 => 1 / ‖x - A‖ * h3 p P t x_1 v x) + sq2 p (P 2 - A.ofLp 2) v fun x_1 => 1 / ‖x - A‖ * h3 p P t u x_1 x
  nth_rw 1 [show ‖x - A‖ = 1 / ‖x - A‖ * ‖x - A‖ ^ 2 by by_cases h : ‖x - A‖ = 0; simp [h]; /-> h : ¬‖x - A‖ = 0 -/ field_simp]
  --> ⊢ 1 / ‖x - A‖ * ‖x - A‖ ^ 2 * h3 p P t u v x = …
  rw [nsq]; generalize 1 / ‖x - A‖ = r
  --> r : ℝ
  --> ⊢ (r * ∑ d, (x - A).ofLp d ^ 2) * h3 p P t u v x = ((sq2 p (P 0 - A.ofLp 0) t fun x_1 => r * h3 p P x_1 u v x) + sq2 p (P 1 - A.ofLp 1) u fun x_1 => r * h3 p P t x_1 v x) + sq2 p (P 2 - A.ofLp 2) v fun x_1 => r * h3 p P t u x_1 x
  have (t u v : ℕ) : h3 p P t u v x = hg p t (x 0 - P 0) * hg p u (x 1 - P 1) * hg p v (x 2 - P 2) := by rw [h3, pf, Fin.prod_univ_three]; /-> ⊢ hg p (![t, u, v] 0) (x.ofLp 0 - P 0) * hg p (![t, u, v] 1) (x.ofLp 1 - P 1) * hg p (![t, u, v] 2) (x.ofLp 2 - P 2) = … -/ rfl
  have e (d t) := sq2_hg hp (P d) (A d) (x d) t
  --> e : ∀ (d : Fin 3) (t : ℕ), (x.ofLp d - A.ofLp d) ^ 2 * hg p t (x.ofLp d - P d) = sq2 p (P d - A.ofLp d) t fun t => hg p t (x.ofLp d - P d)
  simp only [this, sq2, Fin.sum_univ_three, PiLp.sub_apply] at e ⊢
  --> e : ∀ (d : Fin 3) (t : ℕ), … = hg p (t + 2) (x.ofLp d - P d) / (4 * p ^ 2) + (P d - A.ofLp d) / p * hg p (t + 1) (x.ofLp d - P d) + ((P d - A.ofLp d) ^ 2 + (2 * ↑t + 1) / (2 * p)) * hg p t (x.ofLp d - P d) + 2 * (P d - A.ofLp d) * ↑t * hg p (t - 1) (x.ofLp d - P d) + ↑t * ↑(t - 1) * hg p (t - 2) (x.ofLp d - P d)
  --> ⊢ (long)
  linear_combination r * hg p u (x 1 - P 1) * hg p v (x 2 - P 2) * e 0 t + r * hg p t (x 0 - P 0) * hg p v (x 2 - P 2) * e 1 u + r * hg p t (x 0 - P 0) * hg p u (x 1 - P 1) * e 2 v
def hov (a X g : ℝ) (n t : ℕ) : ℝ := if n = 0 then hp a X t else ∑ u ∈ range (n + 1), sn u (ec g 0 0 n 0 u) * hp a X (u + t)
def cg3 (g : ℝ) (C : ℕ → ℝ) (n : ℕ → ℕ) : Space → ℝ := pf fun d => cg g (C d) (n d)
lemma cg3_nice {g : ℝ} (h : 0 < g) (C n) : Nice (cg3 g C n) := pf_nice fun _ => (he_cg h _ _).nice h
lemma cg3_h3 {g p : ℝ} (h : 0 < g) (hp : 0 < p) (C P : ℕ → ℝ) (n t u v) : ∫ x, cg3 g C n x * h3 p (fun d => P d) t u v x =
    √(π / (g + p)) ^ 3 * exp (-(g * p / (g + p)) * q3 C P) * (hov (g * p / (g + p)) (C 0 - P 0) g (n 0) t * hov (g * p / (g + p)) (C 1 - P 1) g (n 1) u * hov (g * p / (g + p)) (C 2 - P 2) g (n 2) v) := by
  have (C P : ℝ) (n t : ℕ) : ∫ x, cg g C n x * hg p t (x - P) = √(π / (g + p)) * exp (-(g * p / (g + p)) * (C - P) ^ 2) * hov (g * p / (g + p)) (C - P) g n t := by
    rw [(HasI.sum (range (n + 1)) fun u _ => ((hg_nice h u C).mul (hg_nice hp t P)).hasI.cmul (ec g 0 0 n 0 u)).eq fun x => by simp only [(he_cg h C n).2, sum_mul, mul_assoc],
      hov, ite_eq_right_iff.2 fun h => by simp [h, sn, ec], mul_sum]
    --> ⊢ ∑ i ∈ range (n + 1), ec g 0 0 n 0 i * ∫ (x : ℝ), hg g i (x - C) * hg p t (x - P) = ∑ i ∈ range (n + 1), … * (sn i (ec g 0 0 n 0 i) * Pf.hp (g * p / (g + p)) (C - P) (i + t))
    congr! 1; rw [int_hh h.le hp, hg, sn_eq]; /-> a✝ : x✝ ∈ range (n + 1)  ⊢ ec g 0 0 n 0 x✝ * ((-1) ^ x✝ * √(π / (g + p)) * (Pf.hp (g * p / (g + p)) (C - P) (x✝ + t) * …)) = √(π / (g + p)) * rexp (-(g * p / (g + p)) * (C - P) ^ 2) * ((-1) ^ x✝ * ec g 0 0 n 0 x✝ * Pf.hp (g * p / (g + p)) (C - P) (x✝ + t)) -/ ring
  simp only [cg3, h3, int_pp, this]; rw [prod3]; /-> ⊢ … * (hov (g * p / (g + p)) (C ↑0 - P ↑0) g (n ↑0) (![t, u, v] 0) * hov (g * p / (g + p)) (C ↑1 - P ↑1) g (n ↑1) (![t, u, v] 1) * hov (g * p / (g + p)) (C ↑2 - P ↑2) g (n ↑2) (![t, u, v] 2)) = √(π / (g + p)) ^ 3 * rexp (-(g * p / (g + p)) * q3 C P) * … -/ rfl

/-- Gram–Schmidt -/
lemma gs_on {m : ℕ} {g ψ : ℕ → F1} {U : ℕ → ℕ → ℝ} (hU : ∀ i < m, ∀ j ≤ i, U i j = dot (g i) (g j) - ∑ k ∈ range j, U i k * U j k / U k k)
    (hψ : ∀ i < m, ψ i = g i - ∑ k ∈ range i, (U i k / U k k) • ψ k) (pos : ∀ i < m, 0 < U i i) : ON m fun i => (1 / √(U i i)) • ψ i := by
  have (i) (hi : i < m) : ∀ j ≤ i, dot (g i) (ψ j) = U i j := fun j => by
    --> i : ℕ;  hi : i < m;  j : ℕ  ⊢ j ≤ i → (dot (g i)) (ψ j) = U i j
    induction j using Nat.strong_induction_on with | _ j ih => ?_
    --> ih : ∀ m < j, m ≤ i → (dot (g i)) (ψ m) = U i m
    intro hj; rw [hψ j (by omega), hU i hi j hj, map_sub, map_sum]; congr! 2 with k hk
    --> hj : j ≤ i;  k : ℕ;  hk : k ∈ range j  ⊢ (dot (g i)) ((U j k / U k k) • ψ k) = U i k * U j k / U k k
    have := mem_range.1 hk; rw [map_smul, ih k this (by omega), smul_eq_mul]; /-> this : k < j  ⊢ U j k / U k k * U i k = U i k * U j k / U k k -/ ring
  have O (i) : i < m → ∀ j ≤ i, dot (ψ i) (ψ j) = if i = j then U i i else 0 := by
    induction i using Nat.strong_induction_on with | _ i ih => ?_
    --> ih : ∀ m_1 < i, m_1 < m → ∀ j ≤ m_1, (dot (ψ m_1)) (ψ j) = if m_1 = j then U m_1 m_1 else 0
    intro hi
    --> hi : i < m
    have A (j) (hj : j < i) : dot (ψ i) (ψ j) = 0 := by
      simp only [hψ i hi, map_sub, map_sum, map_smul, LinearMap.sub_apply, LinearMap.sum_apply, LinearMap.smul_apply, this i hi j hj.le]
      --> ⊢ U i j - ∑ x ∈ range i, (U i x / U x x) • (dot (ψ x)) (ψ j) = 0
      rw [sum_eq_single_of_mem j (mem_range.2 hj), ih j hj (by omega) j le_rfl]; /-> ⊢ (U i j - (U i j / U j j) • if j = j then U j j else 0) = 0 -/ · simp [(pos j (by omega)).ne']
      --> ⊢ ∀ b ∈ range i, b ≠ j → (U i b / U b b) • (dot (ψ b)) (ψ j) = 0
      intro k hk e; have hk := mem_range.1 hk
      --> k : ℕ;  hk✝ : k ∈ range i;  e : k ≠ j;  hk : k < i  ⊢ (U i k / U k k) • (dot (ψ k)) (ψ j) = 0
      rcases le_total j k with h | h
      --> h : j ≤ k
      · simp [ih k hk (by omega) j h, e]
      --> h : k ≤ j
      · simp [dot_comm (ψ k), ih j hj (by omega) k h, e.symm]
    intro j hj; rcases hj.lt_or_eq with h | rfl
    --> j : ℕ;  hj : j ≤ i;  h : j < i
    · rw [A j h, if_neg h.ne']
    --> j : ℕ;  ih : ∀ m_1 < j, m_1 < m → ∀ j ≤ m_1, (dot (ψ m_1)) (ψ j) = if m_1 = j then U m_1 m_1 else 0
    --> hi : j < m;  A : ∀ j_1 < j, (dot (ψ j)) (ψ j_1) = 0;  hj : j ≤ j
    --> ⊢ (dot (ψ j)) (ψ j) = if j = j then U j j else 0
    · nth_rw 1 [hψ j hi]; simp [this j hi j le_rfl]; /-> ⊢ ∑ x ∈ range j, U j x / U x x * (dot (ψ x)) (ψ j) = 0 -/ exact sum_eq_zero fun k hk => by rw [dot_comm, A k (mem_range.1 hk), mul_zero]
  intro i hi j hj
  --> i : ℕ;  hi : i < m;  j : ℕ;  hj : j < m
  --> ⊢ (dot ((fun i => (1 / √(U i i)) • ψ i) i)) ((fun i => (1 / √(U i i)) • ψ i) j) = if i = j then 1 else 0
  rcases lt_trichotomy i j with h | rfl | h
  --> h : i < j
  · simp [dot_comm (ψ i), O j hj i h.le, h.ne, h.ne']
  --> hj : i < m
  --> ⊢ (dot ((fun i => (1 / √(U i i)) • ψ i) i)) ((fun i => (1 / √(U i i)) • ψ i) i) = if i = i then 1 else 0
  · have := pos i hi; simp [O i hi]; field_simp; /-> this : 0 < U i i  ⊢ U i i = √(U i i) ^ 2 -/ rw [sq_sqrt this.le]
  --> h : j < i
  · simp [O i hi j h.le, h.ne']
section lc
variable {V : Type*} [AddCommGroup V] [Module ℝ V] {n : ℕ} {b : ℕ → V}
lemma lc_add (x y : ℕ → ℝ) : lc n b (fun i => x i + y i) = lc n b x + lc n b y := by simp [lc, add_smul, sum_add_distrib]
lemma lc_sub (x y : ℕ → ℝ) : lc n b (fun i => x i - y i) = lc n b x - lc n b y := by simp [lc, sub_smul]
lemma lc_mul (c : ℝ) (x : ℕ → ℝ) : lc n b (fun i => c * x i) = c • lc n b x := by simp [lc, mul_smul, smul_sum]
lemma lc_sum {ι : Type*} (s : Finset ι) (x : ι → ℕ → ℝ) : lc n b (fun i => ∑ k ∈ s, x k i) = ∑ k ∈ s, lc n b (x k) := by simp only [lc, sum_smul]; /-> ⊢ ∑ x_1 ∈ range n, ∑ i ∈ s, x i x_1 • b x_1 = ∑ k ∈ s, ∑ i ∈ range n, x k i • b i -/ exact sum_comm
lemma lc_lc (m) (c : ℕ → ℝ) (x : ℕ → ℕ → ℝ) : lc n b (fun i => ∑ k ∈ range m, c k * x k i) = lc m (fun k => lc n b (x k)) c := by simp only [lc_sum, lc_mul]; /-> ⊢ ∑ x_1 ∈ range m, c x_1 • lc n b (x x_1) = lc m (fun k => lc n b (x k)) c -/ rfl
lemma lc_congr {x y : ℕ → ℝ} (h : ∀ i < n, x i = y i) : lc n b x = lc n b y := sum_congr rfl fun i hi => by rw [h i (mem_range.1 hi)]
lemma scong {M : Type*} [AddCommMonoid M] {f g : ℕ → M} (h : ∀ i < n, f i = g i) : ∑ i ∈ range n, f i = ∑ i ∈ range n, g i := sum_congr rfl fun i hi => h i (mem_range.1 hi)
lemma sum_trunc {M : Type*} [AddCommMonoid M] {k} (h : k ≤ n) {f : ℕ → M} (z : ∀ i < n, k ≤ i → f i = 0) : ∑ i ∈ range n, f i = ∑ i ∈ range k, f i :=
  (sum_subset (range_mono h) fun i a b => z i (mem_range.1 a) (by simpa using b)).symm
lemma lc_trunc {k} (h : k ≤ n) {x : ℕ → ℝ} (z : ∀ i < n, k ≤ i → x i = 0) : lc n b x = lc k b x := sum_trunc h fun i a b => by rw [z i a b, zero_smul]
end lc
/-- a symmetric double sum from its lower triangle -/
lemma sum_tri {n : ℕ} (f : ℕ → ℕ → ℝ) (h : ∀ i j, f i j = f j i) : ∑ i ∈ range n, ∑ j ∈ range n, f i j = ∑ i ∈ range n, (f i i + 2 * ∑ j ∈ range i, f i j) := …  -- left out, as it's much like another proof
lemma sum_blocks {M : Type*} [AddCommMonoid M] (f : ℕ → M) (o s : ℕ → ℕ) (n : ℕ) (h0 : o 0 = 0) (h : ∀ a < n, o (a + 1) = o a + s a) : ∑ i ∈ range (o n), f i = ∑ a ∈ range n, ∑ i ∈ range (s a), f (o a + i) := by
  induction n with
  --> h : ∀ a < 0, o (a + 1) = o a + s a
  --> ⊢ ∑ i ∈ range (o 0), f i = ∑ a ∈ range 0, ∑ i ∈ range (s a), f (o a + i)
  | zero => simp [h0]
  --> ih : (∀ a < n, o (a + 1) = o a + s a) → ∑ i ∈ range (o n), f i = ∑ a ∈ range n, ∑ i ∈ range (s a), f (o a + i)
  --> h : ∀ a < n + 1, o (a + 1) = o a + s a
  --> ⊢ ∑ i ∈ range (o (n + 1)), f i = ∑ a ∈ range (n + 1), ∑ i ∈ range (s a), f (o a + i)
  | succ n ih => rw [h n (by omega), sum_range_add, ih fun a k => h a (by omega), sum_range_succ]

end Pf
end

noncomputable section
open Finset
namespace Pf
variable {N : ℕ} {u : FV}

/-- the certificate for the hole sectors -/
structure Sec where
  m : ℕ
  h : ℕ → ℕ → ℝ
  W : ℕ → ℕ → ℕ → ℕ → ℝ
  J : ℕ → ℕ → ℕ → ℕ → ℕ → ℝ
  fo : ℕ → ℝ
  dd : ℕ → ℕ → ℝ
  v : ℕ → ℕ → ℕ → ℝ
  pF : ℕ → ℕ → ℝ
  qF : ℕ → ℕ → ℝ
  pS : ℕ → ℕ → ℕ → ℝ
  om : ℕ → ℕ → ℕ → ℕ → ℝ
  yD : ℕ → ℕ → ℕ → ℝ
  XD : ℕ → ℕ → ℕ → ℕ → ℝ
  cD : ℕ → ℕ → ℝ
  XI : ℕ → ℕ → ℕ → ℕ → ℝ
  cI : ℕ → ℕ → ℝ
  pI : ℕ → ℕ → ℕ → ℝ
  sI : ℕ → ℕ → ℕ → ℝ
  tI : ℕ → ℕ → ℕ → ℕ → ℝ
  YI : ℕ → ℕ → ℕ → ℕ → ℝ
  k4 : ℕ → ℕ → ℝ
  k5 : ℕ → ℕ → ℝ
  aP : ℕ → ℕ → ℕ → ℝ
  UP : ℕ → ℝ
  kP : ℕ → ℕ → ℝ
  mI : ℕ → ℕ → ℝ
  nP : ℕ → ℕ
  pP : ℕ → ℕ → ℕ → ℝ
namespace Sec
variable (S : Sec)
def L (i j k a : ℕ) : ℝ := S.W i j (6 + a) k
def Fo (i p : ℕ) : ℝ := S.h i p + ∑ j ∈ range 6, (4 * S.W i j p j - 2 * S.W i j j p)
def F0 (k a : ℕ) : ℝ := S.h k (6 + a) + ∑ j ∈ range 6, (2 * S.L k j j a - S.L j k j a)
def F (k o a : ℕ) : ℝ := S.F0 k a - ∑ i ∈ range 6, ((if oc (o + 3 ^ k) i = 2 then S.v i k a else 0) + if k = i then (if oc o k = 0 then 1 else 0) * S.mI k a else hl o i * S.L k i i a)
def E0 : ℝ := ∑ i ∈ range 6, (S.h i i + S.Fo i i)
def En (o : ℕ) : ℝ := S.E0 - ∑ i ∈ range 6, S.fo i * hl o i + ∑ i ∈ range 6, ∑ j ∈ range 6, S.dd i j * hl o j * hl (o + 3 ^ j) i
def qS (i j k o : ℕ) : ℝ := if hl o i * hl o j = 0 then 0 else 1 / (S.pS o i j * S.om o i j k)
def I (i : ℕ) : Intra := ⟨S.m, i, fun a b => S.W i i (6 + a) (6 + b), fun k a => S.L i i k a - if k = i then S.mI i a else 0, S.v i, S.XI i, S.cI i, (S.yD · i i), S.pI i, S.sI i, S.tI i, S.YI i, (S.k4 · i), (S.k5 · i)⟩
def cost (o : ℕ) : ℝ := ∑ i ∈ range 6, (oc o i * (1 / (S.pF (o - 3 ^ i) i + S.qF (o - 3 ^ i) i)) + hl o i * (S.qF o i * dt S.m (S.F i o) (S.F i o)) +
  (∑ j ∈ range 6, if i = j then 0 else ∑ k ∈ range 6, if k = j then 0 else hl o k * (oc (o + 3 ^ k) i * (gu (o + 3 ^ k - 3 ^ i) j * S.qS i j k (o + 3 ^ k - 3 ^ i - 3 ^ j)))) +
  (∑ j ∈ range i, S.cD j i * (nn o j i * (1 / S.yD (o - 3 ^ j - 3 ^ i) j i))) +
  (S.I i).cost o) + 2 * ∑ k ∈ range (S.nP o), dt S.m (S.pP o k) (S.pP o k) + S.UP o * ∑ c ∈ range 4, S.kP o c ^ 2
def bud (o : ℕ) (x : ℕ → ℝ) : ℝ := ∑ i ∈ range 6, (S.pF o i * dt S.m (S.F i o) x ^ 2 +
  (∑ j ∈ range 6, if i = j then 0 else ∑ k ∈ range 6, if k = j then 0 else (if hl o i * hl o j = 0 then 0 else hl o j * (S.pS o i j * S.om o i j k)) * dt S.m (S.L i j k) x ^ 2) +
  (∑ j ∈ range i, (min 3 (hl o j * hl o i) : ℕ) * S.yD o j i * qf S.m (S.XD j i) x) +
  (S.I i).bud o x +
  -if oc o i = 0 then 0 else if oc o i = 1 then qf S.m (S.J 2 i (o - 3 ^ i)) x else 0.5 * qf S.m (S.J 0 i (o - 3 ^ i)) x + 1.5 * qf S.m (S.J 1 i (o - 3 ^ i)) x) + (-if o < 729 then ∑ k ∈ range (S.nP o), dt S.m (S.pP o k) x ^ 2 else 0) +
  S.UP o * ∑ c ∈ range 4, (∑ i ∈ range 4, ∑ j ∈ range 4, dt S.m (S.aP c i) (S.aP c j) * (dt S.m (S.aP c i) x * dt S.m (S.aP c j) x) - 2 * S.kP o c * ∑ i ∈ range 4, dt S.m (S.aP c i) x * dt S.m (S.aP c i) x)
structure OK : Prop where
  hs : ∀ p q, S.h p q = S.h q p
  Ws : ∀ i j p q, S.W i j p q = S.W j i q p
  J : ∀ i < 6, ∀ s < 2, ∀ o x, qf S.m (S.J 2 i o) x ≤ qf S.m (S.J s i o) x
  fo : ∀ x, qf 6 S.Fo x ≤ ∑ i ∈ range 6, S.fo i * (x i * x i)
  dd : ∀ x : ℕ → ℕ → ℝ, ∑ i ∈ range 6, ∑ j ∈ range 6, S.dd i j * (x i j * x i j) ≤ ∑ i ∈ range 6, ∑ j ∈ range 6, ∑ p ∈ range 6, ∑ q ∈ range 6, S.W i j p q * (x i j * x p q)
  UP : ∀ o, 0 ≤ S.UP o
  pF : ∀ o i, 0 < S.pF o i
  qF : ∀ o i, 0 < S.qF o i
  pS : ∀ o i j, 0 < S.pS o i j
  om : ∀ o i j k, 0 < S.om o i j k
  yD : ∀ o i j, 0 < S.yD o i j
  gD : ∀ i < 6, ∀ j < i, ∃ c d, Gad S.m (fun a b => S.W j i (6 + a) (6 + b)) (S.XD j i) c d ∧ S.cD j i = c + d
  gI : ∀ i < 6, (S.I i).OK
def E2 (N : ℕ) (u : FV) : ℝ := ∑ i ∈ range 6, ∑ j ∈ range 6, ∑ p ∈ range (6 + S.m), ∑ q ∈ range (6 + S.m), S.W i j p q * Ga N u i j p q + ∑ i ∈ range 6, HT N S.m u i (S.J 0 i) (S.J 1 i) + PP N S.m u S.aP S.UP
def E1 (N : ℕ) (u : FV) : ℝ := ∑ p ∈ range (6 + S.m), ∑ q ∈ range (6 + S.m), S.h p q * ga N u p q
lemma ga_qf (n : ℕ) (h : ℕ → ℕ → ℝ) (r : ℕ → ℕ) : ∑ p ∈ range n, ∑ q ∈ range n, h p q * ga N u (r p) (r q) = ∑ σ, ls N 11 fun l => qf n h fun p => u ((r p, σ) :: l) := by
  simp only [ga, qf, ls_sum, mul_sum, sum_comm (s := range n) (t := univ), ip_ap, ← ls_mul, an_ap]; congr! 5; /-> x✝³ : Bool;  a✝² : x✝³ ∈ univ;  a✝¹ : x✝² ∈ range n;  a✝ : x✝¹ ∈ range n;  x✝ : LS  ⊢ h x✝² x✝¹ * (u ((r x✝², x✝³) :: x✝) * u ((r x✝¹, x✝³) :: x✝)) = u ((r x✝², x✝³) :: x✝) * h x✝² x✝¹ * u ((r x✝¹, x✝³) :: x✝) -/ ring
variable {S}
lemma oo (K : S.OK) (hN : 6 ≤ N) : nw N 12 S.En u ≤ ∑ p ∈ range 6, ∑ q ∈ range 6, S.h p q * ga N u p q + ∑ i ∈ range 6, ∑ j ∈ range 6, ∑ p ∈ range 6, ∑ q ∈ range 6, S.W i j p q * Ga N u i j p q := by
  have a : ∑ p ∈ range 6, ∑ q ∈ range 6, S.Fo p q * et N u p q ≤ nw N 12 (fun o => ∑ i ∈ range 6, S.fo i * hl o i) u := by
    rw [nw_sum, scong (f := fun i => nw N 12 (fun o => S.fo i * hl o i) u) fun i hi => by simpa only [mul_comm _ (S.fo i)] using (nw_cr (n := 12) hN hi (fun _ => S.fo i) u).symm]
    --> ⊢ … ≤ ∑ i ∈ range 6, ∑ σ, nw N (12 + 1) (fun x => S.fo i) ((cr (i, σ)) u)
    simp only [et, nw, ip_ap, mul_sum, sum_comm (s := range 6) (t := univ)]
    --> ⊢ (∑ y, ∑ x ∈ range 6, ∑ x_1 ∈ range 6, S.Fo x x_1 * ls N 13 fun l => ((cr (x, y)) u) l * ((cr (x_1, y)) u) l) ≤ ∑ y, ∑ x ∈ range 6, ls N (12 + 1) fun l => S.fo x * (((cr (x, y)) u) l * ((cr (x, y)) u) l)
    refine sum_le_sum fun σ _ => ?_
    --> σ : Bool;  x✝ : σ ∈ univ
    --> ⊢ (∑ x ∈ range 6, ∑ x_1 ∈ range 6, S.Fo x x_1 * ls N 13 fun l => ((cr (x, σ)) u) l * ((cr (x_1, σ)) u) l) ≤ ∑ x ∈ range 6, ls N (12 + 1) fun l => S.fo x * (((cr (x, σ)) u) l * ((cr (x, σ)) u) l)
    simp only [← ls_mul, ← ls_sum]
    --> ⊢ (ls N 13 fun l => ∑ i ∈ range 6, ∑ i_1 ∈ range 6, S.Fo i i_1 * (((cr (i, σ)) u) l * ((cr (i_1, σ)) u) l)) ≤ ls N (12 + 1) fun l => ∑ i ∈ range 6, S.fo i * (((cr (i, σ)) u) l * ((cr (i, σ)) u) l)
    exact ls_mono fun l => le_of_eq_of_le (scong fun _ _ => scong fun _ _ => by ring) (K.fo fun i => cr (i, σ) u l)
  have b : nw N 12 (fun o => ∑ i ∈ range 6, ∑ j ∈ range 6, S.dd i j * hl o j * hl (o + 3 ^ j) i) u ≤ ∑ i ∈ range 6, ∑ j ∈ range 6, ∑ p ∈ range 6, ∑ q ∈ range 6, S.W i j p q * Qa N u i j p q := by
    simp only [nw_sum]
    --> ⊢ ∑ x ∈ range 6, ∑ i ∈ range 6, nw N 12 (fun o => S.dd x i * ↑(hl o i) * ↑(hl (o + 3 ^ i) x)) u ≤ …
    refine le_of_eq_of_le (scong fun i hi => scong (g := fun j => ∑ σ, ∑ τ, nw N 14 (fun _ => S.dd i j) (cr (i, σ) (cr (j, τ) u))) fun j hj => ?_) ?_
    --> i : ℕ;  hi : i < 6;  j : ℕ;  hj : j < 6
    --> ⊢ nw N 12 (fun o => S.dd i j * ↑(hl o j) * ↑(hl (o + 3 ^ j) i)) u = ∑ σ, ∑ τ, nw N 14 (fun x => S.dd i j) ((cr (i, σ)) ((cr (j, τ)) u))
    · rw [sum_comm]; simp only [nw_cr hN hi, nw_cr hN hj]; congr! 2; /-> ⊢ S.dd i j * ↑(hl x✝ j) * ↑(hl (x✝ + 3 ^ j) i) = ↑(hl x✝ j) * (↑(hl (x✝ + 3 ^ j) i) * S.dd i j) -/ ring
    --> ⊢ ∑ i ∈ range 6, ∑ i_1 ∈ range 6, ∑ σ, ∑ τ, nw N 14 (fun x => S.dd i i_1) ((cr (i, σ)) ((cr (i_1, τ)) u)) ≤ …
    simp only [Qa, nw, ip_ap, mul_sum, sum_comm (s := range 6) (t := univ)]
    --> ⊢ (∑ x, ∑ y, ∑ x_1 ∈ range 6, ∑ x_2 ∈ range 6, ls N 14 fun l => S.dd x_1 x_2 * (((cr (x_1, x)) ((cr (x_2, y)) u)) l * ((cr (x_1, x)) ((cr (x_2, y)) u)) l)) ≤ ∑ x, ∑ y, ∑ x_1 ∈ range 6, ∑ x_2 ∈ range 6, ∑ x_3 ∈ range 6, ∑ x_4 ∈ range 6, S.W x_1 x_2 x_3 x_4 * ls N 14 fun l => ((cr (x_1, x)) ((cr (x_2, y)) u)) l * ((cr (x_3, x)) ((cr (x_4, y)) u)) l
    refine sum_le_sum fun σ _ => sum_le_sum fun τ _ => ?_
    --> σ : Bool;  x✝¹ : σ ∈ univ;  τ : Bool;  x✝ : τ ∈ univ
    --> ⊢ (∑ x ∈ range 6, ∑ x_1 ∈ range 6, ls N 14 fun l => S.dd x x_1 * (((cr (x, σ)) ((cr (x_1, τ)) u)) l * ((cr (x, σ)) ((cr (x_1, τ)) u)) l)) ≤ ∑ x ∈ range 6, ∑ x_1 ∈ range 6, ∑ x_2 ∈ range 6, ∑ x_3 ∈ range 6, S.W x x_1 x_2 x_3 * ls N 14 fun l => ((cr (x, σ)) ((cr (x_1, τ)) u)) l * ((cr (x_2, σ)) ((cr (x_3, τ)) u)) l
    simp only [← ls_mul, ← ls_sum]
    --> ⊢ (ls N 14 fun l => ∑ i ∈ range 6, ∑ i_1 ∈ range 6, S.dd i i_1 * (((cr (i, σ)) ((cr (i_1, τ)) u)) l * ((cr (i, σ)) ((cr (i_1, τ)) u)) l)) ≤ ls N 14 fun l => ∑ i ∈ range 6, ∑ i_1 ∈ range 6, ∑ i_2 ∈ range 6, ∑ i_3 ∈ range 6, S.W i i_1 i_2 i_3 * (((cr (i, σ)) ((cr (i_1, τ)) u)) l * ((cr (i_2, σ)) ((cr (i_3, τ)) u)) l)
    exact ls_mono fun l => K.dd fun i j => cr (i, σ) (cr (j, τ) u) l
  have c (n : ℕ) (hn : n ≤ N) : ∑ p ∈ range n, ∑ q ∈ range n, S.h p q * ga N u p q + ∑ i ∈ range n, ∑ j ∈ range n, ∑ p ∈ range n, ∑ q ∈ range n, S.W i j p q * Ga N u i j p q =
      ∑ i ∈ range n, ∑ j ∈ range n, ∑ p ∈ range n, ∑ q ∈ range n, S.W i j p q * Qa N u i j p q + ∑ i ∈ range n, ∑ p ∈ range n, ((S.h i p + ∑ j ∈ range n, (2 * S.W i j p j - S.W i j j p)) * ga N u i p - (∑ j ∈ range n, (2 * S.W i j p j - S.W i j j p)) * et N u i p) := by
    have l (i : Fin n) := i.2.trans_le hn
    --> l : ∀ (i : Fin n), ↑i < N
    simp only [sum_range, Ga_Q (l _) (l _) (l _) (l _), Fin.val_inj]
    have x (f : ℕ → ℕ → ℝ) : ∑ i : Fin n, ∑ j : Fin n, ∑ p : Fin n, S.W i j p i * f j p = ∑ i : Fin n, ∑ j : Fin n, ∑ p : Fin n, S.W i j j p * f i p := by rw [sum_comm]; congr! 4; /-> x✝² : Fin n;  a✝² : x✝² ∈ univ;  x✝¹ : Fin n;  a✝¹ : x✝¹ ∈ univ;  x✝ : Fin n;  a✝ : x✝ ∈ univ  ⊢ S.W ↑x✝¹ ↑x✝² ↑x✝ ↑x✝¹ = S.W ↑x✝² ↑x✝¹ ↑x✝¹ ↑x✝ -/ exact K.Ws ..
    have y (f : ℕ → ℕ → ℝ) : ∑ i : Fin n, ∑ j : Fin n, ∑ p : Fin n, S.W i j i p * f j p = ∑ i : Fin n, ∑ j : Fin n, ∑ p : Fin n, S.W i j p j * f i p := by rw [sum_comm]; congr! 4; /-> x✝² : Fin n;  a✝² : x✝² ∈ univ;  x✝¹ : Fin n;  a✝¹ : x✝¹ ∈ univ;  x✝ : Fin n;  a✝ : x✝ ∈ univ  ⊢ S.W ↑x✝¹ ↑x✝² ↑x✝¹ ↑x✝ = S.W ↑x✝² ↑x✝¹ ↑x✝ ↑x✝¹ -/ exact K.Ws ..
    have z (f : ℕ → ℝ) (i : ℕ) : ∑ p : Fin n, (∑ j : Fin n, (2 * S.W i j p j - S.W i j j p)) * f p = ∑ j : Fin n, ∑ p : Fin n, S.W i j p j * (2 * f p) - ∑ j : Fin n, ∑ p : Fin n, S.W i j j p * f p := by
      simp only [sum_mul, ← sum_sub_distrib]; rw [sum_comm]; congr! 2; /-> x✝¹ : Fin n;  a✝¹ : x✝¹ ∈ univ;  x✝ : Fin n;  a✝ : x✝ ∈ univ  ⊢ (2 * S.W i ↑x✝¹ ↑x✝ ↑x✝¹ - S.W i ↑x✝¹ ↑x✝¹ ↑x✝) * f ↑x✝ = S.W i ↑x✝¹ ↑x✝ ↑x✝¹ * (2 * f ↑x✝) - S.W i ↑x✝¹ ↑x✝¹ ↑x✝ * f ↑x✝ -/ ring
    conv_rhs => simp only [add_mul, sum_sub_distrib (f := fun _ => _ + _), sum_add_distrib, z]
    simp [mul_add, mul_sub, sum_add_distrib, x, y fun i p => 2 * et N u i p]; ring
  have d (i : ℕ) (hi : i < 6) : ∑ p ∈ range 6, ((S.h i p + ∑ j ∈ range 6, (2 * S.W i j p j - S.W i j j p)) * ga N u i p - (∑ j ∈ range 6, (2 * S.W i j p j - S.W i j j p)) * et N u i p) = (S.h i i + S.Fo i i) * ip N 12 u u - ∑ p ∈ range 6, S.Fo i p * et N u i p := by
    refine (scong (g := fun p => (if i = p then (S.h i p + S.Fo i p) * ip N 12 u u else 0) - S.Fo i p * et N u i p) fun p hp => ?_).trans (by simp [hi])
    --> p : ℕ;  hp : p < 6
    --> ⊢ … - … = (if i = p then (S.h i p + S.Fo i p) * ((ip N 12) u) u else 0) - S.Fo i p * et N u i p
    rw [et_eq (by omega) (by omega)]; simp only [Fo, sum_sub_distrib, ← mul_sum]; split_ifs <;> ring
  rw [c 6 hN, scong d, sum_sub_distrib, ← sum_mul, ← E0, ← nw_const]
  --> ⊢ nw N 12 S.En u ≤ ∑ i ∈ range 6, ∑ j ∈ range 6, ∑ p ∈ range 6, ∑ q ∈ range 6, S.W i j p q * Qa N u i j p q + (nw N 12 (fun x => S.E0) u - ∑ x ∈ range 6, ∑ p ∈ range 6, S.Fo x p * et N u x p)
  unfold En; simp only [nw, add_mul, sub_mul, ls_add, ls_sub] at a b ⊢; linarith
lemma PT_eq (m i j) (U : ℕ → ℕ → ℝ) : ∑ a ∈ range m, ∑ b ∈ range m, U a b * Ga N u i j (6 + a) (6 + b) = PT N m u i j U := by
  simp only [PT, bu, Ga, sum_mul, ls_sum, mul_sum, sum_comm (s := range m) (t := univ), ip_ap, ← ls_mul, an_ap]; congr! 6; /-> x✝⁴ : Bool;  a✝³ : x✝⁴ ∈ univ;  x✝³ : Bool;  a✝² : x✝³ ∈ univ;  a✝¹ : x✝² ∈ range m;  a✝ : x✝¹ ∈ range m;  x✝ : LS  ⊢ U x✝² x✝¹ * (u ((i, x✝⁴) :: (j, x✝³) :: x✝) * u ((6 + x✝², x✝⁴) :: (6 + x✝¹, x✝³) :: x✝)) = U x✝² x✝¹ * u ((6 + x✝², x✝⁴) :: (6 + x✝¹, x✝³) :: x✝) * u ((i, x✝⁴) :: (j, x✝³) :: x✝) -/ ring
lemma ga_dt (m k) (x : ℕ → ℝ) : ∑ a ∈ range m, x a * ga N u k (6 + a) = ∑ σ, ls N 11 fun l => dt m x (pv u σ l) * u ((k, σ) :: l) := by
  simp only [ga, dt, sum_mul, ls_sum, mul_sum, sum_comm (s := range m) (t := univ), ip_ap, ← ls_mul, an_ap, pv]; congr! 4; /-> x✝² : Bool;  a✝¹ : x✝² ∈ univ;  a✝ : x✝¹ ∈ range m;  x✝ : LS  ⊢ x x✝¹ * (u ((k, x✝²) :: x✝) * u ((6 + x✝¹, x✝²) :: x✝)) = x x✝¹ * u ((6 + x✝¹, x✝²) :: x✝) * u ((k, x✝²) :: x✝) -/ ring
lemma ov (hN : 6 ≤ N) : ∑ i ∈ range 6, ∑ a ∈ range S.m, S.h i (6 + a) * ga N u i (6 + a) + ∑ i ∈ range 6, ∑ j ∈ range 6, ∑ k ∈ range 6, ∑ a ∈ range S.m, S.L i j k a * Ga N u i j (6 + a) k =
    ∑ i ∈ range 6, ∑ a ∈ range S.m, S.F0 i a * ga N u i (6 + a) + ∑ i ∈ range 6, ∑ j ∈ range 6, ∑ k ∈ range 6, ST N S.m u i j k (S.L i j k) := by
  have e (i j k : ℕ) (L : ℕ → ℝ) : ST N S.m u i j k L = ∑ a ∈ range S.m, L a * ∑ σ, ∑ τ, ip N 11 (Ph u i j k σ τ) (an (6 + a, σ) u) := by
    simp only [ST, ip_comm (AA ..)]; /-> ⊢ ∑ x, ∑ x_1, ((ip N 11) (Ph u i j k x x_1)) (AA S.m x L u) = … -/ simp only [AA, map_sum, map_smul, smul_eq_mul, mul_sum, sum_comm (s := range _) (t := univ)]
  simp only [e, sum_comm (s := range 6) (t := range S.m), ← sum_add_distrib (s := range S.m), F0]
  refine scong fun a _ => ?_
  --> a : ℕ;  x✝ : a < S.m
  --> ⊢ ∑ x ∈ range 6, S.h x (6 + a) * ga N u x (6 + a) + ∑ x ∈ range 6, ∑ x_1 ∈ range 6, ∑ x_2 ∈ range 6, S.L x x_1 x_2 a * Ga N u x x_1 (6 + a) x_2 = ∑ x ∈ range 6, (S.h x (6 + a) + ∑ j ∈ range 6, (2 * S.L x j j a - S.L j x j a)) * ga N u x (6 + a) + ∑ x ∈ range 6, ∑ x_1 ∈ range 6, ∑ x_2 ∈ range 6, S.L x x_1 x_2 a * ∑ σ, ∑ τ, ((ip N 11) (Ph u x x_1 x_2 σ τ)) ((an (6 + a, σ)) u)
  generalize 6 + a = p; generalize 6 = n at hN ⊢
  --> p n : ℕ;  hN : n ≤ N
  --> ⊢ ∑ x ∈ range n, S.h x p * ga N u x p + ∑ x ∈ range n, ∑ x_1 ∈ range n, ∑ x_2 ∈ range n, S.L x x_1 x_2 a * Ga N u x x_1 p x_2 = ∑ x ∈ range n, (S.h x p + ∑ j ∈ range n, (2 * S.L x j j a - S.L j x j a)) * ga N u x p + ∑ x ∈ range n, ∑ x_1 ∈ range n, ∑ x_2 ∈ range n, S.L x x_1 x_2 a * ∑ σ, ∑ τ, ((ip N 11) (Ph u x x_1 x_2 σ τ)) ((an (p, σ)) u)
  simp only [sum_range, fun k : Fin n => Ga_S (u := u) (k.2.trans_le hN), Fin.val_inj, mul_add, add_mul, sum_add_distrib, ← add_assoc, add_left_inj, add_right_inj]
  --> ⊢ ∑ x, ∑ x_1, ∑ x_2, S.L (↑x) (↑x_1) (↑x_2) a * ((if x_1 = x_2 then 2 * ga N u (↑x) p else 0) - if x = x_2 then ga N u (↑x_1) p else 0) = ∑ i, (∑ i_1, (2 * S.L (↑i) (↑i_1) (↑i_1) a - S.L (↑i_1) (↑i) (↑i_1) a)) * ga N u (↑i) p
  simp [mul_sub, sub_mul, sum_mul]; rw [sum_comm (f := fun i j : Fin n => S.L i j i a * _)]; congr! 3; /-> x✝¹ : Fin n;  a✝¹ : x✝¹ ∈ univ;  x✝ : Fin n;  a✝ : x✝ ∈ univ  ⊢ S.L (↑x✝¹) (↑x✝) (↑x✝) a * (2 * ga N u (↑x✝¹) p) = 2 * S.L (↑x✝¹) (↑x✝) (↑x✝) a * ga N u (↑x✝¹) p -/ ring
lemma ST_diag {i j} (hj : j < 6) (h : i ≠ j) (m L) : ST N m u i j j L = -∑ σ, ls N 11 fun l => hl (code l) j * (dt m L (pv u σ l) * u ((i, σ) :: l)) := by
  simp only [ST, ← sum_neg_distrib, ← ls_neg, ip_ap]; refine sum_congr rfl fun σ _ => ?_
  --> σ : Bool;  x✝ : σ ∈ univ
  --> ⊢ (∑ τ, ls N 11 fun l => (AA m σ L u) l * (Ph u i j j σ τ) l) = ls N 11 fun l => -(↑(hl (code l) j) * …)
  rw [← ls_sum]; refine ls_congr fun l => ?_
  --> l : LS
  --> ⊢ ∑ i_1, (AA m σ L u) l * (Ph u i j j σ i_1) l = -(↑(hl (code l) j) * (dt m L (pv u σ l) * u ((i, σ) :: l)))
  by_cases d : l.Nodup
  swap; · simp [pv_dup d, FV.dup _ d, dt]
  --> d : List.Nodup l
  simp only [hl, Nat.cast_sub (oc_le _ _)]; simp [Ph, an_cr, h, cr_an, oc_code d hj, AA_ap, an_ap]; /-> ⊢ dt m L (pv u σ l) * (↑(nb (j, true) l) * u ((i, σ) :: l) - u ((i, σ) :: l)) + dt m L (pv u σ l) * (↑(nb (j, false) l) * u ((i, σ) :: l) - u ((i, σ) :: l)) = -((2 - (↑(nb (j, true) l) + ↑(nb (j, false) l))) * …) -/ ring
lemma ST_self {i} (hi : i < 6) (m L) : ST N m u i i i L = -∑ σ, ls N 11 fun l => (if oc (code l) i = 0 then 1 else 0) * (dt m L (pv u σ l) * u ((i, σ) :: l)) := by
  simp only [ST, ← sum_neg_distrib, ← ls_neg, ip_ap]; refine sum_congr rfl fun σ _ => ?_
  --> σ : Bool;  x✝ : σ ∈ univ
  --> ⊢ (∑ τ, ls N 11 fun l => (AA m σ L u) l * (Ph u i i i σ τ) l) = ls N 11 fun l => -(… * …)
  rw [← ls_sum]; refine ls_congr fun l => ?_
  --> l : LS  ⊢ ∑ i_1, (AA m σ L u) l * (Ph u i i i σ i_1) l = …
  by_cases d : l.Nodup
  swap; · simp [pv_dup d, FV.dup _ d, dt]
  --> d : List.Nodup l
  have a : Ph u i i i σ σ l = 0 := (cr _ u).mem (by simp)
  have b : Ph u i i i σ (!σ) l = -((if oc (code l) i = 0 then 1 else 0) * u ((i, σ) :: l)) := by
    by_cases z : (i, σ) ∈ l
    --> z : (i, σ) ∈ l
    · simp [Ph, an_cr, cr_an, an_ap, u.mem z]
    --> z : (i, σ) ∉ l
    · by_cases y : (i, !σ) ∈ l <;> cases σ <;> simp at y <;> simp [Ph, an_cr, cr_an, an_ap, oc_code d hi, nb, z, y]
  cases σ <;> simp only [Bool.not_true, Bool.not_false] at b <;> simp only [Fintype.sum_bool, a, b, AA_ap] <;> ring
lemma ST_sub {i} (hi : i < 6) (m) (L : ℕ → ℕ → ℝ) (x : ℕ → ℝ) : ∑ k ∈ range 6, ST N m u i i k (fun a => L k a - if k = i then x a else 0) = ∑ k ∈ range 6, ST N m u i i k (L k) - ST N m u i i i x := by
  rw [scong (g := fun k => ST N m u i i k (L k) - if k = i then ST N m u i i k x else 0) fun k _ => by
    --> k : ℕ;  x✝ : k < 6
    --> ⊢ (ST N m u i i k …) = ST N m u i i k (L k) - if k = i then ST N m u i i k x else 0
    split_ifs <;> simp only [ST, AA, sub_zero, sub_smul, sum_sub_distrib, map_sub, LinearMap.sub_apply]]; /-> ⊢ ∑ i_1 ∈ range 6, (ST N m u i i i_1 (L i_1) - if i_1 = i then ST N m u i i i_1 x else 0) = … -/ simp [hi]
theorem bound (K : S.OK) (hN : 6 + S.m ≤ N) : LB N u (S.E1 N u + S.E2 N u) (fun o x => S.bud o x - qf S.m (fun a b => S.h (6 + a) (6 + b)) x) fun o => S.cost o - S.En o := by
  have h6 : 6 ≤ N := by omega
  have A : LB N u (∑ i ∈ range 6, (2 * (∑ σ, ls N 11 fun l => dt S.m (S.F i (code l)) (pv u σ l) * u ((i, σ) :: l)) + (∑ j ∈ range 6, if i = j then 0 else ∑ k ∈ range 6, if k = j then 0 else 2 * ST N S.m u i j k (S.L i j k)) +
      (∑ j ∈ range i, 2 * PT N S.m u j i fun a b => S.W j i (6 + a) (6 + b)) + IT N S.m u i (fun a b => S.W i i (6 + a) (6 + b)) (fun k a => S.L i i k a - if k = i then S.mI i a else 0) (S.v i) (fun _ => 1) + HT N S.m u i (S.J 0 i) (S.J 1 i)) + PP N S.m u S.aP S.UP) S.bud S.cost := by
    refine LB.add ?_ (lb_PP hN S.aP K.UP S.kP)
    refine (LB.add ?_ (lb_P' hN S.nP S.pP)).mono (add_zero _).le (fun _ _ => le_rfl) fun _ _ => le_rfl
    refine LB.sumr 6 fun i hi => (LB.add ?_ (lb_H h6 hi (K.J i hi 0 (by decide)) (K.J i hi 1 (by decide)))).mono le_rfl (fun _ _ => le_rfl) fun o _ => (add_zero _).le
    --> i : ℕ;  hi : i < 6  ⊢ (long)
    refine (((lb_F' hN hi (S.F i) (K.pF · i) (K.qF · i)).add (LB.sumr 6 fun j hj => ?_)).add (LB.sumr i fun j hj => ?_)).add ((S.I i).lb hN hi (K.gI i hi))
    --> j : ℕ;  hj : j < 6
    --> ⊢ LB N u (if i = j then 0 else …) (fun x x_1 => if i = j then 0 else ∑ k ∈ range 6, if k = j then 0 else (if hl x i * hl x j = 0 then 0 else ↑(hl x j) * (S.pS x i j * S.om x i j k)) * dt S.m (S.L i j k) x_1 ^ 2) fun o => if i = j then 0 else ∑ k ∈ range 6, if k = j then 0 else ↑(hl o k) * (↑(oc (o + 3 ^ k) i) * (gu (o + 3 ^ k - 3 ^ i) j * S.qS i j k (o + 3 ^ k - 3 ^ i - 3 ^ j)))
    · by_cases e : i = j <;> simp only [e, if_true, if_false]
      --> e : i = j  ⊢ LB N u 0 (fun x x_1 => 0) fun o => 0
      · exact LB.zero
      --> e : ¬i = j  ⊢ LB N u (∑ k ∈ range 6, …) (fun x x_1 => …) fun o => …
      refine LB.sumr 6 fun k hk => ?_
      --> k : ℕ;  hk : k < 6
      --> ⊢ LB N u (if k = j then 0 else 2 * ST N S.m u i j k (S.L i j k)) (fun x x_1 => …) fun o => …
      by_cases e : k = j <;> simp only [e, if_true, if_false]
      --> e : k = j  ⊢ LB N u 0 (fun x x_1 => 0) fun o => 0
      exacts [LB.zero, lb_S h6 hi hj hk _ fun o => mul_pos (K.pS o i j) (K.om o i j k)]
    --> j : ℕ;  hj : j < i
    --> ⊢ LB N u (2 * …) (fun x x_1 => ↑(min 3 (hl x j * hl x i)) * S.yD x j i * qf S.m (S.XD j i) x_1) fun o => S.cD j i * (↑(nn o j i) * (1 / S.yD (o - 3 ^ j - 3 ^ i) j i))
    · obtain ⟨c, d, g, e⟩ := K.gD i hi j hj
      --> c d : ℝ;  g : Gad S.m (fun a b => S.W j i (6 + a) (6 + b)) (S.XD j i) c d;  e : S.cD j i = c + d
      rw [e]; /-> ⊢ LB N u … … fun o => (c + d) * … -/ exact lb_D hN (hj.trans hi) hi hj.ne g (K.yD · j i)
  have O := oo (u := u) K h6; have V := ov (S := S) (u := u) h6
  --> O : nw N 12 S.En u ≤ ∑ p ∈ range 6, ∑ q ∈ range 6, S.h p q * ga N u p q + ∑ i ∈ range 6, ∑ j ∈ range 6, ∑ p ∈ range 6, ∑ q ∈ range 6, S.W i j p q * Ga N u i j p q
  --> V : ∑ i ∈ range 6, ∑ a ∈ range S.m, S.h i (6 + a) * ga N u i (6 + a) + ∑ i ∈ range 6, ∑ j ∈ range 6, ∑ k ∈ range 6, ∑ a ∈ range S.m, S.L i j k a * Ga N u i j (6 + a) k = ∑ i ∈ range 6, ∑ a ∈ range S.m, S.F0 i a * ga N u i (6 + a) + ∑ i ∈ range 6, ∑ j ∈ range 6, ∑ k ∈ range 6, ST N S.m u i j k (S.L i j k)
  have e1 : ∑ a ∈ range S.m, ∑ i ∈ range 6, S.h (6 + a) i * ga N u (6 + a) i = ∑ i ∈ range 6, ∑ a ∈ range S.m, S.h i (6 + a) * ga N u i (6 + a) := by
    rw [sum_comm]; /-> ⊢ ∑ y ∈ range 6, ∑ x ∈ range S.m, S.h (6 + x) y * ga N u (6 + x) y = … -/ exact scong fun i _ => scong fun a _ => by rw [K.hs, ga_comm]
  have e2 : ∑ i ∈ range 6, ∑ j ∈ range 6, ∑ k ∈ range 6, ∑ a ∈ range S.m, S.W i j k (6 + a) * Ga N u i j k (6 + a) = ∑ i ∈ range 6, ∑ j ∈ range 6, ∑ k ∈ range 6, ∑ a ∈ range S.m, S.L i j k a * Ga N u i j (6 + a) k := by
    rw [sum_comm]; /-> ⊢ ∑ y ∈ range 6, ∑ x ∈ range 6, ∑ k ∈ range 6, ∑ a ∈ range S.m, S.W x y k (6 + a) * Ga N u x y k (6 + a) = … -/ exact scong fun _ _ => scong fun _ _ => scong fun _ _ => scong fun _ _ => by rw [K.Ws, Ga_swap, L]
  have e3 (i j : ℕ) : ∑ a ∈ range S.m, ∑ k ∈ range 6, S.W i j (6 + a) k * Ga N u i j (6 + a) k = ∑ k ∈ range 6, ∑ a ∈ range S.m, S.L i j k a * Ga N u i j (6 + a) k := sum_comm
  have e4 := sum_tri (n := 6) (fun i j => PT N S.m u j i fun a b => S.W j i (6 + a) (6 + b)) fun i j => by
    --> i j : ℕ
    --> ⊢ (PT N S.m u j i fun a b => S.W j i (6 + a) (6 + b)) = PT N S.m u i j fun a b => S.W i j (6 + a) (6 + b)
    rw [← PT_eq, ← PT_eq, sum_comm]; /-> ⊢ ∑ y ∈ range S.m, ∑ x ∈ range S.m, S.W j i (6 + x) (6 + y) * Ga N u j i (6 + x) (6 + y) = ∑ a ∈ range S.m, ∑ b ∈ range S.m, S.W i j (6 + a) (6 + b) * Ga N u i j (6 + a) (6 + b) -/ exact scong fun _ _ => scong fun _ _ => by rw [K.Ws, Ga_swap]
  --> e4 : (∑ i ∈ range 6, ∑ j ∈ range 6, PT N S.m u j i fun a b => S.W j i (6 + a) (6 + b)) = ∑ i ∈ range 6, ((PT N S.m u i i fun a b => S.W i i (6 + a) (6 + b)) + 2 * ∑ j ∈ range i, PT N S.m u j i fun a b => S.W j i (6 + a) (6 + b))
  rw [sum_comm] at e4
  --> e4 : (∑ y ∈ range 6, ∑ x ∈ range 6, PT N S.m u y x fun a b => S.W y x (6 + a) (6 + b)) = …
  have e5 (f : ℕ → ℕ → ℕ → ℝ) : ∑ i ∈ range 6, ∑ j ∈ range 6, (if i = j then 0 else ∑ k ∈ range 6, if k = j then 0 else 2 * f i j k) =
      2 * (∑ i ∈ range 6, ∑ j ∈ range 6, ∑ k ∈ range 6, f i j k - ∑ i ∈ range 6, ∑ k ∈ range 6, f i i k - ∑ i ∈ range 6, ∑ j ∈ range 6, if i = j then 0 else f i j j) := by
    rw [← sum_sub_distrib, ← sum_sub_distrib, mul_sum]; refine scong fun i hi => ?_
    --> i : ℕ;  hi : i < 6  ⊢ (∑ j ∈ range 6, …) = 2 * (… - ∑ k ∈ range 6, f i i k - …)
    rw [scong (g := fun j => 2 * (∑ k ∈ range 6, f i j k - (if i = j then ∑ k ∈ range 6, f i j k else 0) - if i = j then 0 else f i j j)) fun j hj => by
      --> j : ℕ;  hj : j < 6
      --> ⊢ (if i = j then 0 else …) = 2 * ((∑ k ∈ range 6, f i j k - if i = j then ∑ k ∈ range 6, f i j k else 0) - if i = j then 0 else f i j j)
      split_ifs; /-> h✝ : i = j  ⊢ 0 = 2 * (∑ k ∈ range 6, f i j k - ∑ k ∈ range 6, f i j k - 0) -/ · ring
      --> h✝ : ¬i = j
      --> ⊢ (∑ k ∈ range 6, if k = j then 0 else 2 * f i j k) = 2 * (∑ k ∈ range 6, f i j k - 0 - f i j j)
      simp [sum_ite, filter_ne', hj, ← mul_sum], ← mul_sum]
    --> ⊢ 2 * ∑ i_1 ∈ range 6, ((∑ k ∈ range 6, f i i_1 k - if i = i_1 then ∑ k ∈ range 6, f i i_1 k else 0) - if i = i_1 then 0 else f i i_1 i_1) = …
    simp [hi]
  have e6 (k : ℕ) : (∑ σ, ls N 11 fun l => dt S.m (S.F k (code l)) (pv u σ l) * u ((k, σ) :: l)) = ∑ a ∈ range S.m, S.F0 k a * ga N u k (6 + a) -
      (∑ i ∈ range 6, ∑ σ, ls N 11 fun l => (if oc (code l + 3 ^ k) i = 2 then 1 else 0) * (dt S.m (S.v i k) (pv u σ l) * u ((k, σ) :: l))) + ∑ j ∈ range 6, ((if k = j then ST N S.m u k k k (S.mI k) else 0) + if k = j then 0 else ST N S.m u k j j (S.L k j j)) := by
    rw [scong (f := fun j => ((if k = j then ST N S.m u k k k (S.mI k) else 0) + if k = j then 0 else ST N S.m u k j j (S.L k j j))) (g := fun j => -∑ σ, ls N 11 fun l => (if k = j then (if oc (code l) k = 0 then 1 else 0) else (hl (code l) j : ℝ)) * (dt S.m (if k = j then S.mI k else S.L k j j) (pv u σ l) * u ((k, σ) :: l))) fun j hj => by
      --> j : ℕ;  hj : j < 6
      --> ⊢ … = -∑ σ, ls N 11 fun l => (if k = j then if oc (code l) k = 0 then 1 else 0 else ↑(hl (code l) j)) * (dt S.m (if k = j then S.mI k else S.L k j j) (pv u σ l) * u ((k, σ) :: l))
      split_ifs with e; exacts [(add_zero _).trans (ST_self (e ▸ hj) ..), (zero_add _).trans (ST_diag hj e ..)], sum_neg_distrib, ← sub_eq_add_neg, sub_sub, ← sum_add_distrib]
    --> ⊢ … = … - ∑ x ∈ range 6, ((∑ σ, ls N 11 fun l => (if oc (code l + 3 ^ k) x = 2 then 1 else 0) * (dt S.m (S.v x k) (pv u σ l) * u ((k, σ) :: l))) + ∑ σ, ls N 11 fun l => (if k = x then if oc (code l) k = 0 then 1 else 0 else ↑(hl (code l) x)) * (dt S.m (if k = x then S.mI k else S.L k x x) (pv u σ l) * u ((k, σ) :: l)))
    simp only [← sum_add_distrib (s := (univ : Finset Bool)), ← ls_add]
    --> ⊢ … = … - ∑ x ∈ range 6, ∑ x_1, ls N 11 fun l => … * (dt S.m (S.v x k) (pv u x_1 l) * u ((k, x_1) :: l)) + … * (dt S.m … (pv u x_1 l) * u ((k, x_1) :: l))
    rw [ga_dt, sum_comm, ← sum_sub_distrib]; simp only [← ls_sum (range 6), ← ls_sub, ← mul_assoc, ← add_mul _ _ (u _), ← sum_mul, ← sub_mul]; congr! 4
    --> x✝¹ : Bool;  a✝ : x✝¹ ∈ univ;  x✝ : LS
    --> ⊢ dt S.m (S.F k (code x✝)) (pv u x✝¹ x✝) = dt S.m (S.F0 k) (pv u x✝¹ x✝) - ∑ i ∈ range 6, ((if oc (code x✝ + 3 ^ k) i = 2 then 1 else 0) * dt S.m (S.v i k) (pv u x✝¹ x✝) + (if k = i then if oc (code x✝) k = 0 then 1 else 0 else ↑(hl (code x✝) i)) * dt S.m (if k = i then S.mI k else S.L k i i) (pv u x✝¹ x✝))
    simp only [dt, F, sub_mul, sum_sub_distrib, sum_mul, mul_sum, ← sum_add_distrib]; rw [sum_comm]; refine congrArg _ (scong fun _ _ => scong fun _ _ => ?_); /-> a✝ : x✝⁵ ∈ univ;  x✝² : x✝³ < 6;  x✝ : x✝¹ < S.m  ⊢ (long) -/ split_ifs <;> ring
  rw [LB] at A ⊢; simp only [sum_add_distrib] at A
  --> ⊢ 0 ≤ (S.E1 N u + S.E2 N u + Bq N u fun o x => …) + nw N 12 (fun o => S.cost o - S.En o) u
  rw [scong fun i hi => IT_one hN hi _ _ _, e5] at A
  simp only [e6, sum_add_distrib, ← mul_sum, sum_sub_distrib] at A e4
  --> e4 : … = (∑ x ∈ range 6, PT N S.m u x x fun a b => S.W x x (6 + a) (6 + b)) + 2 * ∑ i ∈ range 6, …
  rw [sum_comm (f := fun k i => ∑ σ, ls N 11 fun l => (if oc (code l + 3 ^ k) i = 2 then 1 else 0) * _)] at A
  rw [scong fun i hi => ST_sub hi _ (S.L i i) (S.mI i), scong (f := fun k => ∑ j ∈ range 6, if k = j then ST N S.m u k k k (S.mI k) else 0) fun k hk => by rw [sum_ite_eq, if_pos (mem_range.2 hk)]] at A
  simp only [E1, E2, sum_range_add, sum_add_distrib, e3, PT_eq]
  rw [e1, e2, e4, ga_qf S.m _ (6 + ·)]
  simp only [Bq, nw, ls_sub, sub_mul, sum_sub_distrib] at A O ⊢; unfold pv at A ⊢; /-> O : (ls N 12 fun l => S.En (code l) * (u l * u l)) ≤ …  ⊢ (long) -/ linarith
end Sec

lemma cusp_v {ι : ℕ} {i} (hi : i < 6) (hN : 6 + ι ≤ N) (η : Bool → LS → F1) (hη : ∀ σ g, Anti fun l => dot g (η σ l)) (B : BF Space) (B0 : ∀ f, 0 ≤ B f f) (E : Bool → LS → ℝ)
    (hE : ∀ f σ l p, 0 < p → 0 ≤ 2 * dot f (η σ l) + B f f / p + p * E σ l) (g : ℕ → F1) {c : ℝ} (hc : ∑ a ∈ range ι, B (g a) (g a) ≤ c) {p : ℕ → ℝ} (hp : ∀ o, 0 < p o) :
    0 ≤ ∑ σ, ls N 10 (fun l => Pi2 u i σ l * ∑ a ∈ range ι, dot (g a) (η σ ((6 + a, !σ) :: l))) + ∑ σ, ls N 11 (fun l => p (code l) * E σ l) + nw N 12 (fun o => c / 4 * (nn o i i * (1 / p (o - 3 ^ i - 3 ^ i)))) u := by
  have q0 (o) := (one_div_pos.2 (hp o)).le
  --> q0 : ∀ (o : ℕ), 0 ≤ 1 / p o
  have c0 := (sum_nonneg fun a _ => B0 (g a)).trans hc
  --> c0 : 0 ≤ c
  rw [nw_mul]; grw [← nw_an2 (n := 10) (by omega) hi hi true (fun _ => rfl) q0 u]
  --> ⊢ 0 ≤ … + c / 4 * ∑ σ, nw N 10 (fun o => 1 / p o) ((an (i, true ^^ σ)) ((an (i, σ)) u))
  simp only [mul_sum _ _ (c / 4), ← sum_add_distrib, Bool.true_xor]
  --> ⊢ 0 ≤ ∑ x, (((ls N 10 fun l => (Pi2 u i x) l * ∑ a ∈ range ι, (dot (g a)) (η x ((6 + a, !x) :: l))) + ls N 11 fun l => p (code l) * E x l) + c / 4 * nw N 10 (fun o => 1 / p o) ((an (i, !x)) ((an (i, x)) u)))
  refine sum_nonneg fun σ _ => ?_
  --> σ : Bool;  x✝ : σ ∈ univ
  --> ⊢ 0 ≤ ((ls N 10 fun l => (Pi2 u i σ) l * ∑ a ∈ range ι, (dot (g a)) (η σ ((6 + a, !σ) :: l))) + ls N 11 fun l => p (code l) * E σ l) + c / 4 * nw N 10 (fun o => 1 / p o) ((an (i, !σ)) ((an (i, σ)) u))
  rw [← Pi2]; generalize Pi2 u i σ = w
  --> w : FV
  --> ⊢ 0 ≤ ((ls N 10 fun l => w l * …) + ls N 11 fun l => p (code l) * E σ l) + c / 4 * nw N 10 (fun o => 1 / p o) w
  have := nw_nonneg (N := N) (n := 10) q0 w
  --> this : 0 ≤ nw N 10 (fun o => 1 / p o) w
  grw [← hc]
  --> ⊢ 0 ≤ … + (∑ a ∈ range ι, (B (g a)) (g a)) / 4 * nw N 10 (fun o => 1 / p o) w
  obtain ⟨G, k, e⟩ := (hw_code q0).sqrt
  --> G : LS → ℝ;  k : HW G;  e : (fun l => 1 / p (code l)) = fun l => G l * G l
  have P := pauli_qf (n := 9) hN (!σ) (fun a b => B (g a) (g b)) (k.1.D w)
  --> P : ((ls N (9 + 2) fun l => qf ι (fun a b => (B (g a)) (g b)) fun a => ((cr (6 + a, !σ)) (⋯.D w)) l) + ls N 9 fun l => qf ι (fun a b => (B (g a)) (g b)) (pv (⋯.D w) (!σ) l)) = (∑ a ∈ range ι, (B (g a)) (g a)) * ((ip N (9 + 1)) (⋯.D w)) (⋯.D w)
  have Q (x : ℕ → ℝ) : qf ι (fun a b => B (g a) (g b)) x = B (lc ι g x) (lc ι g x) := by rw [lc_l]; simp only [lc_r, qf, mul_sum]; congr! 2; /-> a✝¹ : x✝¹ ∈ range ι;  a✝ : x✝ ∈ range ι  ⊢ x x✝¹ * (B (g x✝¹)) (g x✝) * x x✝ = x x✝¹ * (x x✝ * (B (g x✝¹)) (g x✝)) -/ ring
  simp only [Q, k.cr, lc_mul, map_smul, LinearMap.smul_apply, smul_eq_mul, ← mul_assoc, ← congrFun e] at P
  --> P : ((ls N (9 + 2) fun l => 1 / p (code l) * (B (lc ι g fun i => ((cr (6 + i, !σ)) w) l)) (lc ι g fun i => ((cr (6 + i, !σ)) w) l)) + ls N 9 fun l => (B (lc ι g (pv (⋯.D w) (!σ) l))) (lc ι g (pv (⋯.D w) (!σ) l))) = …
  rw [show ip N 10 (k.1.D w) (k.1.D w) = nw N 10 (fun o => 1 / p o) w from ls_congr fun l => by simp only [D_ap, congrFun e l]; ring] at P
  --> P : … = (∑ a ∈ range ι, (B (g a)) (g a)) * nw N 10 (fun o => 1 / p o) w
  have P0 := ls_nonneg (N := N) (n := 9) fun l => B0 (lc ι g (pv (k.1.D w) (!σ) l))
  --> P0 : 0 ≤ ls N 9 fun l => (B (lc ι g (pv (⋯.D w) (!σ) l))) (lc ι g (pv (⋯.D w) (!σ) l))
  have A : ls N 10 (fun l => w l * ∑ a ∈ range ι, dot (g a) (η σ ((6 + a, !σ) :: l))) = ls N 11 fun l => dot (lc ι g fun a => cr (6 + a, !σ) w l) (η σ l) := by
    simp only [mul_sum, lc_l, ls_sum]; /-> ⊢ (∑ i ∈ range ι, ls N 10 fun l => w l * (dot (g i)) (η σ ((6 + i, !σ) :: l))) = ∑ i ∈ range ι, ls N 11 fun l => ((cr (6 + i, !σ)) w) l * (dot (g i)) (η σ l) -/ exact scong fun a ha => (cr_ip (p := (6 + a, !σ)) (by simp; omega) w (hη σ (g a)).fv).symm
  have R := ls_nonneg (N := N) (n := 11) fun l => (hE ((1 / 2 : ℝ) • lc ι g fun a => cr (6 + a, !σ) w l) σ l _ (hp (code l))).trans_eq
    (c := dot (lc ι g fun a => cr (6 + a, !σ) w l) (η σ l) + p (code l) * E σ l + 1 / 4 * (1 / p (code l) * B (lc ι g fun a => cr (6 + a, !σ) w l) (lc ι g fun a => cr (6 + a, !σ) w l))) (by simp; /-> l : LS  ⊢ (dot (lc ι g fun a => ((cr (6 + a, !σ)) w) l)) (η σ l) + 2⁻¹ * (2⁻¹ * (B (lc ι g fun a => ((cr (6 + a, !σ)) w) l)) (lc ι g fun a => ((cr (6 + a, !σ)) w) l)) / p (code l) + p (code l) * E σ l = (dot (lc ι g fun a => ((cr (6 + a, !σ)) w) l)) (η σ l) + p (code l) * E σ l + 4⁻¹ * ((p (code l))⁻¹ * (B (lc ι g fun a => ((cr (6 + a, !σ)) w) l)) (lc ι g fun a => ((cr (6 + a, !σ)) w) l)) -/ ring)
  --> R : 0 ≤ ls N 11 fun l => (dot (lc ι g fun a => ((cr (6 + a, !σ)) w) l)) (η σ l) + p (code l) * E σ l + 1 / 4 * (1 / p (code l) * (B (lc ι g fun a => ((cr (6 + a, !σ)) w) l)) (lc ι g fun a => ((cr (6 + a, !σ)) w) l))
  rw [ls_add, ls_add, ls_mul] at R; rw [A]; /-> R : 0 ≤ ((ls N 11 fun l => …) + ls N 11 fun l => p (code l) * E σ l) + 1 / 4 * ls N 11 fun l => 1 / p (code l) * …  ⊢ 0 ≤ ((ls N 11 fun l => (dot (lc ι g fun a => ((cr (6 + a, !σ)) w) l)) (η σ l)) + ls N 11 fun l => p (code l) * E σ l) + … -/ linarith
lemma cusp_o {i} (hi : i < 6) (hN : 6 ≤ N) (η : Bool → LS → F1) (hη : ∀ σ g, Anti fun l => dot g (η σ l)) (g : ℕ → F1) {c : ℝ} (hc : ∑ a ∈ range 6, dot (g a) (g a) ≤ c) {p : ℕ → ℝ} (hp : ∀ o, 0 < p o) :
    0 ≤ ∑ σ, ls N 10 (fun l => Pi2 u i σ l * ∑ a ∈ range 6, dot (g a) (η σ ((a, !σ) :: l))) + ∑ σ, ls N 11 (fun l => p (code l) * dot (η σ l) (η σ l)) +
      nw N 12 (fun o => c / 4 * (nn o i i * ∑ b ∈ range 6, hl (o - 3 ^ i - 3 ^ i) b * (1 / p (o - 3 ^ i - 3 ^ i + 3 ^ b)))) u := by
  have q0 (o) := (one_div_pos.2 (hp o)).le
  --> q0 : ∀ (o : ℕ), 0 ≤ 1 / p o
  have c0 := (sum_nonneg fun a _ => dot_nonneg (g a)).trans hc
  --> c0 : 0 ≤ c
  rw [nw_mul]; grw [← nw_an2 (n := 10) hN hi hi true (fun _ => rfl) (f := fun o => ∑ b ∈ range 6, hl o b * (1 / p (o + 3 ^ b))) (fun o => sum_nonneg fun _ _ => mul_nonneg (Nat.cast_nonneg _) (q0 _)) u]
  --> ⊢ 0 ≤ … + c / 4 * ∑ σ, nw N 10 (fun o => ∑ b ∈ range 6, ↑(hl o b) * (1 / p (o + 3 ^ b))) ((an (i, true ^^ σ)) ((an (i, σ)) u))
  simp only [mul_sum _ _ (c / 4), ← sum_add_distrib, Bool.true_xor]
  --> ⊢ 0 ≤ ∑ x, (((ls N 10 fun l => (Pi2 u i x) l * ∑ a ∈ range 6, (dot (g a)) (η x ((a, !x) :: l))) + ls N 11 fun l => p (code l) * (dot (η x l)) (η x l)) + c / 4 * nw N 10 … ((an (i, !x)) ((an (i, x)) u)))
  refine sum_nonneg fun σ _ => ?_
  --> σ : Bool;  x✝ : σ ∈ univ
  --> ⊢ 0 ≤ ((ls N 10 fun l => (Pi2 u i σ) l * ∑ a ∈ range 6, (dot (g a)) (η σ ((a, !σ) :: l))) + ls N 11 fun l => p (code l) * (dot (η σ l)) (η σ l)) + c / 4 * nw N 10 … ((an (i, !σ)) ((an (i, σ)) u))
  rw [← Pi2, nw_sum]; generalize Pi2 u i σ = w
  --> w : FV
  --> ⊢ 0 ≤ ((ls N 10 fun l => w l * …) + …) + c / 4 * ∑ i ∈ range 6, nw N 10 (fun o => ↑(hl o i) * (1 / p (o + 3 ^ i))) w
  grw [← sum_le_sum fun b hb => (single_le_sum (fun τ _ => nw_nonneg q0 (cr (b, τ) w)) (mem_univ (!σ))).trans (nw_cr (n := 10) hN (mem_range.1 hb) (fun o => 1 / p o) w).le]
  --> ⊢ 0 ≤ … + c / 4 * ∑ i ∈ range 6, nw N (10 + 1) (fun o => 1 / p o) ((cr (i, !σ)) w)
  have A : ls N 10 (fun l => w l * ∑ a ∈ range 6, dot (g a) (η σ ((a, !σ) :: l))) = ls N 11 fun l => dot (lc 6 g fun a => cr (a, !σ) w l) (η σ l) := by
    simp only [mul_sum, lc_l, ls_sum]; /-> ⊢ (∑ i ∈ range 6, ls N 10 fun l => w l * (dot (g i)) (η σ ((i, !σ) :: l))) = ∑ i ∈ range 6, ls N 11 fun l => ((cr (i, !σ)) w) l * (dot (g i)) (η σ l) -/ exact scong fun a ha => (cr_ip (p := (a, !σ)) (by simp; omega) w (hη σ (g a)).fv).symm
  rw [A]; simp only [nw, ← ls_sum, ← ls_mul, ← ls_add, ← mul_sum]
  --> ⊢ 0 ≤ ls N 11 fun l => (dot (lc 6 g fun a => ((cr (a, !σ)) w) l)) (η σ l) + p (code l) * (dot (η σ l)) (η σ l) + c / 4 * (1 / p (code l) * ∑ i ∈ range 6, ((cr (i, !σ)) w) l * ((cr (i, !σ)) w) l)
  refine ls_nonneg fun l => ?_
  --> l : LS
  --> ⊢ 0 ≤ (dot (lc 6 g fun a => ((cr (a, !σ)) w) l)) (η σ l) + p (code l) * (dot (η σ l)) (η σ l) + c / 4 * (1 / p (code l) * ∑ i ∈ range 6, ((cr (i, !σ)) w) l * ((cr (i, !σ)) w) l)
  have C (x : ℕ → ℝ) : dot (lc 6 g x) (lc 6 g x) ≤ (∑ a ∈ range 6, x a * x a) * c :=
    ((dot_hasI _ _).le ((HasI.sum (range 6) fun a _ => dot_hasI (g a) (g a)).cmul _) fun z => by simpa [lc, sq] using sum_mul_sq_le_sq_mul_sq (range 6) x (g · z)).trans (mul_le_mul_of_nonneg_left hc (dt_nonneg 6 x))
  have := dot_cs ((1 / 2 : ℝ) • lc 6 g fun a => cr (a, !σ) w l) (η σ l) (hp (code l))
  --> this : 0 ≤ 2 * (dot ((1 / 2) • lc 6 g fun a => ((cr (a, !σ)) w) l)) (η σ l) + (dot ((1 / 2) • lc 6 g fun a => ((cr (a, !σ)) w) l)) ((1 / 2) • lc 6 g fun a => ((cr (a, !σ)) w) l) / p (code l) + p (code l) * (dot (η σ l)) (η σ l)
  simp only [map_smul, LinearMap.smul_apply, smul_eq_mul] at this
  --> this : 0 ≤ 2 * (1 / 2 * (dot (lc 6 g fun a => ((cr (a, !σ)) w) l)) (η σ l)) + 1 / 2 * (1 / 2 * (dot (lc 6 g fun a => ((cr (a, !σ)) w) l)) (lc 6 g fun a => ((cr (a, !σ)) w) l)) / p (code l) + p (code l) * (dot (η σ l)) (η σ l)
  linear_combination this + 1 / 4 * mul_le_mul_of_nonneg_left (C fun a => cr (a, !σ) w l) (q0 (code l))

def bY (n : ℕ) (b x : ℕ → ℕ → ℝ) : ℝ := ∑ p ∈ range n, ∑ q ∈ range n, ∑ r ∈ range n, ∑ s ∈ range n, b p q * b r s * (x q r * x p s)
lemma bterm {n : ℕ} (hN : n ≤ N) (b : ℕ → ℕ → ℝ) (v : FV) : 2 * ∑ p ∈ range n, ∑ q ∈ range n, b p q * ∑ σ, ip N 11 (an (p, σ) v) (an (q, σ) u) ≤
    ip N 12 v v + ∑ σ, ls N 11 (fun l => ∑ p ∈ range n, dt n (b p) (fun q => u ((q, σ) :: l)) ^ 2) + ∑ σ, ∑ τ, ls N 10 fun l => bY n b fun p q => u ((p, σ) :: (q, τ) :: l) := by
  let w (P : SO) := lc n (fun q => an (q, P.2) u) (b P.1)
  have l (P : SO) (h : P ∈ range n ×ˢ univ) : P.1 < N := by simp at h; /-> h : P.1 < n -/ omega
  have := ip_cs (N := N) (n := 12) (-v) (∑ P ∈ range n ×ˢ univ, cr P (w P))
  --> this : 0 ≤ 2 * ((ip N 12) (-v)) (∑ P ∈ range n ×ˢ univ, (cr P) (w P)) + ((ip N 12) (-v)) (-v) + ((ip N 12) (∑ P ∈ range n ×ˢ univ, (cr P) (w P))) (∑ P ∈ range n ×ˢ univ, (cr P) (w P))
  simp only [map_neg, LinearMap.neg_apply, neg_neg, map_sum, LinearMap.sum_apply, sum_neg_distrib] at this
  --> this : 0 ≤ 2 * -∑ x ∈ range n ×ˢ univ, ((ip N 12) v) ((cr x) (w x)) + ((ip N 12) v) v + ∑ x ∈ range n ×ˢ univ, ∑ d ∈ range n ×ˢ univ, ((ip N 12) ((cr d) (w d))) ((cr x) (w x))
  rw [sum_congr rfl fun P h => ip_cr (l P h) v _, sum_congr rfl fun P h => sum_congr rfl fun Q k => ip_cr_cr (l Q k) (l P h) _ _] at this
  --> this : 0 ≤ 2 * -∑ P ∈ range n ×ˢ univ, ((ip N 11) ((an P) v)) (w P) + ((ip N 12) v) v + ∑ P ∈ range n ×ˢ univ, ∑ Q ∈ range n ×ˢ univ, ((if Q = P then 1 else 0) * ((ip N (10 + 1)) (w Q)) (w P) - ((ip N 10) ((an P) (w Q))) ((an Q) (w P)))
  simp only [sum_sub_distrib, ite_mul, one_mul, zero_mul, sum_ite_eq', sum_ite_mem, inter_self] at this
  --> this : 0 ≤ … + (∑ x ∈ range n ×ˢ univ, ((ip N (10 + 1)) (w x)) (w x) - ∑ x ∈ range n ×ˢ univ, ∑ x_1 ∈ range n ×ˢ univ, ((ip N 10) ((an x) (w x_1))) ((an x_1) (w x)))
  have e1 : ∑ P ∈ range n ×ˢ univ, ip N 11 (an P v) (w P) = ∑ p ∈ range n, ∑ q ∈ range n, b p q * ∑ σ, ip N 11 (an (p, σ) v) (an (q, σ) u) := by
    simp only [sum_product, w, lc_r, mul_sum]; /-> ⊢ ∑ x ∈ range n, ∑ x_1, ∑ x_2 ∈ range n, b x x_2 * ((ip N 11) ((an (x, x_1)) v)) ((an (x_2, x_1)) u) = ∑ x ∈ range n, ∑ x_1 ∈ range n, ∑ i, b x x_1 * ((ip N 11) ((an (x, i)) v)) ((an (x_1, i)) u) -/ exact scong fun _ _ => sum_comm
  have e2 : ∑ P ∈ range n ×ˢ univ, ip N 11 (w P) (w P) = ∑ σ, ls N 11 (fun l => ∑ p ∈ range n, dt n (b p) (fun q => u ((q, σ) :: l)) ^ 2) := by
    simp only [sum_product_right, ls_sum, ip_ap, w, lc, FV.sum_ap, FV.smul_ap, an_ap, sq, dt]
  have e3 : ∑ P ∈ range n ×ˢ univ, ∑ Q ∈ range n ×ˢ univ, ip N 10 (an P (w Q)) (an Q (w P)) = -∑ σ, ∑ τ, ls N 10 fun l => bY n b fun p q => u ((p, σ) :: (q, τ) :: l) := by
    simp only [sum_product, sum_comm (s := range n) (t := univ), bY, ls_sum, ← sum_neg_distrib]
    --> ⊢ ∑ x, ∑ y, ∑ x_1 ∈ range n, ∑ x_2 ∈ range n, ((ip N 10) ((an (x_1, x)) (w (x_2, y)))) ((an (x_2, y)) (w (x_1, x))) = ∑ x, ∑ x_1, ∑ x_2 ∈ range n, ∑ x_3 ∈ range n, ∑ x_4 ∈ range n, ∑ x_5 ∈ range n, -ls N 10 fun l => b x_2 x_3 * b x_4 x_5 * (u ((x_3, x) :: (x_4, x_1) :: l) * u ((x_2, x) :: (x_5, x_1) :: l))
    refine sum_congr rfl fun σ _ => sum_congr rfl fun τ _ => scong fun p _ => Eq.trans (scong fun r _ => ?_) sum_comm
    --> σ : Bool;  x✝³ : σ ∈ univ;  τ : Bool;  x✝² : τ ∈ univ;  p : ℕ;  x✝¹ : p < n;  r : ℕ;  x✝ : r < n
    --> ⊢ ((ip N 10) ((an (p, σ)) (w (r, τ)))) ((an (r, τ)) (w (p, σ))) = ∑ y ∈ range n, ∑ x ∈ range n, -ls N 10 fun l => b p y * b r x * (u ((y, σ) :: (r, τ) :: l) * u ((p, σ) :: (x, τ) :: l))
    simp only [w, lc, map_sum, map_smul, LinearMap.sum_apply, LinearMap.smul_apply, smul_eq_mul, mul_sum, an_an (p, σ), map_neg, LinearMap.neg_apply, ls_mul]
    --> ⊢ ∑ x ∈ range n, ∑ i ∈ range n, b p x * (b r i * -((ip N 10) ((an (i, τ)) ((an (p, σ)) u))) ((an (r, τ)) ((an (x, σ)) u))) = ∑ x ∈ range n, ∑ x_1 ∈ range n, -(b p x * b r x_1 * ls N 10 fun l => u ((x, σ) :: (r, τ) :: l) * u ((p, σ) :: (x_1, τ) :: l))
    simp only [ip_comm (an _ (an (p, σ) u))]; simp only [ip_ap, an_ap]; congr! 2; /-> a✝¹ : x✝¹ ∈ range n;  a✝ : x✝ ∈ range n  ⊢ b p x✝¹ * (b r x✝ * -ls N 10 fun l => u ((x✝¹, σ) :: (r, τ) :: l) * u ((p, σ) :: (x✝, τ) :: l)) = -(b p x✝¹ * b r x✝ * ls N 10 fun l => u ((x✝¹, σ) :: (r, τ) :: l) * u ((p, σ) :: (x✝, τ) :: l)) -/ ring
  rw [e1, e2, e3] at this; /-> this : 0 ≤ 2 * -∑ p ∈ range n, ∑ q ∈ range n, b p q * ∑ σ, ((ip N 11) ((an (p, σ)) v)) ((an (q, σ)) u) + ((ip N 12) v) v + ((∑ σ, ls N 11 fun l => ∑ p ∈ range n, (dt n (b p) fun q => u ((q, σ) :: l)) ^ 2) - -∑ σ, ∑ τ, ls N 10 fun l => bY n b fun p q => u ((p, σ) :: (q, τ) :: l)) -/ linarith

end Pf
end

noncomputable section
open MeasureTheory Real Finset Filter Topology
namespace Pf

def kk (n : ℕ) (l : LS) (i : Fin n) : SO := l.getD i default
def spn (n : ℕ) (l : LS) : Sp n := fun i => (kk n l i).2
def el (e : ℕ → F1) (n : ℕ) (l : LS) : NF (Cf n) := if l.length = n then pe fun i => e (kk n l i).1 else 0
lemma spn_cons (n p l) : spn (n + 1) (p :: l) = Fin.cons p.2 (spn n l) := by funext i; /-> i : Fin (n + 1)  ⊢ spn (n + 1) (p :: l) i = Fin.cons p.2 (spn n l) i -/ cases i using Fin.cases <;> rfl
lemma el_cons (e n p l x y) : el e (n + 1) (p :: l) (Fin.cons x y) = e p.1 x * el e n l y := by
  by_cases h : l.length = n <;> simp [el, h, Fin.prod_univ_succ, kk]
lemma ls_tuple (N n : ℕ) (F : LS → ℝ) : ls N n F = (∑ s : Sp n, ∑ k : Fin n → Fin N, F (List.ofFn fun i => (k i, s i))) / n.factorial := by
  induction n generalizing F with
  --> ⊢ ls N 0 F = (∑ s, ∑ k, F (List.ofFn fun i => (↑(k i), s i))) / ↑(Nat.factorial 0)
  | zero => simp [ls_nil]
  | succ n ih =>
    --> ih : ∀ (F : LS → ℝ), ls N n F = (∑ s, ∑ k, F (List.ofFn fun i => (↑(k i), s i))) / ↑n.factorial
    --> ⊢ ls N (n + 1) F = (∑ s, ∑ k, F (List.ofFn fun i => (↑(k i), s i))) / ↑(n + 1).factorial
    simp only [ls_succ, ih, sum_cons', List.ofFn_succ, Fin.cons_zero, Fin.cons_succ, sum_product_right, sum_range, ← sum_div, sum_comm (s := (univ : Finset (Fin N))) (t := (univ : Finset (Sp n))), Nat.factorial_succ]
    --> ⊢ (↑n + 1)⁻¹ * ((∑ x, ∑ y, ∑ x_1, ∑ k, F ((↑x_1, x) :: List.ofFn fun i => (↑(k i), y i))) / ↑n.factorial) = (∑ x, ∑ x_1, ∑ x_2, ∑ x_3, F ((↑x_2, x) :: List.ofFn fun i => (↑(x_3 i), x_1 i))) / ↑((n + 1) * n.factorial)
    push_cast; /-> ⊢ … = … / ((↑n + 1) * ↑n.factorial) -/ rw [div_mul_eq_div_div_swap, div_eq_inv_mul _ (_ + 1)]
lemma lim (e : ℕ → F1) {n : ℕ} (F : Sp n → NF (Cf n) → ℝ) {v : Sp n → ℝ} (h : ∀ s, HasSum (fun k : Fin n → ℕ => F s (pe fun i => e (k i))) (v s)) :
    Tendsto (fun N => ls N n fun l => F (spn n l) (el e n l)) atTop (𝓝 ((∑ s, v s) / n.factorial)) := by
  simp only [ls_tuple]
  --> ⊢ Tendsto (fun N => (∑ s, ∑ k, F (spn n (List.ofFn fun i => (↑(k i), s i))) (el e n (List.ofFn fun i => (↑(k i), s i)))) / ↑n.factorial) atTop (𝓝 ((∑ s, v s) / ↑n.factorial))
  refine (tendsto_finset_sum _ fun s _ => ?_).div_const _
  --> s : Sp n;  x✝ : s ∈ univ  ⊢ Tendsto (fun N => …) atTop (𝓝 (v s))
  have T : Tendsto (fun N => (univ : Finset (Fin n → Fin N)).image fun (k : Fin n → Fin N) (i : Fin n) => (k i : ℕ)) atTop atTop := tendsto_atTop.2 fun S => (eventually_all_finset S).2 fun k _ =>
    (eventually_all.2 fun i => eventually_gt_atTop (k i)).mono fun N h => mem_image.2 ⟨fun i => ⟨k i, h i⟩, mem_univ _, rfl⟩
  refine ((h s).comp T).congr fun N => ?_
  --> N : ℕ
  --> ⊢ ((fun s_1 => ∑ b ∈ s_1, (fun k => F s (pe fun i => e (k i))) b) ∘ fun N => image (fun k i => ↑(k i)) univ) N = …
  rw [Function.comp, sum_image fun a _ b _ h => funext fun i => Fin.ext (congrFun h i)]
  --> ⊢ ∑ x, F s (pe fun i => e ((fun i => ↑(x i)) i)) = …
  unfold spn; /-> ⊢ … = ∑ k, F (fun i => (kk n (List.ofFn fun i => (↑(k i), s i)) i).2) … -/ simp [el, kk]
def amp (e : ℕ → F1) {n : ℕ} {Ψ : Sp n → NF (Cf n)} (h : Fam Ψ) : FV := Anti.fv (f := fun l => dot (el e n l) (Ψ (spn n l))) fun l p q r => by
  --> ⊢ (fun l => (dot (el e n l)) (Ψ (spn n l))) (l ++ p :: q :: r) = -(fun l => (dot (el e n l)) (Ψ (spn n l))) (l ++ q :: p :: r)
  by_cases k : l.length + (r.length + 1 + 1) = n
  swap; /-> k : ¬l.length + (r.length + 1 + 1) = n -/ · simp [el, k]
  --> k : l.length + (r.length + 1 + 1) = n
  obtain ⟨s, s1, s2⟩ : ∃ s : Equiv.Perm (Fin n), sg s = -1 ∧ kk n (l ++ p :: q :: r) = kk n (l ++ q :: p :: r) ∘ s := by
    refine ⟨Equiv.swap ⟨l.length, by omega⟩ ⟨l.length + 1, by omega⟩, sg_swap (by simp), funext fun i => ?_⟩
    --> i : Fin n
    --> ⊢ kk n (l ++ p :: q :: r) i = (kk n (l ++ q :: p :: r) ∘ ⇑(Equiv.swap ⟨l.length, ⋯⟩ ⟨l.length + 1, ⋯⟩)) i
    simp only [kk, Function.comp, Equiv.swap_apply_def, Fin.ext_iff, List.getD_eq_getElem?_getD]; /-> ⊢ (l ++ p :: q :: r)[↑i]?.getD default = (l ++ q :: p :: r)[↑(if ↑i = l.length then ⟨l.length + 1, ⋯⟩ else if ↑i = l.length + 1 then ⟨l.length, ⋯⟩ else i)]?.getD default -/ grind
  simp only [el, List.length_append, List.length_cons, k, if_true, dot_ap]
  --> ⊢ ∫ (x : Cf n), (pe fun i => e (kk n (l ++ p :: q :: r) i).1) x * (Ψ (spn n (l ++ p :: q :: r))) x = -∫ (x : Cf n), (pe fun i => e (kk n (l ++ q :: p :: r) i).1) x * (Ψ (spn n (l ++ q :: p :: r))) x
  rw [← int_pm s, ← integral_neg]; refine icongr fun x => ?_
  --> x : Cf n
  --> ⊢ … (x ∘ ⇑s) * (Ψ (spn n (l ++ p :: q :: r))) (x ∘ ⇑s) = -(… * (Ψ (spn n (l ++ q :: p :: r))) x)
  rw [show spn n (l ++ p :: q :: r) = spn n (l ++ q :: p :: r) ∘ s by unfold spn; rw [s2]; rfl, h, s1, s2, pe_ap, pe_ap, ← Equiv.prod_comp s fun i => e (kk n (l ++ q :: p :: r) i).1 (x i)]; /-> ⊢ (∏ i, (e ((kk n (l ++ q :: p :: r) ∘ ⇑s) i).1) ((x ∘ ⇑s) i)) * (-1 * (Ψ (spn n (l ++ q :: p :: r))) x) = -((∏ i, (e (kk n (l ++ q :: p :: r) (s i)).1) (x (s i))) * (Ψ (spn n (l ++ q :: p :: r))) x) -/ simp
lemma amp_ap (e) {n : ℕ} {Ψ : Sp n → NF (Cf n)} (h : Fam Ψ) (l) : amp e h l = dot (el e n l) (Ψ (spn n l)) := rfl
def ps (e : ℕ → F1) {n : ℕ} (Ψ : Sp (n + 1) → NF (Cf (n + 1))) (σ : Bool) (l : LS) : F1 := ctr (el e n l) (unc (Ψ (Fin.cons σ (spn n l))))
def ff (e : ℕ → F1) {n : ℕ} (Ψ : Sp (n + 2) → NF (Cf (n + 2))) (σ τ : Bool) (l : LS) : F2 := ctr (el e n l) (unc2 (Ψ (Fin.cons σ (Fin.cons τ (spn n l)))))
def ct1 {n : ℕ} (a : F1) (Φ : NF (Cf (n + 1))) : NF (Cf n) := ctr a (unc Φ).nice.swap.nf
variable {e : ℕ → F1} {n : ℕ}
lemma ps_amp {Ψ : Sp (n + 1) → NF (Cf (n + 1))} (h : Fam Ψ) (p σ l) : dot (e p) (ps e Ψ σ l) = amp e h ((p, σ) :: l) := by
  rw [ps, dot_ctr, amp_ap, dot_ap, dot_ap, ← int_cons]; simp only [el_cons, spn_cons]; /-> ⊢ ∫ (x : Space × Cf n), ((tn (e p)) (el e n l)) x * (unc (Ψ (Fin.cons σ (spn n l)))) x = ∫ (z : Space × Cf n), (e p) z.1 * (el e n l) z.2 * (Ψ (Fin.cons σ (spn n l))) (Fin.cons z.1 z.2) -/ rfl
lemma ff_ps (Ψ : Sp (n + 2) → NF (Cf (n + 2))) (p σ τ l) : ctr (e p) (ff e Ψ σ τ l) = ps e Ψ σ ((p, τ) :: l) := by
  ext x
  --> x : Space  ⊢ (ctr (e p) (ff e Ψ σ τ l)) x = (ps e Ψ σ ((p, τ) :: l)) x
  have := dot_ctr (e p) (el e n l) (unc (slc (unc (Ψ (Fin.cons σ (Fin.cons τ (spn n l))))) x))
  --> this : (dot (e p)) (ctr (el e n l) (unc (slc (unc (Ψ (Fin.cons σ (Fin.cons τ (spn n l))))) x))) = (dot ((tn (e p)) (el e n l))) (unc (slc (unc (Ψ (Fin.cons σ (Fin.cons τ (spn n l))))) x))
  rw [ps, ctr_int, ctr_int, ← int_cons]; simp only [el_cons, spn_cons]; rw [dot_ap, dot_ap] at this; /-> this : ∫ (x_1 : Space), (e p) x_1 * … x_1 = ∫ (x_1 : Space × Cf n), ((tn (e p)) (el e n l)) x_1 * … x_1  ⊢ ∫ (y : Space), (e p) y * (ff e Ψ σ τ l) (x, y) = ∫ (z : Space × Cf n), (e p) z.1 * (el e n l) z.2 * (unc (Ψ (Fin.cons σ (Fin.cons τ (spn n l))))) (x, Fin.cons z.1 z.2) -/ exact this
lemma lim0 (E : Frame e) {Ψ : Sp n → NF (Cf n)} (h : Fam Ψ) : Tendsto (fun N => ip N n (amp e h) (amp e h)) atTop (𝓝 ((∫ x, den Ψ x) / n.factorial)) := by
  rw [(HasI.sum univ fun σ _ => dot_hasI (Ψ σ) (Ψ σ)).eq (den_ap Ψ)]
  --> ⊢ Tendsto (fun N => ((ip N n) (amp e h)) (amp e h)) atTop (𝓝 ((∑ i, (dot (Ψ i)) (Ψ i)) / ↑n.factorial))
  exact lim e (fun s f => dot f (Ψ s) * dot f (Ψ s)) fun s => (E.pi n).pol _ _
lemma lim1 (E : Frame e) (Ψ : Sp (n + 1) → NF (Cf (n + 1))) {W : Space → ℝ} (w : Wt W) :
    Tendsto (fun N => ∑ σ, ls N n fun l => w.bf (ps e Ψ σ l) (ps e Ψ σ l)) atTop (𝓝 ((∑ σ, ∫ x, W (x 0) * (Ψ σ x * Ψ σ x)) / n.factorial)) := by
  rw [sum_cons', sum_div]
  --> ⊢ Tendsto … atTop (𝓝 (∑ i, (∑ a, ∫ (x : Cf (n + 1)), W (x 0) * ((Ψ (Fin.cons i a)) x * (Ψ (Fin.cons i a)) x)) / ↑n.factorial))
  refine tendsto_finset_sum _ fun σ _ => lim e (fun s f => w.bf (ctr f (unc (Ψ (Fin.cons σ s)))) (ctr f (unc (Ψ (Fin.cons σ s))))) fun s => ?_
  --> σ : Bool;  x✝ : σ ∈ univ;  s : Sp n
  --> ⊢ HasSum (fun k => (w.bf (ctr (pe fun i => e (k i)) (unc (Ψ (Fin.cons σ s))))) (ctr (pe fun i => e (k i)) (unc (Ψ (Fin.cons σ s))))) (∫ (x : Cf (n + 1)), W (x 0) * ((Ψ (Fin.cons σ s)) x * (Ψ (Fin.cons σ s)) x))
  rw [← int_cons]; /-> ⊢ HasSum … (∫ (z : Space × Cf n), W (Fin.cons z.1 z.2 0) * ((Ψ (Fin.cons σ s)) (Fin.cons z.1 z.2) * (Ψ (Fin.cons σ s)) (Fin.cons z.1 z.2))) -/ exact (E.pi n).bf (unc (Ψ (Fin.cons σ s))) (unc (Ψ (Fin.cons σ s))) w
lemma lim2 (E : Frame e) (Ψ : Sp (n + 2) → NF (Cf (n + 2))) {W : Space × Space → ℝ} (w : Wt W) :
    Tendsto (fun N => ∑ σ, ∑ τ, ls N n fun l => w.bf (ff e Ψ σ τ l) (ff e Ψ σ τ l)) atTop (𝓝 ((∑ σ, ∫ x, W (x 0, x 1) * (Ψ σ x * Ψ σ x)) / n.factorial)) := by
  simp only [sum_cons', sum_div (univ : Finset Bool)]
  --> ⊢ Tendsto … atTop (𝓝 (∑ x, ∑ i, (∑ a, ∫ (x_1 : Cf (n + 2)), W (x_1 0, x_1 1) * ((Ψ (Fin.cons x (Fin.cons i a))) x_1 * (Ψ (Fin.cons x (Fin.cons i a))) x_1)) / ↑n.factorial))
  refine tendsto_finset_sum _ fun σ _ => tendsto_finset_sum _ fun τ _ => lim e (fun s f => w.bf (ctr f (unc2 (Ψ (Fin.cons σ (Fin.cons τ s))))) (ctr f (unc2 (Ψ (Fin.cons σ (Fin.cons τ s)))))) fun s => ?_
  --> σ : Bool;  x✝¹ : σ ∈ univ;  τ : Bool;  x✝ : τ ∈ univ;  s : Sp n
  --> ⊢ HasSum (fun k => (w.bf (ctr (pe fun i => e (k i)) (unc2 (Ψ (Fin.cons σ (Fin.cons τ s)))))) (ctr (pe fun i => e (k i)) (unc2 (Ψ (Fin.cons σ (Fin.cons τ s)))))) (∫ (x : Cf (n + 2)), W (x 0, x 1) * ((Ψ (Fin.cons σ (Fin.cons τ s))) x * (Ψ (Fin.cons σ (Fin.cons τ s))) x))
  rw [← int_cons2]; /-> ⊢ HasSum … (∫ (z : (Space × Space) × Cf n), W (Fin.cons z.1.1 (Fin.cons z.1.2 z.2) 0, Fin.cons z.1.1 (Fin.cons z.1.2 z.2) 1) * ((Ψ (Fin.cons σ (Fin.cons τ s))) (Fin.cons z.1.1 (Fin.cons z.1.2 z.2)) * (Ψ (Fin.cons σ (Fin.cons τ s))) (Fin.cons z.1.1 (Fin.cons z.1.2 z.2)))) -/ simpa only [unc2_ap, Fin.cons_zero, Fin.cons_one] using (E.pi n).bf (unc2 (Ψ (Fin.cons σ (Fin.cons τ s)))) (unc2 (Ψ (Fin.cons σ (Fin.cons τ s)))) w
lemma limB (E : Frame e) (Ψ Φ : Sp (n + 1) → NF (Cf (n + 1))) (a b : F1) :
    Tendsto (fun N => ∑ σ, ls N n fun l => dot a (ps e Ψ σ l) * dot b (ps e Φ σ l)) atTop (𝓝 ((∑ σ, dot (ct1 a (Ψ σ)) (ct1 b (Φ σ))) / n.factorial)) := by
  have (a : F1) (f : NF (Cf n)) (Φ : NF (Cf (n + 1))) : dot a (ctr f (unc Φ)) = dot f (ct1 a Φ) := by
    rw [ct1, dot_ctr, dot_ctr, dot_ap, dot_ap, ← int_swap]; /-> ⊢ ∫ (z : Cf n × Space), ((tn a) f) (z.2, z.1) * (unc Φ) (z.2, z.1) = ∫ (x : Cf n × Space), ((tn f) a) x * ⋯.nf x -/ exact icongr fun z => congrArg₂ _ (mul_comm _ _) rfl
  rw [sum_cons', sum_div]; simp only [ps, this]
  --> ⊢ Tendsto (fun N => ∑ x, ls N n fun l => (dot (el e n l)) (ct1 a (Ψ (Fin.cons x (spn n l)))) * (dot (el e n l)) (ct1 b (Φ (Fin.cons x (spn n l))))) atTop (𝓝 (∑ i, (∑ a_1, (dot (ct1 a (Ψ (Fin.cons i a_1)))) (ct1 b (Φ (Fin.cons i a_1)))) / ↑n.factorial))
  exact tendsto_finset_sum _ fun σ _ => lim e (fun s f => dot f (ct1 a (Ψ (Fin.cons σ s))) * dot f (ct1 b (Φ (Fin.cons σ s)))) fun s => (E.pi n).pol _ _
lemma trho (f : F1) (c : ℝ) : Temp fun x : Cf n => ∑ i, f (x i) - c := (Temp.sum _ fun i _ => f.nice.temp.comp (Temp.app i)).sub (.const c)
def rP (f : F1) (c : ℝ) (Ψ : Sp n → NF (Cf n)) (σ : Sp n) : NF (Cf n) := (trho f c).op (Ψ σ)
lemma Fam.rP {Ψ : Sp n → NF (Cf n)} (h : Fam Ψ) (f c) : Fam (rP f c Ψ) := fun p σ x => by
  --> ⊢ (Pf.rP f c Ψ (σ ∘ ⇑p)) (x ∘ ⇑p) = sg p * (Pf.rP f c Ψ σ) x
  simp only [Pf.rP, op_ap, h p]; rw [← Equiv.sum_comp p fun i => f (x i), mul_left_comm]; /-> ⊢ sg p * ((∑ i, f ((x ∘ ⇑p) i) - c) * (Ψ σ) x) = sg p * ((∑ i, f (x (p i)) - c) * (Ψ σ) x) -/ rfl
lemma limC (E : Frame e) (Ψ : Sp (n + 1) → NF (Cf (n + 1))) (f c m) {b : ℕ → ℕ → ℝ} (hb : ∀ p q, b p q = -b q p) :
    Tendsto (fun N => ∑ p ∈ range m, ∑ q ∈ range m, b p q * ((∑ σ, ls N n fun l => dot (e p) (ps e (rP f c Ψ) σ l) * dot (e q) (ps e Ψ σ l)) - ∑ σ, ls N n fun l => dot (ml f (e p)) (ps e Ψ σ l) * dot (e q) (ps e Ψ σ l))) atTop (𝓝 0) := by
  have T := tendsto_finset_sum (range m) fun p _ => tendsto_finset_sum (range m) fun q _ => ((limB E (rP f c Ψ) Ψ (e p) (e q)).sub (limB E Ψ Ψ (ml f (e p)) (e q))).const_mul (b p q)
  have (a : F1) (σ) : ct1 a (rP f c Ψ σ) = ct1 (ml f a) (Ψ σ) + (trho f c).op (ct1 a (Ψ σ)) := by
    ext y; simp only [ct1, NF.add_ap, op_ap, ctr_ap]; rw [dot_ap]
    --> y : Cf n
    --> ⊢ ∫ (x : Space), a x * (slc ⋯.nf y) x = (dot ((ml f) a)) (slc ⋯.nf y) + (∑ i, f (y i) - c) * (dot a) (slc ⋯.nf y)
    refine ((dot_hasI _ _).add ((dot_hasI _ _).cmul _)).eq fun x => ?_
    --> x : Space
    --> ⊢ a x * (slc ⋯.nf y) x = ((ml f) a) x * (slc ⋯.nf y) x + (∑ i, f (y i) - c) * (a x * (slc ⋯.nf y) x)
    change a x * ((∑ i, f ((Fin.cons x y : Cf (n + 1)) i) - c) * Ψ σ (Fin.cons x y)) = f x * a x * Ψ σ (Fin.cons x y) + _ * (a x * Ψ σ (Fin.cons x y))
    --> ⊢ a x * ((∑ i, f (Fin.cons x y i) - c) * (Ψ σ) (Fin.cons x y)) = f x * a x * (Ψ σ) (Fin.cons x y) + (∑ i, f (y i) - c) * (a x * (Ψ σ) (Fin.cons x y))
    simp only [Fin.sum_univ_succ, Fin.cons_zero, Fin.cons_succ]; /-> ⊢ a x * ((f x + ∑ x, f (y x) - c) * (Ψ σ) (Fin.cons x y)) = f x * a x * (Ψ σ) (Fin.cons x y) + (∑ x, f (y x) - c) * (a x * (Ψ σ) (Fin.cons x y)) -/ ring
  simp only [this, map_add, LinearMap.add_apply, sum_add_distrib, add_div, add_sub_cancel_left] at T
  --> T : Tendsto (fun b_1 => ∑ c_1 ∈ range m, ∑ c_2 ∈ range m, b c_1 c_2 * ((∑ σ, ls b_1 n fun l => (dot (e c_1)) (ps e (rP f c Ψ) σ l) * (dot (e c_2)) (ps e Ψ σ l)) - ∑ σ, ls b_1 n fun l => (dot ((ml f) (e c_1))) (ps e Ψ σ l) * (dot (e c_2)) (ps e Ψ σ l))) atTop (𝓝 (∑ x ∈ range m, ∑ x_1 ∈ range m, b x x_1 * ((∑ x_2, (dot (⋯.op (ct1 (e x) (Ψ x_2)))) (ct1 (e x_1) (Ψ x_2))) / ↑n.factorial)))
  have Z (S : ℕ → ℕ → ℝ) (s : ∀ p q, S p q = S q p) : ∑ p ∈ range m, ∑ q ∈ range m, b p q * S p q = 0 := by
    refine self_eq_neg.1 (sum_comm.trans ?_); simp only [← sum_neg_distrib]; /-> ⊢ ∑ y ∈ range m, ∑ x ∈ range m, b x y * S x y = ∑ x ∈ range m, ∑ x_1 ∈ range m, -(b x x_1 * S x x_1) -/ exact scong fun _ _ => scong fun _ _ => by rw [hb, s, neg_mul]
  rwa [Z _ fun p q => by simp only [dot_ap, op_ap, mul_right_comm]] at T
lemma ps_grad {Ψ : Sp (n + 1) → NF (Cf (n + 1))} (h : ∀ σ, Sm (Ψ σ)) (k : ∀ σ, HasCompactSupport (Ψ σ)) (σ l) : Grad (ps e Ψ σ l) fun d => ps e (fun σ => ((h σ).2 0 d).nf) σ l :=
  grad_ctr _ _ _ ((h _).1.of_le (by simp)) (k _) fun _ _ => rfl
attribute [irreducible] amp ps ff

/-- the reduction of the twelve-electron problem to amplitudes -/
theorem low_amp (E : Frame e) {B C0 : ℝ} {w : Space × Space → ℝ} {U : Space → ℝ} (tw : Temp w) (tU : Temp U) (K m : ℕ) (fk : ℕ → F1) (ck : ℕ → ℝ) (b : ℕ → ℕ → ℕ → ℝ) (hb : ∀ k p q, b k p q = -b k q p)
    (ons : ∀ x : Cf 12, ∑ i, U (x i) + C0 + 1 / 2 * ∑ k ∈ range K, (∑ i, fk k (x i) - ck k) ^ 2 ≤ 1 / 2 * p2 (fun a b => w (a, b)) x)
    (H : ∀ (u : FV) (ψ : Bool → LS → F1) (g : Bool → LS → Fin 3 → F1) (f : Bool → Bool → LS → F2), (∀ σ l, Grad (ψ σ l) (g σ l)) → (∀ p σ l, dot (e p) (ψ σ l) = u ((p, σ) :: l)) →
      (∀ p σ τ l, ctr (e p) (f σ τ l) = ψ σ ((p, τ) :: l)) → ∀ ε > 0, ∀ᶠ N in atTop, (B - nuclearRepulsion nuclei - C0 + 1200) * ip N 12 u u ≤
      ∑ σ, ls N 11 (fun l => kin (g σ l) - wtVn.bf (ψ σ l) (ψ σ l) + tU.wt.bf (ψ σ l) (ψ σ l) + 100 * dot (ψ σ l) (ψ σ l) +
        ∑ k ∈ range K, (∑ p ∈ range m, ∑ q ∈ range m, b k p q * (dot (ml (fk k) (e p)) (ψ σ l) * dot (e q) (ψ σ l)) - 1 / 2 * ∑ p ∈ range m, dt m (b k p) (fun q => dot (e q) (ψ σ l)) ^ 2)) +
      ∑ σ, ∑ τ, ls N 10 (fun l => 1 / 2 * (wtV.bf (f σ τ l) (f σ τ l) - tw.wt.bf (f σ τ l) (f σ τ l) - ∑ k ∈ range K, bY m (b k) fun p q => u ((p, σ) :: (q, τ) :: l)) + ε * dot (f σ τ l) (f σ τ l))) : Low B := by
  refine low_of_fam fun Ψ F c => ?_
  --> Ψ : Sp 12 → NF (Cf 12);  F : Fam Ψ
  --> c : ∀ (σ : Sp 12), ContDiff ℝ ↑⊤ ⇑(Ψ σ) ∧ HasCompactSupport ⇑(Ψ σ)  ⊢ 0 ≤ ∑ σ, ex B ⇑(Ψ σ)
  have S (σ) := sm_cs (c σ).1 (c σ).2
  --> S : ∀ (σ : Sp 12), Sm ⇑(Ψ σ)
  have H := H (amp e F) (ps e Ψ) _ (ff e Ψ) (ps_grad S fun σ => (c σ).2) (ps_amp F) (ff_ps Ψ)
  have ww (i j : Fin 12) : Wt fun x : Cf 12 => w (x i, x j) := (tw.comp (g := fun x : Cf 12 => (x i, x j)) (.of_le (by fun_prop) fun x => max_le (norm_le_pi_norm x i) (norm_le_pi_norm x j))).wt
  have O := (((F.one tU.wt).add ((den Ψ).nice.hasI.cmul C0)).add ((HasI.sum (range K) fun k _ => (den (rP (fk k) (ck k) Ψ)).nice.hasI).cmul (1 / 2))).le ((F.two (K := fun a b => w (a, b)) fun i j _ => ww i j).cmul (1 / 2)) fun x => by
    --> x : Cf 12
    --> ⊢ (∑ i, U (x i)) * (den Ψ) x + C0 * (den Ψ) x + 1 / 2 * ∑ i ∈ range K, (den (rP (fk i) (ck i) Ψ)) x ≤ 1 / 2 * (p2 (fun a b => w (a, b)) x * (den Ψ) x)
    have (k : ℕ) : den (rP (fk k) (ck k) Ψ) x = (∑ i, fk k (x i) - ck k) ^ 2 * den Ψ x := by rw [den_ap, den_ap, mul_sum]; /-> ⊢ ∑ σ, (rP (fk k) (ck k) Ψ σ) x * (rP (fk k) (ck k) Ψ σ) x = ∑ i, (∑ i, (fk k) (x i) - ck k) ^ 2 * ((Ψ i) x * (Ψ i) x) -/ exact sum_congr rfl fun _ _ => by simp only [rP, op_ap]; /-> x✝¹ : Sp 12;  x✝ : x✝¹ ∈ univ  ⊢ (∑ i, (fk k) (x i) - ck k) * (Ψ x✝¹) x * ((∑ i, (fk k) (x i) - ck k) * (Ψ x✝¹) x) = (∑ i, (fk k) (x i) - ck k) ^ 2 * ((Ψ x✝¹) x * (Ψ x✝¹) x) -/ ring
    simp only [this, ← sum_mul]; /-> ⊢ … + 1 / 2 * ((∑ i ∈ range K, (∑ i_1, (fk i) (x i_1) - ck i) ^ 2) * (den Ψ) x) ≤ … -/ linarith [mul_le_mul_of_nonneg_right (ons x) (den_nonneg Ψ x)]
  --> O : ((12 * ∫ (x : Cf 12), U (x 0) * (den Ψ) x) + C0 * ∫ (x : Cf 12), (den Ψ) x) + 1 / 2 * ∑ i ∈ range K, ∫ (x : Cf 12), (den (rP (fk i) (ck i) Ψ)) x ≤ 1 / 2 * (132 * ∫ (x : Cf 12), w (x 0, x 1) * (den Ψ) x)
  have L1 {W : Space → ℝ} (w : Wt W) : Tendsto (fun N => ∑ σ, ls N 11 fun l => w.bf (ps e Ψ σ l) (ps e Ψ σ l)) atTop (𝓝 ((∫ x, W (x 0) * den Ψ x) / Nat.factorial 11)) := by
    rw [den_int Ψ (w.one 0)]; /-> ⊢ Tendsto … atTop (𝓝 ((∑ σ, (⋯.bf (Ψ σ)) (Ψ σ)) / ↑(Nat.factorial 11))) -/ exact lim1 E Ψ w
  have L2 {W : Space × Space → ℝ} (w : Wt W) (w2 : Wt fun x : Cf 12 => W (x 0, x 1)) : Tendsto (fun N => ∑ σ, ∑ τ, ls N 10 fun l => w.bf (ff e Ψ σ τ l) (ff e Ψ σ τ l)) atTop (𝓝 ((∫ x, W (x 0, x 1) * den Ψ x) / Nat.factorial 10)) := by
    rw [den_int Ψ w2]; /-> ⊢ Tendsto … atTop (𝓝 ((∑ σ, (w2.bf (Ψ σ)) (Ψ σ)) / ↑(Nat.factorial 10))) -/ exact lim2 E Ψ w
  have Lk := tendsto_finset_sum univ fun d _ => lim1 E (fun σ => ((S σ).2 0 d).nf) (.const 1)
  --> Lk : Tendsto (fun b => ∑ c, ∑ σ, ls b 11 fun l => (⋯.bf (ps e (fun σ => ⋯.nf) σ l)) (ps e (fun σ => ⋯.nf) σ l)) atTop (𝓝 (∑ c, (∑ σ, ∫ (x : Cf (11 + 1)), 1 * (⋯.nf x * ⋯.nf x)) / ↑(Nat.factorial 11)))
  have R (ε : ℝ) (hε : 0 < ε) : 0 ≤ ∑ σ, ex B (Ψ σ) + ε * (132 * ∫ x, den Ψ x) := by
    have := le_of_tendsto_of_tendsto ((lim0 E F).const_mul (B - nuclearRepulsion nuclei - C0 + 1200))
      (((((((Lk.const_mul (1 / 2)).sub (L1 wtVn)).add (L1 tU.wt)).add ((L1 (.const 1)).const_mul 100)).add (((L2 wtV (wtVij (i := 0) (j := 1) (by decide))).sub (L2 tw.wt (ww 0 1))).const_mul (1 / 2))).add ((L2 (.const 1) (.const 1)).const_mul ε)).add
        (tendsto_finset_sum (range K) fun k _ => ((lim0 E (F.rP (fk k) (ck k))).const_mul (1 / 2)).sub (limC E Ψ (fk k) (ck k) m (hb k)))) ((H ε hε).and (eventually_ge_atTop m) |>.mono fun N ⟨a, hN⟩ => by
      --> N : ℕ;  hN : m ≤ N  ⊢ (long)
      have t := sum_le_sum (s := range K) fun k _ => bterm (u := amp e F) hN (b k) (amp e (F.rP (fk k) (ck k)))
      --> t : ∑ i ∈ range K, 2 * ∑ p ∈ range m, ∑ q ∈ range m, b i p q * ∑ σ, ((ip N 11) ((an (p, σ)) (amp e ⋯))) ((an (q, σ)) (amp e F)) ≤ ∑ i ∈ range K, ((((ip N 12) (amp e ⋯)) (amp e ⋯) + ∑ σ, ls N 11 fun l => ∑ p ∈ range m, (dt m (b i p) fun q => (amp e F) ((q, σ) :: l)) ^ 2) + ∑ σ, ∑ τ, ls N 10 fun l => bY m (b i) fun p q => (amp e F) ((p, σ) :: (q, τ) :: l))
      --> ⊢ (long)
      simp only [ip_ap (n := 11), an_ap, ← ps_amp (F.rP _ _)] at t
      --> t : (∑ x ∈ range K, 2 * ∑ x_1 ∈ range m, ∑ x_2 ∈ range m, b x x_1 x_2 * ∑ x_3, ls N 11 fun l => (dot (e x_1)) (ps e (rP (fk x) (ck x) Ψ) x_3 l) * (amp e F) ((x_2, x_3) :: l)) ≤ …
      --> ⊢ (long)
      simp only [ps_amp F, kin, div_eq_inv_mul _ (2 : ℝ), ls_add, ls_sub, ls_mul, ls_sum, dot] at a t ⊢
      --> t : (∑ x ∈ range K, 2 * ∑ x_1 ∈ range m, ∑ x_2 ∈ range m, b x x_1 x_2 * ∑ x_3, ls N 11 fun l => (⋯.bf (e x_1)) (ps e (rP (fk x) (ck x) Ψ) x_3 l) * (amp e F) ((x_2, x_3) :: l)) ≤ ∑ x ∈ range K, ((((ip N 12) (amp e ⋯)) (amp e ⋯) + ∑ x_1, ∑ i ∈ range m, ls N 11 fun l => (dt m (b x i) fun q => (amp e F) ((q, x_1) :: l)) ^ 2) + ∑ σ, ∑ τ, ls N 10 fun l => bY m (b x) …)
      --> ⊢ (long)
      simp only [← dot.eq_1, ps_amp F, Fintype.sum_bool, mul_add, mul_sub, sum_add_distrib, sum_sub_distrib, ← mul_sum] at a t ⊢
      linarith only [a, t])
    rw [F.energy S]
    --> ⊢ 0 ≤ ((((6 * ∑ d, ∑ σ, ∫ (x : Cf 12), pd (⇑(Ψ σ)) 0 d x ^ 2) - 12 * ∫ (x : Cf 12), Vn (x 0) * (den Ψ) x) + 66 * ∫ (x : Cf 12), 1 / ‖x 0 - x 1‖ * (den Ψ) x) + (nuclearRepulsion nuclei - B) * ∫ (x : Cf 12), (den Ψ) x) + …
    simp only [one_mul, sub_zero, ← mul_sum, ← sum_div, sq] at this ⊢
    --> ⊢ 0 ≤ ((((6 * ∑ x, ∑ x_1, ∫ (x_2 : Cf 12), pd (⇑(Ψ x_1)) 0 x x_2 * pd (⇑(Ψ x_1)) 0 x x_2) - …) + …) + …) + …
    rw [show Nat.factorial 10 = 3628800 from rfl, show Nat.factorial 11 = 39916800 from rfl, show Nat.factorial 12 = 479001600 from rfl] at this
    simp only [NF.mk_ap, Nat.cast_ofNat] at this; linarith only [this, O]
  exact ge_of_tendsto ((Continuous.tendsto' (by fun_prop) 0 _ (by simp only [zero_mul, add_zero])).mono_left (nhdsWithin_le_nhds (s := Set.Ioi 0))) (eventually_nhdsWithin_of_forall R)

end Pf
end

noncomputable section
open MeasureTheory Real Finset Filter Topology
namespace Pf

def cv (χ : ℕ → F1) (ψ : F1) (p : ℕ) : ℝ := dot (χ p) ψ
def xv (χ : ℕ → F1) (f : F2) (p q : ℕ) : ℝ := dot (tn (χ p) (χ q)) f
def eta (n : ℕ) (χ ξ : ℕ → F1) (ψ : F1) : F1 := ψ - lc n ξ (cv χ ψ)
def Perp (n : ℕ) (χ : ℕ → F1) (η : F1) : Prop := ∀ p < n, dot (χ p) η = 0
def Mult.f2 (M : Mult) (G H : F2) : ℝ := M.c0 * dot G H + ∫ z : Space × Space, gsum M.n M.c M.e (‖z.1 - z.2‖ ^ 2) * ∫ y, G (z.1, y) * H (z.2, y)
lemma Mult.sum (M : Mult) {e : ℕ → F1} (E : Frame e) (G H : F2) : HasSum (fun b => M.f (ctr (e b) G) (ctr (e b) H)) (M.f2 G H) :=
  ((E.dot G H).mul_left M.c0).add (E.int G H M.tk.1 measurable_fst measurable_snd (M.tk.wt.2 _ ((nsl G).nice.tens (nsl H).nice)))
lemma ctr_sub (e : F1) (G H : F2) : ctr e (G - H) = ctr e G - ctr e H := by ext x; simp only [ctr_ap, NF.sub_ap, ← map_sub]; /-> x : Space  ⊢ (dot e) (slc (G - H) x) = (dot e) (slc G x - slc H x) -/ rfl
lemma dot_tn (a b c d : F1) : dot (tn a b) (tn c d) = dot a c * dot b d := by simp only [dot_ap, ← int_tens, tn_ap, mul_mul_mul_comm]

/-- what the continuum estimates provide -/
structure Cont (S : Sec) where
  χ : ℕ → F1
  ξ : ℕ → F1
  w : Space × Space → ℝ
  U : Space → ℝ
  C0 : ℝ
  K : ℕ
  fk : ℕ → F1
  ck : ℕ → ℝ
  b : ℕ → ℕ → ℕ → ℝ
  G : ℕ → F2
  s : ℕ → F2
  M : ℕ → Mult
  mu : ℕ → ℝ
  pR : ℕ → ℝ
  Rv : ℕ → ℕ → ℝ
  ro : ℕ → ℝ
  pq : ℕ → ℕ → ℕ → ℝ
  cq : ℕ → ℕ → ℝ
  on : ON (6 + S.m) χ
  bi : ∀ ψ, Perp (6 + S.m) χ (eta (6 + S.m) χ ξ ψ)
  tw : Temp w
  tU : Temp U
  hb : ∀ k p q, b k p q = -b k q p
  ons : ∀ x : Cf 12, ∑ i, U (x i) + C0 + 1 / 2 * ∑ k ∈ range K, (∑ i, fk k (x i) - ck k) ^ 2 ≤ 1 / 2 * p2 (fun a b => w (a, b)) x
  hmu : ∀ o, -100 ≤ mu o
  hpq : ∀ o t i, 0 < pq o t i
  one : ∀ ψ g, Grad ψ g → ∃ T : ℝ, (∀ i f p, 0 < p → 0 ≤ 2 * dot f (eta (6 + S.m) χ ξ ψ) + (M i).f f f / p + p * (T + (M i).β * dot (eta (6 + S.m) χ ξ ψ) (eta (6 + S.m) χ ξ ψ))) ∧ ∀ o, qf (6 + S.m) S.h (cv χ ψ) + mu o * (dot ψ ψ - dt (6 + S.m) (cv χ ψ) (cv χ ψ)) -
    pR o * (qf S.m Rv (fun a => cv χ ψ (6 + a)) + ∑ i ∈ range 6, ro i * (cv χ ψ i * cv χ ψ i)) +
    ∑ i ∈ range 6, (pq o 0 i * (T + (M i).β * dot (eta (6 + S.m) χ ξ ψ) (eta (6 + S.m) χ ξ ψ)) + pq o 1 i * dot (eta (6 + S.m) χ ξ ψ) (eta (6 + S.m) χ ξ ψ) + pq o 2 i * dot (eta (6 + S.m) χ ξ ψ) (eta (6 + S.m) χ ξ ψ)) ≤
    kin g - wtVn.bf ψ ψ + tU.wt.bf ψ ψ + ∑ k ∈ range K, (∑ p ∈ range (6 + S.m), ∑ q ∈ range (6 + S.m), b k p q * (dot (ml (fk k) (χ p)) ψ * cv χ ψ q) - 1 / 2 * ∑ p ∈ range (6 + S.m), dt (6 + S.m) (b k p) (cv χ ψ) ^ 2)
  two : ∀ f o, ∑ i ∈ range 6, ∑ j ∈ range 6, ∑ p ∈ range (6 + S.m), ∑ q ∈ range (6 + S.m), S.W i j p q * (xv χ f i j * xv χ f p q) +
    ∑ i ∈ range 6, (qf S.m (S.J 0 i o) (fun a => xv χ f i (6 + a) + xv χ f (6 + a) i) + qf S.m (S.J 1 i o) fun a => xv χ f i (6 + a) - xv χ f (6 + a) i) / 4 +
    S.UP o * (∑ c ∈ range 4, ∑ i ∈ range 4, ∑ j ∈ range 4, (∑ a ∈ range S.m, ∑ b ∈ range S.m, S.aP c i a * S.aP c j b * xv χ f (6 + a) (6 + b)) ^ 2) +
    ∑ i ∈ range 6, xv χ f i i * (dot (G i) f - ∑ p ∈ range (6 + S.m), ∑ q ∈ range (6 + S.m), xv ξ (G i) p q * xv χ f p q) ≤
    1 / 2 * (wtV.bf f f - tw.wt.bf f f - ∑ k ∈ range K, bY (6 + S.m) (b k) (xv χ f))
  Gs : ∀ i a b, dot (tn a b) (G i) = dot (tn b a) (G i)
  s0 : ∀ i < 6, ∀ a b, Perp (6 + S.m) χ a → Perp (6 + S.m) χ b → dot (tn a b) (s i) = 0
  c0 : ∀ i < 6, (M i).f2 (G i - s i) (G i - s i) ≤ cq 0 i
  c1 : ∀ i < 6, ∑ a ∈ range S.m, (fun f => dot f f) (QQ (6 + S.m) χ (ctr (ξ (6 + a)) (G i) + ctr (χ (6 + a)) (s i))) ≤ cq 1 i
  c2 : ∀ i < 6, ∑ a ∈ range 6, (fun f => dot f f) (QQ (6 + S.m) χ (ctr (ξ a) (G i) + ctr (χ a) (G i))) ≤ cq 2 i
namespace Cont
variable {S : Sec} (C : Cont S)
def cq1 (i o : ℕ) : ℝ := C.cq 0 i / 4 * (nn o i i * (1 / C.pq (o - 3 ^ i - 3 ^ i) 0 i)) + C.cq 1 i / 4 * (nn o i i * (1 / C.pq (o - 3 ^ i - 3 ^ i) 1 i)) +
  C.cq 2 i / 4 * (nn o i i * ∑ b ∈ range 6, hl (o - 3 ^ i - 3 ^ i) b * (1 / C.pq (o - 3 ^ i - 3 ^ i + 3 ^ b) 2 i))
lemma cusp {e : ℕ → F1} (E : Frame e) (e1 : ∀ p < 6 + S.m, e p = C.χ p) (e2 : ∀ b, 6 + S.m ≤ b → Perp (6 + S.m) C.χ (e b)) {u : FV} {ψ : Bool → LS → F1} {f : Bool → Bool → LS → F2}
    (h1 : ∀ p σ l, dot (e p) (ψ σ l) = u ((p, σ) :: l)) (h2 : ∀ p σ τ l, ctr (e p) (f σ τ l) = ψ σ ((p, τ) :: l)) (η : Bool → LS → F1) (hη : ∀ σ l, η σ l = eta (6 + S.m) C.χ C.ξ (ψ σ l))
    {g : Bool → LS → ℝ} (hg : ∀ σ l i f p, 0 < p → 0 ≤ 2 * dot f (η σ l) + (C.M i).f f f / p + p * (g σ l + (C.M i).β * dot (η σ l) (η σ l))) {i} (hi : i < 6) {ε : ℝ} (hε : 0 < ε) : ∀ᶠ N in atTop,
    0 ≤ ∑ σ, ∑ τ, ls N 10 (fun l => u ((i, σ) :: (i, τ) :: l) * (dot (C.G i) (f σ τ l) - ∑ p ∈ range (6 + S.m), ∑ q ∈ range (6 + S.m), xv C.ξ (C.G i) p q * u ((p, σ) :: (q, τ) :: l)) + ε * dot (f σ τ l) (f σ τ l)) +
    ∑ σ, ls N 11 (fun l => C.pq (code l) 0 i * (g σ l + (C.M i).β * dot (η σ l) (η σ l)) + C.pq (code l) 1 i * dot (η σ l) (η σ l) + C.pq (code l) 2 i * dot (η σ l) (η σ l)) + nw N 12 (C.cq1 i) u := by
  have hx (p q σ τ l) : dot (tn (e p) (e q)) (f σ τ l) = u ((p, σ) :: (q, τ) :: l) := by rw [← dot_ctr, h2, h1]
  have hs (a : F1) (σ l) : HasSum (fun p => dot (e p) a * u ((p, σ) :: l)) (dot a (ψ σ l)) := by simpa only [h1] using E.pol a (ψ σ l)
  have de (a : F1) (σ l) : dot a (η σ l) = dot a (ψ σ l) - ∑ p ∈ range (6 + S.m), u ((p, σ) :: l) * dot a (C.ξ p) := by
    rw [hη, eta, map_sub, lc_r]; congr 1; /-> ⊢ ∑ i ∈ range (6 + S.m), cv C.χ (ψ σ l) i * (dot a) (C.ξ i) = … -/ exact scong fun p hp => by rw [cv, ← e1 p hp, h1]
  have an (σ) (a : F1) : Anti fun l => dot a (η σ l) := fun l p q r => by
    --> σ : Bool;  a : F1;  l : List SO;  p q : SO;  r : List SO
    --> ⊢ (fun l => (dot a) (η σ l)) (l ++ p :: q :: r) = -(fun l => (dot a) (η σ l)) (l ++ q :: p :: r)
    have A (k : ℕ) := u.anti ((k, σ) :: l) p q r
    --> A : ∀ (k : ℕ), u ((k, σ) :: l ++ p :: q :: r) = -u ((k, σ) :: l ++ q :: p :: r)
    simp only [List.cons_append] at A
    --> A : ∀ (k : ℕ), u ((k, σ) :: (l ++ p :: q :: r)) = -u ((k, σ) :: (l ++ q :: p :: r))
    have := (hs a σ (l ++ p :: q :: r)).unique (hs_congr (hs a σ (l ++ q :: p :: r)).neg (fun _ => by rw [A, mul_neg]) rfl)
    --> this : (dot a) (ψ σ (l ++ p :: q :: r)) = -(dot a) (ψ σ (l ++ q :: p :: r))
    simp only [de, this, A, neg_mul, sum_neg_distrib]; /-> ⊢ -(dot a) (ψ σ (l ++ q :: p :: r)) - -∑ x ∈ range (6 + S.m), u ((x, σ) :: (l ++ q :: p :: r)) * (dot a) (C.ξ x) = -((dot a) (ψ σ (l ++ q :: p :: r)) - ∑ p_1 ∈ range (6 + S.m), u ((p_1, σ) :: (l ++ q :: p :: r)) * (dot a) (C.ξ p_1)) -/ ring
  have pe (σ l) : Perp (6 + S.m) C.χ (η σ l) := hη σ l ▸ C.bi _
  obtain ⟨G', hG⟩ : ∃ G' : F2, G' = C.G i - ∑ p ∈ range (6 + S.m), tn (e p) (ctr (C.ξ p) (C.G i)) := ⟨_, rfl⟩
  have a1 (b σ l) : dot (ctr (e b) G') (ψ σ l) = dot (ctr (e b) (C.G i)) (η σ l) := by
    simp only [de, dot_comm (ctr _ _), dot_ctr, hG, map_sub, map_sum, dot_tn, dot_comm (ψ σ l) (e _), h1, C.Gs i (e b)]
  have a2 (σ τ l) : dot (C.G i) (f σ τ l) - ∑ p ∈ range (6 + S.m), ∑ q ∈ range (6 + S.m), xv C.ξ (C.G i) p q * u ((p, σ) :: (q, τ) :: l) =
      dot G' (f σ τ l) - ∑ p ∈ range (6 + S.m), dot (ctr (C.ξ p) (C.G i)) (η τ ((p, σ) :: l)) := by
    have (p) (a : F1) : dot (tn (e p) a) (f σ τ l) = -dot a (ψ τ ((p, σ) :: l)) := by
      refine (E.dot _ _).unique (hs_congr (hs a _ _).neg (fun b => ?_) rfl)
      --> b : ℕ
      --> ⊢ (dot (ctr (e b) ((tn (e p)) a))) (ctr (e b) (f σ τ l)) = -((dot (e b)) a * u ((b, τ) :: (p, σ) :: l))
      rw [dot_comm, dot_ctr, dot_tn, h2, dot_comm, h1, u.swap]; /-> ⊢ -u ((b, τ) :: (p, σ) :: l) * (dot (e b)) a = -((dot (e b)) a * u ((b, τ) :: (p, σ) :: l)) -/ ring
    simp only [hG, map_sub, map_sum, LinearMap.sub_apply, LinearMap.sum_apply, this, de, sum_sub_distrib, sum_neg_distrib, dot_comm (ctr _ _) (C.ξ _), dot_ctr]
    --> ⊢ … = (dot (C.G i)) (f σ τ l) - -∑ x ∈ range (6 + S.m), (dot (ctr (C.ξ x) (C.G i))) (ψ τ ((x, σ) :: l)) - (∑ x ∈ range (6 + S.m), (dot (ctr (C.ξ x) (C.G i))) (ψ τ ((x, σ) :: l)) - ∑ x ∈ range (6 + S.m), ∑ x_1 ∈ range (6 + S.m), u ((x_1, τ) :: (x, σ) :: l) * (dot ((tn (C.ξ x_1)) (C.ξ x))) (C.G i))
    rw [scong (f := fun p => ∑ q ∈ range (6 + S.m), xv C.ξ (C.G i) p q * _) fun p _ => scong fun q _ => by rw [xv, C.Gs, u.swap, mul_comm, neg_mul]]
    --> ⊢ (dot (C.G i)) (f σ τ l) - ∑ i_1 ∈ range (6 + S.m), ∑ i_2 ∈ range (6 + S.m), -(u ((i_2, τ) :: (i_1, σ) :: l) * (dot ((tn (C.ξ i_2)) (C.ξ i_1))) (C.G i)) = …
    simp only [sum_neg_distrib]; /-> ⊢ (dot (C.G i)) (f σ τ l) - -… = (dot (C.G i)) (f σ τ l) - -∑ x ∈ range (6 + S.m), (dot (ctr (C.ξ x) (C.G i))) (ψ τ ((x, σ) :: l)) - (∑ x ∈ range (6 + S.m), (dot (ctr (C.ξ x) (C.G i))) (ψ τ ((x, σ) :: l)) - ∑ x ∈ range (6 + S.m), ∑ x_1 ∈ range (6 + S.m), u ((x_1, τ) :: (x, σ) :: l) * (dot ((tn (C.ξ x_1)) (C.ξ x))) (C.G i)) -/ ring
  filter_upwards [eventually_ge_atTop (6 + S.m), (E.dot G' G').tendsto_sum_nat.eventually (eventually_ge_nhds (sub_lt_self _ (mul_pos hε hε)))] with N hN hT
  --> N : ℕ;  hN : 6 + S.m ≤ N
  --> hT : (dot G') G' - ε * ε ≤ ∑ i ∈ range N, (dot (ctr (e i) G')) (ctr (e i) G')
  have a3 (σ τ l) : u ((i, σ) :: (i, τ) :: l) * ∑ b ∈ range N, dot (ctr (e b) (C.G i)) (η σ ((b, τ) :: l)) ≤ u ((i, σ) :: (i, τ) :: l) * dot G' (f σ τ l) + ε * dot (f σ τ l) (f σ τ l) := by
    simp only [← a1, ← h2]
    --> ⊢ u ((i, σ) :: (i, τ) :: l) * ∑ x ∈ range N, (dot (ctr (e x) G')) (ctr (e x) (f σ τ l)) ≤ …
    have x := le_hasSum (E.tens E (f σ τ l)) (i, i) fun _ _ => sq_nonneg _
    --> x : (dot ((fun k => (tn (e k.2)) (e k.1)) (i, i))) (f σ τ l) ^ 2 ≤ (dot (f σ τ l)) (f σ τ l)
    rw [hx] at x; generalize u ((i, σ) :: (i, τ) :: l) = z at x ⊢; generalize f σ τ l = F at x ⊢
    --> z : ℝ;  F : F2;  x : z ^ 2 ≤ (dot F) F
    --> ⊢ z * ∑ x ∈ range N, (dot (ctr (e x) G')) (ctr (e x) F) ≤ z * (dot G') F + ε * (dot F) F
    have := sum_le_hasSum (range N) (fun b _ => by simpa only [map_smul, LinearMap.smul_apply, smul_eq_mul] using dot_cs (z • ctr (e b) G') (ctr (e b) F) hε)
      (((((E.dot G' F).mul_left z).mul_left 2).add ((((E.dot G' G').mul_left z).mul_left z).div_const ε)).add ((E.dot F F).mul_left ε))
    --> this : ∑ i ∈ range N, (2 * (z * (dot (ctr (e i) G')) (ctr (e i) F)) + z * (z * (dot (ctr (e i) G')) (ctr (e i) G')) / ε + ε * (dot (ctr (e i) F)) (ctr (e i) F)) ≤ 2 * (z * (dot G') F) + z * (z * (dot G') G') / ε + ε * (dot F) F
    simp only [sum_add_distrib, ← sum_div, ← mul_sum] at this
    --> this : 2 * (z * ∑ i ∈ range N, (dot (ctr (e i) G')) (ctr (e i) F)) + z * (z * ∑ i ∈ range N, (dot (ctr (e i) G')) (ctr (e i) G')) / ε + ε * ∑ i ∈ range N, (dot (ctr (e i) F)) (ctr (e i) F) ≤ …
    have p := mul_nonneg hε.le (sum_nonneg (s := range N) fun b _ => dot_nonneg (ctr (e b) F))
    --> p : 0 ≤ ε * ∑ i ∈ range N, (dot (ctr (e i) F)) (ctr (e i) F)
    have q := div_le_div_of_nonneg_right (mul_le_mul_of_nonneg_left hT (sq_nonneg z)) hε.le
    --> q : z ^ 2 * ((dot G') G' - ε * ε) / ε ≤ (z ^ 2 * ∑ i ∈ range N, (dot (ctr (e i) G')) (ctr (e i) G')) / ε
    rw [mul_sub, sub_div, ← mul_assoc, mul_div_cancel_right₀ _ hε.ne'] at q
    --> q : z ^ 2 * (dot G') G' / ε - z ^ 2 * ε ≤ (z ^ 2 * ∑ i ∈ range N, (dot (ctr (e i) G')) (ctr (e i) G')) / ε
    linear_combination (this + p + q + ε * x) / 2
  obtain ⟨r, rfl⟩ := Nat.exists_eq_add_of_le (le_of_add_le_left hN)
  --> r : ℕ;  hN : 6 + S.m ≤ 6 + r
  --> hT : (dot G') G' - ε * ε ≤ ∑ i ∈ range (6 + r), (dot (ctr (e i) G')) (ctr (e i) G')
  --> a3 : ∀ (σ τ : Bool) (l : List SO), u ((i, σ) :: (i, τ) :: l) * ∑ b ∈ range (6 + r), … ≤ …
  --> ⊢ 0 ≤ ((∑ σ, ∑ τ, ls (6 + r) 10 …) + ∑ σ, ls (6 + r) 11 …) + nw (6 + r) 12 (C.cq1 i) u
  have hr : S.m ≤ r := by omega
  have b0 := cusp_v (u := u) (ι := r) hi le_rfl η an (C.M i).f (C.M i).nonneg _ (fun a σ l p hp => hg σ l i a p hp) (fun a => ctr (e (6 + a)) (C.G i - C.s i))
    (le_trans (le_trans (by rw [sum_range_add]; exact le_add_of_nonneg_left (sum_nonneg fun _ _ => (C.M i).nonneg _)) (sum_le_hasSum (range (6 + r)) (fun _ _ => (C.M i).nonneg _) ((C.M i).sum E _ _))) (C.c0 i hi)) (C.hpq · 0 i)
  --> b0 : 0 ≤ ((∑ σ, ls (6 + r) 10 fun l => (Pi2 u i σ) l * ∑ a ∈ range r, (dot (ctr (e (6 + a)) (C.G i - C.s i))) (η σ ((6 + a, !σ) :: l))) + ∑ σ, ls (6 + r) 11 fun l => C.pq (code l) 0 i * (g σ l + (C.M i).β * (dot (η σ l)) (η σ l))) + nw (6 + r) 12 (fun o => C.cq 0 i / 4 * (↑(nn o i i) * (1 / C.pq (o - 3 ^ i - 3 ^ i) 0 i))) u
  have b1 := cusp_v (u := u) hi hN η an dot dot_nonneg _ (fun a σ l p hp => dot_cs a (η σ l) hp) _ (C.c1 i hi) (C.hpq · 1 i)
  --> b1 : 0 ≤ ((∑ σ, ls (6 + r) 10 fun l => (Pi2 u i σ) l * ∑ a ∈ range S.m, (dot (QQ (6 + S.m) C.χ (ctr (C.ξ (6 + a)) (C.G i) + ctr (C.χ (6 + a)) (C.s i)))) (η σ ((6 + a, !σ) :: l))) + ∑ σ, ls (6 + r) 11 fun l => C.pq (code l) 1 i * (dot (η σ l)) (η σ l)) + nw (6 + r) 12 (fun o => C.cq 1 i / 4 * (↑(nn o i i) * (1 / C.pq (o - 3 ^ i - 3 ^ i) 1 i))) u
  have b2 := cusp_o (u := u) hi (le_of_add_le_left hN) η an _ (C.c2 i hi) (C.hpq · 2 i)
  --> b2 : 0 ≤ ((∑ σ, ls (6 + r) 10 fun l => (Pi2 u i σ) l * ∑ a ∈ range 6, (dot (QQ (6 + S.m) C.χ (ctr (C.ξ a) (C.G i) + ctr (C.χ a) (C.G i)))) (η σ ((a, !σ) :: l))) + ∑ σ, ls (6 + r) 11 fun l => C.pq (code l) 2 i * (dot (η σ l)) (η σ l)) + nw (6 + r) 12 (fun o => C.cq 2 i / 4 * (↑(nn o i i) * ∑ b ∈ range 6, ↑(hl (o - 3 ^ i - 3 ^ i) b) * (1 / C.pq (o - 3 ^ i - 3 ^ i + 3 ^ b) 2 i))) u
  have a4 (y : ℕ → F1) (hy : ∀ b, Perp (6 + S.m) C.χ (y b)) : ∑ a ∈ range r, dot (ctr (e (6 + a)) (C.G i - C.s i)) (y (6 + a)) + ∑ a ∈ range S.m, dot (QQ (6 + S.m) C.χ (ctr (C.ξ (6 + a)) (C.G i) + ctr (C.χ (6 + a)) (C.s i))) (y (6 + a)) +
      ∑ a ∈ range 6, dot (QQ (6 + S.m) C.χ (ctr (C.ξ a) (C.G i) + ctr (C.χ a) (C.G i))) (y a) = ∑ b ∈ range (6 + r), dot (ctr (e b) (C.G i)) (y b) + ∑ p ∈ range (6 + S.m), dot (ctr (C.ξ p) (C.G i)) (y p) := by
    simp only [QQ_perp (hy _), ctr_sub, map_add, map_sub, LinearMap.add_apply, LinearMap.sub_apply, sum_add_distrib, sum_sub_distrib, sum_range_add]
    rw [sum_trunc hr (f := fun a => dot (ctr (e (6 + a)) (C.s i)) (y (6 + a))) fun a _ k => by rw [dot_comm, dot_ctr, C.s0 i hi _ _ (hy _) (e2 _ (by omega))],
      scong (f := fun a => dot (ctr (e (6 + a)) (C.s i)) (y (6 + a))) fun a k => by rw [e1 _ (by omega)], scong (n := 6) (f := fun a => dot (ctr (e a) (C.G i)) (y a)) fun a k => by rw [e1 _ (by omega)]]
    ring
  refine (add_nonneg (add_nonneg b0 b1) b2).trans ?_
  unfold cq1; simp only [nw_add, ls_add (n := 11), sum_add_distrib]
  suffices k : ∀ {a b c d : ℝ}, a + b + c ≤ d → ∀ x y z x' y' z' : ℝ, a + x + x' + (b + y + y') + (c + z + z') ≤ d + (x + y + z) + (x' + y' + z') by
    --> k : ∀ {a b c d : ℝ}, a + b + c ≤ d → ∀ (x y z x' y' z' : ℝ), a + x + x' + (b + y + y') + (c + z + z') ≤ d + (x + y + z) + (x' + y' + z')
    --> ⊢ (long)
    refine k ?_ ..
    simp only [← ls_sum (univ : Finset Bool), ← ls_add]; refine ls_mono fun l => ?_
    --> l : LS  ⊢ (long)
    have z (p) : u (p :: p :: l) = 0 := u.mem (by simp)
    have x := a3 true false l; have y := a3 false true l
    --> x : u ((i, true) :: (i, false) :: l) * ∑ b ∈ range (6 + r), (dot (ctr (e b) (C.G i))) (η true ((b, false) :: l)) ≤ u ((i, true) :: (i, false) :: l) * (dot G') (f true false l) + ε * (dot (f true false l)) (f true false l)
    --> y : u ((i, false) :: (i, true) :: l) * ∑ b ∈ range (6 + r), (dot (ctr (e b) (C.G i))) (η false ((b, true) :: l)) ≤ u ((i, false) :: (i, true) :: l) * (dot G') (f false true l) + ε * (dot (f false true l)) (f false true l)
    --> ⊢ (long)
    simp only [a2, Fintype.sum_bool, z, Pi2, an_ap, Bool.not_true, Bool.not_false, u.swap (i, false) (i, true)] at y ⊢
    --> y : -u ((i, true) :: (i, false) :: l) * … ≤ -u ((i, true) :: (i, false) :: l) * (dot G') (f false true l) + …
    --> ⊢ (long)
    linear_combination x + y + u ((i, true) :: (i, false) :: l) * (a4 (fun b => η true ((b, false) :: l)) (fun _ => pe _ _) - a4 (fun b => η false ((b, true) :: l)) fun _ => pe _ _) + ε * dot_nonneg (f true true l) + ε * dot_nonneg (f false false l)
  intros; /-> a✝ : a✝¹ + b✝ + c✝ ≤ d✝  ⊢ a✝¹ + x✝ + x'✝ + (b✝ + y✝ + y'✝) + (c✝ + z✝ + z'✝) ≤ d✝ + (x✝ + y✝ + z✝) + (x'✝ + y'✝ + z'✝) -/ linarith

theorem low (K : S.OK) {B : ℝ} (hB : ∀ o < 729, ∀ x, S.bud o x + C.pR o * qf S.m C.Rv x + C.mu o * dt S.m x x ≤ qf S.m (fun a b => S.h (6 + a) (6 + b)) x)
    (hc : ∀ o < 729, B ≤ nuclearRepulsion nuclei + C.C0 + S.En o + C.mu o * (12 - ∑ i ∈ range 6, (oc o i : ℝ)) - S.cost o - ∑ i ∈ range 6, (C.cq1 i o + oc o i * (C.pR (o - 3 ^ i) * C.ro i))) : Low B := by
  obtain ⟨e, E, e1, e2⟩ := C.on.frame
  --> e : ℕ → F1;  E : Frame e;  e1 : ∀ p < 6 + S.m, e p = C.χ p
  --> e2 : ∀ (b : ℕ), 6 + S.m ≤ b → ∀ p < 6 + S.m, (dot (C.χ p)) (e b) = 0
  refine low_amp E C.tw C.tU C.K (6 + S.m) C.fk C.ck C.b C.hb C.ons fun u ψ g f hg h1 h2 ε hε => ?_
  --> u : FV;  ψ : Bool → LS → F1;  g : Bool → LS → Fin 3 → F1;  f : Bool → Bool → LS → F2
  --> hg : ∀ (σ : Bool) (l : LS), Grad (ψ σ l) (g σ l)
  --> h1 : ∀ (p : ℕ) (σ : Bool) (l : LS), (dot (e p)) (ψ σ l) = u ((p, σ) :: l)
  --> h2 : ∀ (p : ℕ) (σ τ : Bool) (l : LS), ctr (e p) (f σ τ l) = ψ σ ((p, τ) :: l);  ε : ℝ;  hε : ε > 0
  --> ⊢ (long)
  choose g' hg' O using fun σ l => C.one _ _ (hg σ l)
  --> g' : Bool → LS → ℝ
  --> hg' : ∀ (σ : Bool) (l : LS) (i : ℕ) (f : NF Space) (p : ℝ), 0 < p → 0 ≤ 2 * (dot f) (eta (6 + S.m) C.χ C.ξ (ψ σ l)) + ((C.M i).f f) f / p + p * (g' σ l + (C.M i).β * (dot (eta (6 + S.m) C.χ C.ξ (ψ σ l))) (eta (6 + S.m) C.χ C.ξ (ψ σ l)))
  --> ⊢ (long)
  have cx (σ l) (p : ℕ) (hp : p ∈ range (6 + S.m)) : cv C.χ (ψ σ l) p = u ((p, σ) :: l) := by rw [cv, ← e1 p (mem_range.1 hp), h1]
  have e1' (p : ℕ) (hp : p ∈ range (6 + S.m)) := e1 p (mem_range.1 hp)
  --> e1' : ∀ p ∈ range (6 + S.m), e p = C.χ p  ⊢ (long)
  have xx (σ τ l) (p q : ℕ) (hp : p ∈ range (6 + S.m)) (hq : q ∈ range (6 + S.m)) : xv C.χ (f σ τ l) p q = u ((p, σ) :: (q, τ) :: l) := by rw [xv, ← e1' p hp, ← e1' q hq, ← dot_ctr, h2, h1]
  have m1 (p : ℕ) (hp : p ∈ range 6) : p ∈ range (6 + S.m) := by simp at hp ⊢; /-> hp : p < 6  ⊢ p < 6 + S.m -/ omega
  have m2 (p : ℕ) (hp : p ∈ range S.m) : 6 + p ∈ range (6 + S.m) := by simpa using hp
  filter_upwards [eventually_ge_atTop (6 + S.m), (eventually_all_finset (range 6)).2 fun i hi => C.cusp E e1 e2 h1 h2 _ (fun _ _ => rfl) hg' (mem_range.1 hi) (ε := ε / 6) (by positivity)] with N hN hT
  --> N : ℕ;  hN : 6 + S.m ≤ N  ⊢ (long)
  have h6 : 6 ≤ N := by omega
  have T := sum_nonneg hT
  rw [sum_add_distrib, sum_add_distrib, ← nw_sum] at T
  simp only [sum_comm (s := range 6) (t := univ), ← ls_sum (range 6)] at T
  have A := Sec.bound (u := u) K hN
  --> A : LB N u (S.E1 N u + S.E2 N u) (fun o x => S.bud o x - qf S.m (fun a b => S.h (6 + a) (6 + b)) x) fun o => S.cost o - S.En o
  --> ⊢ (long)
  have A1 : Bq N u (fun o x => S.bud o x - qf S.m (fun a b => S.h (6 + a) (6 + b)) x) + Bq N u (fun o x => C.pR o * qf S.m C.Rv x + C.mu o * dt S.m x x) ≤ 0 := by
    simp only [Bq, ← sum_add_distrib, ← ls_add]; refine sum_nonpos fun σ _ => (ls_mono fun l => ?_).trans ls_zero.le
    --> σ : Bool;  x✝ : σ ∈ univ;  l : LS
    --> ⊢ S.bud (code l) (pv u σ l) - qf S.m (fun a b => S.h (6 + a) (6 + b)) (pv u σ l) + (C.pR (code l) * qf S.m C.Rv (pv u σ l) + C.mu (code l) * dt S.m (pv u σ l) (pv u σ l)) ≤ 0
    by_cases d : l.Nodup
    --> d : List.Nodup l
    · linarith only [hB _ (code_spec d).1 (pv u σ l)]
    --> d : ¬List.Nodup l
    · simp [pv_dup d, Sec.bud, Intra.bud, Intra.w, dt]
  have A2 := nw_mono (N := N) (n := 12) hc u
  --> A2 : nw N 12 (fun o => B) u ≤ nw N 12 (fun o => nuclearRepulsion nuclei + C.C0 + S.En o + C.mu o * (12 - ∑ i ∈ range 6, ↑(oc o i)) - S.cost o - ∑ i ∈ range 6, (C.cq1 i o + ↑(oc o i) * (C.pR (o - 3 ^ i) * C.ro i))) u
  --> ⊢ (long)
  have A3 : ∑ σ, ls N 11 (fun l => C.mu (code l) * (∑ p ∈ range N, u ((p, σ) :: l) * u ((p, σ) :: l) - ∑ p ∈ range 6, u ((p, σ) :: l) * u ((p, σ) :: l))) = nw N 12 (fun o => C.mu o * (12 - ∑ i ∈ range 6, (oc o i : ℝ))) u := by
    obtain ⟨r, rfl⟩ := Nat.exists_eq_add_of_le h6
    --> r : ℕ;  hN : 6 + S.m ≤ 6 + r;  h6 : 6 ≤ 6 + r
    --> A : LB (6 + r) u (S.E1 (6 + r) u + S.E2 (6 + r) u) … fun o => S.cost o - S.En o
    --> A1 : ((Bq (6 + r) u …) + Bq (6 + r) u …) ≤ 0;  A2 : nw (6 + r) 12 (fun o => B) u ≤ nw (6 + r) 12 … u
    --> ⊢ (∑ σ, ls (6 + r) 11 fun l => C.mu (code l) * (∑ p ∈ range (6 + r), u ((p, σ) :: l) * u ((p, σ) :: l) - …)) = nw (6 + r) 12 … u
    have k (i : ℕ) (hi : i < 6) : (∑ σ, ls (6 + r) 11 fun l => C.mu (code ((i, σ) :: l)) * (u ((i, σ) :: l) * u ((i, σ) :: l))) = ls (6 + r) 12 fun l => oc (code l) i * C.mu (code l) * (u l * u l) := by
      simp only [code_occ hi]; refine (nw_an (n := 11) h6 hi (fun o => C.mu (o + 3 ^ i)) u).trans (ls_congr fun l => ?_)
      --> l : LS  ⊢ (fun o => ↑(oc o i) * C.mu (o - 3 ^ i + 3 ^ i)) (code l) * (u l * u l) = …
      rcases lt_or_ge (code l) (3 ^ i) with z | z
      --> z : code l < 3 ^ i
      · simp [oc, Nat.div_eq_of_lt z]
      --> z : 3 ^ i ≤ code l
      · simp only [Nat.sub_add_cancel z]
    have := ls_succ' (N := 6 + r) (n := 11) fun l => C.mu (code l) * (u l * u l)
    --> this : (∑ p ∈ range (6 + r) ×ˢ univ, ls (6 + r) 11 fun l => C.mu (code (p :: l)) * (u (p :: l) * u (p :: l))) = (↑11 + 1) * ls (6 + r) (11 + 1) fun l => C.mu (code l) * (u l * u l)
    rw [sum_product, sum_range_add, scong k, ← ls_sum, sum_comm] at this
    --> this : ((ls (6 + r) 12 fun l => ∑ i ∈ range 6, ↑(oc (code l) i) * C.mu (code l) * (u l * u l)) + ∑ y, ∑ x ∈ range r, ls (6 + r) 11 fun l => C.mu (code ((6 + x, y) :: l)) * (u ((6 + x, y) :: l) * u ((6 + x, y) :: l))) = …
    simp only [sum_range_add, add_sub_cancel_left, mul_sum _ _ (C.mu _), ls_sum]
    --> ⊢ (∑ x, ∑ i ∈ range r, ls (6 + r) 11 fun l => C.mu (code l) * (u ((6 + i, x) :: l) * u ((6 + i, x) :: l))) = …
    simp only [code_vir, ← ls_mul] at this
    --> this : (… + ∑ x, ∑ x_1 ∈ range r, ls (6 + r) 11 fun l => C.mu (code l) * (u ((6 + x_1, x) :: l) * u ((6 + x_1, x) :: l))) = ls (6 + r) (11 + 1) fun l => (↑11 + 1) * (C.mu (code l) * (u l * u l))
    rw [eq_sub_of_add_eq' this, ← ls_sub]; /-> ⊢ (ls (6 + r) (11 + 1) fun l => (↑11 + 1) * (C.mu (code l) * (u l * u l)) - ∑ i ∈ range 6, ↑(oc (code l) i) * C.mu (code l) * (u l * u l)) = … -/ exact ls_congr fun l => by simp only [← sum_mul]; push_cast; /-> l : LS  ⊢ (11 + 1) * (C.mu (code l) * (u l * u l)) - (∑ i ∈ range 6, ↑(oc (code l) i)) * C.mu (code l) * (u l * u l) = C.mu (code l) * (12 - ∑ i ∈ range 6, ↑(oc (code l) i)) * (u l * u l) -/ ring
  have A4 : ∑ σ, ls N 11 (fun l => C.pR (code l) * ∑ i ∈ range 6, C.ro i * (u ((i, σ) :: l) * u ((i, σ) :: l))) = nw N 12 (fun o => ∑ i ∈ range 6, oc o i * (C.pR (o - 3 ^ i) * C.ro i)) u := by
    simp only [mul_sum, ls_sum, nw_sum, ← mul_assoc (C.pR _)]; rw [sum_comm]; /-> ⊢ (∑ y ∈ range 6, ∑ x, ls N 11 fun l => C.pR (code l) * C.ro y * (u ((y, x) :: l) * u ((y, x) :: l))) = ∑ i ∈ range 6, nw N 12 (fun o => …) u -/ exact scong fun i hi => nw_an h6 hi (fun o => C.pR o * C.ro i) u
  have A5 : ∑ σ, ls N 11 (fun l => 100 * ∑ p ∈ range N, u ((p, σ) :: l) * u ((p, σ) :: l)) = 1200 * ip N 12 u u := by
    have := ip_succ (N := N) (n := 11) u u
    --> this : ∑ p ∈ range N ×ˢ univ, ((ip N 11) ((an p) u)) ((an p) u) = (↑11 + 1) * ((ip N (11 + 1)) u) u
    simp only [sum_product_right, ip_ap (n := 11), an_ap] at this
    --> this : (∑ y, ∑ x ∈ range N, ls N 11 fun l => u ((x, y) :: l) * u ((x, y) :: l)) = (↑11 + 1) * ((ip N (11 + 1)) u) u
    simp only [ls_mul, ← mul_sum, ls_sum, this]; push_cast; /-> ⊢ 100 * ((11 + 1) * ((ip N 12) u) u) = 1200 * ((ip N 12) u) u -/ ring
  have A6 : S.E2 N u = ∑ σ, ∑ τ, ls N 10 fun l => ∑ i ∈ range 6, ∑ j ∈ range 6, ∑ p ∈ range (6 + S.m), ∑ q ∈ range (6 + S.m), S.W i j p q * (u ((i, σ) :: (j, τ) :: l) * u ((p, σ) :: (q, τ) :: l)) +
      ∑ i ∈ range 6, (qf S.m (S.J 0 i (code l)) (fun a => u ((i, σ) :: (6 + a, τ) :: l) + u ((6 + a, σ) :: (i, τ) :: l)) + qf S.m (S.J 1 i (code l)) fun a => u ((i, σ) :: (6 + a, τ) :: l) - u ((6 + a, σ) :: (i, τ) :: l)) / 4 +
      S.UP (code l) * ∑ c ∈ range 4, ∑ i ∈ range 4, ∑ j ∈ range 4, bu S.m u (fun p q => S.aP c i p * S.aP c j q) σ τ l ^ 2 := by
    simp only [Sec.E2, PP, HT, Ga, ls_add, sum_add_distrib, ls_sum, ls_mul, mul_sum, sum_comm (s := range _) (t := univ)]; rfl
  rw [LB, A6, Sec.E1, Sec.ga_qf _ _ fun p => p] at A
  have A7 : (B - nuclearRepulsion nuclei - C.C0) * ip N 12 u u + nw N 12 (fun o => S.cost o - S.En o) u + nw N 12 (fun o => ∑ i ∈ range 6, C.cq1 i o) u + nw N 12 (fun o => ∑ i ∈ range 6, oc o i * (C.pR (o - 3 ^ i) * C.ro i)) u ≤ nw N 12 (fun o => C.mu o * (12 - ∑ i ∈ range 6, (oc o i : ℝ))) u := by
    simp only [nw, sum_add_distrib, sub_mul, add_mul, ls_add, ls_sub, ls_mul, ip_ap] at A2 ⊢; linarith only [A2]
  rw [← A3, ← A4] at A7; rw [add_mul, ← A5]
  --> A7 : (… + ∑ σ, ls N 11 fun l => C.pR (code l) * ∑ i ∈ range 6, C.ro i * (u ((i, σ) :: l) * u ((i, σ) :: l))) ≤ ∑ σ, ls N 11 fun l => C.mu (code l) * (∑ p ∈ range N, u ((p, σ) :: l) * u ((p, σ) :: l) - ∑ p ∈ range 6, u ((p, σ) :: l) * u ((p, σ) :: l))
  --> ⊢ (long)
  have fin {z a5 x y e1 e2 bq nw t2 t1 t0 bq' a4 a3 : ℝ} (A : 0 ≤ e1 + e2 + bq + nw) (T : 0 ≤ t2 + t1 + t0) (A1 : bq + bq' ≤ 0) (A7 : z + nw + t0 + a4 ≤ a3) (h1 : e1 + t1 + a3 + a5 ≤ x + bq' + a4) (h2 : e2 + t2 ≤ y) : z + a5 ≤ x + y := by linarith only [A, T, A1, A7, h1, h2]
  refine fin A T A1 A7 ?_ ?_ <;> clear fin A T A1 A7 A2 A3 A4 A5 A6 hT hc hB
  · simp only [Bq, ← sum_add_distrib (s := univ), ← ls_add]; refine sum_le_sum fun σ _ => ls_mono fun l => ?_
    --> σ : Bool;  x✝ : σ ∈ univ;  l : LS  ⊢ (long)
    have o := O σ l (code l)
    have p := sum_le_hasSum (range N) (fun _ _ => mul_self_nonneg _) (E.pol (ψ σ l) (ψ σ l))
    --> p : ∑ i ∈ range N, (dot (e i)) (ψ σ l) * (dot (e i)) (ψ σ l) ≤ (dot (ψ σ l)) (ψ σ l)  ⊢ (long)
    have q := mul_le_mul_of_nonneg_left p (neg_le_iff_add_nonneg.1 (C.hmu (code l)))
    --> q : (C.mu (code l) + 100) * ∑ i ∈ range N, (dot (e i)) (ψ σ l) * (dot (e i)) (ψ σ l) ≤ (C.mu (code l) + 100) * (dot (ψ σ l)) (ψ σ l)
    --> ⊢ (long)
    rw [dt, sum_range_add (fun a => cv _ _ a * cv _ _ a)] at o
    simp +contextual only [qf, dt, cx, m1, m2, h1, pv] at o q ⊢
    --> q : (C.mu (code l) + 100) * ∑ x ∈ range N, u ((x, σ) :: l) * u ((x, σ) :: l) ≤ …  ⊢ (long)
    simp +contextual only [e1']; linarith only [o, q]
  · simp only [← sum_add_distrib (s := univ), ← ls_add]; refine sum_le_sum fun σ _ => sum_le_sum fun τ _ => ls_mono fun l => ?_
    --> σ : Bool;  x✝¹ : σ ∈ univ;  τ : Bool;  x✝ : τ ∈ univ;  l : LS  ⊢ (long)
    have o := C.two (f σ τ l) (code l)
    simp +contextual only [qf, bY, bu, xx, m1, m2] at o ⊢
    simp only [sum_add_distrib, sum_const, card_range, nsmul_eq_mul, Nat.cast_ofNat]; linarith only [o]
end Cont

end Pf
end

noncomputable section
open MeasureTheory Real Finset Filter Topology
namespace Pf

lemma grid_ex (g : ℕ → ℝ) {s : ℝ} (h : g 0 ≤ s) (n : ℕ) : g n ≤ s ∨ ∃ i < n, g i ≤ s ∧ s ≤ g (i + 1) := by
  induction n with
  | zero => exact .inl h
  | succ n ih =>
    rcases ih with k | ⟨i, a, b⟩
    · exact (le_total _ _).imp_right fun a => ⟨n, by omega, k, a⟩
    · exact .inr ⟨i, by omega, b⟩
lemma gsum_anti {n c e} (hc : ∀ j, 0 ≤ c j) (he : ∀ j, 0 ≤ e j) {s t : ℝ} (h : s ≤ t) : gsum n c e t ≤ gsum n c e s :=
  sum_le_sum fun j _ => mul_le_mul_of_nonneg_left (exp_le_exp.2 (by nlinarith [he j])) (hc j)
lemma gsum_nonneg {n c e} (hc : ∀ j, 0 ≤ c j) (s) : 0 ≤ gsum n c e s := sum_nonneg fun j _ => mul_nonneg (hc j) (exp_pos _).le
lemma gsum_lo {n c e} (he : ∀ j, 0 ≤ e j) {s x t : ℝ} (a : s ≤ x) (b : x ≤ t) :
    gsum n c e s - |∑ j ∈ range n, c j * exp (-e j * s) * e j| * (t - s) - (∑ j ∈ range n, |c j * exp (-e j * s)| * e j ^ 2) * (t - s) ^ 2 ≤ gsum n c e x := by
  have h := sub_nonneg.2 a
  --> h : 0 ≤ x - s
  refine le_trans (b := gsum n c e s - (∑ j ∈ range n, c j * exp (-e j * s) * e j) * (x - s) - (∑ j ∈ range n, |c j * exp (-e j * s)| * e j ^ 2) * (x - s) ^ 2) (by gcongr; exact le_abs_self _) ?_
  --> ⊢ gsum n c e s - (∑ j ∈ range n, c j * rexp (-e j * s) * e j) * (x - s) - … * (x - s) ^ 2 ≤ gsum n c e x
  simp only [gsum, sum_mul, ← sum_sub_distrib]; refine sum_le_sum fun j _ => ?_
  --> j : ℕ;  x✝ : j ∈ range n
  --> ⊢ c j * rexp (-e j * s) - c j * rexp (-e j * s) * e j * (x - s) - |c j * rexp (-e j * s)| * e j ^ 2 * (x - s) ^ 2 ≤ c j * rexp (-e j * x)
  rw [show -e j * x = -e j * s + -(e j * (x - s)) by ring, exp_add, ← mul_assoc]; generalize c j * _ = k
  --> k : ℝ  ⊢ k - k * e j * (x - s) - |k| * e j ^ 2 * (x - s) ^ 2 ≤ k * rexp (-(e j * (x - s)))
  have z := mul_nonneg (he j) h
  --> z : 0 ≤ e j * (x - s)
  rw [mul_assoc, mul_assoc, ← mul_pow]; generalize e j * (x - s) = y at z
  --> y : ℝ;  z : 0 ≤ y  ⊢ k - k * y - |k| * y ^ 2 ≤ k * rexp (-y)
  have p := add_one_le_exp (-y)
  --> p : -y + 1 ≤ rexp (-y)
  have q : exp (-y) ≤ 1 - y + y ^ 2 := by rw [exp_neg]; grw [← add_one_le_exp y]; rw [inv_le_iff_one_le_mul₀ (by positivity)]; /-> ⊢ 1 ≤ (1 - y + y ^ 2) * (y + 1) -/ nlinarith [pow_nonneg z 3]
  rcases abs_cases k with ⟨u, v⟩ | ⟨u, v⟩ <;> rw [u] <;> nlinarith [mul_nonneg (abs_nonneg k) (sq_nonneg y)]

def FR (p g s : ℝ) (n : ℕ) : ℝ := 2 * π / (p + g) * exp (-(p * g / (p + g)) * s) * ∑ k ∈ range (n + 1), (2 * (p ^ 2 / (p + g))) ^ k * (2 * (p * g / (p + g))) ^ (n - k) * n.choose k * boys k (p ^ 2 / (p + g) * s)
lemma gnuc_h3 {p g : ℝ} (hp : 0 < p) (hg : 0 ≤ g) (A : Space) (P t u v) :
    HasI (fun x => 1 / ‖x - A‖ * (exp (-g * ‖x - A‖ ^ 2) * h3 p P t u v x)) (rr3 (FR p g (d2 A P)) A P t u v) := by
  have N := (h3_nice hp P t u v).Tmul (tG hg A)
  --> N : Nice fun x => rexp (-g * ‖x - A‖ ^ 2) * h3 p P t u v x
  have pg : 0 < p + g := by positivity
  refine ⟨(wtC A).2 _ N, ?_⟩
  --> ⊢ ∫ (x : Space), … x = rr3 (FR p g (d2 A.ofLp P)) A.ofLp P t u v
  rw [coul_gauss (r := fun z : Space => ‖z - A‖) (by fun_prop) (fun _ => norm_nonneg _) (ae_ne1 A) N.1 ((wtC A).2 _ N) pg
    (fun a => √π ^ 3 * (exp (-(p * g / (p + g) + (p / (p + g)) ^ 2 * a) * d2 A P) * hp3 (p * g / (p + g) + (p / (p + g)) ^ 2 * a) A P t u v)) (by unfold hp3; fun_prop) fun c hc => ?_]
  --> ⊢ 2 / √π / (p + g) * ∫ (s : ℝ) in 0..1, √π ^ 3 * (rexp (-(p * g / (p + g) + (p / (p + g)) ^ 2 * ((p + g) * s ^ 2)) * d2 A.ofLp P) * hp3 (p * g / (p + g) + (p / (p + g)) ^ 2 * ((p + g) * s ^ 2)) A.ofLp P t u v) = …
  · have := rr_lin (fun f u => Continuous f ∧ ∫ s in (0:ℝ)..1, f s = u) (by
        --> ⊢ ∀ (a b : ℝ) (f g : ℝ → ℝ) (u v : ℝ), Continuous f ∧ ∫ (s : ℝ) in 0..1, f s = u → Continuous g ∧ ∫ (s : ℝ) in 0..1, g s = v → (Continuous fun i => a * f i - b * g i) ∧ ∫ (s : ℝ) in 0..1, (fun i => a * f i - b * g i) s = a * u - b * v
        rintro a b f g u v ⟨hf, rfl⟩ ⟨hg, rfl⟩
        --> hg✝ : 0 ≤ g✝;  N : Nice fun x => rexp (-g✝ * ‖x - A‖ ^ 2) * h3 p P t u v x;  pg : 0 < p + g✝;  a b : ℝ
        --> f g : ℝ → ℝ;  hf : Continuous f;  hg : Continuous g
        --> ⊢ … ∧ … = (a * ∫ (s : ℝ) in 0..1, f s) - b * ∫ (s : ℝ) in 0..1, g s
        exact ⟨by fun_prop, by rw [intervalIntegral.integral_sub ((hf.intervalIntegrable _ _).const_mul a) ((hg.intervalIntegrable _ _).const_mul b)]; simp⟩)
      (fun s => p * g / (p + g) + (p / (p + g)) ^ 2 * ((p + g) * s ^ 2)) (fun s => 2 * π / (p + g) * exp (-(p * g / (p + g) + (p / (p + g)) ^ 2 * ((p + g) * s ^ 2)) * d2 A P)) (FR p g (d2 A P)) (A 0 - P 0) (A 1 - P 1) (A 2 - P 2) _
      (fun n _ => ⟨by fun_prop, by
        --> n : ℕ;  x✝ : n ≤ 0 + t + u + v
        --> ⊢ ∫ (s : ℝ) in 0..1, (fun i => 2 * π / (p + g) * rexp (-(p * g / (p + g) + (p / (p + g)) ^ 2 * ((p + g) * i ^ 2)) * d2 A.ofLp P) * (2 * (p * g / (p + g) + (p / (p + g)) ^ 2 * ((p + g) * i ^ 2))) ^ n) s = FR p g (d2 A.ofLp P) n
        simp only [FR, boys, mul_sum, ← intervalIntegral.integral_const_mul]
        rw [← intervalIntegral.integral_finset_sum fun _ _ => Continuous.intervalIntegrable (by fun_prop) _ _]; congr 1; ext s
        --> s : ℝ
        --> ⊢ 2 * π / (p + g) * rexp (-(p * g / (p + g) + (p / (p + g)) ^ 2 * ((p + g) * s ^ 2)) * d2 A.ofLp P) * (2 * (p * g / (p + g) + (p / (p + g)) ^ 2 * ((p + g) * s ^ 2))) ^ n = ∑ i ∈ range (n + 1), 2 * π / (p + g) * rexp (-(p * g / (p + g)) * d2 A.ofLp P) * ((2 * (p ^ 2 / (p + g))) ^ i * (2 * (p * g / (p + g))) ^ (n - i) * ↑(n.choose i) * (s ^ (2 * i) * rexp (-(p ^ 2 / (p + g) * d2 A.ofLp P) * s ^ 2)))
        rw [show (p / (p + g)) ^ 2 * ((p + g) * s ^ 2) = p ^ 2 / (p + g) * s ^ 2 by field_simp]
        --> ⊢ 2 * π / (p + g) * rexp (-(p * g / (p + g) + p ^ 2 / (p + g) * s ^ 2) * d2 A.ofLp P) * (2 * (p * g / (p + g) + p ^ 2 / (p + g) * s ^ 2)) ^ n = …
        generalize p ^ 2 / (p + g) = a; generalize p * g / (p + g) = b
        --> a b : ℝ
        --> ⊢ 2 * π / (p + g) * rexp (-(b + a * s ^ 2) * d2 A.ofLp P) * (2 * (b + a * s ^ 2)) ^ n = ∑ i ∈ range (n + 1), 2 * π / (p + g) * rexp (-b * d2 A.ofLp P) * ((2 * a) ^ i * (2 * b) ^ (n - i) * ↑(n.choose i) * (s ^ (2 * i) * rexp (-(a * d2 A.ofLp P) * s ^ 2)))
        rw [show -(b + a * s ^ 2) * d2 A P = -b * d2 A P + -(a * d2 A P) * s ^ 2 by ring, exp_add, add_comm b, mul_add 2, add_pow, mul_sum]; congr! 1; ring⟩) 0 t u v le_rfl
    rw [rr3, ← this.2, ← intervalIntegral.integral_const_mul]; congr 1; ext s; dsimp only; rw [hp3, pow_zero, mul_one, ← mul_assoc, ← mul_assoc]; congr 2; field_simp; /-> s : ℝ  ⊢ √π ^ 2 = π -/ exact sq_sqrt pi_pos.le
  --> c : ℝ;  hc : 0 ≤ c
  --> ⊢ ∫ (x : Space), rexp (-c * ‖x - A‖ ^ 2) * … = (1 / √(p + g + c)) ^ 3 * (√π ^ 3 * (rexp (-(p * g / (p + g) + (p / (p + g)) ^ 2 * ((p + g) * c / (p + g + c))) * d2 A.ofLp P) * hp3 (p * g / (p + g) + (p / (p + g)) ^ 2 * ((p + g) * c / (p + g + c))) A.ofLp P t u v))
  · simp only [← mul_assoc (exp _) (exp _), ← exp_add, ← add_mul, ← neg_add]
    --> ⊢ ∫ (x : Space), rexp (-(c + g) * ‖x - A‖ ^ 2) * h3 p P t u v x = …
    simp only [gs3, h3, pf, ← prod_mul_distrib]
    --> ⊢ ∫ (x : Space), ∏ x_1, rexp (-(c + g) * (x.ofLp x_1 - A.ofLp x_1) ^ 2) * Pf.hg p (![t, u, v] x_1) (x.ofLp x_1 - P x_1) = …
    rw [int3 fun d x => exp (-(c + g) * (x - A d) ^ 2) * Pf.hg p (![t, u, v] d) (x - P d)]
    --> ⊢ ∏ d, ∫ (x : ℝ), rexp (-(c + g) * (x - A.ofLp d) ^ 2) * Pf.hg p (![t, u, v] d) (x - P d) = …
    simp only [sub_sq_comm _ (A _), conv_h (add_nonneg hc hg) hp, sqrt_div pi_pos.le]
    --> ⊢ ∏ x, √π / √(c + g + p) * Pf.hg ((c + g) * p / (c + g + p)) (![t, u, v] x) (A.ofLp x - P x) = …
    rw [show p * g / (p + g) + (p / (p + g)) ^ 2 * ((p + g) * c / (p + g + c)) = (c + g) * p / (c + g + p) by field_simp; ring, show p + g + c = c + g + p by ring]
    --> ⊢ … = (1 / √(c + g + p)) ^ 3 * (√π ^ 3 * (rexp (-((c + g) * p / (c + g + p)) * d2 A.ofLp P) * hp3 ((c + g) * p / (c + g + p)) A.ofLp P t u v))
    generalize (c + g) * p / (c + g + p) = a
    --> a : ℝ
    --> ⊢ ∏ x, √π / √(c + g + p) * Pf.hg a (![t, u, v] x) (A.ofLp x - P x) = (1 / √(c + g + p)) ^ 3 * (√π ^ 3 * (rexp (-a * d2 A.ofLp P) * hp3 a A.ofLp P t u v))
    simp [Fin.prod_univ_three, Pf.hg, hp3, d2, mul_add, exp_add]; ring
lemma gdist_h3 {p : ℝ} (hp : 0 < p) (n c) {e : ℕ → ℝ} (he : ∀ j, 0 ≤ e j) (A : Space) (P t u v) (F) (hF : F = fun k => ∑ j ∈ range n, c j * FR p (e j) (d2 A P) k) : ∫ x, ‖x - A‖ * gsum n c e (‖x - A‖ ^ 2) * h3 p P t u v x =
    sq2 p (P 0 - A 0) t (rr3 F A P · u v) + sq2 p (P 1 - A 1) u (rr3 F A P t · v) + sq2 p (P 2 - A 2) v (rr3 F A P t u ·) := by
  have I (t u v : ℕ) : HasI (fun x => 1 / ‖x - A‖ * gsum n c e (‖x - A‖ ^ 2) * h3 p P t u v x) (rr3 F A P t u v) := by
    refine (HasI.sum (range n) fun j _ => (gnuc_h3 hp (he j) A P t u v).cmul (c j)).congr (fun x => by simp only [gsum, mul_sum, sum_mul]; congr! 1; ring) ?_
    --> ⊢ rr3 F A.ofLp P t u v = ∑ i ∈ range n, c i * rr3 (FR p (e i) (d2 A.ofLp P)) A.ofLp P t u v
    have (G : ℕ → ℕ → ℝ) (X Y Z : ℝ) (k : ℕ) : rr (fun k => ∑ j ∈ range n, c j * G j k) X Y Z k t u v = ∑ j ∈ range n, c j * rr (G j) X Y Z k t u v := by
      induction h : t + u + v using Nat.strong_induction_on generalizing t u v k with | _ s ih => ?_
      --> s : ℕ
      --> ih : ∀ m < s, ∀ (t u v k : ℕ), t + u + v = m → rr (fun k => ∑ j ∈ range n, c j * G j k) X Y Z k t u v = ∑ j ∈ range n, c j * rr (G j) X Y Z k t u v
      --> h : t + u + v = s
      rw [rr]; conv_rhs => enter [2, j]; rw [rr]
      split_ifs <;> (try rfl) <;> rw [ih _ (by omega) _ _ _ _ rfl, ih _ (by omega) _ _ _ _ rfl] <;> simp only [mul_sum, mul_sub, sum_sub_distrib, mul_left_comm]
    rw [hF]; /-> ⊢ rr3 (fun k => ∑ j ∈ range n, c j * FR p (e j) (d2 A.ofLp P) k) A.ofLp P t u v = … -/ exact this ..
  refine (((HasI.sq2 (I · u v) ..).add (HasI.sq2 (I t · v) ..)).add (HasI.sq2 (I t u ·) ..)).eq fun x => ?_
  --> x : Space
  --> ⊢ … = ((sq2 p (P 0 - A.ofLp 0) t fun x_1 => 1 / ‖x - A‖ * gsum n c e (‖x - A‖ ^ 2) * h3 p P x_1 u v x) + sq2 p (P 1 - A.ofLp 1) u fun x_1 => 1 / ‖x - A‖ * gsum n c e (‖x - A‖ ^ 2) * h3 p P t x_1 v x) + sq2 p (P 2 - A.ofLp 2) v fun x_1 => 1 / ‖x - A‖ * gsum n c e (‖x - A‖ ^ 2) * h3 p P t u x_1 x
  generalize gsum _ _ _ _ = w
  --> w : ℝ
  --> ⊢ ‖x - A‖ * w * h3 p P t u v x = ((sq2 p (P 0 - A.ofLp 0) t fun x_1 => 1 / ‖x - A‖ * w * h3 p P x_1 u v x) + sq2 p (P 1 - A.ofLp 1) u fun x_1 => 1 / ‖x - A‖ * w * h3 p P t x_1 v x) + sq2 p (P 2 - A.ofLp 2) v fun x_1 => 1 / ‖x - A‖ * w * h3 p P t u x_1 x
  nth_rw 1 [show ‖x - A‖ = 1 / ‖x - A‖ * ‖x - A‖ ^ 2 by by_cases h : ‖x - A‖ = 0; simp [h]; field_simp]
  --> ⊢ 1 / ‖x - A‖ * ‖x - A‖ ^ 2 * w * h3 p P t u v x = …
  rw [nsq]; generalize 1 / ‖x - A‖ = r
  --> r : ℝ
  --> ⊢ (r * ∑ d, (x - A).ofLp d ^ 2) * w * h3 p P t u v x = ((sq2 p (P 0 - A.ofLp 0) t fun x_1 => r * w * h3 p P x_1 u v x) + sq2 p (P 1 - A.ofLp 1) u fun x_1 => r * w * h3 p P t x_1 v x) + sq2 p (P 2 - A.ofLp 2) v fun x_1 => r * w * h3 p P t u x_1 x
  have (t u v : ℕ) : h3 p P t u v x = hg p t (x 0 - P 0) * hg p u (x 1 - P 1) * hg p v (x 2 - P 2) := by rw [h3, pf, Fin.prod_univ_three]; rfl
  have e (d t) := sq2_hg hp (P d) (A d) (x d) t
  --> he : ∀ (j : ℕ), 0 ≤ e✝ j;  hF : F = fun k => ∑ j ∈ range n, c j * FR p (e✝ j) (d2 A.ofLp P) k
  --> I : ∀ (t u v : ℕ), HasI (fun x => 1 / ‖x - A‖ * gsum n c e✝ (‖x - A‖ ^ 2) * h3 p P t u v x) (rr3 F A.ofLp P t u v)
  --> e : ∀ (d : Fin 3) (t : ℕ), (x.ofLp d - A.ofLp d) ^ 2 * hg p t (x.ofLp d - P d) = sq2 p (P d - A.ofLp d) t fun t => hg p t (x.ofLp d - P d)
  simp only [this, sq2, Fin.sum_univ_three, PiLp.sub_apply] at e ⊢
  --> e : ∀ (d : Fin 3) (t : ℕ), … = hg p (t + 2) (x.ofLp d - P d) / (4 * p ^ 2) + (P d - A.ofLp d) / p * hg p (t + 1) (x.ofLp d - P d) + ((P d - A.ofLp d) ^ 2 + (2 * ↑t + 1) / (2 * p)) * hg p t (x.ofLp d - P d) + 2 * (P d - A.ofLp d) * ↑t * hg p (t - 1) (x.ofLp d - P d) + ↑t * ↑(t - 1) * hg p (t - 2) (x.ofLp d - P d)
  --> ⊢ (long)
  linear_combination w * (r * hg p u (x 1 - P 1) * hg p v (x 2 - P 2) * e 0 t + r * hg p t (x 0 - P 0) * hg p v (x 2 - P 2) * e 1 u + r * hg p t (x 0 - P 0) * hg p u (x 1 - P 1) * e 2 v)

def tay (a g : ℝ) (n : ℕ → ℕ) : ℝ := √(a * ((2 * g) ^ n 0 / (n 0).factorial * ((2 * g) ^ n 1 / (n 1).factorial) * ((2 * g) ^ n 2 / (n 2).factorial)))
def n3 (k : (ℕ × ℕ) × ℕ) (d : ℕ) : ℕ := if d = 0 then k.1.1 else if d = 1 then k.1.2 else k.2
lemma taylor {a g : ℝ} (ha : 0 ≤ a) (hg : 0 ≤ g) (x y : Space) : HasSum (fun k => tay a g (n3 k) * cg3 g 0 (n3 k) x * (tay a g (n3 k) * cg3 g 0 (n3 k) y)) (a * exp (-g * ‖x - y‖ ^ 2)) := by
  have s (x y : ℝ) : HasSum (fun n : ℕ => (2 * g) ^ n / n.factorial * cg g 0 n x * cg g 0 n y) (exp (-g * (x - y) ^ 2)) :=
    hs_congr ((NormedSpace.expSeries_div_hasSum_exp (2 * g * x * y)).mul_left (exp (-g * x ^ 2) * exp (-g * y ^ 2))) (fun n => by simp only [cg, sub_zero]; ring) (by simp only [← exp_eq_exp_ℝ, ← exp_add]; /-> x y : ℝ  ⊢ rexp (-g * (x - y) ^ 2) = rexp (-g * x ^ 2 + -g * y ^ 2 + 2 * g * x * y) -/ ring_nf)
  have m {ι κ : Type} {f : ι → ℝ} {h : κ → ℝ} {a b} (A : HasSum f a) (B : HasSum h b) : HasSum (fun k : ι × κ => f k.1 * h k.2) (a * b) := A.mul B (summable_mul_of_summable_norm A.summable.norm B.summable.norm)
  have := (m (m (s (x 0) (y 0)) (s (x 1) (y 1))) (s (x 2) (y 2))).mul_left a
  --> this : HasSum (fun i => a * ((2 * g) ^ i.1.1 / ↑i.1.1.factorial * cg g 0 i.1.1 (x.ofLp 0) * cg g 0 i.1.1 (y.ofLp 0) * ((2 * g) ^ i.1.2 / ↑i.1.2.factorial * cg g 0 i.1.2 (x.ofLp 1) * cg g 0 i.1.2 (y.ofLp 1)) * ((2 * g) ^ i.2 / ↑i.2.factorial * cg g 0 i.2 (x.ofLp 2) * cg g 0 i.2 (y.ofLp 2)))) (a * (rexp (-g * (x.ofLp 0 - y.ofLp 0) ^ 2) * rexp (-g * (x.ofLp 1 - y.ofLp 1) ^ 2) * rexp (-g * (x.ofLp 2 - y.ofLp 2) ^ 2)))
  refine hs_congr this (fun k => ?_) (by rw [gs3, Fin.prod_univ_three])
  --> k : (ℕ × ℕ) × ℕ
  --> ⊢ … = a * ((2 * g) ^ k.1.1 / ↑k.1.1.factorial * cg g 0 k.1.1 (x.ofLp 0) * cg g 0 k.1.1 (y.ofLp 0) * ((2 * g) ^ k.1.2 / ↑k.1.2.factorial * cg g 0 k.1.2 (x.ofLp 1) * cg g 0 k.1.2 (y.ofLp 1)) * ((2 * g) ^ k.2 / ↑k.2.factorial * cg g 0 k.2 (x.ofLp 2) * cg g 0 k.2 (y.ofLp 2)))
  rw [mul_mul_mul_comm, tay, mul_self_sqrt (by positivity)]; simp [cg3, pf, Fin.prod_univ_three, n3]; /-> ⊢ a * ((2 * g) ^ k.1.1 / ↑k.1.1.factorial * ((2 * g) ^ k.1.2 / ↑k.1.2.factorial) * ((2 * g) ^ k.2 / ↑k.2.factorial)) * (cg g 0 k.1.1 (x.ofLp 0) * cg g 0 k.1.2 (x.ofLp 1) * cg g 0 k.2 (x.ofLp 2) * (cg g 0 k.1.1 (y.ofLp 0) * cg g 0 k.1.2 (y.ofLp 1) * cg g 0 k.2 (y.ofLp 2))) = … -/ ring
lemma onsager {ι : Type*} (s : Finset ι) (q : ι → ℝ) (x : ι → Space) {n K : ℕ} {a g : ℕ → ℝ} (ha : ∀ j, 0 ≤ a j) (hg : ∀ j, 0 ≤ g j) {m : ℕ → ℕ} {p : ℕ → ℕ → ℕ}
    (h : ∀ k < K, m k < n ∧ ∀ j < k, m k ≠ m j ∨ p k 0 ≠ p j 0 ∨ p k 1 ≠ p j 1 ∨ p k 2 ≠ p j 2) :
    ∑ k ∈ range K, (∑ i ∈ s, q i * (tay (a (m k)) (g (m k)) (p k) * cg3 (g (m k)) 0 (p k) (x i))) ^ 2 ≤ ∑ i ∈ s, ∑ j ∈ s, q i * q j * gsum n a g (‖x i - x j‖ ^ 2) := by
  simp only [gsum, mul_sum, sum_comm (t := range n)]
  --> ⊢ … ≤ ∑ y ∈ range n, ∑ x_1 ∈ s, ∑ x_2 ∈ s, q x_1 * q x_2 * (a y * rexp (-g y * ‖x x_1 - x x_2‖ ^ 2))
  rw [← sum_fiberwise_of_maps_to (g := m) (t := range n) fun k hk => mem_range.2 (h k (mem_range.1 hk)).1]
  --> ⊢ ∑ j ∈ range n, ∑ i ∈ range K with m i = j, (∑ i_1 ∈ s, q i_1 * (tay (a (m i)) (g (m i)) (p i) * cg3 (g (m i)) 0 (p i) (x i_1))) ^ 2 ≤ …
  refine sum_le_sum fun w _ => ?_
  --> w : ℕ;  x✝ : w ∈ range n
  --> ⊢ ∑ i ∈ range K with m i = w, … ≤ ∑ x_1 ∈ s, ∑ x_2 ∈ s, q x_1 * q x_2 * (a w * rexp (-g w * ‖x x_1 - x x_2‖ ^ 2))
  have H := hs_congr (hasSum_sum (s := s) fun i _ => hasSum_sum (s := s) fun j _ => (taylor (ha w) (hg w) (x i) (x j)).mul_left (q i * q j))
    (g := fun k => (∑ i ∈ s, q i * (tay (a w) (g w) (n3 k) * cg3 (g w) 0 (n3 k) (x i))) ^ 2) (fun k => by rw [sq, sum_mul_sum]; congr! 2; ring) rfl
  --> H : HasSum (fun k => (∑ i ∈ s, q i * (tay (a w) (g w) (n3 k) * cg3 (g w) 0 (n3 k) (x i))) ^ 2) (∑ i ∈ s, ∑ i_1 ∈ s, q i * q i_1 * (a w * rexp (-g w * ‖x i - x i_1‖ ^ 2)))
  refine le_of_eq_of_le ?_ (sum_le_hasSum (((range K).filter (m · = w)).image fun k => ((p k 0, p k 1), p k 2)) (fun _ _ => sq_nonneg _) H)
  --> ⊢ … = ∑ i ∈ image (fun k => ((p k 0, p k 1), p k 2)) ({x ∈ range K | m x = w}), (∑ i_1 ∈ s, q i_1 * (tay (a w) (g w) (n3 i) * cg3 (g w) 0 (n3 i) (x i_1))) ^ 2
  rw [sum_image fun i hi j hj e => by have := h i; have := h j; simp at hi hj e; /-> i j : ℕ;  this✝ : i < K → m i < n ∧ ∀ j < i, m i ≠ m j ∨ p i 0 ≠ p j 0 ∨ p i 1 ≠ p j 1 ∨ p i 2 ≠ p j 2;  this : j < K → m j < n ∧ ∀ j_1 < j, m j ≠ m j_1 ∨ p j 0 ≠ p j_1 0 ∨ p j 1 ≠ p j_1 1 ∨ p j 2 ≠ p j_1 2;  hi : i < K ∧ m i = w;  hj : j < K ∧ m j = w;  e : (p i 0 = p j 0 ∧ p i 1 = p j 1) ∧ p i 2 = p j 2  ⊢ i = j -/ grind]
  --> ⊢ … = ∑ x_1 ∈ range K with m x_1 = w, (∑ i ∈ s, q i * (tay (a w) (g w) (n3 ((p x_1 0, p x_1 1), p x_1 2)) * cg3 (g w) 0 (n3 ((p x_1 0, p x_1 1), p x_1 2)) (x i))) ^ 2
  refine sum_congr rfl fun k hk => ?_
  --> k : ℕ;  hk : k ∈ {x ∈ range K | m x = w}
  --> ⊢ (∑ i ∈ s, q i * (tay (a (m k)) (g (m k)) (p k) * cg3 (g (m k)) 0 (p k) (x i))) ^ 2 = (∑ i ∈ s, q i * (tay (a w) (g w) (n3 ((p k 0, p k 1), p k 2)) * cg3 (g w) 0 (n3 ((p k 0, p k 1), p k 2)) (x i))) ^ 2
  simp [(mem_filter.1 hk).2, tay, cg3, pf, Fin.prod_univ_three, n3]

def ep1 (a x : ℝ) : ℝ := √π / 2 / √a * (2 / √π * ∫ t in (0 : ℝ)..√a * x, exp (-t ^ 2))
lemma ep1_der {a : ℝ} (h : 0 < a) (x) : HasDerivAt (ep1 a) (exp (-a * x ^ 2)) x := …  -- left out, as it's much like another proof
lemma ind_ftc {a b : ℝ} (h : a ≤ b) {F f : ℝ → ℝ} (d : ∀ x, HasDerivAt F (f x) x) (c : Continuous f) : ∫ x, ind a b x * f x = F b - F a := …  -- left out, as it's much like another proof
def ep2 (e x : ℝ) : ℝ := x * ep1 e x + exp (-e * x ^ 2) / (2 * e)
lemma ind_k {e : ℝ} (he : 0 < e) (a b) {f : ℝ → ℝ} (hf : Nice f) : ∫ z : ℝ × ℝ, exp (-e * (z.1 - z.2) ^ 2) * (ind a b z.1 * f z.2) = ∫ x, ind a b x * ∫ y, exp (-e * (x - y) ^ 2) * f y := by
  rw [(((ind_nice a b).tens hf).Tmul (temp_exp he.le (f := fun z : ℝ × ℝ => z.1 - z.2) (by fun_prop))).fub]; /-> ⊢ ∫ (x : ℝ) (y : ℝ), rexp (-e * ((x, y).1 - (x, y).2) ^ 2) * (ind a b (x, y).1 * f (x, y).2) = … -/ simp only [mul_left_comm _ (ind _ _ _), integral_const_mul]
lemma ind_k_ind {a b c d e : ℝ} (h : a ≤ b) (k : c ≤ d) (he : 0 < e) : ∫ z : ℝ × ℝ, exp (-e * (z.1 - z.2) ^ 2) * (ind a b z.1 * ind c d z.2) = ep2 e (b - c) - ep2 e (b - d) - (ep2 e (a - c) - ep2 e (a - d)) := by
  have D (x) : HasDerivAt (ep2 e) (ep1 e x) x := (((hasDerivAt_id' x).fun_mul (ep1_der he x)).fun_add (((hasDerivAt_pow 2 x).const_mul (-e)).exp.div_const _)).congr_deriv (by generalize exp _ = z; simp; field_simp; /-> x z : ℝ  ⊢ ep1 e x + x * z + -(x * z) = ep1 e x -/ ring)
  have C : Continuous (ep1 e) := continuous_iff_continuousAt.2 fun x => (ep1_der he x).continuousAt
  rw [ind_k he _ _ (ind_nice c d), ← ind_ftc h (fun x => ((D _).comp_sub_const x c).fun_sub ((D _).comp_sub_const x d)) (by fun_prop)]
  --> ⊢ ∫ (x : ℝ), ind a b x * ∫ (y : ℝ), rexp (-e * (x - y) ^ 2) * ind c d y = ∫ (x : ℝ), ind a b x * (ep1 e (x - c) - ep1 e (x - d))
  refine icongr fun x => congrArg _ ?_
  --> x : ℝ  ⊢ ∫ (y : ℝ), rexp (-e * (x - y) ^ 2) * ind c d y = ep1 e (x - c) - ep1 e (x - d)
  simp only [mul_comm (exp _)]; rw [ind_ftc k (fun y => ((ep1_der he _).comp_const_sub x y).fun_neg.congr_deriv (neg_neg _)) (by fun_prop)]; /-> ⊢ -ep1 e (x - d) - -ep1 e (x - c) = ep1 e (x - c) - ep1 e (x - d) -/ ring
lemma ind_ind {a b c d : ℝ} (h : a ≤ b) (k : c ≤ d) : ∫ x, ind a b x * ind c d x = |b - c| / 2 - |b - d| / 2 - (|a - c| / 2 - |a - d| / 2) := by
  rw [icongr (g := (Set.Ico (max a c) (min b d)).indicator 1) fun x => by simp only [ind, Set.indicator, Set.mem_Ico, Pi.one_apply]; grind, integral_indicator_one measurableSet_Ico, volume_real_Ico]; /-> ⊢ max (min b d - max a c) 0 = |b - c| / 2 - |b - d| / 2 - (|a - c| / 2 - |a - d| / 2) -/ grind
def prim (a x : ℝ) (n : ℕ) (E : ℕ → ℝ) : ℝ := ∑ t ∈ range (n + 1), E t * if t = 0 then ep1 a x else -hg a (t - 1) x
lemma ind_he {a b p : ℝ} (h : a ≤ b) (hp : 0 < p) (P n) (E : ℕ → ℝ) : ∫ x, ind a b x * ∑ t ∈ range (n + 1), E t * hg p t (x - P) = prim p (b - P) n E - prim p (a - P) n E := by
  refine ind_ftc h (F := fun x => prim p (x - P) n E) (fun x => HasDerivAt.fun_sum fun t _ => HasDerivAt.const_mul _ ?_) (by fun_prop)
  --> x : ℝ;  t : ℕ;  x✝ : t ∈ range (n + 1)
  --> ⊢ HasDerivAt (fun x => if t = 0 then ep1 p (x - P) else -hg p (t - 1) (x - P)) (hg p t (x - P)) x
  rcases t with _ | t
  --> x✝ : 0 ∈ range (n + 1)
  --> ⊢ HasDerivAt (fun x => if 0 = 0 then ep1 p (x - P) else -hg p (0 - 1) (x - P)) (hg p 0 (x - P)) x
  · simpa [hg_zero] using (ep1_der hp _).comp_sub_const x P
  --> x✝ : t + 1 ∈ range (n + 1)
  --> ⊢ HasDerivAt (fun x => if t + 1 = 0 then ep1 p (x - P) else -hg p (t + 1 - 1) (x - P)) (hg p (t + 1) (x - P)) x
  · simpa using ((hg_der p t _).comp_sub_const x P).fun_neg
lemma ind_k_cg {a b p e : ℝ} (h : a ≤ b) (hp : 0 < p) (he : 0 < e) (P n) : ∫ z : ℝ × ℝ, exp (-e * (z.1 - z.2) ^ 2) * (ind a b z.1 * cg p P n z.2) =
    √(π / (e + p)) * prim (e * p / (e + p)) (b - P) n (ec p 0 0 n 0) - √(π / (e + p)) * prim (e * p / (e + p)) (a - P) n (ec p 0 0 n 0) := by
  rw [ind_k he _ _ ((he_cg hp P n).nice hp), ← mul_sub, ← ind_he h (by positivity), ← integral_const_mul]
  --> ⊢ ∫ (x : ℝ), ind a b x * ∫ (y : ℝ), rexp (-e * (x - y) ^ 2) * cg p P n y = ∫ (a_1 : ℝ), √(π / (e + p)) * (ind a b a_1 * ∑ t ∈ range (n + 1), ec p 0 0 n 0 t * hg (e * p / (e + p)) t (a_1 - P))
  refine icongr fun x => ?_
  --> x : ℝ
  --> ⊢ … = √(π / (e + p)) * (ind a b x * ∑ t ∈ range (n + 1), ec p 0 0 n 0 t * hg (e * p / (e + p)) t (x - P))
  rw [(HasI.sum (range (n + 1)) fun t _ => ((hg_nice hp t P).Tmul (temp_exp he.le (f := fun y => x - y) (by fun_prop))).hasI.cmul (ec p 0 0 n 0 t)).eq fun y => by simp only [(he_cg hp P n).2, mul_sum, mul_left_comm]]
  --> ⊢ ind a b x * ∑ i ∈ range (n + 1), ec p 0 0 n 0 i * ∫ (x_1 : ℝ), rexp (-e * (x - x_1) ^ 2) * hg p i (x_1 - P) = …
  simp only [conv_h he.le hp, mul_sum]; congr! 1; /-> a✝ : x✝ ∈ range (n + 1)  ⊢ ind a b x * (ec p 0 0 n 0 x✝ * (√(π / (e + p)) * hg (e * p / (e + p)) x✝ (x - P))) = √(π / (e + p)) * (ind a b x * (ec p 0 0 n 0 x✝ * hg (e * p / (e + p)) x✝ (x - P))) -/ ring

def EE (e e' c : ℝ) (C : Space) (z : Space × Space) : ℝ := exp (-e * ‖z.1 - C‖ ^ 2) * exp (-e' * ‖z.2 - C‖ ^ 2) * exp (-c * ‖z.1 - z.2‖ ^ 2)
lemma EE_nice {e e' c : ℝ} (h : 0 < e) (k : 0 < e') (hc : 0 ≤ c) (C) : Nice (EE e e' c C) := ((g3_nice h C).tens (g3_nice k C)).mulT (tK hc)
lemma EE_mul (e e' c d C z) : exp (-d * ‖z.1 - z.2‖ ^ 2) * EE e e' c C z = EE e e' (c + d) C z := by simp only [EE, ← exp_add]; /-> ⊢ rexp (-d * ‖z.1 - z.2‖ ^ 2 + (-e * ‖z.1 - C‖ ^ 2 + -e' * ‖z.2 - C‖ ^ 2 + -c * ‖z.1 - z.2‖ ^ 2)) = rexp (-e * ‖z.1 - C‖ ^ 2 + -e' * ‖z.2 - C‖ ^ 2 + -(c + d) * ‖z.1 - z.2‖ ^ 2) -/ ring_nf
lemma EE_int {e e' c : ℝ} (h : 0 < e) (k : 0 < e') (hc : 0 ≤ c) (C) : HasI (EE e e' c C) (Bas.kpre e e' c 0) :=
  (int_h3kh3 h k hc C C 0 0 0 0 0 0).congr (fun z => by rw [EE, gs3 e, gs3 e']; simp [h3, pf, Fin.prod_univ_three, hg_zero]; ring) (by simp [Bas.kpre, d2, hp3, hp])
lemma EE_EE {a b : ℝ} (h : 0 < a + b) (c d : ℝ) (A B : Space) (z) : EE a a c A z * EE b b d B z = exp (-(a * b / (a + b)) * ‖A - B‖ ^ 2) ^ 2 * EE (a + b) (a + b) (c + d) ((a + b)⁻¹ • (a • A + b • B)) z := by
  simp only [EE, sq (exp _), ← exp_add, nsq, Fin.sum_univ_three]; congr 1; simp; field_simp; ring
lemma EE_comp {e e' f f' c d : ℝ} (h : 0 < e' + f' + c + d) (C x x') : ∫ y, EE e e' c C (x, y) * EE f f' d C (x', y) =
    √(π / (e' + f' + c + d)) ^ 3 * EE (e + (e' + f') * c / (e' + f' + c + d)) (f + (e' + f') * d / (e' + f' + c + d)) (c * d / (e' + f' + c + d)) C (x, x') := by
  have := four_gauss h 0
  --> this : ∫ (k : Space), rexp (-(e' + f' + c + d) * ‖k‖ ^ 2) * cos (inner ℝ k 0) = √(π / (e' + f' + c + d)) ^ 3 * rexp (-(1 / (4 * (e' + f' + c + d))) * ‖0‖ ^ 2)
  simp only [inner_zero_right, cos_zero, norm_zero, zero_pow two_ne_zero, mul_zero, exp_zero, mul_one] at this
  --> this : ∫ (k : Space), rexp (-(e' + f' + c + d) * ‖k‖ ^ 2) = √(π / (e' + f' + c + d)) ^ 3
  rw [← this, ← integral_sub_right_eq_self (fun k : Space => exp (-(e' + f' + c + d) * ‖k‖ ^ 2)) ((e' + f' + c + d)⁻¹ • ((e' + f') • C + c • x + d • x')), ← integral_mul_const]
  --> ⊢ … = ∫ (a : Space), rexp (-(e' + f' + c + d) * ‖a - (e' + f' + c + d)⁻¹ • ((e' + f') • C + c • x + d • x')‖ ^ 2) * … ∂volume
  refine icongr fun y => ?_
  --> y : Space  ⊢ … = rexp (-(e' + f' + c + d) * ‖y - …‖ ^ 2) * …
  simp only [EE, ← exp_add, nsq, mul_sum, ← sum_add_distrib]; congr! 2; simp; field_simp; /-> x✝ : Fin 3;  a✝ : x✝ ∈ univ  ⊢ (long) -/ ring
lemma EE_two {e e' f f' c d : ℝ} (h1 : 0 ≤ e) (h2 : 0 ≤ e') (h3 : 0 ≤ f) (h4 : 0 < f') (hc : 0 ≤ c) (hd : 0 ≤ d) (b : Bas) (C μ ν) :
    HasI (fun y => (∫ x, b.f μ x * EE e e' c (pt C) (x, y)) * ∫ x, b.f ν x * EE f f' d (pt C) (x, y))
      (√(π / (e' + f' + c + d)) ^ 3 * b.ecg (e + (e' + f') * c / (e' + f' + c + d)) (f + (e' + f') * d / (e' + f' + c + d)) (c * d / (e' + f' + c + d)) C μ ν) := by
  have N : Nice fun z : Space × Space × Space => b.f μ z.2.1 * EE e e' c (pt C) (z.2.1, z.1) * (b.f ν z.2.2 * EE f f' d (pt C) (z.2.2, z.1)) :=
    (((g3_nice h4 (pt C)).tens ((b.f μ).nice.tens (b.f ν).nice)).mulT (.of_bdd (f := fun z : Space × Space × Space => EE e e' c (pt C) (z.2.1, z.1) * EE f 0 d (pt C) (z.2.2, z.1)) (by unfold EE; fun_prop) 1 fun z => by
      --> z : Space × Space × Space  ⊢ ‖EE e e' c (pt C) (z.2.1, z.1) * EE f 0 d (pt C) (z.2.2, z.1)‖ ≤ 1
      simp only [EE, ← exp_add, norm_eq_abs, abs_exp, exp_le_one_iff, neg_mul, ← neg_add, neg_nonpos]; positivity)).congr fun z => by simp [EE]; /-> z : Space × Space × Space  ⊢ (long) -/ ring
  simp only [← int_tens]
  --> ⊢ HasI (fun y => ∫ (z : Space × Space), (b.f μ) z.1 * EE e e' c (pt C) (z.1, y) * ((b.f ν) z.2 * EE f f' d (pt C) (z.2, y))) …
  refine ⟨N.marg.int, N.fub.symm.trans (N.fub'.trans ?_)⟩
  --> ⊢ ∫ (y : Space × Space) (x : Space), (b.f μ) (x, y).2.1 * EE e e' c (pt C) ((x, y).2.1, (x, y).1) * ((b.f ν) (x, y).2.2 * EE f f' d (pt C) ((x, y).2.2, (x, y).1)) = √(π / (e' + f' + c + d)) ^ 3 * …
  rw [← b.ecg_eq (by positivity) (by positivity) (by positivity), ← integral_const_mul]; refine icongr fun z => ?_
  --> z : Space × Space
  --> ⊢ ∫ (x : Space), (b.f μ) (x, z).2.1 * EE e e' c (pt C) ((x, z).2.1, (x, z).1) * ((b.f ν) (x, z).2.2 * EE f f' d (pt C) ((x, z).2.2, (x, z).1)) = √(π / (e' + f' + c + d)) ^ 3 * (rexp (-… * ‖z.1 - pt C‖ ^ 2) * rexp (-… * ‖z.2 - pt C‖ ^ 2) * rexp (-(c * d / (e' + f' + c + d)) * ‖z.1 - z.2‖ ^ 2) * ((b.f μ) z.1 * (b.f ν) z.2))
  dsimp only; rw [icongr fun _ => mul_mul_mul_comm .., integral_const_mul, EE_comp (by positivity), EE]; /-> ⊢ (b.f μ) z.1 * (b.f ν) z.2 * (√(π / (e' + f' + c + d)) ^ 3 * (rexp (… * ‖(z.1, z.2).1 - pt C‖ ^ 2) * rexp (… * ‖(z.1, z.2).2 - pt C‖ ^ 2) * rexp (-(c * d / (e' + f' + c + d)) * ‖(z.1, z.2).1 - (z.1, z.2).2‖ ^ 2))) = √(π / (e' + f' + c + d)) ^ 3 * (rexp (-(e + (e' + f') * c / (e' + f' + c + d)) * ‖z.1 - pt C‖ ^ 2) * rexp (-(f + (e' + f') * d / (e' + f' + c + d)) * ‖z.2 - pt C‖ ^ 2) * … * ((b.f μ) z.1 * (b.f ν) z.2)) -/ ring

lemma span_on {n : ℕ} {b χ : ℕ → F1} (h : ON n χ) (X : ℕ → ℕ → ℝ) (e : ∀ p < n, χ p = lc n b (X p)) {η} (k : Perp n χ η) {i} (hi : i < n) : dot (b i) η = 0 := by
  have : (Matrix.of fun (p i : Fin n) => X p i) * Matrix.of (fun (i q : Fin n) => dot (b i) (χ q)) = 1 := by
    ext p q; have := h p p.2 q q.2; rw [e p p.2, lc_l, sum_range] at this; /-> p q : Fin n;  this : ∑ i, X ↑p ↑i * (dot (b ↑i)) (χ ↑q) = if ↑p = ↑q then 1 else 0  ⊢ ((Matrix.of fun p i => X ↑p ↑i) * Matrix.of fun i q => (dot (b ↑i)) (χ ↑q)) p q = 1 p q -/ simpa [Matrix.mul_apply, Matrix.one_apply, Fin.val_inj] using this
  have z : (Matrix.of fun (p i : Fin n) => X p i).mulVec (fun i => dot (b i) η) = 0 := by
    ext p; have := k p p.2; /-> p : Fin n;  this : (dot (χ ↑p)) η = 0  ⊢ (Matrix.of fun p i => X ↑p ↑i).mulVec (fun i => (dot (b ↑i)) η) p = 0 p -/ rwa [e p p.2, lc_l, sum_range] at this
  have := congrArg (·.mulVec fun i : Fin n => dot (b i) η) (mul_eq_one_comm.1 this)
  --> this : (((Matrix.of fun i q => (dot (b ↑i)) (χ ↑q)) * Matrix.of fun p i => X ↑p ↑i).mulVec fun i => (dot (b ↑i)) η) = Matrix.mulVec 1 fun i => (dot (b ↑i)) η
  simp only [← Matrix.mulVec_mulVec, z, Matrix.mulVec_zero, Matrix.one_mulVec] at this; /-> this : 0 = fun i => (dot (b ↑i)) η -/ exact (congrFun this ⟨i, hi⟩).symm
section
variable {V : Type*} [AddCommGroup V] [Module ℝ V]
lemma lc_qf (B : V →ₗ[ℝ] V →ₗ[ℝ] ℝ) (n a b x) : B (lc n a x) (lc n b x) = qf n (fun i j => B (a i) (b j)) x := by
  rw [lc_l]; simp only [lc_r, qf, mul_sum]; congr! 2; /-> a✝¹ : x✝¹ ∈ range n;  a✝ : x✝ ∈ range n  ⊢ x x✝¹ * (x x✝ * (B (a x✝¹)) (b x✝)) = x x✝¹ * (B (a x✝¹)) (b x✝) * x x✝ -/ ring
lemma lc_two (B : V →ₗ[ℝ] V →ₗ[ℝ] ℝ) {n m a b} {M : ℕ → ℕ → ℝ} (h : ∀ {i j}, i < n → j < m → M i j = B (a i) (b j)) (x y : ℕ → ℝ) : ∑ i ∈ range n, x i * ∑ j ∈ range m, y j * M i j = B (lc n a x) (lc m b y) := by
  rw [lc_l]; /-> ⊢ ∑ i ∈ range n, x i * ∑ j ∈ range m, y j * M i j = ∑ i ∈ range n, x i * (B (a i)) (lc m b y) -/ exact scong fun i hi => by rw [lc_r, scong fun j hj => by rw [h hi hj]]
lemma lc_L (B : V →ₗ[ℝ] V →ₗ[ℝ] ℝ) {n a w} {M : ℕ → ℝ} (h : ∀ i < n, M i = B (a i) w) (x : ℕ → ℝ) : ∑ i ∈ range n, x i * M i = B (lc n a x) w := by rw [lc_l]; /-> ⊢ ∑ i ∈ range n, x i * M i = ∑ i ∈ range n, x i * (B (a i)) w -/ exact scong fun i hi => by rw [h i hi]
lemma lc_R (L : V →ₗ[ℝ] ℝ) {n a} {M : ℕ → ℝ} (h : ∀ i < n, M i = L (a i)) (x : ℕ → ℝ) : ∑ i ∈ range n, x i * M i = L (lc n a x) := by rw [lc_r]; /-> ⊢ ∑ i ∈ range n, x i * M i = ∑ i ∈ range n, x i * L (a i) -/ exact scong fun i hi => by rw [h i hi]
end
lemma qf_ext {m} {X Y : ℕ → ℕ → ℝ} (h : ∀ a < m, ∀ b < m, X a b = Y a b) (x) : qf m X x = qf m Y x := qf_congr (fun a ha b hb => by rw [h a ha b hb, h b hb a ha]) x
lemma qf_tri {m} {X : ℕ → ℕ → ℝ} (h : ∀ a < m, ∀ b < m, X a b = X b a) (x) : qf m (fun a b => if a < b then 0 else if a = b then X a b else 2 * X a b) x = qf m X x :=
  qf_congr (fun a ha b hb => by have := h a ha b hb; grind) x
lemma tri_sym {n} {M : ℕ → ℕ → ℝ} (h : ∀ a < n, ∀ b < n, M a b = M b a) (x y : ℕ → ℝ) : ∑ i ∈ range n, x i * (y i * M i i + 2 * ∑ j ∈ range i, y j * M i j) + ∑ i ∈ range n, y i * (x i * M i i + 2 * ∑ j ∈ range i, x j * M i j) =
    2 * ∑ i ∈ range n, x i * ∑ j ∈ range n, y j * M i j := by
  induction n with
  --> h : ∀ a < 0, ∀ b < 0, M a b = M b a
  --> ⊢ ∑ i ∈ range 0, … + ∑ i ∈ range 0, … = 2 * ∑ i ∈ range 0, x i * ∑ j ∈ range 0, y j * M i j
  | zero => simp
  | succ n ih =>
    --> ih : (∀ a < n, ∀ b < n, M a b = M b a) → ∑ i ∈ range n, x i * (y i * M i i + 2 * ∑ j ∈ range i, y j * M i j) + ∑ i ∈ range n, y i * (x i * M i i + 2 * ∑ j ∈ range i, x j * M i j) = 2 * ∑ i ∈ range n, x i * ∑ j ∈ range n, y j * M i j
    --> h : ∀ a < n + 1, ∀ b < n + 1, M a b = M b a
    --> ⊢ ∑ i ∈ range (n + 1), … + ∑ i ∈ range (n + 1), … = 2 * ∑ i ∈ range (n + 1), x i * ∑ j ∈ range (n + 1), y j * M i j
    have : ∑ i ∈ range n, x i * (y n * M i n) = y n * ∑ j ∈ range n, x j * M n j := by rw [mul_sum]; /-> ⊢ ∑ i ∈ range n, x i * (y n * M i n) = ∑ i ∈ range n, y n * (x i * M n i) -/ exact scong fun i hi => by rw [h i (by omega) n (by omega)]; /-> i : ℕ;  hi : i < n  ⊢ x i * (y n * M n i) = y n * (x i * M n i) -/ ring
    simp only [sum_range_succ, mul_add _ (∑ _ ∈ _, _), sum_add_distrib]; /-> ⊢ ∑ i ∈ range n, … + x n * (y n * M n n + 2 * ∑ j ∈ range n, y j * M n j) + (∑ i ∈ range n, … + y n * (x n * M n n + 2 * ∑ j ∈ range n, x j * M n j)) = 2 * (∑ x_1 ∈ range n, x x_1 * ∑ j ∈ range n, y j * M x_1 j + x n * ∑ j ∈ range n, y j * M n j + (∑ x_1 ∈ range n, x x_1 * (y n * M x_1 n) + x n * (y n * M n n))) -/ linarith [ih fun a ha b hb => h a (by omega) b (by omega)]
lemma sum_list {n m : ℕ} {l : ℕ → ℕ} {x : ℕ → ℝ} (h : (∀ e < m, l e < n) ∧ ∀ a < n, (∑ e ∈ range m, if l e = a then 1 else 0) = 1 ∨ x a = 0) {V : Type*} [AddCommGroup V] [Module ℝ V] (b : ℕ → V) : lc n b x = lc m (fun e => b (l e)) fun e => x (l e) := by
  rw [lc, lc, ← sum_fiberwise_of_maps_to' (g := l) (t := range n) (s := range m) (fun e he => mem_range.2 (h.1 e (mem_range.1 he))) fun a => x a • b a]
  --> ⊢ ∑ i ∈ range n, x i • b i = ∑ j ∈ range n, ∑ i ∈ range m with l i = j, x j • b j
  exact scong fun a ha => by rw [sum_const, card_filter]; /-> a : ℕ;  ha : a < n  ⊢ x a • b a = (∑ i ∈ range m, if l i = a then 1 else 0) • x a • b a -/ rcases h.2 a ha with k | k <;> rw [k] <;> simp

end Pf
end

noncomputable section
open MeasureTheory Real Finset
namespace Pf
open Numerics (nuc chg nd2 enuc mo hadd nhm deg bdn)

lemma hp_eq : Numerics.hp = hp := by
  funext a x n
  --> a x : ℝ;  n : ℕ  ⊢ Numerics.hp a x n = hp a x n
  have q (k j : ℕ) : Numerics.hq k j (2 * a) x (hp a x (j - 1)) (hp a x j) = hp a x (k + j) := by
    induction k generalizing j with
    --> ⊢ Numerics.hq 0 j (2 * a) x (hp a x (j - 1)) (hp a x j) = hp a x (0 + j)
    | zero => rw [Numerics.hq]; /-> ⊢ (if 0 = 0 then hp a x j else Numerics.hq (0 - 1) (j + 1) (2 * a) x (hp a x j) (2 * a * (x * hp a x j - ↑j * hp a x (j - 1)))) = hp a x (0 + j) -/ simp
    --> ih : ∀ (j : ℕ), Numerics.hq k j (2 * a) x (hp a x (j - 1)) (hp a x j) = hp a x (k + j)
    --> ⊢ Numerics.hq (k + 1) j (2 * a) x (hp a x (j - 1)) (hp a x j) = hp a x (k + 1 + j)
    | succ k ih => rw [Numerics.hq, if_neg (by omega), add_right_comm, add_assoc, ← ih (j + 1), hp]; /-> ⊢ Numerics.hq (k + 1 - 1) (j + 1) (2 * a) x (hp a x j) (2 * a * (x * hp a x j - ↑j * hp a x (j - 1))) = Numerics.hq k (j + 1) (2 * a) x (hp a x (j + 1 - 1)) (2 * a * (x * hp a x j - ↑j * hp a x (j - 1))) -/ rfl
  rw [Numerics.hp]; split_ifs with h k
  --> h : n = 0  ⊢ 1 = hp a x n
  · simp [h, hp]
  --> h : ¬n = 0;  k : n = 1  ⊢ 2 * a * x = hp a x n
  · simp [k, hp]
  --> h : ¬n = 0;  k : ¬n = 1  ⊢ Numerics.hq (n - 1) 1 (2 * a) x 1 (2 * a * x) = hp a x n
  · have := q (n - 1) 1; rw [Nat.sub_add_cancel (by omega)] at this; /-> this : Numerics.hq (n - 1) 1 (2 * a) x (hp a x (1 - 1)) (hp a x 1) = hp a x n -/ simpa [hp] using this
lemma ec_eq : Numerics.ec = ec := by
  funext p X Y i j t
  --> p X Y : ℝ;  i j t : ℕ  ⊢ Numerics.ec p X Y i j t = ec p X Y i j t
  induction h : i + j using Nat.strong_induction_on generalizing i j t with | _ n ih => ?_
  --> n : ℕ;  ih : ∀ m < n, ∀ (i j t : ℕ), i + j = m → Numerics.ec p X Y i j t = ec p X Y i j t
  --> h : i + j = n
  rw [Numerics.ec, ec]; split_ifs <;> (try rfl) <;> (repeat rw [ih _ (by omega) _ _ _ rfl])
lemma rr_eq (F : ℕ → ℝ) (X Y Z : ℝ) (n t u v : ℕ) (G : ℕ → ℝ) (h8 : t + u + v ≤ 8) (hG : ∀ k ≤ t + u + v, G k = F (n + k)) :
    Numerics.rr t u v X Y Z (G 0) (G 1) (G 2) (G 3) (G 4) (G 5) (G 6) (G 7) (G 8) = rr F X Y Z n t u v := by
  induction h : t + u + v using Nat.strong_induction_on generalizing t u v n G with | _ s ih => ?_
  --> s : ℕ
  --> ih : ∀ m < s, ∀ (n t u v : ℕ) (G : ℕ → ℝ), t + u + v ≤ 8 → (∀ k ≤ t + u + v, G k = F (n + k)) → t + u + v = m → Numerics.rr t u v X Y Z (G 0) (G 1) (G 2) (G 3) (G 4) (G 5) (G 6) (G 7) (G 8) = rr F X Y Z n t u v
  --> h : t + u + v = s
  have e (t' u' v' : ℕ) (k : t' + u' + v' < s) : Numerics.rr t' u' v' X Y Z (G 1) (G 2) (G 3) (G 4) (G 5) (G 6) (G 7) (G 8) (G 8) = rr F X Y Z (n + 1) t' u' v' :=
    ih _ k (n + 1) t' u' v' (fun k => G (min (k + 1) 8)) (by omega) (fun j hj => by rw [hG _ (by omega)]; congr 1; omega) rfl
  rw [Numerics.rr, rr]; split_ifs <;> (repeat rw [e _ _ _ (by omega)]) <;> subst_vars
  --> h8 : 0 + 0 + 0 ≤ 8;  hG : ∀ k ≤ 0 + 0 + 0, G k = F (n + k);  ih : ∀ m < 0 + 0 + 0, …
  --> e : ∀ (t' u' v' : ℕ), t' + u' + v' < 0 + 0 + 0 → …  ⊢ G 0 = F n
  · exact hG 0 le_rfl
  --> h✝ : ¬1 = 0;  h8 : 0 + 0 + 1 ≤ 8;  hG : ∀ k ≤ 0 + 0 + 1, G k = F (n + k);  ih : ∀ m < 0 + 0 + 1, …
  --> e : ∀ (t' u' v' : ℕ), t' + u' + v' < 0 + 0 + 1 → …
  --> ⊢ Z * G 1 = Z * rr F X Y Z (n + 1) 0 0 (1 - 1) - ↑(1 - 1) * rr F X Y Z (n + 1) 0 0 (1 - 2)
  all_goals simp
  --> ⊢ G 1 = rr F X Y Z (n + 1) 0 0 0 ∨ Z = 0
  simp [rr, hG 1]
lemma bdn_eq (x : ℝ) (k n) : bdn k n (2 * x) (exp (-x)) (Numerics.boys (k + n) x) = boys n x := by
  induction k generalizing n with
  | zero => rw [bdn]; simp; rfl
  | succ k ih => rw [bdn, boys_down, ← ih, add_right_comm k, add_assoc]; simp
lemma bdn_eq' (x : ℝ) {L k} (h : k ≤ L) : bdn (L - k) k (2 * x) (exp (-x)) (Numerics.boys L x) = boys k x := by rw [← bdn_eq x (L - k), Nat.sub_add_cancel h]
lemma nuclei_eq : nuclei = [(chg 0, pt (nuc 0)), (chg 1, pt (nuc 1)), (chg 2, pt (nuc 2)), (chg 3, pt (nuc 3)), (chg 4, pt (nuc 4)), (chg 5, pt (nuc 5))] := by
  have (P : ℕ → ℝ) : pt P = !₂[P 0, P 1, P 2] := by ext d; /-> d : Fin 3  ⊢ (pt P).ofLp d = !₂[P 0, P 1, P 2].ofLp d -/ fin_cases d <;> rfl
  simp only [this]; /-> ⊢ nuclei = [(chg 0, !₂[nuc 0 0, nuc 0 1, nuc 0 2]), (chg 1, !₂[nuc 1 0, nuc 1 1, nuc 1 2]), (chg 2, !₂[nuc 2 0, nuc 2 1, nuc 2 2]), (chg 3, !₂[nuc 3 0, nuc 3 1, nuc 3 2]), (chg 4, !₂[nuc 4 0, nuc 4 1, nuc 4 2]), (chg 5, !₂[nuc 5 0, nuc 5 1, nuc 5 2])] -/ rfl
lemma q3_eq (P Q) : ‖pt P - pt Q‖ ^ 2 = q3 P Q := by rw [nsq, Fin.sum_univ_three]; rfl
lemma enuc_eq : nuclearRepulsion nuclei = enuc := by
  have (A B : ℕ) : √(nd2 A B) = ‖pt (nuc A) - pt (nuc B)‖ := by rw [← sqrt_sq (norm_nonneg _), q3_eq]; /-> ⊢ √(nd2 A B) = √(q3 (nuc A) (nuc B)) -/ rfl
  simp [nuclei_eq, nuclearRepulsion, enuc, this, sum_range_succ]; ring
lemma Vn_eq (x) : Vn x = ∑ A ∈ range 6, chg A * (1 / ‖x - pt (nuc A)‖) := by simp [Vn, nuclei_eq, sum_range_succ]; /-> ⊢ chg 0 / ‖x - pt (nuc 0)‖ + (chg 1 / ‖x - pt (nuc 1)‖ + (chg 2 / ‖x - pt (nuc 2)‖ + (chg 3 / ‖x - pt (nuc 3)‖ + (chg 4 / ‖x - pt (nuc 4)‖ + chg 5 / ‖x - pt (nuc 5)‖)))) = chg 0 * ‖x - pt (nuc 0)‖⁻¹ + chg 1 * ‖x - pt (nuc 1)‖⁻¹ + chg 2 * ‖x - pt (nuc 2)‖⁻¹ + chg 3 * ‖x - pt (nuc 3)‖⁻¹ + chg 4 * ‖x - pt (nuc 4)‖⁻¹ + chg 5 * ‖x - pt (nuc 5)‖⁻¹ -/ ring
lemma Vn_bf (f g) : wtVn.bf f g = ∑ A ∈ range 6, chg A * (wtC (pt (nuc A))).bf f g :=
  (HasI.sum _ fun A _ => ((wtC _).hasI f g).cmul _).eq fun x => by simp only [Vn_eq, sum_mul, mul_assoc]
lemma chg_pos (A) : 0 < chg A := by unfold chg; positivity
lemma her_kf {b n} (H : Her b n) (e : H.mo = mo) (hF : Facts) {K F} (w : Wt K) (k : Ker K F) (a c) {L L' h h'} (hL : L < 5) (hL' : L' < 5) (hh : h < nhm L) (hh' : h' < nhm L') :
    w.kf (H.F a h) (H.F c h') = sn (deg h) (rr (F (H.p a) (H.p c) (q3 (H.P a) (H.P c))) (H.P a 0 - H.P c 0) (H.P a 1 - H.P c 1) (H.P a 2 - H.P c 2) 0 (mo (hadd h h') 0) (mo (hadd h h') 1) (mo (hadd h h') 2)) := by
  have := (hF.f_hadd L hL L' hL' h hh h' hh').2
  --> this : ∀ d < 3, mo (hadd h h') d = mo h d + mo h' d
  rw [this 0 (by decide), this 1 (by decide), this 2 (by decide), sn_eq, deg, ← e]
  --> ⊢ (w.kf (H.F a h)) (H.F c h') = (-1) ^ (H.mo h 0 + H.mo h 1 + H.mo h 2) * rr … (H.P a 0 - H.P c 0) (H.P a 1 - H.P c 1) (H.P a 2 - H.P c 2) 0 (H.mo h 0 + H.mo h' 0) (H.mo h 1 + H.mo h' 1) (H.mo h 2 + H.mo h' 2)
  rw [kf_ap]; simp only [Her.F, NF.mk_ap]; rw [(k _ _ (H.pos a) (H.pos c) ..).2]; /-> ⊢ … * rr3 (F (H.p a) (H.p c) (d2 (fun d => H.P a ↑d) fun d => H.P c ↑d)) (fun d => H.P a ↑d) (fun d => H.P c ↑d) (H.mo h 0 + H.mo h' 0) (H.mo h 1 + H.mo h' 1) (H.mo h 2 + H.mo h' 2) = (-1) ^ (H.mo h 0 + H.mo h 1 + H.mo h 2) * … -/ rfl

end Pf
end

noncomputable section
open MeasureTheory Real Finset
namespace Pf
open Numerics hiding hp ec rr sn boys

def uB : Bas := ⟨ual, uce, ush, upw, fun _ => exp_pos _⟩
def uHe (h : Facts) : Her uB un := ⟨mo, ugs, ugt, fun a => nhm (ugL a), ung, ugr, uhi, h.f_uh1, h.f_uh2⟩
def uχ (p : ℕ) : F1 := lc un uB.f (uX p)
lemma uEc_eq {i j k} (hk : k < unt i j) : uEc i j k = uB.Ec i j k := by rw [uEc, if_pos hk]; simp only [ue2, ec_eq]; rfl
lemma uTi_z {p q} (k : p < q) : uTi p q = 0 := by
  induction p using Nat.strong_induction_on with | _ p ih => ?_
  --> ih : ∀ m < p, m < q → uTi m q = 0
  rw [uTi, if_neg k.ne, scong (g := fun _ => 0) fun j hj => by rw [ih j hj (hj.trans k), mul_zero]]; /-> ⊢ 0 - ∑ i ∈ range p, 0 = 0 -/ simp
lemma uχ_eq (p) : uχ p = lc (p + 1) (fun q => lc un uB.f (uraw q)) (uTn p) := lc_lc _ _ _
variable (h : Facts)
include h
lemma uml {i j} (hi : i < un) (hj : j < un) : ml (uB.f i) (uB.f j) = lc (unt i j) (fun k => (uHe h).F (ugr i j) (uhi i j k)) (uEc i j) :=
  ((uHe h).ml_eq hi hj).trans (lc_congr fun _ hk => (uEc_eq hk).symm)
lemma upot {W} (w : Wt W) {i j} (hi : i < un) (hj : j < un) (T : ℕ → ℕ → ℝ) (e : ∀ a < ung, ∀ k < nhm (ugL a), T a k = ∫ x, W x * h3 (up a) (fun d => uP a d) (mo k 0) (mo k 1) (mo k 2) x) :
    ∑ k ∈ range (unt i j), uEc i j k * T (ugr i j) (uhi i j k) = w.bf (uB.f i) (uB.f j) :=
  (scong fun k hk => by rw [uEc_eq hk]; rfl).trans ((uHe h).pot w hi hj e)
omit h in
lemma up_pos (a) : 0 < up a := add_pos (exp_pos _) (exp_pos _)
omit h in
lemma uRN_eq (a A) {t u v} (k : t + u + v ≤ 8) : uRN a A t u v = rr3 (FN (up a) (d2 (pt (nuc A)) fun d => uP a d)) (pt (nuc A)) (fun d => uP a d) t u v :=
  rr_eq _ _ _ _ 0 t u v (uFN a A) k fun j hj => by rw [uFN, ubt, bdn_eq' _ (hj.trans k), zero_add]; /-> ⊢ 2 * π / up a * (2 * up a) ^ j * boys j (ubx a A) = FN (up a) (d2 (pt (nuc A)).ofLp fun d => uP a ↑d) j -/ rfl
lemma udeg6 {a k} (ha : a < ung) (hk : k < nhm (ugL a)) : mo k 0 + mo k 1 + mo k 2 ≤ 6 := (h.f_deg _ (by have := h.f_uL6 a ha; omega) k hk).trans (h.f_uL6 a ha)
lemma uV_eq (A) {i j} (hi : i < un) (hj : j < un) : uV A i j = (wtC (pt (nuc A))).bf (uB.f i) (uB.f j) :=
  upot h _ hi hj (uPV A) fun a ha k hk => by have := udeg6 h ha hk; /-> this : mo k 0 + mo k 1 + mo k 2 ≤ 6  ⊢ uPV A a k = ∫ (x : Space), 1 / ‖x - pt (nuc A)‖ * h3 (up a) (fun d => uP a ↑d) (mo k 0) (mo k 1) (mo k 2) x -/ rw [uPV, if_pos hk, uRN_eq _ _ (by omega), (nuc_h3 (up_pos a) ..).2]
lemma ucv_eq (w k) {i j} (hi : i < un) (hj : j < un) : ucv w k i j = uB.cv (uwd w) k i j := by
  have (d r : ℕ) (hd : d < 3) : ui1 w (ufi i d) (ufi j d) d r = uB.i2 (uwd w) i j d (2 * r) := by
    simp only [ui1, ue0, hp_eq, ec_eq, h.f_ufi i hi d hd, h.f_ufi j hj d hd]; /-> ⊢ ∑ x ∈ range (upw i d + 1), Numerics.sn x (ec (ual (ush i)) 0 0 (upw i d) 0 x) * ∑ x_1 ∈ range (upw j d + 1), ec (ual (ush j)) 0 0 (upw j d) 0 x_1 * hp (ual2 w (ush i) (ush j)) (uce (ush i) d - uce (ush j) d) (x + x_1 + 2 * r) = uB.i2 (uwd w) i j d (2 * r) -/ rfl
  simp only [ucv, this 0 _ (by decide), this 1 _ (by decide), this 2 _ (by decide)]; rfl
lemma uS_eq {i j} (hi : i < un) (hj : j < un) : uS i j = dot (uB.f i) (uB.f j) := by rw [uS, ucv_eq h _ _ hi hj, (uB.conv_dot.ev i j).1, one_mul]; /-> ⊢ uB.cv (uwd 0) 0 i j = uB.cv 0 0 i j -/ rfl
lemma uH_eq {i j} (hi : i < un) (hj : j < un) : uH i j = dot (uB.T i) (uB.f j) - wtVn.bf (uB.f i) (uB.f j) := by
  simp only [uH, ucv_eq h _ _ hi hj, (uB.conv_dot.ev i j).2.1, one_mul, Vn_bf, uV_eq h _ hi hj]; /-> ⊢ uB.cv (uwd 0) 1 i j - ∑ x ∈ range 6, chg x * (⋯.bf (uB.f i)) (uB.f j) = uB.cv 0 1 i j - ∑ x ∈ range 6, chg x * (⋯.bf (uB.f i)) (uB.f j) -/ rfl
lemma u_on : ON um uχ := by
  have G (p) (hp : p < um) : uχ p = (1 / √(uU p p)) • lc um (fun q => lc un uB.f (uraw q)) (uTi p) := by
    rw [uχ_eq, lc_trunc (Nat.succ_le_of_lt hp) fun q _ k => uTi_z k, ← lc_mul]; /-> ⊢ lc (p + 1) (fun q => lc un uB.f (uraw q)) (uTn p) = lc p.succ (fun q => lc un uB.f (uraw q)) fun i => 1 / √(uU p p) * uTi p i -/ rfl
  intro p hp q hq; rw [G p hp, G q hq]
  --> p : ℕ;  hp : p < um;  q : ℕ;  hq : q < um
  --> ⊢ (dot ((1 / √(uU p p)) • lc um (fun q => lc un uB.f (uraw q)) (uTi p))) ((1 / √(uU q q)) • lc um (fun q => lc un uB.f (uraw q)) (uTi q)) = if p = q then 1 else 0
  refine gs_on (g := fun q => lc un uB.f (uraw q)) (ψ := fun p => lc um (fun q => lc un uB.f (uraw q)) (uTi p)) (fun i _ j hj => ?_) (fun i hi => ?_) h.f_upos p hp q hq
  --> i : ℕ;  x✝ : i < um;  j : ℕ;  hj : j ≤ i
  --> ⊢ uU i j = (dot (lc un uB.f (uraw i))) (lc un uB.f (uraw j)) - ∑ k ∈ range j, uU i k * uU j k / uU k k
  · rw [uU, uUt, if_pos hj, urG, if_pos hj, lc_l]; congr 1
    --> ⊢ ∑ i_1 ∈ range un, uraw i i_1 * urS j i_1 = ∑ i_1 ∈ range un, uraw i i_1 * (dot (uB.f i_1)) (lc un uB.f (uraw j))
    exact scong fun a ha => by rw [lc_r, urS, scong fun b hb => by rw [uS_eq h ha hb]]
  --> i : ℕ;  hi : i < um
  --> ⊢ lc um (fun q => lc un uB.f (uraw q)) (uTi i) = lc un uB.f (uraw i) - ∑ k ∈ range i, (uU i k / uU k k) • lc um (fun q => lc un uB.f (uraw q)) (uTi k)
  · rw [show uTi i = _ from funext fun q => by rw [uTi], lc_sub, lc_lc]; congr 1; rw [lc]; /-> ⊢ ∑ i_1 ∈ range um, (if i = i_1 then 1 else 0) • lc un uB.f (uraw i_1) = lc un uB.f (uraw i) -/ simp [hi]

end Pf
end

noncomputable section
open MeasureTheory Real Finset
namespace Pf
open Numerics hiding hp ec rr sn boys

def uG (a b c d : ℕ) : ℝ := ∑ i ∈ range 6, (uCm a c i * uCm b d i + uCm a d i * uCm b c i + uDm a b i * uD4 c d i - uDm a c i * uDo b d i - uDm a d i * uDo b c i)
def uI (a b c d : ℕ) : ℝ := wtV.kf (ml (uB.f a) (uB.f b)) (ml (uB.f c) (uB.f d))
lemma uCm_s (a b i) : uCm a b i = uCm b a i := by simp only [uCm, mul_comm]
lemma uDm_s (a b i) : uDm a b i = uDm b a i := by simp only [uDm, mul_comm]
lemma uDt_s (a b) : uDt a b = uDt b a := by simp only [uDt, uDm_s a]
def uF (a b c d : ℕ) : ℝ := uG a b c d * uI a b c d
lemma uF1 (a b c d) : uF a b c d = uF a b d c := by
  rw [uF, uF, uI, uI, ml_comm (uB.f d), uG, uG]; refine congrArg (· * _) (scong fun i _ => ?_)
  --> i : ℕ;  x✝ : i < 6
  --> ⊢ uCm a c i * uCm b d i + uCm a d i * uCm b c i + uDm a b i * uD4 c d i - uDm a c i * uDo b d i - uDm a d i * uDo b c i = uCm a d i * uCm b c i + uCm a c i * uCm b d i + uDm a b i * uD4 d c i - uDm a d i * uDo b c i - uDm a c i * uDo b d i
  simp only [uD4, uDo, uDt_s d c, uDm_s d c]; /-> ⊢ … + uDm a b i * (4 * (uDt c d - uDm c d i)) - uDm a c i * (uDt b d - uDm b d i) - uDm a d i * (uDt b c - uDm b c i) = … + uDm a b i * (4 * (uDt c d - uDm c d i)) - uDm a d i * (uDt b c - uDm b c i) - uDm a c i * (uDt b d - uDm b d i) -/ ring
lemma uF2 (a b c d) : uF a b c d = uF c d a b := by
  rw [uF, uF, uI, uI, kf_comm wtV (fun z => by rw [norm_sub_rev]), uG, uG]; refine congrArg (· * _) ?_
  --> ⊢ ∑ i ∈ range 6, (uCm a c i * uCm b d i + uCm a d i * uCm b c i + uDm a b i * uD4 c d i - uDm a c i * uDo b d i - uDm a d i * uDo b c i) = ∑ i ∈ range 6, (uCm c a i * uCm d b i + uCm c b i * uCm d a i + uDm c d i * uD4 a b i - uDm c a i * uDo d b i - uDm c b i * uDo d a i)
  have z : ∑ i ∈ range 6, (uDm a b i * (4 * uDt c d) - uDm c d i * (4 * uDt a b) - uDm a d i * uDt b c + uDm b c i * uDt a d) = 0 := by
    simp only [sum_add_distrib, sum_sub_distrib, ← sum_mul]; simp only [uDt]; /-> ⊢ (∑ i ∈ range 6, uDm a b i) * (4 * ∑ i ∈ range 6, uDm c d i) - (∑ i ∈ range 6, uDm c d i) * (4 * ∑ i ∈ range 6, uDm a b i) - (∑ i ∈ range 6, uDm a d i) * ∑ i ∈ range 6, uDm b c i + (∑ i ∈ range 6, uDm b c i) * ∑ i ∈ range 6, uDm a d i = 0 -/ ring
  rw [← sub_eq_zero, ← sum_sub_distrib]; refine Eq.trans (scong fun i _ => ?_) z
  --> i : ℕ;  x✝ : i < 6
  --> ⊢ … - uDm a d i * uDo b c i - … = uDm a b i * (4 * uDt c d) - uDm c d i * (4 * uDt a b) - uDm a d i * uDt b c + uDm b c i * uDt a d
  simp only [uD4, uDo, uDt_s c a, uDt_s c b, uDt_s d a, uDt_s d b, uDm_s c a, uDm_s c b, uDm_s d a, uDm_s d b, uCm_s c, uCm_s d]; /-> ⊢ … + uDm a b i * (4 * (uDt c d - uDm c d i)) - uDm a c i * (uDt b d - uDm b d i) - uDm a d i * (uDt b c - uDm b c i) - (uCm a c i * uCm b d i + uCm b c i * uCm a d i + uDm c d i * (4 * (uDt a b - uDm a b i)) - uDm a c i * (uDt b d - uDm b d i) - uDm b c i * (uDt a d - uDm a d i)) = … -/ ring
variable (h : Facts)
include h
lemma upairs (F : ℕ → ℕ → ℝ) (s : ∀ a b, F a b = F b a) : ∑ a ∈ range un, ∑ b ∈ range un, F a b = ∑ a ∈ range ung, ∑ x ∈ range (unp a), uwt a x * F (upa a x) (upb a x) := by
  have (i : ℕ) (hi : i < un) (j : ℕ) (hj : j < un) : F i j = ∑ a ∈ range ung, ∑ x ∈ range (unp a), uwt a x * ((if upb a x = j then if upa a x = i then F i j else 0 else 0) + (if upa a x = j then if upb a x = i then F i j else 0 else 0)) / 2 := by
    rw [sum_eq_single_of_mem _ (mem_range.2 (h.f_uh1 i hi j hj).1)]
    --> ⊢ F i j = ∑ x ∈ range (unp (ugr i j)), ↑(uwt (ugr i j) x) * ((if upb (ugr i j) x = j then if upa (ugr i j) x = i then F i j else 0 else 0) + if upa (ugr i j) x = j then if upb (ugr i j) x = i then F i j else 0 else 0) / 2
    · have := congrArg (fun n : ℕ => (n : ℝ) * F i j / 2) (h.f_up2 i hi j hj)
      --> this : ↑(∑ x ∈ range (unp (ugr i j)), uwt (ugr i j) x * ((if upa (ugr i j) x = i ∧ upb (ugr i j) x = j then 1 else 0) + if upb (ugr i j) x = i ∧ upa (ugr i j) x = j then 1 else 0)) * F i j / 2 = ↑2 * F i j / 2
      push_cast at this; rw [sum_mul, sum_div] at this
      --> this : ∑ i_1 ∈ range (unp (ugr i j)), ↑(uwt (ugr i j) i_1) * ((if upa (ugr i j) i_1 = i ∧ upb (ugr i j) i_1 = j then 1 else 0) + if upb (ugr i j) i_1 = i ∧ upa (ugr i j) i_1 = j then 1 else 0) * F i j / 2 = 2 * F i j / 2
      refine Eq.trans (by ring) (this.symm.trans (scong fun x _ => ?_))
      --> x : ℕ;  x✝ : x < unp (ugr i j)
      --> ⊢ ↑(uwt (ugr i j) x) * ((if upa (ugr i j) x = i ∧ upb (ugr i j) x = j then 1 else 0) + if upb (ugr i j) x = i ∧ upa (ugr i j) x = j then 1 else 0) * F i j / 2 = …
      simp only [← ite_and, and_comm, mul_assoc, add_mul, ite_mul, one_mul, zero_mul]
    --> ⊢ ∀ b ∈ range ung, b ≠ ugr i j → ∑ x ∈ range (unp b), ↑(uwt b x) * ((if upb b x = j then if upa b x = i then F i j else 0 else 0) + if upa b x = j then if upb b x = i then F i j else 0 else 0) / 2 = 0
    · intro a ha k; refine sum_eq_zero fun x hx => ?_
      --> a : ℕ;  ha : a ∈ range ung;  k : a ≠ ugr i j;  x : ℕ;  hx : x ∈ range (unp a)
      --> ⊢ ↑(uwt a x) * ((if upb a x = j then if upa a x = i then F i j else 0 else 0) + if upa a x = j then if upb a x = i then F i j else 0 else 0) / 2 = 0
      have e := ((h.f_up1 a (mem_range.1 ha)).2 x (mem_range.1 hx)).2.2
      --> e : ugr (upa a x) (upb a x) = a
      have : ugr j i = ugr i j := by simp only [ugr, max_comm, min_comm]
      rw [← ite_and, ← ite_and, if_neg, if_neg]; /-> ⊢ ↑(uwt a x) * (0 + 0) / 2 = 0 -/ · simp
      --> ⊢ ¬(upa a x = j ∧ upb a x = i)
      all_goals rintro ⟨p, q⟩; rw [p, q] at e; omega
  rw [scong fun i hi => scong (this i hi)]
  --> ⊢ ∑ i ∈ range un, ∑ i_1 ∈ range un, ∑ a ∈ range ung, ∑ x ∈ range (unp a), ↑(uwt a x) * ((if upb a x = i_1 then if upa a x = i then F i i_1 else 0 else 0) + if upa a x = i_1 then if upb a x = i then F i i_1 else 0 else 0) / 2 = …
  simp only [sum_comm (s := range un) (t := range ung), sum_comm (s := range un) (t := range (unp _))]
  --> ⊢ ∑ x ∈ range ung, ∑ y ∈ range (unp x), ∑ x_1 ∈ range un, ∑ x_2 ∈ range un, ↑(uwt x y) * ((if upb x y = x_2 then if upa x y = x_1 then F x_1 x_2 else 0 else 0) + if upa x y = x_2 then if upb x y = x_1 then F x_1 x_2 else 0 else 0) / 2 = …
  refine scong fun a ha => scong fun x hx => ?_
  --> a : ℕ;  ha : a < ung;  x : ℕ;  hx : x < unp a
  --> ⊢ ∑ x_1 ∈ range un, ∑ x_2 ∈ range un, ↑(uwt a x) * ((if upb a x = x_2 then if upa a x = x_1 then F x_1 x_2 else 0 else 0) + if upa a x = x_2 then if upb a x = x_1 then F x_1 x_2 else 0 else 0) / 2 = ↑(uwt a x) * F (upa a x) (upb a x)
  simp only [← sum_div, ← mul_sum, sum_add_distrib]; simp [(h.f_up1 a ha).2 x hx, s (upb a x)]; /-> ⊢ ↑(uwt a x) * (F (upa a x) (upb a x) + F (upa a x) (upb a x)) / 2 = ↑(uwt a x) * F (upa a x) (upb a x) -/ ring
lemma uQ_eq {a b} (ha : a < ung) (hb : b < ung) : uQ a b = ∑ x ∈ range (unp a), ∑ y ∈ range (unp b), uwt a x * (uwt b y * uF (upa a x) (upb a x) (upa b y) (upb b y)) := by
  obtain ⟨La, pa⟩ := h.f_up1 a ha; obtain ⟨Lb, pb⟩ := h.f_up1 b hb
  --> La : ugL a < 5;  pa : ∀ x < unp a, upa a x < un ∧ upb a x < un ∧ ugr (upa a x) (upb a x) = a
  --> Lb : ugL b < 5;  pb : ∀ x < unp b, upa b x < un ∧ upb b x < un ∧ ugr (upa b x) (upb b x) = b
  unfold uQ; extract_lets al X Y Z L s e top c F R H W
  --> al X Y Z : ℝ;  L : ℕ;  s e top c : ℝ;  F R : ℕ → ℝ;  H : ℕ → ℕ → ℝ;  W : ℕ → ℝ
  --> ⊢ ∑ x ∈ range (unp a), W x = …
  refine scong fun x hx => scong fun y hy => ?_
  --> x : ℕ;  hx : x < unp a;  y : ℕ;  hy : y < unp b
  --> ⊢ uGam (upa a x) (upb a x) (upa b y) (upb b y) * ∑ k ∈ range (unt (upa a x) (upb a x)), uEw a x k * H y (uhi (upa a x) (upb a x) k) = …
  obtain ⟨i1, i2, g1⟩ := pa x hx; obtain ⟨j1, j2, g2⟩ := pb y hy
  --> i1 : upa a x < un;  i2 : upb a x < un;  g1 : ugr (upa a x) (upb a x) = a;  j1 : upa b y < un
  --> j2 : upb b y < un;  g2 : ugr (upa b y) (upb b y) = b
  have z := h.f_uz _ i1
  --> z : uni (upa a x) ≤ 6 ∧ ∀ b < un, ∀ i < 6, i < uni (upa a x) ∨ uCm (upa a x) b i = 0 ∧ uDm (upa a x) b i = 0
  rw [uF, uG, sum_trunc z.1 fun i hi k => by have q (b hb) := (z.2 b hb i hi).resolve_left (by omega); simp [q _ i2, q _ j1, q _ j2], ← uGam,
    mul_left_comm _ (uGam ..), mul_left_comm _ (uGam ..), uI, uml h i1 i2, uml h j1 j2, lc_l]
  --> ⊢ … = uGam (upa a x) (upb a x) (upa b y) (upb b y) * (↑(uwt a x) * (↑(uwt b y) * ∑ i ∈ range (unt (upa a x) (upb a x)), uEc (upa a x) (upb a x) i * (wtV.kf ((uHe h).F (ugr (upa a x) (upb a x)) (uhi (upa a x) (upb a x) i))) (lc (unt (upa b y) (upb b y)) (fun k => (uHe h).F (ugr (upa b y) (upb b y)) (uhi (upa b y) (upb b y) k)) (uEc (upa b y) (upb b y)))))
  congr 1
  --> ⊢ … = ↑(uwt a x) * …
  simp only [lc_r, H, show Numerics.sn = sn from rfl, sn_eq, mul_sum, uEw]
  refine scong fun k hk => scong fun l hl => ?_
  --> k : ℕ;  hk : k < unt (upa a x) (upb a x);  l : ℕ;  hl : l < unt (upa b y) (upb b y)  ⊢ (long)
  have k1 := (h.f_uh2 _ i1 _ i2 k hk).1; have l1 := (h.f_uh2 _ j1 _ j2 l hl).1
  --> k1 : uhi (upa a x) (upb a x) k < nhm (ugL (ugr (upa a x) (upb a x)))
  --> l1 : uhi (upa b y) (upb b y) l < nhm (ugL (ugr (upa b y) (upb b y)))  ⊢ (long)
  rw [g1] at k1 ⊢; rw [g2] at l1 ⊢
  --> k1 : uhi (upa a x) (upb a x) k < nhm (ugL a);  l1 : uhi (upa b y) (upb b y) l < nhm (ugL b)
  --> ⊢ ↑(uwt a x) * uEc (upa a x) (upb a x) k * ((-1) ^ deg (uhi (upa a x) (upb a x) k) * (↑(uwt b y) * uEc (upa b y) (upb b y) l * R (hadd (uhi (upa a x) (upb a x) k) (uhi (upa b y) (upb b y) l)))) = ↑(uwt a x) * (↑(uwt b y) * (uEc (upa a x) (upb a x) k * (uEc (upa b y) (upb b y) l * (wtV.kf ((uHe h).F a (uhi (upa a x) (upb a x) k))) ((uHe h).F b (uhi (upa b y) (upb b y) l)))))
  have d := h.f_deg _ (by omega) _ (h.f_hadd _ La _ Lb _ k1 _ l1).1
  --> d : deg (hadd (uhi (upa a x) (upb a x) k) (uhi (upa b y) (upb b y) l)) ≤ ugL a + ugL b
  rw [her_kf (uHe h) rfl h wtV ker_coul a b La Lb k1 l1, ← rr_eq _ _ _ _ _ _ _ _ F (d.trans (by omega)) fun j hj => by
    --> j : ℕ
    --> hj : j ≤ mo (hadd (uhi (upa a x) (upb a x) k) (uhi (upa b y) (upb b y) l)) 0 + mo (hadd (uhi (upa a x) (upb a x) k) (uhi (upa b y) (upb b y) l)) 1 + mo (hadd (uhi (upa a x) (upb a x) k) (uhi (upa b y) (upb b y) l)) 2
    --> ⊢ F j = FC ((uHe h).p a) ((uHe h).p b) (q3 ((uHe h).P a) ((uHe h).P b)) (0 + j)
    simp only [F, e, top, if_pos (show j ≤ L from hj.trans d), bdn_eq' _ (show j ≤ L from hj.trans d), zero_add]; rfl, sn_eq]
  change _ = _ * (_ * (_ * (_ * (_ * R _)))); /-> ⊢ … = ↑(uwt a x) * (↑(uwt b y) * (uEc (upa a x) (upb a x) k * (uEc (upa b y) (upb b y) l * ((-1) ^ deg (uhi (upa a x) (upb a x) k) * R (hadd (uhi (upa a x) (upb a x) k) (uhi (upa b y) (upb b y) l)))))) -/ ring
theorem upper {B} (H : Low B) : B ≤ 2 * (∑ a ∈ range un, ∑ b ∈ range un, uDt a b * uH a b) + (∑ a ∈ range ung, uRow a) / 2 + enuc := by
  refine (H.apsg (u_on h) uB.smooth uB.grad uC (fun i j p a b => ?_) fun i hi => ?_).trans (le_of_eq ?_)
  --> i j p : ℕ;  a : i ≠ j;  b : uC i p ≠ 0  ⊢ uC j p = 0
  · by_cases k : uown p = i <;> simp [uC, k, a] at b ⊢
  --> i : ℕ;  hi : i < 6  ⊢ ∑ k ∈ range um, uC i k ^ 2 = 1
  · have := h.f_unr i hi; simp only [uC, div_pow, ← sum_div, sq_sqrt this.le]; /-> this : 0 < unr i  ⊢ (∑ i_1 ∈ range um, (if uown i_1 = i then uc i_1 else 0) ^ 2) / unr i = 1 -/ exact div_self this.ne'
  rw [enuc_eq]; congr 2
  --> ⊢ 2 * ∑ a ∈ range un, ∑ a' ∈ range un, (∑ i ∈ range 6, w2 um (fun p => uC i p ^ 2) (fun x => uX x a) fun x => uX x a') * ((∑ d, (dot (uB.g a d)) (uB.g a' d)) / 2 - (wtVn.bf (uB.f a)) (uB.f a')) = …
  · congr 1; /-> ⊢ ∑ a ∈ range un, ∑ a' ∈ range un, (∑ i ∈ range 6, w2 um (fun p => uC i p ^ 2) (fun x => uX x a) fun x => uX x a') * ((∑ d, (dot (uB.g a d)) (uB.g a' d)) / 2 - (wtVn.bf (uB.f a)) (uB.f a')) = ∑ a ∈ range un, ∑ b ∈ range un, uDt a b * uH a b -/ exact scong fun a ha => scong fun b hb => by rw [uH_eq h ha hb, uB.T_ibp _ (uB.grad _)]; /-> a : ℕ;  ha : a < un;  b : ℕ;  hb : b < un  ⊢ (∑ i ∈ range 6, w2 um (fun p => uC i p ^ 2) (fun x => uX x a) fun x => uX x b) * ((dot (uB.T a)) (uB.f b) - (wtVn.bf (uB.f a)) (uB.f b)) = uDt a b * ((dot (uB.T a)) (uB.f b) - (wtVn.bf (uB.f a)) (uB.f b)) -/ rfl
  --> ⊢ ∑ a ∈ range un, ∑ a' ∈ range un, ∑ c ∈ range un, ∑ c' ∈ range un, (Gam um uC (fun x => uX x a) (fun x => uX x a') (fun x => uX x c) fun x => uX x c') * (wtV.kf ((ml (uB.f a)) (uB.f a'))) ((ml (uB.f c)) (uB.f c')) = (∑ a ∈ range ung, uRow a) / 2
  have e (a b c d : ℕ) : uF a b c d = Gam um uC (uX · a) (uX · b) (uX · c) (uX · d) * uI a b c d + Gam um uC (uX · a) (uX · b) (uX · d) (uX · c) * uI a b d c := by
    have e1 (a b i : ℕ) : w2 um (uC i) (uX · a) (uX · b) = uCm a b i := rfl
    have e2 (a b i : ℕ) : w2 um (fun p => uC i p ^ 2) (uX · a) (uX · b) = uDm a b i := rfl
    simp only [Gam, e1, e2, uF, uI, ml_comm (uB.f d), uG, uD4, uDo, uDt, uDm_s d c, sum_range_succ, sum_range_zero]; ring
  rw [eq_div_iff two_ne_zero]
  --> ⊢ (∑ a ∈ range un, …) * 2 = ∑ a ∈ range ung, uRow a
  trans ∑ a ∈ range un, ∑ b ∈ range un, ∑ c ∈ range un, ∑ d ∈ range un, uF a b c d
  --> ⊢ … = ∑ a ∈ range un, ∑ b ∈ range un, ∑ c ∈ range un, ∑ d ∈ range un, uF a b c d
  · rw [sum_mul]; refine scong fun a _ => ?_; rw [sum_mul]; refine scong fun b _ => ?_
    --> a : ℕ;  x✝¹ : a < un;  b : ℕ;  x✝ : b < un
    --> ⊢ (∑ c ∈ range un, ∑ c' ∈ range un, (Gam um uC (fun x => uX x a) (fun x => uX x b) (fun x => uX x c) fun x => uX x c') * (wtV.kf ((ml (uB.f a)) (uB.f b))) ((ml (uB.f c)) (uB.f c'))) * 2 = …
    simp only [e, sum_add_distrib, mul_two]; congr 1; /-> ⊢ ∑ c ∈ range un, … = ∑ x ∈ range un, ∑ x_1 ∈ range un, (Gam um uC (fun x => uX x a) (fun x => uX x b) (fun x => uX x x_1) fun x_2 => uX x_2 x) * uI a b x_1 x -/ exact sum_comm
  --> ⊢ ∑ a ∈ range un, ∑ b ∈ range un, ∑ c ∈ range un, ∑ d ∈ range un, uF a b c d = ∑ a ∈ range ung, uRow a
  rw [upairs h _ fun a b => scong fun c _ => scong fun d _ => by rw [uF2, uF1, uF2]]
  --> ⊢ ∑ a ∈ range ung, ∑ x ∈ range (unp a), ↑(uwt a x) * ∑ i ∈ range un, ∑ i_1 ∈ range un, uF (upa a x) (upb a x) i i_1 = ∑ a ∈ range ung, uRow a
  simp only [upairs h (uF _ _) (uF1 _ _), mul_sum, sum_comm (s := range (unp _)) (t := range ung)]
  --> ⊢ ∑ x ∈ range ung, ∑ y ∈ range ung, ∑ x_1 ∈ range (unp x), ∑ i ∈ range (unp y), ↑(uwt x x_1) * (↑(uwt y i) * uF (upa x x_1) (upb x x_1) (upa y i) (upb y i)) = ∑ a ∈ range ung, uRow a
  rw [sum_tri _ fun a b => sum_comm.trans (scong fun x _ => scong fun y _ => by rw [uF2]; /-> a b x : ℕ;  x✝¹ : x < unp b;  y : ℕ;  x✝ : y < unp a  ⊢ ↑(uwt a y) * (↑(uwt b x) * uF (upa b x) (upb b x) (upa a y) (upb a y)) = ↑(uwt b x) * (↑(uwt a y) * uF (upa b x) (upb b x) (upa a y) (upb a y)) -/ ring)]
  --> ⊢ ∑ i ∈ range ung, (∑ x ∈ range (unp i), ∑ y ∈ range (unp i), ↑(uwt i x) * (↑(uwt i y) * uF (upa i x) (upb i x) (upa i y) (upb i y)) + 2 * ∑ j ∈ range i, ∑ x ∈ range (unp i), ∑ y ∈ range (unp j), ↑(uwt i x) * (↑(uwt j y) * uF (upa i x) (upb i x) (upa j y) (upb j y))) = ∑ a ∈ range ung, uRow a
  exact scong fun a ha => by rw [uRow, uQ_eq h ha ha, scong fun b hb => uQ_eq h ha (hb.trans ha)]

end Pf
end

noncomputable section
open MeasureTheory Real Finset
namespace Pf
open Numerics hiding hp ec rr sn boys

def lB : Bas := ⟨lal, lce, lsh, lpw, fun _ => exp_pos _⟩
def lHe (h : Facts) : Her lB ln := ⟨mo, lgs, lgt, fun a => nhm (lgL a), lng, lgr, lhi, h.f_lh1, h.f_lh2⟩
def lχ (p : ℕ) : F1 := lc ln lB.f (lX p)
lemma lEc_eq {i j k} (hk : k < lnt i j) : lEc i j k = lB.Ec i j k := by rw [lEc, if_pos hk]; simp only [le2, ec_eq]; rfl
lemma lTi_z {p q} (k : p < q) : lTi p q = 0 := by
  induction p using Nat.strong_induction_on with | _ p ih => ?_
  --> ih : ∀ m < p, m < q → lTi m q = 0
  rw [lTi, if_neg k.ne, scong (g := fun _ => 0) fun j hj => by rw [ih j hj (hj.trans k), mul_zero]]; simp
lemma lχ_eq (p) : lχ p = lc (p + 1) (fun q => lc ln lB.f (lraw q)) (lTn p) := lc_lc _ _ _
variable (h : Facts)
include h
lemma lml {i j} (hi : i < ln) (hj : j < ln) : ml (lB.f i) (lB.f j) = lc (lnt i j) (fun k => (lHe h).F (lgr i j) (lhi i j k)) (lEc i j) :=
  ((lHe h).ml_eq hi hj).trans (lc_congr fun _ hk => (lEc_eq hk).symm)
lemma lpot {W} (w : Wt W) {i j} (hi : i < ln) (hj : j < ln) (T : ℕ → ℕ → ℝ) (e : ∀ a < lng, ∀ k < nhm (lgL a), T a k = ∫ x, W x * h3 (lp a) (fun d => lP a d) (mo k 0) (mo k 1) (mo k 2) x) :
    ∑ k ∈ range (lnt i j), lEc i j k * T (lgr i j) (lhi i j k) = w.bf (lB.f i) (lB.f j) :=
  (scong fun k hk => by rw [lEc_eq hk]; rfl).trans ((lHe h).pot w hi hj e)
omit h in
lemma lp_pos (a) : 0 < lp a := add_pos (exp_pos _) (exp_pos _)
omit h in
lemma lRN_eq (a A) {t u v} (k : t + u + v ≤ 8) : lRN a A t u v = rr3 (FN (lp a) (d2 (pt (nuc A)) fun d => lP a d)) (pt (nuc A)) (fun d => lP a d) t u v :=
  rr_eq _ _ _ _ 0 t u v (lFN a A) k fun j hj => by rw [lFN, lbt, bdn_eq' _ (hj.trans k), zero_add]; /-> ⊢ 2 * π / Numerics.lp a * (2 * Numerics.lp a) ^ j * boys j (lbx a A) = FN (Numerics.lp a) (d2 (pt (nuc A)).ofLp fun d => lP a ↑d) j -/ rfl
lemma ldeg6 {a k} (ha : a < lng) (hk : k < nhm (lgL a)) : mo k 0 + mo k 1 + mo k 2 ≤ 6 := (h.f_deg _ (by have := h.f_lL6 a ha; omega) k hk).trans (h.f_lL6 a ha)
lemma lV_eq (A) {i j} (hi : i < ln) (hj : j < ln) : lV A i j = (wtC (pt (nuc A))).bf (lB.f i) (lB.f j) :=
  lpot h _ hi hj (lPV A) fun a ha k hk => by have := ldeg6 h ha hk; /-> this : mo k 0 + mo k 1 + mo k 2 ≤ 6  ⊢ lPV A a k = ∫ (x : Space), 1 / ‖x - pt (nuc A)‖ * h3 (Numerics.lp a) (fun d => lP a ↑d) (mo k 0) (mo k 1) (mo k 2) x -/ rw [lPV, if_pos hk, lRN_eq _ _ (by omega), (nuc_h3 (lp_pos a) ..).2]
lemma lcv_eq (w k) {i j} (hi : i < ln) (hj : j < ln) : lcv w k i j = lB.cv (lwd w) k i j := by
  have (d r : ℕ) (hd : d < 3) : li1 w (lfi i d) (lfi j d) d r = lB.i2 (lwd w) i j d (2 * r) := by
    simp only [li1, le0, hp_eq, ec_eq, h.f_lfi i hi d hd, h.f_lfi j hj d hd]; /-> ⊢ ∑ x ∈ range (lpw i d + 1), Numerics.sn x (ec (lal (lsh i)) 0 0 (lpw i d) 0 x) * ∑ x_1 ∈ range (lpw j d + 1), ec (lal (lsh j)) 0 0 (lpw j d) 0 x_1 * hp (lal2 w (lsh i) (lsh j)) (lce (lsh i) d - lce (lsh j) d) (x + x_1 + 2 * r) = lB.i2 (lwd w) i j d (2 * r) -/ rfl
  simp only [lcv, this 0 _ (by decide), this 1 _ (by decide), this 2 _ (by decide)]; rfl
lemma lS_eq {i j} (hi : i < ln) (hj : j < ln) : lS i j = dot (lB.f i) (lB.f j) := by rw [lS, lcv_eq h _ _ hi hj, (lB.conv_dot.ev i j).1, one_mul]; /-> ⊢ lB.cv (lwd 0) 0 i j = lB.cv 0 0 i j -/ rfl
lemma lH_eq {i j} (hi : i < ln) (hj : j < ln) : lH i j = dot (lB.T i) (lB.f j) - wtVn.bf (lB.f i) (lB.f j) := by
  simp only [lH, lcv_eq h _ _ hi hj, (lB.conv_dot.ev i j).2.1, one_mul, Vn_bf, lV_eq h _ hi hj]; /-> ⊢ lB.cv (lwd 0) 1 i j - ∑ x ∈ range 6, chg x * (⋯.bf (lB.f i)) (lB.f j) = lB.cv 0 1 i j - ∑ x ∈ range 6, chg x * (⋯.bf (lB.f i)) (lB.f j) -/ rfl
lemma l_on : ON lm lχ := by
  have G (p) (hp : p < lm) : lχ p = (1 / √(lU p p)) • lc lm (fun q => lc ln lB.f (lraw q)) (lTi p) := by
    rw [lχ_eq, lc_trunc (Nat.succ_le_of_lt hp) fun q _ k => lTi_z k, ← lc_mul]; /-> ⊢ lc (p + 1) (fun q => lc ln lB.f (lraw q)) (lTn p) = lc p.succ (fun q => lc ln lB.f (lraw q)) fun i => 1 / √(lU p p) * lTi p i -/ rfl
  intro p hp q hq; rw [G p hp, G q hq]
  --> p : ℕ;  hp : p < lm;  q : ℕ;  hq : q < lm
  --> ⊢ (dot ((1 / √(lU p p)) • lc lm (fun q => lc ln lB.f (lraw q)) (lTi p))) ((1 / √(lU q q)) • lc lm (fun q => lc ln lB.f (lraw q)) (lTi q)) = if p = q then 1 else 0
  refine gs_on (g := fun q => lc ln lB.f (lraw q)) (ψ := fun p => lc lm (fun q => lc ln lB.f (lraw q)) (lTi p)) (fun i _ j hj => ?_) (fun i hi => ?_) h.f_lpos p hp q hq
  --> i : ℕ;  x✝ : i < lm;  j : ℕ;  hj : j ≤ i
  --> ⊢ lU i j = (dot (lc ln lB.f (lraw i))) (lc ln lB.f (lraw j)) - ∑ k ∈ range j, lU i k * lU j k / lU k k
  · rw [lU, lUt, if_pos hj, lrG, if_pos hj, lc_l]; congr 1
    --> ⊢ ∑ i_1 ∈ range ln, lraw i i_1 * lrS j i_1 = ∑ i_1 ∈ range ln, lraw i i_1 * (dot (lB.f i_1)) (lc ln lB.f (lraw j))
    exact scong fun a ha => by rw [lc_r, lrS, scong fun b hb => by rw [lS_eq h ha hb]]
  --> i : ℕ;  hi : i < lm
  --> ⊢ lc lm (fun q => lc ln lB.f (lraw q)) (lTi i) = lc ln lB.f (lraw i) - ∑ k ∈ range i, (lU i k / lU k k) • lc lm (fun q => lc ln lB.f (lraw q)) (lTi k)
  · rw [show lTi i = _ from funext fun q => by rw [lTi], lc_sub, lc_lc]; congr 1; rw [lc]; /-> ⊢ ∑ i_1 ∈ range lm, (if i = i_1 then 1 else 0) • lc ln lB.f (lraw i_1) = lc ln lB.f (lraw i) -/ simp [hi]

end Pf
end

noncomputable section
open MeasureTheory Real Finset
namespace Pf
open Numerics

def MU (h : Facts) (v : ℕ) (hv : v < 6) : Mult where
  n := mn
  c0 := mc v 0
  β := mb v
  c j := mc v (j + 1)
  e := me
  he _ := exp_pos _
  h0 := (exp_pos _).le
  hc _ := (exp_pos _).le
  hβ := exp_pos _
  h s hs := by
    --> ⊢ 1 ≤ (mc v 0 + gsum mn (fun j => mc v (j + 1) * √(π / me j) ^ 3) (fun j => 1 / (4 * me j)) s) * (s / 2 + mb v)
    obtain ⟨a, b⟩ := h.f_mult v hv
    --> a : 1 ≤ mc v 0 * (mg 28000 / 2 + mb v)
    --> b : ∀ i < 28000, 1 ≤ (mc v 0 + ∑ j ∈ range mn, mz v j * rexp (-(1 / (4 * me j)) * mg (i + 1))) * (mg i / 2 + mb v)
    have c0 : 0 < mc v 0 := exp_pos _; have b0 : 0 < mb v := exp_pos _
    have z (j) : 0 ≤ mz v j := by unfold mz mc; /-> ⊢ 0 ≤ rexp (mlc v (j + 1)) * √(π / me j) ^ 3 -/ positivity
    have g0 (i) : 0 ≤ mg i := div_nonneg (sub_nonneg.2 (one_le_exp (by positivity))) (by norm_num)
    change 1 ≤ (_ + gsum mn (mz v) _ s) * _
    --> ⊢ 1 ≤ (mc v 0 + gsum mn (mz v) (fun j => 1 / (4 * me j)) s) * (s / 2 + mb v)
    have := gsum_nonneg (n := mn) (e := fun j => 1 / (4 * me j)) z s
    --> this : 0 ≤ gsum mn (mz v) (fun j => 1 / (4 * me j)) s
    rcases grid_ex mg (s := s) (by simpa [mg]) 28000 with k | ⟨i, k, p, q⟩
    --> k : mg 28000 ≤ s
    · have := g0 28000; /-> this : 0 ≤ mg 28000 -/ exact a.trans (by gcongr; /-> ⊢ mc v 0 ≤ mc v 0 + gsum mn (mz v) (fun j => 1 / (4 * me j)) s -/ linarith)
    --> i : ℕ;  k : i < 28000;  p : mg i ≤ s;  q : s ≤ mg (i + 1)
    · have := g0 i; refine (b i k).trans ?_; gcongr; /-> this : 0 ≤ mg i  ⊢ ∑ j ∈ range mn, mz v j * rexp (-(1 / (4 * me j)) * mg (i + 1)) ≤ gsum mn (mz v) (fun j => 1 / (4 * me j)) s -/ exact gsum_anti z (fun j => by unfold me; positivity) q
lemma wa_pos (j) : 0 < wa j := exp_pos _
lemma wg_pos (j) : 0 < wg j := exp_pos _
lemma me_pos (j) : 0 < me j := exp_pos _
lemma ep_pos (j) : 0 < ep j := exp_pos _
lemma ke_nn (j) : 0 ≤ ke j := abs_nonneg _
lemma wf_eq : Numerics.wf = gsum wn wa wg := rfl
abbrev RA (A : ℕ) : Space := pt (nuc A)
lemma twA (A) : Temp fun x : Space => gsum wn wa wg (‖x - RA A‖ ^ 2) := gsum_temp _ (fun j => (wg_pos j).le) (by fun_prop)
lemma tU : Temp fun x : Space => ∑ A ∈ range 6, mfq A * gsum wn wa wg (‖x - RA A‖ ^ 2) := .sum _ fun A _ => (Temp.const _).mul (twA A)
lemma U_bf (f g) : tU.wt.bf f g = ∑ A ∈ range 6, mfq A * (twA A).wt.bf f g := (HasI.sum _ fun A _ => ((twA A).wt.hasI f g).cmul _).eq fun x => by simp only [sum_mul, mul_assoc]
lemma re_nn (t j) : 0 ≤ re t j := by unfold re wg; /-> ⊢ 0 ≤ if t = 0 then 0 else if t = 1 then rexp (wlg (j % wn)) else rexp (wlg (j / wn)) + rexp (wlg (j % wn)) -/ positivity
lemma tR (t A) : Temp fun x : Space => ‖x - RA A‖ * gsum (rn t) (rc t) (re t) (‖x - RA A‖ ^ 2) := .mul (by fun_prop) (gsum_temp _ (re_nn t) (by fun_prop))
def lξ (q : ℕ) : F1 := lc ln lB.f (xi q)
def fk (k : ℕ) : F1 := ((cg3_nice (wg_pos (fm k)) 0 (fn k)).cmul (fcf k)).nf
def bk (k p q : ℕ) : ℝ := ∑ t ∈ range 12, bg k t p * bl k t q
def AQ (η : F1) (g : Fin 3 → F1) : ℝ := (1 - ep 6) * kin g - ∑ A ∈ range 6, (chg A + ep A) * (wtC (RA A)).bf η η + tU.wt.bf η η - (rho + ep 6 * mb 3 + bB) * dot η η
lemma qf_prod (m n) (P Q : ℕ → ℕ → ℝ) (c) : qf m (fun p q => ∑ i ∈ range n, P p i * Q q i) c = ∑ i ∈ range n, (∑ p ∈ range m, c p * P p i) * ∑ p ∈ range m, c p * Q p i := by
  rw [qf_sum]; refine scong fun i _ => ?_; rw [sum_mul_sum]; exact scong fun _ _ => scong fun _ _ => by ring
lemma cs_swap (m n) (c M : ℕ → ℝ) (X : ℕ → ℕ → ℝ) : ∑ q ∈ range m, c q * ∑ j ∈ range n, X q j * M j = ∑ j ∈ range n, (∑ q ∈ range m, c q * X q j) * M j := by
  simp only [mul_sum, sum_mul, mul_assoc]; exact sum_comm
lemma lc_tri (B : BF Space) (s : ∀ f g, B f g = B g f) {n a} {M : ℕ → ℕ → ℝ} (h : ∀ {i j}, i < n → j < n → M i j = B (a i) (a j)) (x : ℕ → ℝ) :
    ∑ i ∈ range n, x i * (x i * M i i + 2 * ∑ j ∈ range i, x j * M i j) = B (lc n a x) (lc n a x) := by
  have := tri_sym (n := n) (M := M) (fun a ha b hb => by rw [h ha hb, h hb ha, s]) x x
  --> this : ∑ i ∈ range n, x i * (x i * M i i + 2 * ∑ j ∈ range i, x j * M i j) + ∑ i ∈ range n, x i * (x i * M i i + 2 * ∑ j ∈ range i, x j * M i j) = 2 * ∑ i ∈ range n, x i * ∑ j ∈ range n, x j * M i j
  rw [lc_two B h] at this; /-> this : … = 2 * (B (lc n a x)) (lc n a x) -/ linarith
lemma resA (A) (φ s η : F1) : 2 * (chg A * (wtC (RA A)).bf φ η - mfq A * (twA A).wt.bf φ η) - 2 * dot s η ≤ ep A * (wtC (RA A)).bf η η +
    1 / ep A * (chg A ^ 2 * (wtC (RA A)).bf φ φ - 2 * mfq A * chg A * (twA A).wt.bf φ φ + mfq A ^ 2 * (tR 2 A).wt.bf φ φ - (2 * (chg A * dot s φ - mfq A * (tR 1 A).wt.bf s φ) - (tR 0 A).wt.bf s s)) := by
  refine ((((((wtC _).hasI _ _).cmul _).sub ((Wt.hasI ..).cmul _)).cmul _).sub ((dot_hasI ..).cmul _)).le_ae (((Wt.hasI ..).cmul _).add ((((((Wt.hasI ..).cmul _).sub ((Wt.hasI ..).cmul _)).add ((Wt.hasI ..).cmul _)).sub
    (((((dot_hasI ..).cmul _).sub ((Wt.hasI ..).cmul _)).cmul _).sub (Wt.hasI ..))).cmul _)) ((ae_ne1 (RA A)).mono fun x hx => ?_)
  --> x : Space;  hx : ‖x - RA A‖ ≠ 0  ⊢ (long)
  have g0 (s) : gsum (rn 0) (rc 0) (re 0) s = 1 := by simp [gsum, rn, rc, re]
  have g1 (s) : gsum (rn 1) (rc 1) (re 1) s = gsum wn wa wg s := scong fun j (hj : j < wn) => by simp [rc, re, Nat.mod_eq_of_lt hj]
  have g2 (s) : gsum (rn 2) (rc 2) (re 2) s = gsum wn wa wg s ^ 2 := by
    rw [sq, gsum, gsum, sum_mul_sum, ← sum_divmod]; /-> ⊢ ∑ j ∈ range (rn 2), rc 2 j * rexp (-re 2 j * s) = ∑ k ∈ range (wn * wn), wa (k / wn) * rexp (-wg (k / wn) * s) * (wa (k % wn) * rexp (-wg (k % wn) * s)) -/ exact scong fun j _ => by simp [rc, re, add_mul, exp_add]; /-> j : ℕ;  x✝ : j < rn 2  ⊢ wa (j / wn) * wa (j % wn) * (rexp (-(wg (j % wn) * s)) * rexp (-(wg (j / wn) * s))) = wa (j / wn) * rexp (-(wg (j / wn) * s)) * (wa (j % wn) * rexp (-(wg (j % wn) * s))) -/ ring
  have r := (norm_nonneg _).lt_of_ne' hx; have e := ep_pos A
  --> r : 0 < ‖x - RA A‖;  e : 0 < ep A  ⊢ (long)
  rw [g0, g1, g2, ← sub_nonneg]; generalize gsum _ _ _ _ = w; generalize ‖x - RA A‖ = d at r
  --> w d : ℝ;  r : 0 < d
  --> ⊢ 0 ≤ ep A * (1 / d * (η x * η x)) + 1 / ep A * (chg A ^ 2 * (1 / d * (φ x * φ x)) - 2 * mfq A * chg A * (w * (φ x * φ x)) + mfq A ^ 2 * (d * w ^ 2 * (φ x * φ x)) - (2 * (chg A * (s x * φ x) - mfq A * (d * w * (s x * φ x))) - d * 1 * (s x * s x))) - (2 * (chg A * (1 / d * (φ x * η x)) - mfq A * (w * (φ x * η x))) - 2 * (s x * η x))
  refine (div_nonneg (sq_nonneg (ep A * η x - (chg A - mfq A * w * d) * φ x + d * s x)) (mul_pos e r).le).trans (le_of_eq ?_); field_simp; /-> ⊢ (ep A * η x - (chg A - mfq A * w * d) * φ x + d * s x) ^ 2 = ep A ^ 2 * η x ^ 2 + (φ x ^ 2 * (chg A * (chg A - mfq A * w * d * 2) + mfq A ^ 2 * w ^ 2 * d ^ 2) - d * s x * ((chg A - mfq A * w * d) * φ x * 2 - d * s x)) - ep A * η x * 2 * ((chg A - mfq A * w * d) * φ x - d * s x) -/ ring
variable (h : Facts)
include h
lemma kern {r : ℝ} (hr : 0 < r) (u f : ℝ) : 2 * (u * f) - gsum kn kc ke (r ^ 2) * (u * u) ≤ 1 / r * (f * f) - (gsum wn wa wg (r ^ 2) - wc) * (f * f) := by
  have w := @gsum_anti wn wa wg (fun j => (wa_pos j).le) fun j => (wg_pos j).le
  --> w : ∀ {s t : ℝ}, s ≤ t → gsum wn wa wg t ≤ gsum wn wa wg s
  obtain ⟨a, b, p, q, s⟩ : ∃ a b, 1 ≤ max a 0 * b ∧ a ≤ gsum kn kc ke (r ^ 2) ∧ b ≤ 1 / r - gsum wn wa wg (r ^ 2) + wc := by
    rcases grid_ex kg (s := r ^ 2) (by simp [kg, sq_nonneg]) (par 3) with k | ⟨i, k, p, q⟩
    --> k : kg (par 3) ≤ r ^ 2
    · refine ⟨_, _, h.f_ker2, sum_le_sum fun j _ => ?_, by rw [wf_eq]; /-> ⊢ wc - gsum wn wa wg (kg (par 3)) ≤ 1 / r - gsum wn wa wg (r ^ 2) + wc -/ linarith [w k, one_div_pos.2 hr]⟩
      --> j : ℕ;  x✝ : j ∈ range kn
      --> ⊢ (if ke j = 0 then kc j else -|kc j| * rexp (-ke j * kg (par 3))) ≤ kc j * rexp (-ke j * r ^ 2)
      split_ifs with z; /-> z : ke j = 0  ⊢ kc j ≤ kc j * rexp (-ke j * r ^ 2) -/ · simp [z]
      --> z : ¬ke j = 0  ⊢ -|kc j| * rexp (-ke j * kg (par 3)) ≤ kc j * rexp (-ke j * r ^ 2)
      grw [← mul_le_mul_of_nonneg_right (neg_abs_le (kc j)) (exp_pos _).le]
      --> ⊢ -|kc j| * rexp (-ke j * kg (par 3)) ≤ -|kc j| * rexp (-ke j * r ^ 2)
      have := ke_nn j; simp only [neg_mul]; /-> this : 0 ≤ ke j  ⊢ -(|kc j| * rexp (-(ke j * kg (par 3)))) ≤ -(|kc j| * rexp (-(ke j * r ^ 2))) -/ gcongr
    --> i : ℕ;  k : i < par 3;  p : kg i ≤ r ^ 2;  q : r ^ 2 ≤ kg (i + 1)
    · exact ⟨_, _, h.f_ker1 i k, gsum_lo ke_nn p q, by rw [wf_eq]; /-> ⊢ 1 / √(kg (i + 1)) - gsum wn wa wg (kg i) + wc ≤ 1 / r - gsum wn wa wg (r ^ 2) + wc -/ linarith [w p, one_div_le_one_div_of_le hr (le_sqrt_of_sq_le q)]⟩
  have a0 : 0 < a := by by_contra k; rw [max_eq_right (not_lt.1 k)] at p; /-> p : 1 ≤ 0 * b;  k : ¬0 < a  ⊢ False -/ linarith
  rw [max_eq_left a0.le] at p
  --> p : 1 ≤ a * b
  have : 2 * (u * f) ≤ a * (u * u) + b * (f * f) := le_of_mul_le_mul_left (by linarith [sq_nonneg (a * u - f), mul_le_mul_of_nonneg_right p (mul_self_nonneg f)]) a0
  linarith [mul_le_mul_of_nonneg_right q (mul_self_nonneg u), mul_le_mul_of_nonneg_right s (mul_self_nonneg f)]
lemma mM_eq {v} (hv : v < 6) {i j} (hi : i < ln) (hj : j < ln) : mM v 0 i j = (MU h v hv).f (lB.f i) (lB.f j) ∧ mM v 1 i j = (MU h v hv).f (lB.f i) (lB.T j) ∧ mM v 2 i j = (MU h v hv).f (lB.T i) (lB.T j) := by
  have a (w) := (lB.conv_kg (me_pos w)).ev i j
  --> a : ∀ (w : ℕ), (⋯.kf (lB.f i)) (lB.f j) = √(π / me w) ^ 3 * lB.cv (1 / me w) 0 i j ∧ (⋯.kf (lB.T i)) (lB.f j) = √(π / me w) ^ 3 * lB.cv (1 / me w) 1 i j ∧ (⋯.kf (lB.f i)) (lB.T j) = √(π / me w) ^ 3 * lB.cv (1 / me w) 1 i j ∧ (⋯.kf (lB.T i)) (lB.T j) = √(π / me w) ^ 3 * lB.cv (1 / me w) 2 i j
  simp only [kf_ap, ← KG.eq_1] at a
  --> a : ∀ (w : ℕ), KG (me w) ⇑(lB.f i) ⇑(lB.f j) = … ∧ KG (me w) ⇑(lB.T i) ⇑(lB.f j) = … ∧ KG (me w) ⇑(lB.f i) ⇑(lB.T j) = … ∧ KG (me w) ⇑(lB.T i) ⇑(lB.T j) = …
  simp only [mM, Mult.f_ap, MU, lcv_eq h _ _ hi hj, a, lB.conv_dot.ev i j, mz, lwd, if_true, Nat.succ_ne_zero, if_false, Nat.add_sub_cancel, one_mul, mul_assoc, and_self]
lemma rM_eq (t A) {i j} (hi : i < ln) (hj : j < ln) : rM t A i j = (tR t A).wt.bf (lB.f i) (lB.f j) := by
  refine lpot h _ hi hj (Numerics.rP · t A) fun a ha k hk => ?_
  --> a : ℕ;  ha : a < lng;  k : ℕ;  hk : k < nhm (lgL a)
  --> ⊢ Numerics.rP a t A k = ∫ (x : Space), ‖x - RA A‖ * gsum (rn t) (rc t) (re t) (‖x - RA A‖ ^ 2) * h3 (Numerics.lp a) (fun d => lP a ↑d) (mo k 0) (mo k 1) (mo k 2) x
  have L := h.f_lL6 a ha; have d := h.f_deg _ (by omega) k hk
  --> L : lgL a ≤ 6;  d : deg k ≤ lgL a
  rw [Numerics.rP, if_pos hk, gdist_h3 (lp_pos a) _ _ (re_nn t) _ _ _ _ _ _ rfl]
  have e (x y z : ℕ) (k : x + y + z ≤ lgL a + 2) := rr_eq (fun k => ∑ j ∈ range (rn t), rc t j * FR (lp a) (re t j) (d2 (RA A) fun d => lP a d) k) (nuc A 0 - lP a 0) (nuc A 1 - lP a 1) (nuc A 2 - lP a 2) 0 x y z (rF a A t) (by omega) fun n hn => by
    --> hk : k✝ < nhm (lgL a);  d : deg k✝ ≤ lgL a;  x y z : ℕ;  k : x + y + z ≤ lgL a + 2;  n : ℕ
    --> hn : n ≤ x + y + z
    --> ⊢ rF a A t n = ∑ j ∈ range (rn t), rc t j * FR (Numerics.lp a) (re t j) (d2 (RA A).ofLp fun d => lP a ↑d) (0 + n)
    rw [rF, if_pos (by omega), zero_add]; refine scong fun j _ => congrArg _ (congrArg _ (scong fun k hk => ?_))
    --> hj : j✝ < ln;  hk✝ : k✝¹ < nhm (lgL a);  d : deg k✝¹ ≤ lgL a;  x✝ : j < rn t;  k : ℕ;  hk : k < n + 1
    --> ⊢ (long)
    rw [rb, if_pos ‹_›, bdn_eq' _ (by omega)]; rfl
  --> e : ∀ (x y z : ℕ), x + y + z ≤ lgL a + 2 → Numerics.rr x y z (nuc A 0 - lP a 0) (nuc A 1 - lP a 1) (nuc A 2 - lP a 2) (rF a A t 0) (rF a A t 1) (rF a A t 2) (rF a A t 3) (rF a A t 4) (rF a A t 5) (rF a A t 6) (rF a A t 7) (rF a A t 8) = rr (fun k => ∑ j ∈ range (rn t), rc t j * FR (Numerics.lp a) (re t j) (d2 (RA A).ofLp fun d => lP a ↑d) k) (nuc A 0 - lP a 0) (nuc A 1 - lP a 1) (nuc A 2 - lP a 2) 0 x y z
  --> ⊢ (long)
  unfold deg at d
  --> d : mo k 0 + mo k 1 + mo k 2 ≤ lgL a  ⊢ (long)
  simp (disch := omega) only [rP0, e]; rfl
lemma wM_eq (A) {i j} (hi : i < ln) (hj : j < ln) : wM A i j = (twA A).wt.bf (lB.f i) (lB.f j) := by
  refine lpot h _ hi hj (wP A) fun a ha k hk => ?_
  --> a : ℕ;  ha : a < lng;  k : ℕ;  hk : k < nhm (lgL a)
  --> ⊢ wP A a k = ∫ (x : Space), gsum wn wa wg (‖x - RA A‖ ^ 2) * h3 (Numerics.lp a) (fun d => lP a ↑d) (mo k 0) (mo k 1) (mo k 2) x
  rw [wP, if_pos hk, int_gsum _ _ (fun j => (wg_pos j).le) (by fun_prop) (h3_nice (lp_pos a) ..), hp_eq]
  exact scong fun j _ => congrArg _ ((cg3_h3 (wg_pos j) (lp_pos a) (nuc A) (lP a) (fun _ => 0) ..).symm.trans (icongr fun x => by simp [gs3, cg3, pf, cg, -neg_mul]))
lemma fM_eq (k) {i j} (hi : i < ln) (hj : j < ln) : fcf k * fM0 k i j = (fk k).nice.temp.wt.bf (lB.f i) (lB.f j) ∧ fcf k ^ 2 * fM1 k i j = dot (ml (fk k) (lB.f i)) (ml (fk k) (lB.f j)) := by
  have (s : ℕ) (n : ℕ → ℕ) : fa (lgr i j) s (fm k) * ∑ t ∈ range (lnt i j), lEc i j t * (fv (lgr i j) s (fm k) 0 (n 0) (mo (lhi i j t) 0) * fv (lgr i j) s (fm k) 1 (n 1) (mo (lhi i j t) 1) * fv (lgr i j) s (fm k) 2 (n 2) (mo (lhi i j t) 2)) = ∫ x, cg3 (fg s (fm k)) 0 n x * (lB.f i x * lB.f j x) := by
    have p : 0 < fg s (fm k) := by unfold fg wg; /-> ⊢ 0 < if s = 0 then rexp (wlg (fm k)) else 2 * rexp (wlg (fm k)) -/ positivity
    rw [mul_sum, scong fun _ _ => mul_left_comm ..]
    --> ⊢ ∑ i_1 ∈ range (lnt i j), lEc i j i_1 * (fa (lgr i j) s (fm k) * (fv (lgr i j) s (fm k) 0 (n 0) (mo (lhi i j i_1) 0) * fv (lgr i j) s (fm k) 1 (n 1) (mo (lhi i j i_1) 1) * fv (lgr i j) s (fm k) 2 (n 2) (mo (lhi i j i_1) 2))) = …
    refine lpot h (cg3_nice p 0 n).temp.wt hi hj (fun a t => fa a s (fm k) * (fv a s (fm k) 0 (n 0) (mo t 0) * fv a s (fm k) 1 (n 1) (mo t 1) * fv a s (fm k) 2 (n 2) (mo t 2))) fun a _ t _ => ?_
    --> a : ℕ;  x✝¹ : a < lng;  t : ℕ;  x✝ : t < nhm (lgL a)
    --> ⊢ fa a s (fm k) * (fv a s (fm k) 0 (n 0) (mo t 0) * fv a s (fm k) 1 (n 1) (mo t 1) * fv a s (fm k) 2 (n 2) (mo t 2)) = ∫ (x : Space), cg3 (fg s (fm k)) 0 n x * h3 (Numerics.lp a) (fun d => lP a ↑d) (mo t 0) (mo t 1) (mo t 2) x
    rw [cg3_h3 p (lp_pos a)]; simp only [fv, fh, fe, hp_eq, ec_eq]; rfl
  rw [fM0, fM1]; simp only [fv0, fv1]; rw [this 0 (fn k), this 1 fun d => 2 * fn k d, ← integral_const_mul, ← integral_const_mul, dot_ap]
  --> ⊢ ∫ (a : Space), fcf k * (cg3 (fg 0 (fm k)) 0 (fn k) a * ((lB.f i) a * (lB.f j) a)) = (⋯.bf (lB.f i)) (lB.f j) ∧ ∫ (a : Space), fcf k ^ 2 * (cg3 (fg 1 (fm k)) 0 (fun d => 2 * fn k d) a * ((lB.f i) a * (lB.f j) a)) = ∫ (x : Space), ((ml (fk k)) (lB.f i)) x * ((ml (fk k)) (lB.f j)) x
  refine ⟨icongr fun x => (mul_assoc ..).symm, icongr fun x => ?_⟩
  --> x : Space
  --> ⊢ fcf k ^ 2 * (cg3 (fg 1 (fm k)) 0 (fun d => 2 * fn k d) x * ((lB.f i) x * (lB.f j) x)) = …
  have (g x : ℝ) (n : ℕ) : cg (2 * g) 0 (2 * n) x = cg g 0 n x ^ 2 := by simp only [cg, mul_pow, ← exp_nat_mul]; /-> ⊢ (x - 0) ^ (2 * n) * rexp (-(2 * g) * (x - 0) ^ 2) = ((x - 0) ^ n) ^ 2 * rexp (↑2 * (-g * (x - 0) ^ 2)) -/ ring_nf
  simp [fk, cg3, pf, fg, this, prod_pow]; /-> ⊢ fcf k ^ 2 * ((∏ x_1, cg (wg (fm k)) 0 (fn k ↑x_1) (x.ofLp x_1)) ^ 2 * ((lB.f i) x * (lB.f j) x)) = (fcf k * ∏ x_1, cg (wg (fm k)) 0 (fn k ↑x_1) (x.ofLp x_1)) * (lB.f i) x * ((fcf k * ∏ x_1, cg (wg (fm k)) 0 (fn k ↑x_1) (x.ofLp x_1)) * (lB.f j) x) -/ ring
lemma lO_eq (p) {j} (hj : j < ln) : lO p j = dot (lχ p) (lB.f j) := lc_L dot (fun i hi => by rw [lS_eq h hj hi, dot_comm]) _
lemma xq_perp (q) : Perp lm lχ (lc ln lB.f (xq q)) := fun p hp => by
  --> ⊢ (dot (lχ p)) (lc ln lB.f (xq q)) = 0
  unfold xq; rw [lc_sub, lc_lc, map_sub, sub_eq_zero]
  --> ⊢ (dot (lχ p)) (lc ln lB.f (xraw q)) = (dot (lχ p)) (lc lm (fun k => lc ln lB.f (lX k)) (xov q))
  exact (((l_on h).dot_sum _ hp).trans (lc_R _ (fun i hi => lO_eq h p hi) _)).symm
lemma xi_dot (c) {p} (hp : p < lm) : dot (lχ p) (lc lm lξ c) = c p := by
  rw [← (l_on h).dot_sum c hp, ← lc, lc_r, lc_r]; refine scong fun q _ => ?_
  --> q : ℕ;  x✝ : q < lm  ⊢ c q * (dot (lχ p)) (lξ q) = c q * (dot (lχ p)) (lχ q)
  unfold lξ xi; rw [lc_add, map_add, xq_perp h q p hp, add_zero]; /-> ⊢ c q * (dot (lχ p)) (lc ln lB.f (lX q)) = c q * (dot (lχ p)) (lχ q) -/ rfl
lemma eta_perp (ψ) : Perp lm lχ (eta lm lχ lξ ψ) := fun p hp => by rw [eta, map_sub, xi_dot h _ hp, cv, sub_self]
lemma chi_M {p} (hp : p < lM) : lχ p = lc lM lB.f (lX p) := lc_trunc h.f_dims.2.2.1 fun i hi k => (h.f_xz p hp i hi).resolve_left (by omega)
lemma f_perp {η} (k : Perp lm lχ η) {i} (hi : i < lM) : dot (lB.f i) η = 0 :=
  have d := h.f_dims.2.1
  span_on (fun i a j b => l_on h i (by omega) j (by omega)) lX (fun _ => chi_M h) (fun p hp => k p (by omega)) hi
lemma bstep (k) (c : ℕ → ℝ) (η : F1) : qf lm (fun p q => ∑ t ∈ range 12, bl k t p * bv q k t) c + dot (lc 12 (fun t => lc ln lB.f (bs k t)) fun t => ∑ p ∈ range lm, c p * bl k t p) η - (∑ t ∈ range 12, exp (blw k t)) * dot η η ≤
    ∑ p ∈ range lm, ∑ q ∈ range lm, bk k p q * (dot (ml (fk k) (lχ p)) (lc lm lξ c + η) * c q) - 1 / 2 * ∑ p ∈ range lm, dt lm (bk k p) c ^ 2 := by
  obtain ⟨-, d1, d2, d3⟩ := h.f_dims
  --> d1 : lM ≤ lm;  d2 : lM ≤ ln;  d3 : 6 ≤ lM
  obtain ⟨L, hL⟩ : ∃ L : ℕ → ℝ, ∀ t, ∑ p ∈ range lm, c p * bl k t p = L t := ⟨_, fun _ => rfl⟩
  have a (p) : dt lm (bk k p) c = ∑ t ∈ range 12, L t * bg k t p := by simp only [← hL, dt, bk, sum_mul]; rw [sum_comm]; /-> ⊢ ∑ y ∈ range 12, ∑ x ∈ range lm, bg k y p * bl k y x * c x = ∑ x ∈ range 12, ∑ i ∈ range lm, c i * bl k x i * bg k x p -/ exact scong fun _ _ => scong fun _ _ => by ring
  have g (t) (ht : t < 12) : lc lM lB.f (bga k t) = lc lm lχ (bg k t) := by
    unfold bga; rw [lc_lc, lc_trunc d1 fun p _ k => by unfold bg be; split_ifs <;> first | rfl | omega]; /-> ⊢ lc lM (fun k => lc lM lB.f (lX k)) (bg k t) = lc lM lχ (bg k t) -/ exact scong fun p hp => by rw [chi_M h hp]
  have e1 (ψ) : ∑ p ∈ range lm, ∑ q ∈ range lm, bk k p q * (dot (ml (fk k) (lχ p)) ψ * c q) = ∑ t ∈ range 12, L t * dot (ml (fk k) (lc lm lχ (bg k t))) ψ := by
    rw [scong (g := fun p => (∑ t ∈ range 12, L t * bg k t p) * dot (ml (fk k) (lχ p)) ψ) fun p _ => by rw [← a, dt, sum_mul]; exact scong fun _ _ => by ring, ← cs_swap]; /-> ⊢ ∑ q ∈ range 12, L q * ∑ j ∈ range lm, bg k q j * (dot ((ml (fk k)) (lχ j))) ψ = … -/ exact scong fun t _ => by simp [lc]
  have e2 : ∑ p ∈ range lm, dt lm (bk k p) c ^ 2 = ∑ t ∈ range 12, L t * ∑ u ∈ range 12, L u * bgg k t u := by
    simp only [a, sq]; rw [← qf_prod]; /-> ⊢ qf 12 (fun p q => ∑ i ∈ range lm, bg k p i * bg k q i) L = … -/ exact scong fun t _ => by rw [mul_sum]; /-> t : ℕ;  x✝ : t < 12  ⊢ ∑ b ∈ range 12, L t * … t b * L b = ∑ i ∈ range 12, L t * (L i * bgg k t i) -/ exact scong fun u _ => by rw [bgg]; /-> u : ℕ;  x✝ : u < 12  ⊢ L t * … t u * L u = L t * (L u * ∑ p ∈ range lm, bg k t p * bg k u p) -/ ring
  rw [qf_prod, e1, e2, lc_l, sum_mul, mul_sum, ← sum_add_distrib, ← sum_sub_distrib, ← sum_sub_distrib]
  --> ⊢ ∑ x ∈ range 12, ((∑ p ∈ range lm, c p * bl k x p) * ∑ p ∈ range lm, c p * bv p k x + (∑ p ∈ range lm, c p * bl k x p) * (dot (lc ln lB.f (bs k x))) η - rexp (blw k x) * (dot η) η) ≤ ∑ x ∈ range 12, (L x * (dot ((ml (fk k)) (lc lm lχ (bg k x)))) (lc lm lξ c + η) - 1 / 2 * (L x * ∑ u ∈ range 12, L u * bgg k x u))
  refine sum_le_sum fun t ht => ?_
  --> t : ℕ;  ht : t ∈ range 12
  --> ⊢ (∑ p ∈ range lm, c p * bl k t p) * ∑ p ∈ range lm, c p * bv p k t + (∑ p ∈ range lm, c p * bl k t p) * (dot (lc ln lB.f (bs k t))) η - rexp (blw k t) * (dot η) η ≤ L t * (dot ((ml (fk k)) (lc lm lχ (bg k t)))) (lc lm lξ c + η) - 1 / 2 * (L t * ∑ u ∈ range 12, L u * bgg k t u)
  rw [← g t (mem_range.1 ht)]
  --> ⊢ … ≤ L t * (dot ((ml (fk k)) (lc lM lB.f (bga k t)))) (lc lm lξ c + η) - …
  have F (i) (hi : i < ln) : bFg k t i = dot (ml (fk k) (lc lM lB.f (bga k t))) (lB.f i) := by
    simp only [bFg, mul_sum, mul_left_comm (fcf k)]; rw [lc_R _ fun j hj => (fM_eq h k hi (by omega)).1, dot_ap]; /-> ⊢ (⋯.bf (lB.f i)) (lc lM (fun j => lB.f j) (bga k t)) = ∫ (x : Space), … x * (lB.f i) x -/ exact icongr fun x => by rw [ml_ap]; /-> x : Space  ⊢ (fk k) x * ((lB.f i) x * (lc lM (fun j => lB.f j) (bga k t)) x) = (fk k) x * (lc lM lB.f (bga k t)) x * (lB.f i) x -/ ring
  have E : be2 k t = (fun f => dot f f) (ml (fk k) (lc lM lB.f (bga k t)) - lc ln lB.f (bs k t)) := by
    rw [be2, lc_tri dot dot_comm (lS_eq h), lc_R _ F]; simp only [mul_sum, mul_left_comm (fcf k ^ 2)]; simp only [← mul_sum]
    --> ⊢ ∑ x ∈ range lM, bga k t x * ∑ i ∈ range lM, bga k t i * (fcf k ^ 2 * fM1 k x i) - 2 * (dot ((ml (fk k)) (lc lM lB.f (bga k t)))) (lc ln lB.f (bs k t)) + (dot (lc ln lB.f (bs k t))) (lc ln lB.f (bs k t)) = (dot …) ((ml (fk k)) (lc lM lB.f (bga k t)) - lc ln lB.f (bs k t))
    rw [lc_two (dot.compl₁₂ (ml (fk k)) (ml (fk k))) (n := lM) (m := lM) (a := lB.f) (b := lB.f) (M := fun i j => fcf k ^ 2 * fM1 k i j) fun hi hj => (fM_eq h k (by omega) (by omega)).2]; simp [dot_comm (lc ln _ _) (ml _ _)]; /-> ⊢ … ((ml (fk k)) (lc lM lB.f (bga k t))) - 2 * (dot ((ml (fk k)) (lc lM lB.f (bga k t)))) (lc ln lB.f (bs k t)) + … = (dot ((ml (fk k)) (lc lM lB.f (bga k t)))) ((ml (fk k)) (lc lM lB.f (bga k t))) - (dot ((ml (fk k)) (lc lM lB.f (bga k t)))) (lc ln lB.f (bs k t)) - ((dot ((ml (fk k)) (lc lM lB.f (bga k t)))) (lc ln lB.f (bs k t)) - (dot (lc ln lB.f (bs k t))) (lc ln lB.f (bs k t))) -/ ring
  simp only [bv, lc_R _ F, mul_sub, sum_sub_distrib, mul_left_comm (c _), ← mul_sum, mul_comm (bgg ..), cs_swap lm 12, hL, map_add, lc_r _ lm lξ, lξ]
  --> ⊢ L t * ∑ x ∈ range lm, c x * … (lc ln lB.f (xi x)) - L t * (be2 k t / rexp (blw k t) / 4 * L t) - L t * (1 / 2 * ∑ x ∈ range 12, L x * bgg k t x) + L t * (dot (lc ln lB.f (bs k t))) η - rexp (blw k t) * (dot η) η ≤ L t * (∑ i ∈ range lm, c i * (dot ((ml (fk k)) (lc lM lB.f (bga k t)))) (lc ln lB.f (xi i)) + (dot ((ml (fk k)) (lc lM lB.f (bga k t)))) η) - 1 / 2 * (L t * ∑ x ∈ range 12, L x * bgg k t x)
  have := dot_cs ((L t / 2) • (ml (fk k) (lc lM lB.f (bga k t)) - lc ln lB.f (bs k t))) η (exp_pos (blw k t))
  --> this : 0 ≤ 2 * (dot ((L t / 2) • ((ml (fk k)) (lc lM lB.f (bga k t)) - lc ln lB.f (bs k t)))) η + (dot ((L t / 2) • ((ml (fk k)) (lc lM lB.f (bga k t)) - lc ln lB.f (bs k t)))) ((L t / 2) • ((ml (fk k)) (lc lM lB.f (bga k t)) - lc ln lB.f (bs k t))) / rexp (blw k t) + rexp (blw k t) * (dot η) η
  simp only [map_smul, LinearMap.smul_apply, smul_eq_mul] at this E; rw [← E, map_sub, LinearMap.sub_apply] at this
  --> E : be2 k t = (dot …) ((ml (fk k)) (lc lM lB.f (bga k t)) - lc ln lB.f (bs k t))
  --> this : 0 ≤ 2 * (L t / 2 * ((dot ((ml (fk k)) (lc lM lB.f (bga k t)))) η - (dot (lc ln lB.f (bs k t))) η)) + L t / 2 * (L t / 2 * be2 k t) / rexp (blw k t) + rexp (blw k t) * (dot η) η
  linear_combination this
theorem leh {ψ g} (G : Grad ψ g) : ∃ g', Grad (eta lm lχ lξ ψ) g' ∧ qf lm hs (cv lχ ψ) + rho * (dot ψ ψ - dt lm (cv lχ ψ) (cv lχ ψ)) + AQ (eta lm lχ lξ ψ) g' ≤
    kin g - wtVn.bf ψ ψ + tU.wt.bf ψ ψ + ∑ k ∈ range bK, (∑ p ∈ range lm, ∑ q ∈ range lm, bk k p q * (dot (ml (fk k) (lχ p)) ψ * cv lχ ψ q) - 1 / 2 * ∑ p ∈ range lm, dt lm (bk k p) (cv lχ ψ) ^ 2) := by
  have P := eta_perp h ψ
  --> P : Perp lm lχ (eta lm lχ lξ ψ)
  unfold eta at P ⊢; generalize cv lχ ψ = c at P ⊢
  --> c : ℕ → ℝ;  P : Perp lm lχ (ψ - lc lm lξ c)
  --> ⊢ ∃ g', Grad (ψ - lc lm lξ c) g' ∧ qf lm hs c + rho * ((dot ψ) ψ - dt lm c c) + AQ (ψ - lc lm lξ c) g' ≤ kin g - (wtVn.bf ψ) ψ + (⋯.bf ψ) ψ + ∑ k ∈ range bK, (∑ p ∈ range lm, ∑ q ∈ range lm, bk k p q * ((dot ((ml (fk k)) (lχ p))) ψ * c q) - 1 / 2 * ∑ p ∈ range lm, dt lm (bk k p) c ^ 2)
  obtain ⟨x, hx⟩ : ∃ x : ℕ → ℝ, ∀ i, ∑ q ∈ range lm, c q * xi q i = x i := ⟨_, fun _ => rfl⟩
  obtain ⟨s, hs⟩ : ∃ s : ℕ → ℕ → ℝ, ∀ A i, ∑ q ∈ range lm, c q * sS A q i = s A i := ⟨_, fun _ _ => rfl⟩
  have hφ : lc lm lξ c = lc ln lB.f x := by rw [← funext hx, lc_lc]; /-> ⊢ lc lm lξ c = lc lm (fun k => lc ln lB.f (xi k)) c -/ rfl
  have G0 : Grad (lc ln lB.f x) fun d => lc ln (lB.g · d) x := .sum _ fun i => (lB.grad i).smul _
  have B := sum_le_sum (s := range bK) fun k _ => bstep h k c (ψ - lc lm lξ c)
  rw [add_sub_cancel] at B; rw [hφ] at B P ⊢
  --> P : Perp lm lχ (ψ - lc ln lB.f x)
  --> B : ∑ i ∈ range bK, (qf lm (fun p q => ∑ t ∈ range 12, bl i t p * bv q i t) c + (dot (lc 12 (fun t => lc ln lB.f (bs i t)) fun t => ∑ p ∈ range lm, c p * bl i t p)) (ψ - lc ln lB.f x) - (∑ t ∈ range 12, rexp (blw i t)) * (dot (ψ - lc ln lB.f x)) (ψ - lc ln lB.f x)) ≤ ∑ i ∈ range bK, (∑ p ∈ range lm, ∑ q ∈ range lm, bk i p q * ((dot ((ml (fk i)) (lχ p))) ψ * c q) - 1 / 2 * ∑ p ∈ range lm, dt lm (bk i p) c ^ 2)
  --> ⊢ ∃ g', Grad (ψ - lc ln lB.f x) g' ∧ qf lm Numerics.hs c + rho * ((dot ψ) ψ - dt lm c c) + AQ (ψ - lc ln lB.f x) g' ≤ …
  have G1 := G.sub G0
  --> G1 : Grad (ψ - lc ln lB.f x) fun d => g d - lc ln (fun x => lB.g x d) x
  refine ⟨_, G1, le_trans ?_ (add_le_add le_rfl B)⟩; clear B
  --> ⊢ (… + AQ (ψ - lc ln lB.f x) fun d => g d - lc ln (fun x => lB.g x d) x) ≤ kin g - (wtVn.bf ψ) ψ + (⋯.bf ψ) ψ + ∑ i ∈ range bK, (qf lm (fun p q => ∑ t ∈ range 12, bl i t p * bv q i t) c + (dot (lc 12 (fun t => lc ln lB.f (bs i t)) fun t => ∑ p ∈ range lm, c p * bl i t p)) (ψ - lc ln lB.f x) - (∑ t ∈ range 12, rexp (blw i t)) * (dot (ψ - lc ln lB.f x)) (ψ - lc ln lB.f x))
  have T {η g} (k : Grad η g) : (∑ d, dot (lc ln (lB.g · d) x) (g d)) / 2 = dot (lc ln lB.T x) η := by
    simp only [lc_l, ← lB.T_ibp _ k, sum_div, mul_sum, mul_div_assoc]; /-> ⊢ ∑ x_1, ∑ x_2 ∈ range ln, x x_2 * ((dot (lB.g x_2 x_1)) (g x_1) / 2) = ∑ x_1 ∈ range ln, ∑ i, x x_1 * ((dot (lB.g x_1 i)) (g i) / 2) -/ exact sum_comm
  have K : kin g = dot (lc ln lB.T x) (lc ln lB.f x) + 2 * dot (lc ln lB.T x) (ψ - lc ln lB.f x) + kin fun d => g d - lc ln (lB.g · d) x := by
    rw [← T G0, ← T G1]; simp only [kin, Fin.sum_univ_three, map_sub, LinearMap.sub_apply, dot_comm (g _) (lc ..)]; ring
  rw [K]; clear K T G0 G
  --> ⊢ … ≤ ((dot (lc ln lB.T x)) (lc ln lB.f x) + 2 * (dot (lc ln lB.T x)) (ψ - lc ln lB.f x) + kin fun d => g d - lc ln (fun x => lB.g x d) x) - (wtVn.bf ψ) ψ + (⋯.bf ψ) ψ + …
  generalize (fun d => g d - lc ln (lB.g · d) x) = g' at G1 ⊢
  --> g' : Fin 3 → F1;  G1 : Grad (ψ - lc ln lB.f x) g'
  --> ⊢ … + AQ (ψ - lc ln lB.f x) g' ≤ … + kin g' - (wtVn.bf ψ) ψ + (⋯.bf ψ) ψ + …
  obtain ⟨η, rfl⟩ : ∃ η, ψ = lc ln lB.f x + η := ⟨_, (add_sub_cancel _ _).symm⟩
  rw [add_sub_cancel_left] at G1 P ⊢
  --> P : Perp lm lχ η;  G1 : Grad η g'
  --> ⊢ qf lm Numerics.hs c + rho * ((dot (lc ln lB.f x + η)) (lc ln lB.f x + η) - dt lm c c) + AQ η g' ≤ (dot (lc ln lB.T x)) (lc ln lB.f x) + 2 * (dot (lc ln lB.T x)) η + kin g' - (wtVn.bf (lc ln lB.f x + η)) (lc ln lB.f x + η) + (⋯.bf (lc ln lB.f x + η)) (lc ln lB.f x + η) + ∑ i ∈ range bK, (… + … η - (∑ t ∈ range 12, rexp (blw i t)) * (dot η) η)
  have Q : qf lm Numerics.hs c = qf ln Hm x + ∑ A ∈ range 7, 1 / ep A * (2 * ∑ i ∈ range ln, s A i * ∑ j ∈ range ln, x j * B1 A i j - ∑ i ∈ range ln, s A i * (s A i * B0 A i i + 2 * ∑ j ∈ range i, s A j * B0 A i j)) +
      ∑ k ∈ range bK, qf lm (fun p q => ∑ t ∈ range 12, bl k t p * bv q k t) c + rho * dt lm c c := by
    rw [qf_congr (Y := hh) fun a _ b _ => by unfold Numerics.hs; ring]; unfold hh
    --> ⊢ qf lm (fun p q => ∑ i ∈ range ln, xi p i * Hx q i + ∑ A ∈ range 7, 1 / ep A * ∑ i ∈ range ln, sS A p i * Bx A q i + ∑ k ∈ range bK, ∑ t ∈ range 12, bl k t p * bv q k t + if p = q then rho else 0) c = …
    rw [qf_add, qf_add, qf_add, qf_id, qf_sum _ (range bK), qf_sum _ (range 7), qf_prod]; congr 3
    --> ⊢ ∑ i ∈ range ln, (∑ p ∈ range lm, c p * xi p i) * ∑ p ∈ range lm, c p * Hx p i = qf ln Hm x
    · simp only [Hx, cs_swap, hx, qf]; /-> ⊢ ∑ x_1 ∈ range ln, x x_1 * ∑ x_2 ∈ range ln, x x_2 * Hm x_1 x_2 = ∑ a ∈ range ln, ∑ b ∈ range ln, x a * Hm a b * x b -/ exact scong fun i _ => by rw [mul_sum]; /-> i : ℕ;  x✝ : i < ln  ⊢ ∑ i_1 ∈ range ln, x i * (x i_1 * Hm i i_1) = ∑ b ∈ range ln, x i * Hm i b * x b -/ exact scong fun j _ => by ring
    --> ⊢ ∑ i ∈ range 7, qf lm (fun p q => 1 / ep i * ∑ i_1 ∈ range ln, sS i p i_1 * Bx i q i_1) c = …
    · refine scong fun A _ => ?_
      --> A : ℕ;  x✝ : A < 7  ⊢ qf lm (fun p q => 1 / ep A * ∑ i ∈ range ln, sS A p i * Bx A q i) c = …
      rw [qf_mul, qf_prod, mul_sum _ _ 2, ← sum_sub_distrib]; refine congrArg _ (scong fun i _ => ?_)
      --> i : ℕ;  x✝ : i < ln
      --> ⊢ (∑ p ∈ range lm, c p * sS A p i) * ∑ p ∈ range lm, c p * Bx A p i = 2 * (s A i * ∑ j ∈ range ln, x j * B1 A i j) - …
      simp only [Bx, mul_sub (c _), mul_add (c _), sum_sub_distrib, sum_add_distrib, mul_left_comm (c _) 2, ← mul_sum _ _ (2:ℝ), cs_swap, ← mul_assoc (c _) (sS ..), ← sum_mul, hx, hs]; /-> ⊢ s A i * (2 * ∑ x_1 ∈ range ln, x x_1 * B1 A i x_1 - (s A i * B0 A i i + 2 * ∑ x ∈ range i, s A x * B0 A i x)) = 2 * (s A i * ∑ x_1 ∈ range ln, x x_1 * B1 A i x_1) - s A i * (s A i * B0 A i i + 2 * ∑ x ∈ range i, s A x * B0 A i x) -/ ring
  have q {B : BF Space} {a b} {M : ℕ → ℕ → ℝ} (e : ∀ {i j}, i < ln → j < ln → M i j = B (a i) (b j)) : qf ln M x = B (lc ln a x) (lc ln b x) := by rw [lc_qf]; /-> ⊢ qf ln M x = qf ln (fun i j => (B (a i)) (b j)) x -/ exact qf_ext (fun _ a _ b => e a b) _
  have M {i j} := @mM_eq h 3 (by decide) i j
  --> M : ∀ {i j : ℕ}, i < ln → j < ln → mM 3 0 i j = ((MU h 3 ⋯).f (lB.f i)) (lB.f j) ∧ mM 3 1 i j = ((MU h 3 ⋯).f (lB.f i)) (lB.T j) ∧ mM 3 2 i j = ((MU h 3 ⋯).f (lB.T i)) (lB.T j)
  have R6 := (MU h 3 (by decide)).dual' (lc ln lB.T x - lc ln lB.f (s 6)) G1 (ep_pos 6)
  --> R6 : 0 ≤ 2 * (dot (lc ln lB.T x - lc ln lB.f (s 6))) η + ((MU h 3 ⋯).f (lc ln lB.T x - lc ln lB.f (s 6))) (lc ln lB.T x - lc ln lB.f (s 6)) / ep 6 + ep 6 * (kin g' + (MU h 3 ⋯).β * (dot η) η)
  simp only [map_sub, LinearMap.sub_apply, Mult.comm _ (lc ln lB.T x) (lc ln lB.f _)] at R6
  --> R6 : 0 ≤ 2 * ((dot (lc ln lB.T x)) η - (dot (lc ln lB.f (s 6))) η) + (((MU h 3 ⋯).f (lc ln lB.T x)) (lc ln lB.T x) - ((MU h 3 ⋯).f (lc ln lB.f (s 6))) (lc ln lB.T x) - (((MU h 3 ⋯).f (lc ln lB.f (s 6))) (lc ln lB.T x) - ((MU h 3 ⋯).f (lc ln lB.f (s 6))) (lc ln lB.f (s 6)))) / ep 6 + …
  rw [← q fun a b => (M a b).2.2, ← lc_two _ fun a b => (M a b).2.1, ← lc_tri _ (Mult.comm _) fun a b => (M a b).1, show (MU h 3 (by decide)).β = mb 3 from rfl] at R6
  --> R6 : 0 ≤ … + (qf ln (mM 3 2) x - ∑ i ∈ range ln, s 6 i * ∑ j ∈ range ln, x j * mM 3 1 i j - (∑ i ∈ range ln, s 6 i * ∑ j ∈ range ln, x j * mM 3 1 i j - ∑ i ∈ range ln, s 6 i * (s 6 i * mM 3 0 i i + 2 * ∑ j ∈ range i, s 6 j * mM 3 0 i j))) / ep 6 + ep 6 * (kin g' + mb 3 * (dot η) η)
  have R (A) (hA : A ∈ range 6) : 2 * (chg A * (wtC (RA A)).bf (lc ln lB.f x) η - mfq A * (twA A).wt.bf (lc ln lB.f x) η) - 2 * dot (lc ln lB.f (s A)) η ≤ ep A * (wtC (RA A)).bf η η + (1 / ep A * qf ln (B2 A) x -
      1 / ep A * (2 * ∑ i ∈ range ln, s A i * ∑ j ∈ range ln, x j * B1 A i j - ∑ i ∈ range ln, s A i * (s A i * B0 A i i + 2 * ∑ j ∈ range i, s A j * B0 A i j))) := by
    unfold B2; simp only [B0, B1, if_pos (mem_range.1 hA), qf_add, qf_sub, qf_mul, q (lV_eq h A), q (wM_eq h A), q (rM_eq h 2 A)]
    --> ⊢ … ≤ ep A * (⋯.bf η) η + (1 / ep A * (chg A ^ 2 * (⋯.bf (lc ln lB.f x)) (lc ln lB.f x) - 2 * mfq A * chg A * (⋯.bf (lc ln lB.f x)) (lc ln lB.f x) + mfq A ^ 2 * (⋯.bf (lc ln lB.f x)) (lc ln lB.f x)) - 1 / ep A * (2 * ∑ x_1 ∈ range ln, s A x_1 * ∑ x_2 ∈ range ln, x x_2 * (chg A * lS x_1 x_2 - mfq A * rM 1 A x_1 x_2) - ∑ x ∈ range ln, s A x * (s A x * rM 0 A x x + 2 * ∑ x_1 ∈ range x, s A x_1 * rM 0 A x x_1)))
    rw [lc_tri _ (bf_comm _) (rM_eq h 0 A), lc_two (chg A • dot - mfq A • (tR 1 A).wt.bf) (a := lB.f) (b := lB.f) fun a b => by rw [lS_eq h a b, rM_eq h 1 A a b]; rfl, ← mul_sub (1 / ep A)]
    --> ⊢ … ≤ ep A * (⋯.bf η) η + 1 / ep A * (… + … - (2 * ((chg A • dot - mfq A • ⋯.bf) (lc ln lB.f (s A))) (lc ln lB.f x) - (⋯.bf (lc ln lB.f (s A))) (lc ln lB.f (s A))))
    exact resA ..
  have R := sum_le_sum R
  --> R : ∑ i ∈ range 6, (2 * (chg i * (⋯.bf (lc ln lB.f x)) η - mfq i * (⋯.bf (lc ln lB.f x)) η) - 2 * (dot (lc ln lB.f (s i))) η) ≤ ∑ i ∈ range 6, (ep i * (⋯.bf η) η + (1 / ep i * qf ln (B2 i) x - 1 / ep i * (2 * ∑ i_1 ∈ range ln, s i i_1 * ∑ j ∈ range ln, x j * B1 i i_1 j - ∑ i_1 ∈ range ln, s i i_1 * (s i i_1 * B0 i i_1 i_1 + 2 * ∑ j ∈ range i_1, s i j * B0 i i_1 j))))
  have S : dot (lc ln lB.f (s 6)) η = ∑ A ∈ range 6, dot (lc ln lB.f (s A)) η + rho * dot (lc ln lB.f x) η - 1 / 2 * ∑ k ∈ range bK, dot (lc 12 (fun t => lc ln lB.f (bs k t)) fun t => ∑ p ∈ range lm, c p * bl k t p) η := by
    have z (y : ℕ → ℝ) : dot (lc lm (fun p => lc ln lB.f (lX p)) y) η = 0 := by rw [lc_l]; /-> ⊢ ∑ i ∈ range lm, y i * (dot (lc ln lB.f (lX i))) η = 0 -/ exact sum_eq_zero fun p hp => mul_eq_zero_of_right _ (P p (mem_range.1 hp))
    rw [scong (n := 6) (g := fun A => ∑ q ∈ range lm, c q * dot (lc ln lB.f (sA A q)) η) fun A hA => by rw [← funext (hs A), lc_lc, lc_l]; unfold sS; simp only [if_pos hA], ← hφ, ← funext (hs 6), lc_lc, lc_l, lc_l _ lm]
    --> ⊢ ∑ i ∈ range lm, c i * (dot (lc ln lB.f (sS 6 i))) η = ∑ i ∈ range 6, ∑ q ∈ range lm, c q * (dot (lc ln lB.f (sA i q))) η + rho * ∑ i ∈ range lm, c i * (dot (lξ i)) η - …
    simp only [lc_l _ 12, ← cs_swap lm 12, sum_comm (t := range lm), mul_sum (range lm), ← sum_add_distrib, ← sum_sub_distrib]
    --> ⊢ … = ∑ x ∈ range lm, (∑ x_1 ∈ range 6, c x * (dot (lc ln lB.f (sA x_1 x))) η + rho * (c x * (dot (lξ x)) η) - 1 / 2 * ∑ x_1 ∈ range bK, c x * ∑ j ∈ range 12, bl x_1 j x * (dot (lc ln lB.f (bs x_1 j))) η)
    refine scong fun q _ => ?_
    --> q : ℕ;  x✝ : q < lm
    --> ⊢ c q * (dot (lc ln lB.f (sS 6 q))) η = ∑ x ∈ range 6, c q * (dot (lc ln lB.f (sA x q))) η + rho * (c q * (dot (lξ q)) η) - 1 / 2 * ∑ x ∈ range bK, c q * ∑ j ∈ range 12, bl x j q * (dot (lc ln lB.f (bs x j))) η
    unfold sS; simp only [lt_irrefl, if_false, lc_sub, lc_add, lc_mul, lc_lc lm, lc_sum (range 6), lc_sum (range bK), lc_lc 12, map_add, map_sub, map_smul, map_sum, LinearMap.add_apply, LinearMap.sub_apply, LinearMap.smul_apply, LinearMap.sum_apply, z, lc_l _ 12, smul_eq_mul, ← mul_sum, lξ]; /-> ⊢ c q * (∑ d ∈ range 6, (dot (lc ln lB.f (sA d q))) η + rho * (dot (lc ln lB.f (xi q))) η + 0 - 1 / 2 * ∑ x ∈ range bK, ∑ i ∈ range 12, bl x i q * (dot (lc ln lB.f (bs x i))) η) = c q * ∑ i ∈ range 6, (dot (lc ln lB.f (sA i q))) η + rho * (c q * (dot (lc ln lB.f (xi q))) η) - 1 / 2 * (c q * ∑ x ∈ range bK, ∑ i ∈ range 12, bl x i q * (dot (lc ln lB.f (bs x i))) η) -/ ring
  have H : qf ln Hm x = dot (lc ln lB.T x) (lc ln lB.f x) - wtVn.bf (lc ln lB.f x) (lc ln lB.f x) + tU.wt.bf (lc ln lB.f x) (lc ln lB.f x) - rho * dot (lc ln lB.f x) (lc ln lB.f x) - ∑ A ∈ range 7, 1 / ep A * qf ln (B2 A) x := by
    unfold Hm; simp only [qf_sub, qf_add, qf_sum, qf_mul, q (wM_eq h _), q (lS_eq h), U_bf]; /-> ⊢ qf ln lH x + ∑ x_1 ∈ range 6, mfq x_1 * … - … - ∑ x_1 ∈ range 7, 1 / ep x_1 * qf ln (B2 x_1) x = (dot (lc ln lB.T x)) (lc ln lB.f x) - (wtVn.bf (lc ln lB.f x)) (lc ln lB.f x) + ∑ x_1 ∈ range 6, mfq x_1 * (⋯.bf (lc ln lB.f x)) (lc ln lB.f x) - rho * (dot (lc ln lB.f x)) (lc ln lB.f x) - ∑ x_1 ∈ range 7, 1 / ep x_1 * qf ln (B2 x_1) x -/ rw [qf_ext fun _ a _ b => lH_eq h a b, qf_sub, ← lc_qf, ← lc_qf]
  rw [Q, H, sum_range_succ _ 6, sum_range_succ _ 6, show B0 6 = mM 3 0 from rfl, show B1 6 = mM 3 1 from rfl, show B2 6 = mM 3 2 from rfl, AQ]
  simp only [map_add, LinearMap.add_apply, bf_comm _ η (lc ln lB.f x), dot_comm η (lc ln lB.f x), Vn_bf _ η, add_mul (chg _), sum_add_distrib, sum_sub_distrib, ← sum_mul, ← bB.eq_1, ← mul_sum] at R R6 ⊢
  have U := U_bf (lc ln lB.f x) η
  --> U : (⋯.bf (lc ln lB.f x)) η = ∑ A ∈ range 6, mfq A * (⋯.bf (lc ln lB.f x)) η  ⊢ (long)
  linear_combination R + R6 - 2 * S - 2 * U
lemma nq_bound (ψ) {δ p : ℝ} (hδ : 0 < δ) (hp : 0 < p) : δ * p / (δ + p) * dot (eta lm lχ lξ ψ) (eta lm lχ lξ ψ) ≤ δ * (dot ψ ψ - dt lm (cv lχ ψ) (cv lχ ψ)) +
    p * (qf mv Rv (fun a => cv lχ ψ (6 + a)) + ∑ i ∈ range 6, ro i * (cv lχ ψ i * cv lχ ψ i)) := by
  have a := (l_on h).QQ_sq ψ
  --> a : (dot (QQ lm lχ ψ)) (QQ lm lχ ψ) = (dot ψ) ψ - ∑ p ∈ range lm, (dot (lχ p)) ψ ^ 2
  have b : QQ lm lχ ψ = eta lm lχ lξ ψ + lc lm (fun q => lc ln lB.f (xq q)) (cv lχ ψ) := by
    have (q : ℕ) : lξ q = lχ q + lc ln lB.f (xq q) := lc_add _ _
    rw [QQ, eta, lc, lc]; simp only [this, smul_add, sum_add_distrib, cv]; /-> ⊢ ψ - ∑ p ∈ range lm, (dot (lχ p)) ψ • lχ p = ψ - (∑ p ∈ range lm, (dot (lχ p)) ψ • lχ p + ∑ x ∈ range lm, (dot (lχ x)) ψ • lc ln lB.f (xq x)) + ∑ x ∈ range lm, (dot (lχ x)) ψ • lc ln lB.f (xq x) -/ abel
  simp only [sq, ← cv.eq_1, ← dt.eq_1] at a; rw [← a, b]; generalize cv lχ ψ = c; generalize eta lm lχ lξ ψ = η
  --> a : (dot (QQ lm lχ ψ)) (QQ lm lχ ψ) = (dot ψ) ψ - dt lm (cv lχ ψ) (cv lχ ψ);  c : ℕ → ℝ;  η : F1
  --> ⊢ δ * p / (δ + p) * (dot η) η ≤ δ * (dot (η + lc lm (fun q => lc ln lB.f (xq q)) c)) (η + lc lm (fun q => lc ln lB.f (xq q)) c) + p * ((qf mv Rv fun a => c (6 + a)) + ∑ i ∈ range 6, ro i * (c i * c i))
  have R : dot (lc lm (fun q => lc ln lB.f (xq q)) c) (lc lm (fun q => lc ln lB.f (xq q)) c) ≤ qf mv Rv (fun a => c (6 + a)) + ∑ i ∈ range 6, ro i * (c i * c i) := by
    have : 0 ≤ qf _ _ c := h.f_Rq c
    --> this : 0 ≤ qf (6 + mv) (fun p q => (if p < 6 ∨ q < 6 then if p = q then ro p else 0 else Rv (p - 6) (q - 6)) - Rq p q) c
    rw [qf_sub, sub_nonneg] at this; rw [lc_qf, h.f_dims.1]; simp only [← lc_two dot (lS_eq h)]
    --> this : qf (6 + mv) Rq c ≤ qf (6 + mv) (fun p q => if p < 6 ∨ q < 6 then if p = q then ro p else 0 else Rv (p - 6) (q - 6)) c
    --> ⊢ qf (6 + mv) (fun i j => ∑ i_1 ∈ range ln, xq i i_1 * ∑ j_1 ∈ range ln, xq j j_1 * lS i_1 j_1) c ≤ …
    refine this.trans (le_of_eq ?_); rw [← qf_diag, add_comm (qf ..)]; simp only [qf, sum_range_add]; congr 1
    --> ⊢ ∑ x ∈ range 6, (∑ x_1 ∈ range 6, (c x * if x < 6 ∨ x_1 < 6 then if x = x_1 then ro x else 0 else Rv (x - 6) (x_1 - 6)) * c x_1 + ∑ x_1 ∈ range mv, (c x * if x < 6 ∨ 6 + x_1 < 6 then if x = 6 + x_1 then ro x else 0 else Rv (x - 6) (6 + x_1 - 6)) * c (6 + x_1)) = ∑ x ∈ range 6, ∑ x_1 ∈ range 6, (c x * if x = x_1 then ro x else 0) * c x_1
    · exact scong fun i hi => by simp [hi, show ∀ a, i ≠ 6 + a by omega]
    --> ⊢ ∑ x ∈ range mv, (∑ x_1 ∈ range 6, (c (6 + x) * if 6 + x < 6 ∨ x_1 < 6 then if 6 + x = x_1 then ro (6 + x) else 0 else Rv (6 + x - 6) (x_1 - 6)) * c x_1 + ∑ x_1 ∈ range mv, (c (6 + x) * if 6 + x < 6 ∨ 6 + x_1 < 6 then if 6 + x = 6 + x_1 then ro (6 + x) else 0 else Rv (6 + x - 6) (6 + x_1 - 6)) * c (6 + x_1)) = ∑ x ∈ range mv, ∑ x_1 ∈ range mv, c (6 + x) * Rv x x_1 * c (6 + x_1)
    · refine scong fun a _ => ?_; rw [scong (n := 6) (g := fun _ => 0) fun i hi => by simp [hi, show 6 + a ≠ i by omega]]; /-> a : ℕ;  x✝ : a < mv  ⊢ ∑ i ∈ range 6, 0 + ∑ x ∈ range mv, (c (6 + a) * if 6 + a < 6 ∨ 6 + x < 6 then if 6 + a = 6 + x then ro (6 + a) else 0 else Rv (6 + a - 6) (6 + x - 6)) * c (6 + x) = ∑ x ∈ range mv, c (6 + a) * Rv a x * c (6 + x) -/ simp
  grw [← R]; generalize lc lm (fun q => lc ln lB.f (xq q)) c = f
  --> f : F1  ⊢ δ * p / (δ + p) * (dot η) η ≤ δ * (dot (η + f)) (η + f) + p * (dot f) f
  refine sub_nonneg.1 ((dot_cs (δ • η) f (add_pos hδ hp)).trans (le_of_eq ?_))
  --> ⊢ 2 * (dot (δ • η)) f + (dot (δ • η)) (δ • η) / (δ + p) + (δ + p) * (dot f) f = … - δ * p / (δ + p) * (dot η) η
  simp [dot_comm f η]; field_simp; /-> ⊢ δ * (2 * (dot η) f * (δ + p) + δ * (dot η) η) + (δ + p) ^ 2 * (dot f) f = (δ + p) * (δ * ((dot η) η + (dot η) f + ((dot η) f + (dot f) f)) + p * (dot f) f) - δ * (dot η) η * p -/ ring
lemma ons (x : Cf 12) : ∑ i, (∑ A ∈ range 6, mfq A * gsum wn wa wg (‖x i - RA A‖ ^ 2)) + C0 + 1 / 2 * ∑ k ∈ range bK, (∑ i, fk k (x i) - ∑ A ∈ range 6, mfq A * fk k (RA A)) ^ 2 ≤ 1 / 2 * p2 (fun a b => gsum wn wa wg (‖a - b‖ ^ 2) - wc) x := by
  have := onsager ((univ : Finset (Fin 12)).disjSum (range 6)) (Sum.elim (fun _ => 1) fun A => -mfq A) (Sum.elim x RA) (fun j => (wa_pos j).le) (fun j => (wg_pos j).le) h.f_fk
  --> this : ∑ k ∈ range bK, (∑ i ∈ univ.disjSum (range 6), Sum.elim (fun x => 1) (fun A => -mfq A) i * (tay (wa (fm k)) (wg (fm k)) (fn k) * cg3 (wg (fm k)) 0 (fn k) (Sum.elim x RA i))) ^ 2 ≤ ∑ i ∈ univ.disjSum (range 6), ∑ j ∈ univ.disjSum (range 6), Sum.elim (fun x => 1) (fun A => -mfq A) i * Sum.elim (fun x => 1) (fun A => -mfq A) j * gsum wn wa wg (‖Sum.elim x RA i - Sum.elim x RA j‖ ^ 2)
  have e (k y) : tay (wa (fm k)) (wg (fm k)) (fn k) * cg3 (wg (fm k)) 0 (fn k) y = fk k y := rfl
  have p (i j : Fin 12) : (if i = j then 0 else gsum wn wa wg (‖x i - x j‖ ^ 2) - wc) = gsum wn wa wg (‖x i - x j‖ ^ 2) - wc - if i = j then gsum wn wa wg 0 - wc else 0 := by split_ifs with k <;> simp [k]
  have n (A B) : nd2 A B = ‖RA A - RA B‖ ^ 2 := (q3_eq _ _).symm
  simp only [e, sum_disjSum, Sum.elim_inl, Sum.elim_inr, one_mul, mul_one, neg_mul, mul_neg, neg_neg, sum_neg_distrib, sum_add_distrib, ← mul_sum, norm_sub_rev (RA _) (x _), sum_comm (s := range 6) (t := univ)] at this
  --> this : ∑ x_1 ∈ range bK, (∑ x_2, (fk x_1) (x x_2) + -∑ x ∈ range 6, mfq x * (fk x_1) (RA x)) ^ 2 ≤ ∑ x_1, ∑ i, gsum wn wa wg (‖x x_1 - x i‖ ^ 2) + -∑ x_1 ∈ range 6, mfq x_1 * ∑ x_2, gsum wn wa wg (‖x x_2 - RA x_1‖ ^ 2) + -(∑ x_1, ∑ x_2 ∈ range 6, mfq x_2 * gsum wn wa wg (‖x x_1 - RA x_2‖ ^ 2) + -∑ x ∈ range 6, ∑ x_1 ∈ range 6, mfq x * mfq x_1 * gsum wn wa wg (‖RA x - RA x_1‖ ^ 2))
  simp only [← sub_eq_add_neg] at this
  --> this : ∑ x_1 ∈ range bK, (∑ x_2, (fk x_1) (x x_2) - …) ^ 2 ≤ … - … - (… - …)
  try simp only [mul_assoc (mfq _) (mfq _), ← mul_sum] at this
  --> this : … ≤ … - (… - ∑ x ∈ range 6, mfq x * ∑ i ∈ range 6, mfq i * gsum wn wa wg (‖RA x - RA i‖ ^ 2))
  have z : ∑ A ∈ range 6, mfq A * ∑ i, gsum wn wa wg (‖x i - RA A‖ ^ 2) = ∑ i, ∑ A ∈ range 6, mfq A * gsum wn wa wg (‖x i - RA A‖ ^ 2) := by simp only [mul_sum]; /-> ⊢ ∑ x_1 ∈ range 6, ∑ i, mfq x_1 * gsum wn wa wg (‖x i - RA x_1‖ ^ 2) = … -/ exact sum_comm
  simp only [p2, p, C0, wf_eq, n, sum_sub_distrib, ← mul_sum, sum_ite_eq, mem_univ, if_true, sum_const, card_fin, nsmul_eq_mul, Nat.cast_ofNat]; /-> ⊢ … + ((-∑ x ∈ range 6, mfq x * ∑ x_1 ∈ range 6, mfq x_1 * gsum wn wa wg (‖RA x - RA x_1‖ ^ 2)) / 2 - 6 * gsum wn wa wg 0 - 66 * wc) + … ≤ 1 / 2 * (∑ x_1, ∑ x_2, gsum wn wa wg (‖x x_1 - x x_2‖ ^ 2) - 12 * (12 * wc) - (12 * gsum wn wa wg 0 - 12 * wc)) -/ linarith only [this, z]

end Pf
end

noncomputable section
open MeasureTheory Real Finset
namespace Pf
open Numerics

def cbx (v k : ℕ) : F1 := box (fun d => ca v k d) fun d => cb v k d
def cW (v : ℕ) (x : Space) : ℝ := ∑ A ∈ range 6, ((chg A + ep A) * (1 / max ‖x - RA A‖ (exp (clr v A))) - mfq A * gsum wn wa wg (‖x - RA A‖ ^ 2)) - cR v 0
lemma cW_temp (v) : Temp (cW v) := (Temp.sum _ fun A _ => ((Temp.const _).mul (tcap (exp_pos _) _)).sub ((Temp.const _).mul (twA A))).sub (.const _)
lemma cU_le {Z r s0 s1 d Q : ℝ} (hQ : 0 < Q) (hZ : 0 ≤ Z) (hr : 0 < r) (hd : 0 ≤ d) (h0 : s0 ≤ d ^ 2) (h1 : d ^ 2 ≤ s1) : Z * (1 / max d r) - Q * gsum wn wa wg (d ^ 2) ≤
    cU Z (r ^ 2) s0 s1 (∑ m ∈ range wn, Q * wa m * exp (-wg m * s0)) (∑ m ∈ range wn, Q * wa m * exp (-wg m * s0) * wg m) := by
  have t0 : 0 < max d r := by positivity
  have ts : max d r ^ 2 = max (d ^ 2) (r ^ 2) := by rcases le_total d r with k | k <;> simp [k] <;> gcongr
  have a : ∑ m ∈ range wn, Q * wa m * exp (-wg m * s0) - (∑ m ∈ range wn, Q * wa m * exp (-wg m * s0) * wg m) * (max d r ^ 2 - s0) ≤ Q * gsum wn wa wg (d ^ 2) := by
    rw [sum_mul, ← sum_sub_distrib, gsum, mul_sum]; refine sum_le_sum fun m _ => ?_
    --> m : ℕ;  x✝ : m ∈ range wn
    --> ⊢ Q * wa m * rexp (-wg m * s0) - Q * wa m * rexp (-wg m * s0) * wg m * (max d r ^ 2 - s0) ≤ Q * (wa m * rexp (-wg m * d ^ 2))
    have := wa_pos m; have := wg_pos m
    --> this✝ : 0 < wa m;  this : 0 < wg m
    rw [show -wg m * d ^ 2 = -wg m * s0 + wg m * (s0 - d ^ 2) by ring, exp_add]; grw [← add_one_le_exp (wg m * _), ts, ← le_max_left]; /-> ⊢ Q * wa m * rexp (-wg m * s0) - Q * wa m * rexp (-wg m * s0) * wg m * (d ^ 2 - s0) ≤ Q * (wa m * (rexp (-wg m * s0) * (wg m * (s0 - d ^ 2) + 1))) -/ linarith
  have l : max s0 (r ^ 2) ≤ max d r ^ 2 := by rw [ts]; /-> ⊢ max s0 (r ^ 2) ≤ max (d ^ 2) (r ^ 2) -/ gcongr
  have u : max d r ^ 2 ≤ max s1 (r ^ 2) := by rw [ts]; /-> ⊢ max (d ^ 2) (r ^ 2) ≤ max s1 (r ^ 2) -/ gcongr
  simp only [cU]; generalize ∑ m ∈ range wn, Q * wa m * exp (-wg m * s0) * wg m = w at a ⊢; generalize max d r = t at *
  --> w t : ℝ;  t0 : 0 < t;  ts : t ^ 2 = max (d ^ 2) (r ^ 2);  l : max s0 (r ^ 2) ≤ t ^ 2
  --> u : t ^ 2 ≤ max s1 (r ^ 2)
  --> a : ∑ m ∈ range wn, Q * wa m * rexp (-wg m * s0) - w * (t ^ 2 - s0) ≤ Q * gsum wn wa wg (d ^ 2)
  --> ⊢ Z * (1 / t) - Q * gsum wn wa wg (d ^ 2) ≤ max (Z / √(max s0 (r ^ 2)) + w * (max s0 (r ^ 2) - s0)) (Z / √(max s1 (r ^ 2)) + w * (max s1 (r ^ 2) - s0)) - ∑ m ∈ range wn, Q * wa m * rexp (-wg m * s0)
  have c (s : ℝ) (hs : 0 < s) : Z * (1 / t) - Z / (2 * t ^ 3) * (s - t ^ 2) ≤ Z / √s := by
    nth_rw 1 [← sq_sqrt hs.le]; have := sqrt_pos.2 hs; generalize √s = y at this
    --> y : ℝ;  this : 0 < y  ⊢ Z * (1 / t) - Z / (2 * t ^ 3) * (y ^ 2 - t ^ 2) ≤ Z / y
    exact sub_nonneg.1 ((by positivity : 0 ≤ Z * (y - t) ^ 2 * (y + 2 * t) / (2 * t ^ 3 * y)).trans (le_of_eq (by field_simp; /-> ⊢ Z * (y - t) ^ 2 * (y + t * 2) = Z * (t ^ 3 * 2 - y * (t ^ 2 * 2 - (y ^ 2 - t ^ 2))) -/ ring)))
  rw [le_sub_iff_add_le, le_max_iff]
  --> ⊢ … + … ≤ Z / √(max s0 (r ^ 2)) + w * (max s0 (r ^ 2) - s0) ∨ Z * (1 / t) - Q * gsum wn wa wg (d ^ 2) + ∑ m ∈ range wn, Q * wa m * rexp (-wg m * s0) ≤ Z / √(max s1 (r ^ 2)) + w * (max s1 (r ^ 2) - s0)
  rcases le_total w (Z / (2 * t ^ 3)) with k | k
  --> k : w ≤ Z / (2 * t ^ 3)
  · left; /-> ⊢ Z * (1 / t) - Q * gsum wn wa wg (d ^ 2) + ∑ m ∈ range wn, Q * wa m * rexp (-wg m * s0) ≤ Z / √(max s0 (r ^ 2)) + w * (max s0 (r ^ 2) - s0) -/ linarith [c (max s0 (r ^ 2)) (by positivity), mul_nonneg (sub_nonneg.2 k) (sub_nonneg.2 l)]
  --> k : Z / (2 * t ^ 3) ≤ w
  · right; /-> ⊢ Z * (1 / t) - Q * gsum wn wa wg (d ^ 2) + ∑ m ∈ range wn, Q * wa m * rexp (-wg m * s0) ≤ Z / √(max s1 (r ^ 2)) + w * (max s1 (r ^ 2) - s0) -/ linarith [c (max s1 (r ^ 2)) (by positivity), mul_nonneg (sub_nonneg.2 k) (sub_nonneg.2 u)]
lemma ze_pos (A) : 0 < chg A + ep A := add_pos (chg_pos A) (ep_pos A)
variable (h : Facts) {v : ℕ} (hv : v < 1)
include h hv
lemma ctree (k) (hk : k < cN v 1 + 1) (x) : cbx v k x = ∑ b ∈ range (cnd v k 1), cbx v b x - ∑ b ∈ range (cnd v k 0), cbx v b x := by
  induction k using Nat.strong_induction_on with | _ k ih => ?_
  --> ih : ∀ m < k, m < cN v 1 + 1 → (cbx v m) x = ∑ b ∈ range (cnd v m 1), (cbx v b) x - ∑ b ∈ range (cnd v m 0), (cbx v b) x
  rcases h.f_ctree v hv k hk with ⟨a, b⟩ | ⟨l, r, d3, e1, e2, e3, e⟩
  --> a : cnd v k 0 = k;  b : cnd v k 1 = k + 1
  · rw [a, b, sum_range_succ]; /-> ⊢ (cbx v k) x = ∑ x_1 ∈ range k, (cbx v x_1) x + (cbx v k) x - ∑ b ∈ range k, (cbx v b) x -/ ring
  --> l : cnd v k 2 < k;  r : cnd v k 3 < k;  d3 : cnd v k 4 < 3;  e1 : cnd v (cnd v k 2) 0 = cnd v k 0
  --> e2 : cnd v (cnd v k 3) 1 = cnd v k 1;  e3 : cnd v (cnd v k 2) 1 = cnd v (cnd v k 3) 0
  --> e : ∀ d < 3, clo v (cnd v k 2) d = clo v k d ∧ chi v (cnd v k 3) d = chi v k d ∧ if d = cnd v k 4 then chi v (cnd v k 2) d = clo v (cnd v k 3) d else chi v (cnd v k 2) d = chi v k d ∧ clo v (cnd v k 3) d = clo v k d
  have il := ih _ l (by omega); have ir := ih _ r (by omega)
  --> il : (cbx v (cnd v k 2)) x = ∑ b ∈ range (cnd v (cnd v k 2) 1), (cbx v b) x - ∑ b ∈ range (cnd v (cnd v k 2) 0), (cbx v b) x
  --> ir : (cbx v (cnd v k 3)) x = ∑ b ∈ range (cnd v (cnd v k 3) 1), (cbx v b) x - ∑ b ∈ range (cnd v (cnd v k 3) 0), (cbx v b) x
  have bl := h.f_cbox v hv _ (l.trans hk) _ d3; have br := h.f_cbox v hv _ (r.trans hk) _ d3
  --> bl : ca v (cnd v k 2) (cnd v k 4) < cb v (cnd v k 2) (cnd v k 4)
  --> br : ca v (cnd v k 3) (cnd v k 4) < cb v (cnd v k 3) (cnd v k 4)
  rw [e1, e3] at il; rw [e2] at ir
  --> il : (cbx v (cnd v k 2)) x = ∑ b ∈ range (cnd v (cnd v k 3) 0), (cbx v b) x - ∑ b ∈ range (cnd v k 0), (cbx v b) x
  --> ir : (cbx v (cnd v k 3)) x = ∑ b ∈ range (cnd v k 1), (cbx v b) x - ∑ b ∈ range (cnd v (cnd v k 3) 0), (cbx v b) x
  suffices cbx v k x = cbx v (cnd v k 2) x + cbx v (cnd v k 3) x by linarith only [this, il, ir]
  have o (d : Fin 3) (hd : d ∈ univ.erase ⟨_, d3⟩) := e d d.2
  --> o : ∀ d ∈ univ.erase ⟨cnd v k 4, d3⟩, clo v (cnd v k 2) ↑d = clo v k ↑d ∧ chi v (cnd v k 3) ↑d = chi v k ↑d ∧ if ↑d = cnd v k 4 then chi v (cnd v k 2) ↑d = clo v (cnd v k 3) ↑d else chi v (cnd v k 2) ↑d = chi v k ↑d ∧ clo v (cnd v k 3) ↑d = clo v k ↑d
  have m := e _ d3; rw [if_pos rfl] at m
  --> m : clo v (cnd v k 2) (cnd v k 4) = clo v k (cnd v k 4) ∧ chi v (cnd v k 3) (cnd v k 4) = chi v k (cnd v k 4) ∧ chi v (cnd v k 2) (cnd v k 4) = clo v (cnd v k 3) (cnd v k 4)
  simp +contextual only [mem_erase, ne_eq, Fin.ext_iff, if_false, mem_univ, and_true] at o
  --> o : ∀ (d : Fin 3), ¬↑d = cnd v k 4 → clo v (cnd v k 2) ↑d = clo v k ↑d ∧ chi v (cnd v k 3) ↑d = chi v k ↑d ∧ …
  simp only [cbx, box, NF.mk_ap, pf, ← mul_prod_erase univ _ (mem_univ (⟨_, d3⟩ : Fin 3)), ca, cb, m] at bl br ⊢
  --> bl : cut v (cnd v k 4) (clo v k (cnd v k 4)) < cut v (cnd v k 4) (clo v (cnd v k 3) (cnd v k 4))
  --> br : cut v (cnd v k 4) (clo v (cnd v k 3) (cnd v k 4)) < cut v (cnd v k 4) (chi v k (cnd v k 4))
  --> ⊢ (long)
  rw [prod_congr rfl (g := fun d : Fin 3 => ind (cut v d (clo v k d)) (cut v d (chi v k d)) (x d)) (f := fun d : Fin 3 => ind (cut v d (clo v (cnd v k 2) d)) _ _) fun d hd => by simp only [o d (Fin.val_ne_of_ne (ne_of_mem_erase hd))],
    prod_congr rfl (g := fun d : Fin 3 => ind (cut v d (clo v k d)) (cut v d (chi v k d)) (x d)) (f := fun d : Fin 3 => ind (cut v d (clo v (cnd v k 3) d)) _ _) fun d hd => by simp only [o d (Fin.val_ne_of_ne (ne_of_mem_erase hd))], ← add_mul]
  have {a b c x : ℝ} (p : a < b) (q : b < c) : ind a c x = ind a b x + ind b c x := by clear * - p q; unfold ind; /-> ⊢ (if a ≤ x ∧ x < c then 1 else 0) = (if a ≤ x ∧ x < b then 1 else 0) + if b ≤ x ∧ x < c then 1 else 0 -/ grind
  rw [this bl br]
lemma cleaf {b} (hb : b < cN v 0) {η g} (G : Grad η g) : ∫ x, cbx v b x * (cW v x * (η x * η x) - cR v 1 / 2 * ∑ d, g d x * g d x) ≤ ckap v b * dot (cbx v b) η ^ 2 := by
  obtain ⟨-, -, r1, r2, r3, -⟩ := h.f_croot v hv
  --> r1 : cN v 0 ≤ cN v 1 + 1;  r2 : 0 < cN v 2;  r3 : 0 < cR v 1
  have B (d : Fin 3) : ca v b d < cb v b d ∧ cb v b d - ca v b d ≤ cL v b := ⟨h.f_cbox v hv b (by omega) d d.2, by fin_cases d <;> simp only [cL, le_max_iff, le_refl, true_or, or_true]⟩
  have L0 : 0 < cL v b := by linarith [(B 0).1, (B 0).2]
  have k := h.f_ckap v hv b hb
  --> k : 0 < ckap v b
  rw [ckap, if_pos hb] at k ⊢; revert k; unfold ckap0; extract_lets n La x lo hi e e2 r2' D
  --> n : ℕ;  La : ℝ;  x lo hi : ℕ → ℕ → ℕ → ℝ;  e e2 : ℕ → ℕ → ℕ → ℕ → ℝ;  r2' : ℕ → ℝ;  D : ℕ → ℕ → ℕ → ℝ
  --> ⊢ (long)
  split_ifs with z; swap; /-> z : ¬(∑ i ∈ range n, ∑ j ∈ range n, ∑ k ∈ range n, if 0 < D i j k then 0 else 1) = 0  ⊢ 0 < 0 → … ≤ 0 * (dot (cbx v b)) η ^ 2 -/ · simp
  --> z : (∑ i ∈ range n, ∑ j ∈ range n, ∑ k ∈ range n, if 0 < D i j k then 0 else 1) = 0
  --> ⊢ 0 < max ((La - ↑n ^ 3 / ∑ i ∈ range n, ∑ j ∈ range n, ∑ k ∈ range n, 1 / D i j k) / ((cb v b 0 - ca v b 0) * (cb v b 1 - ca v b 1) * (cb v b 2 - ca v b 2))) 1e-12 → … ≤ max ((La - ↑n ^ 3 / ∑ i ∈ range n, ∑ j ∈ range n, ∑ k ∈ range n, 1 / D i j k) / ((cb v b 0 - ca v b 0) * (cb v b 1 - ca v b 1) * (cb v b 2 - ca v b 2))) 1e-12 * (dot (cbx v b)) η ^ 2
  intro _
  --> k✝ : 0 < max ((La - ↑n ^ 3 / ∑ i ∈ range n, ∑ j ∈ range n, ∑ k ∈ range n, 1 / D i j k) / ((cb v b 0 - ca v b 0) * (cb v b 1 - ca v b 1) * (cb v b 2 - ca v b 2))) 1e-12
  rw [show cR v 1 / 2 = La * (cL v b / 3.14) ^ 2 from (div_mul_cancel₀ _ (by positivity)).symm]
  --> ⊢ ∫ (x : Space), (cbx v b) x * (cW v x * (η x * η x) - La * (cL v b / 3.14) ^ 2 * ∑ d, (g d) x * (g d) x) ≤ …
  refine box_bound B r2 (by positivity) (cW_temp v) D (by simpa only [sum_eq_zero_iff, mem_range, ite_eq_left_iff, one_ne_zero, imp_false, not_not] using z) (fun i y hy => ?_) (by rw [Fin.prod_univ_three]; exact le_max_left _ _) G
  --> i : Fin 3 → ℕ;  y : Space
  --> hy : ∀ (d : Fin 3), sub (ca v b ↑d) (cb v b ↑d) (cN v 2) (i d) ≤ y.ofLp d ∧ y.ofLp d < sub (ca v b ↑d) (cb v b ↑d) (cN v 2) (i d + 1)
  --> ⊢ cW v y + D (i 0) (i 1) (i 2) ≤ La
  have s {a b : ℝ} (k : a ≤ b) : a - cR v 0 + (La + cR v 0 - b) ≤ La := by linarith only [k]
  refine s (sum_le_sum fun A _ => ?_)
  --> A : ℕ;  x✝ : A ∈ range 6
  --> ⊢ (chg A + ep A) * (1 / max ‖y - RA A‖ (rexp (clr v A))) - mfq A * gsum wn wa wg (‖y - RA A‖ ^ 2) ≤ cU (chg A + ep A) (r2' A) (lo A 0 (i 0) + lo A 1 (i 1) + lo A 2 (i 2)) (hi A 0 (i 0) + hi A 1 (i 1) + hi A 2 (i 2)) (∑ m ∈ range wn, e2 A (i 0) (i 1) m * e A 2 (i 2) m) (∑ m ∈ range wn, e2 A (i 0) (i 1) m * e A 2 (i 2) m * wg m)
  have E (m) : e2 A (i 0) (i 1) m * e A 2 (i 2) m = mfq A * wa m * exp (-wg m * (lo A 0 (i 0) + lo A 1 (i 1) + lo A 2 (i 2))) := by simp only [e2, e, mul_add, exp_add, mul_assoc]
  have p (d : Fin 3) : x A d (i d) ≤ y d - nuc A d := sub_le_sub_right (hy d).1 _
  have q (d : Fin 3) : y d - nuc A d ≤ x A d (i d + 1) := sub_le_sub_right (hy d).2.le _
  simp only [E]
  --> ⊢ … ≤ cU (chg A + ep A) (r2' A) … … (∑ x ∈ range wn, mfq A * wa x * rexp (-wg x * (lo A 0 (i 0) + lo A 1 (i 1) + lo A 2 (i 2)))) (∑ x ∈ range wn, mfq A * wa x * rexp (-wg x * (lo A 0 (i 0) + lo A 1 (i 1) + lo A 2 (i 2))) * wg x)
  refine cU_le (Q := mfq A) (exp_pos _) (ze_pos A).le (exp_pos _) (norm_nonneg _) ?_ ?_ <;> rw [nsq]
  --> ⊢ lo A 0 (i 0) + lo A 1 (i 1) + lo A 2 (i 2) ≤ ∑ d, (y - RA A).ofLp d ^ 2
  · refine (Fin.sum_univ_three fun d => lo A d (i d)).ge.trans (sum_le_sum fun d _ => ?_)
    --> d : Fin 3;  x✝ : d ∈ univ  ⊢ lo A (↑d) (i d) ≤ (y - RA A).ofLp d ^ 2
    rw [← sq_abs ((y - RA A) d)]; /-> ⊢ lo A (↑d) (i d) ≤ |(y - RA A).ofLp d| ^ 2 -/ exact pow_le_pow_left₀ (le_max_right _ _) (max_le (max_le ((p d).trans (le_abs_self _)) ((neg_le_neg (q d)).trans (neg_le_abs _))) (abs_nonneg _)) 2
  --> ⊢ ∑ d, (y - RA A).ofLp d ^ 2 ≤ hi A 0 (i 0) + hi A 1 (i 1) + hi A 2 (i 2)
  · refine (sum_le_sum fun d _ => ?_).trans (Fin.sum_univ_three fun d => hi A d (i d)).le
    --> d : Fin 3;  x✝ : d ∈ univ  ⊢ (y - RA A).ofLp d ^ 2 ≤ hi A (↑d) (i d)
    exact sq_le_sq' ((neg_le.1 (le_max_left _ _)).trans (p d)) ((q d).trans (le_max_right _ _))
lemma csum {η g} (G : Grad η g) : (cW_temp v).wt.bf η η ≤ cR v 1 * kin g + ∑ b ∈ range (cN v 0), ckap v b * dot (cbx v b) η ^ 2 := by
  obtain ⟨e0, e1, -, -, r3, -, r4, r5⟩ := h.f_croot v hv
  --> e0 : cnd v (cN v 1) 0 = 0;  e1 : cnd v (cN v 1) 1 = cN v 0;  r3 : 0 < cR v 1
  --> r4 : ∑ A ∈ range 6, (chg A + ep A) * (1 / 190) ≤ cR v 0
  --> r5 : ∀ A < 6, ∀ d < 3, ca v (cN v 1) d + 190 ≤ nuc A d ∧ nuc A d + 190 ≤ cb v (cN v 1) d
  have N := ((η.nice.mul η.nice).Tmul (cW_temp v)).sub ((Nice.sum univ fun d => (g d).nice.mul (g d).nice).cmul (cR v 1 / 2))
  --> N : Nice fun x => cW v x * (η x * η x) - cR v 1 / 2 * ∑ i, (g i) x * (g i) x
  grw [← sum_le_sum fun b hb => cleaf h hv (mem_range.1 hb) G]
  --> ⊢ (⋯.bf η) η ≤ cR v 1 * kin g + ∑ i ∈ range (cN v 0), ∫ (x : Space), (cbx v i) x * (cW v x * (η x * η x) - cR v 1 / 2 * ∑ d, (g d) x * (g d) x)
  have := (((cW_temp v).wt.hasI η η).sub ((HasI.sum univ fun d _ => dot_hasI (g d) (g d)).cmul (cR v 1 / 2))).le (HasI.sum (range (cN v 0)) fun b _ => ((cbx v b).nice.mul N).hasI) fun x => by
    --> x : Space
    --> ⊢ cW v x * (η x * η x) - cR v 1 / 2 * ∑ i, (g i) x * (g i) x ≤ ∑ i ∈ range (cN v 0), (cbx v i) x * (cW v x * (η x * η x) - cR v 1 / 2 * ∑ i, (g i) x * (g i) x)
    have := ctree h hv _ (Nat.lt_succ_self _) x
    --> this : (cbx v (cN v 1)) x = ∑ b ∈ range (cnd v (cN v 1) 1), (cbx v b) x - ∑ b ∈ range (cnd v (cN v 1) 0), (cbx v b) x
    rw [e0, e1, sum_range_zero, sub_zero] at this
    --> this : (cbx v (cN v 1)) x = ∑ b ∈ range (cN v 0), (cbx v b) x
    rw [← sum_mul, ← this, cbx, box_ap]; split_ifs with k; /-> k : ∀ (d : Fin 3), ca v (cN v 1) ↑d ≤ x.ofLp d ∧ x.ofLp d < cb v (cN v 1) ↑d  ⊢ cW v x * (η x * η x) - cR v 1 / 2 * ∑ i, (g i) x * (g i) x ≤ 1 * (cW v x * (η x * η x) - cR v 1 / 2 * ∑ i, (g i) x * (g i) x) -/ · rw [one_mul]
    --> k : ¬∀ (d : Fin 3), ca v (cN v 1) ↑d ≤ x.ofLp d ∧ x.ofLp d < cb v (cN v 1) ↑d
    --> ⊢ cW v x * (η x * η x) - cR v 1 / 2 * ∑ i, (g i) x * (g i) x ≤ 0 * (cW v x * (η x * η x) - cR v 1 / 2 * ∑ i, (g i) x * (g i) x)
    obtain ⟨d, k⟩ := not_forall.1 k
    --> d : Fin 3;  k : ¬(ca v (cN v 1) ↑d ≤ x.ofLp d ∧ x.ofLp d < cb v (cN v 1) ↑d)
    have : cW v x ≤ 0 := sub_nonpos.2 (le_trans (sum_le_sum fun A hA => by
      --> A : ℕ;  hA : A ∈ range 6
      --> ⊢ (chg A + ep A) * (1 / max ‖x - RA A‖ (rexp (clr v A))) - mfq A * gsum wn wa wg (‖x - RA A‖ ^ 2) ≤ (chg A + ep A) * (1 / 190)
      have a : 190 ≤ ‖x - RA A‖ := le_trans (by have := r5 A (mem_range.1 hA) d d.2; change _ ≤ |x d - nuc A d|; clear * - this k; grind) (PiLp.norm_apply_le _ d)
      have := ze_pos A
      --> this : 0 < chg A + ep A
      exact (sub_le_self _ (mul_nonneg (show 0 ≤ mfq A from (exp_pos _).le) (gsum_nonneg (fun j => (wa_pos j).le) _))).trans (by gcongr; exact le_max_of_le_left a)) r4)
    linarith [mul_le_mul_of_nonneg_right this (mul_self_nonneg (η x)), mul_nonneg r3.le (sum_nonneg (s := univ) fun d _ => mul_self_nonneg (g d x))]
  --> this : (⋯.bf η) η - cR v 1 / 2 * ∑ i, (dot (g i)) (g i) ≤ ∑ i ∈ range (cN v 0), ∫ (x : Space), (cbx v i) x * (cW v x * (η x * η x) - cR v 1 / 2 * ∑ i, (g i) x * (g i) x)
  rw [kin]; /-> ⊢ (⋯.bf η) η ≤ cR v 1 * ((∑ d, (dot (g d)) (g d)) / 2) + … -/ linarith
lemma cbb_eq {i j} (hi : i < cN v 0) (hj : j < cN v 0) : ∑ w ∈ range lnw, mc v w * (cbb v i j w 0 * cbb v i j w 1 * cbb v i j w 2) = (MU h v (by omega)).f (cbx v i) (cbx v j) := by
  have B {b} (hb : b < cN v 0) (d : Fin 3) := (h.f_cbox v hv b (hb.trans_le (h.f_croot v hv).2.2.1) d d.2).le
  --> B : ∀ {b : ℕ}, b < cN v 0 → ∀ (d : Fin 3), ca v b ↑d ≤ cb v b ↑d
  have e (b) : ⇑(cbx v b) = pf fun d => ind (ca v b d) (cb v b d) := rfl
  rw [Mult.f_ap, lnw, sum_range_succ', add_comm, dot_ap]
  --> ⊢ mc v 0 * (cbb v i j 0 0 * cbb v i j 0 1 * cbb v i j 0 2) + ∑ k ∈ range mn, mc v (k + 1) * (cbb v i j (k + 1) 0 * cbb v i j (k + 1) 1 * cbb v i j (k + 1) 2) = ((MU h v ⋯).c0 * ∫ (x : Space), (cbx v i) x * (cbx v j) x) + ∑ j_1 ∈ range (MU h v ⋯).n, (MU h v ⋯).c j_1 * KG ((MU h v ⋯).e j_1) ⇑(cbx v i) ⇑(cbx v j)
  simp only [MU, KG, e, int_pp, int_pkp, ind_ind (B hi _) (B hj _), ind_k_ind (B hi _) (B hj _) (me_pos _), Fin.prod_univ_three]; rfl
lemma cbf_eq {b i} (hb : b < cN v 0) (hi : i < ln) : cbf v b i = (MU h v (by omega)).f (cbx v b) (lB.f i) := by
  have B (d : Fin 3) := (h.f_cbox v hv b (hb.trans_le (h.f_croot v hv).2.2.1) d d.2).le
  --> B : ∀ (d : Fin 3), ca v b ↑d ≤ cb v b ↑d
  have e (b) : ⇑(cbx v b) = pf fun d => ind (ca v b d) (cb v b d) := rfl
  have f : ⇑(lB.f i) = pf fun d => cg (lal (lsh i)) (lce (lsh i) d) (lpw i d) := funext (lB.f_ap i)
  have p : 0 < lal (lsh i) := exp_pos _
  rw [Mult.f_ap, cbf, lnw, sum_range_succ', add_comm, dot_ap]
  simp only [MU, KG, e, f, int_pp, int_pkp, ind_k_cg (B _) p (me_pos _)]
  simp only [(he_cg p _ _).2, ind_he (B _) p, Fin.prod_univ_three, cPs, cpr, le0, hp_eq, ec_eq, h.f_lfi i hi 0 (by decide), h.f_lfi i hi 1 (by decide), h.f_lfi i hi 2 (by decide)]; rfl
theorem crude {η g} (G : Grad η g) (P : Perp lm lχ η) : 0 ≤ AQ η g + cde 0 * dot η η ∧ ∀ w (hw : w < 2) f, 2 * dot f η ≤ (MU h (4 + w) (by omega)).f f f + (AQ η g + cde 0 * dot η η + mb (4 + w) * dot η η) := by
  have r := (h.f_croot v hv).2.2.2.2.2.1
  --> r : 0 < cR v 2
  have hv6 : v < 6 := by omega
  obtain ⟨y, hy⟩ : ∃ y : ℕ → ℝ, ∀ b, y b = ckap v b * dot (cbx v b) η := ⟨_, fun _ => rfl⟩
  let F := lc (cN v 0) (cbx v) y
  let q (r : ℕ) := lc ln lB.f (Numerics.cg v r)
  let z (r : ℕ) := (MU h v hv6).f F (q r)
  have a : 0 ≤ qf _ _ y := h.f_cpsd v hv y
  --> a : 0 ≤ qf (cN v 0) (fun i j => if i < j then 0 else if i = j then cE v i j else 2 * cE v i j) y
  have b : 0 ≤ qf _ _ z := h.f_cgram v hv z
  --> b : 0 ≤ qf (cN v 3) (fun r s => (if r = s then 1 else 0) - ∑ i ∈ range ln, Numerics.cg v r i * cMg v s i) z
  simp only [cMg, cM, lc_two _ fun a b => (mM_eq h hv6 a b).1] at b
  --> b : 0 ≤ qf (cN v 3) (fun r s => (if r = s then 1 else 0) - ((MU h v hv6).f (lc ln lB.f (Numerics.cg v r))) (lc ln lB.f (Numerics.cg v s))) z
  rw [qf_sub, qf_id, ← lc_qf _ _ q q] at b
  --> b : 0 ≤ 1 * dt (cN v 3) z z - ((MU h v hv6).f (lc (cN v 3) q z)) (lc (cN v 3) q z)
  rw [qf_tri fun i hi j hj => by rw [cE, cE, cbb_eq h hv hi hj, cbb_eq h hv hj hi, Mult.comm]; simp only [mul_comm (cZ v i _)]; by_cases k : i = j; rw [k]; rw [if_neg k, if_neg (Ne.symm k)]] at a
  --> a : 0 ≤ qf (cN v 0) (cE v) y
  unfold cE at a
  --> a : 0 ≤ qf (cN v 0) (fun i j => (if i = j then cR v 2 / ckap v i else 0) - ∑ w ∈ range lnw, mc v w * (cbb v i j w 0 * cbb v i j w 1 * cbb v i j w 2) + ∑ r ∈ range (cN v 3), cZ v i r * cZ v j r) y
  have Z (r : ℕ) (hr : r < cN v 3) : (∑ b ∈ range (cN v 0), y b * cZ v b r) * ∑ b ∈ range (cN v 0), y b * cZ v b r = z r * z r := by
    rw [lc_L (MU h v hv6).f (n := cN v 0) (a := cbx v) (w := q r) (M := fun b => cZ v b r) fun b hb => by rw [cZ, if_pos ⟨hb, hr⟩]; /-> b : ℕ;  hb : b < cN v 0  ⊢ ∑ i ∈ range ln, Numerics.cg v r i * cbf v b i = ((MU h v hv6).f (cbx v b)) (q r) -/ exact lc_R ((MU h v hv6).f (cbx v b)) (fun i hi => cbf_eq h hv hb hi) _]
  rw [qf_add, qf_sub, qf_diag, qf_prod _ _ (cZ v), scong Z, qf_ext (Y := fun i j => (MU h v hv6).f (cbx v i) (cbx v j)) fun _ a _ b => cbb_eq h hv a b, ← lc_qf (MU h v hv6).f (cN v 0) (cbx v) (cbx v) y,
    scong (n := cN v 0) (f := fun b => cR v 2 / ckap v b * (y b * y b)) (g := fun b => cR v 2 * (ckap v b * dot (cbx v b) η ^ 2)) fun b hb => by have := h.f_ckap v hv b hb; rw [hy]; field_simp, ← mul_sum] at a
  --> a : 0 ≤ cR v 2 * ∑ i ∈ range (cN v 0), ckap v i * (dot (cbx v i)) η ^ 2 - ((MU h v hv6).f (lc (cN v 0) (cbx v) y)) (lc (cN v 0) (cbx v) y) + ∑ i ∈ range (cN v 3), z i * z i
  have d := (MU h v hv6).dual' (lc (cN v 3) q z - F) G r
  --> d : 0 ≤ 2 * (dot (lc (cN v 3) q z - F)) η + ((MU h v hv6).f (lc (cN v 3) q z - F)) (lc (cN v 3) q z - F) / cR v 2 + cR v 2 * (kin g + (MU h v hv6).β * (dot η) η)
  have e1 : dot (lc (cN v 3) q z) η = 0 := by
    rw [lc_l]; refine sum_eq_zero fun r _ => mul_eq_zero_of_right _ ?_
    --> r : ℕ;  x✝ : r ∈ range (cN v 3)  ⊢ (dot (q r)) η = 0
    rw [show q r = _ from lc_lc .., lc_l]; /-> ⊢ ∑ i ∈ range lm, cY v r i * (dot (lc ln lB.f (lX i))) η = 0 -/ exact sum_eq_zero fun p hp => mul_eq_zero_of_right _ (P p (mem_range.1 hp))
  have e2 : dot F η = ∑ b ∈ range (cN v 0), ckap v b * dot (cbx v b) η ^ 2 := (lc_l ..).trans (scong fun b _ => by rw [hy]; /-> b : ℕ;  x✝ : b < cN v 0  ⊢ ckap v b * (dot (cbx v b)) η * (dot (cbx v b)) η = ckap v b * (dot (cbx v b)) η ^ 2 -/ ring)
  have e3 : (MU h v hv6).f F (lc (cN v 3) q z) = dt (cN v 3) z z := lc_r ..
  have e4 : (MU h v hv6).f (lc (cN v 3) q z - F) (lc (cN v 3) q z - F) / cR v 2 ≤ dot F η := by
    rw [div_le_iff₀ r, e2]; simp only [map_sub, LinearMap.sub_apply, Mult.comm _ (lc (cN v 3) q z) F, e3]; /-> ⊢ ((MU h v hv6).f (lc (cN v 3) q z)) (lc (cN v 3) q z) - dt (cN v 3) z z - (dt (cN v 3) z z - ((MU h v hv6).f F) F) ≤ (∑ b ∈ range (cN v 0), ckap v b * (dot (cbx v b)) η ^ 2) * cR v 2 -/ linarith only [a, b, show dt (cN v 3) z z = ∑ r ∈ range (cN v 3), z r * z r from rfl]
  rw [map_sub dot, LinearMap.sub_apply, e1, show (MU h v hv6).β = mb v from rfl] at d
  --> d : 0 ≤ 2 * (0 - (dot F) η) + … + cR v 2 * (kin g + mb v * (dot η) η)
  have c := csum h hv G
  --> c : (⋯.bf η) η ≤ cR v 1 * kin g + ∑ b ∈ range (cN v 0), ckap v b * (dot (cbx v b)) η ^ 2
  have e5 : (cW_temp v).wt.bf η η = ∑ A ∈ range 6, (chg A + ep A) * (tcap (exp_pos (clr v A)) (RA A)).wt.bf η η - tU.wt.bf η η - cR v 0 * dot η η :=
    (((HasI.sum _ fun A _ => (Wt.hasI ..).cmul _).sub (Wt.hasI ..)).sub ((dot_hasI ..).cmul _)).eq fun x => by simp only [cW, sum_sub_distrib, sub_mul, sum_mul, mul_assoc]
  have e6 := sum_le_sum (s := range 6) fun A _ => mul_le_mul_of_nonneg_left (hardy G (RA A) (exp_pos (clr v A))) (ze_pos A).le
  --> e6 : ∑ i ∈ range 6, (chg i + ep i) * (⋯.bf η) η ≤ ∑ i ∈ range 6, (chg i + ep i) * (2 * rexp (clr v i) * kin g + (⋯.bf η) η)
  simp only [mul_add, sum_add_distrib, ← mul_assoc _ _ (kin g), ← sum_mul] at e6
  --> e6 : … ≤ (∑ i ∈ range 6, (chg i + ep i) * (2 * rexp (clr v i))) * kin g + ∑ x ∈ range 6, (chg x + ep x) * (⋯.bf η) η
  obtain rfl : v = 0 := by omega
  have t0 := h.f_share.1
  --> t0 : 0 ≤ cth 0
  have e7 : thT * kin g + cR 0 2 * mb 0 * dot η η - dot F η ≤ AQ η g + cde 0 * dot η η := by rw [thT, cth, cde, AQ]; /-> ⊢ (cR 0 2 + (1 - ep 6 - (∑ A ∈ range 6, (chg A + ep A) * (2 * rexp (clr 0 A)) + cR 0 1 + cR 0 2))) * kin g + cR 0 2 * mb 0 * (dot η) η - (dot F) η ≤ (1 - ep 6) * kin g - ∑ A ∈ range 6, (chg A + ep A) * (⋯.bf η) η + (AQ._proof_2.bf η) η - (rho + ep 6 * mb 3 + bB) * (dot η) η + (rho + ep 6 * mb 3 + bB + (cR 0 0 + cR 0 2 * mb 0)) * (dot η) η -/ linarith only [e2, c, e5, e6]
  have t1 : 0 ≤ thT := add_nonneg r.le t0
  refine ⟨by rw [thT] at e7; linarith only [d, e4, e7, mul_nonneg t0 (kin_nonneg g)], fun w hw f => ?_⟩
  --> w : ℕ;  hw : w < 2;  f : NF Space
  have := (MU h 0 hv6).dual2 (MU h (4 + w) (by omega)) r t1 (β := cR 0 2 * mb 0 + mb (4 + w)) (by unfold mb; positivity) (fun s hs => by
    --> s : ℝ;  hs : 0 ≤ s
    --> ⊢ cR 0 2 / (MU h 0 hv6).sy s + 1 / (MU h (4 + w) ⋯).sy s ≤ thT * (s / 2) + (cR 0 2 * mb 0 + mb (4 + w))
    obtain ⟨a, b⟩ := h.f_share.2 w hw
    --> a : cR 0 2 / mc 0 0 + 1 / mc (4 + w) 0 ≤ thT * (mg 28000 / 2) + (cR 0 2 * mb 0 + mb (4 + w))
    --> b : ∀ i < 28000, cR 0 2 / msy 0 (mg (i + 1)) + 1 / msy (4 + w) (mg (i + 1)) ≤ thT * (mg i / 2) + (cR 0 2 * mb 0 + mb (4 + w))
    have z (v j : ℕ) : 0 ≤ mz v j := by unfold mz mc; positivity
    have c0 (v : ℕ) : 0 < mc v 0 := exp_pos _
    have l (v : ℕ) (s : ℝ) : mc v 0 ≤ msy v s := le_add_of_nonneg_right (gsum_nonneg (e := fun j => 1 / (4 * me j)) (z v) s)
    change cR 0 2 / msy 0 s + 1 / msy (4 + w) s ≤ _
    --> ⊢ cR 0 2 / msy 0 s + 1 / msy (4 + w) s ≤ thT * (s / 2) + (cR 0 2 * mb 0 + mb (4 + w))
    rcases grid_ex mg (s := s) (by simpa [mg]) 28000 with k | ⟨i, k, p, q⟩
    --> k : mg 28000 ≤ s
    · exact (add_le_add (div_le_div_of_nonneg_left r.le (c0 _) (l _ s)) (one_div_le_one_div_of_le (c0 _) (l _ s))).trans (a.trans (by gcongr))
    --> b✝ : 0 ≤ 1 * dt (cN 0 3) z✝ z✝ - ((MU h 0 hv6).f (lc (cN 0 3) q✝ z✝)) (lc (cN 0 3) q✝ z✝)
    --> d : 0 ≤ 2 * (0 - (dot F) η) + ((MU h 0 hv6).f (lc (cN 0 3) q✝ z✝ - F)) (lc (cN 0 3) q✝ z✝ - F) / cR 0 2 + cR 0 2 * (kin g + mb 0 * (dot η) η)
    --> e1 : (dot (lc (cN 0 3) q✝ z✝)) η = 0;  e3 : ((MU h 0 hv6).f F) (lc (cN 0 3) q✝ z✝) = dt (cN 0 3) z✝ z✝
    --> e4 : ((MU h 0 hv6).f (lc (cN 0 3) q✝ z✝ - F)) (lc (cN 0 3) q✝ z✝ - F) / cR 0 2 ≤ (dot F) η;  i : ℕ
    --> k : i < 28000;  p : mg i ≤ s;  q : s ≤ mg (i + 1)
    · have m (v : ℕ) : msy v (mg (i + 1)) ≤ msy v s := add_le_add le_rfl (gsum_anti (e := fun j => 1 / (4 * me j)) (z v) (fun j => by unfold me; positivity) q)
      exact (add_le_add (div_le_div_of_nonneg_left r.le ((c0 _).trans_le (l _ _)) (m _)) (one_div_le_one_div_of_le ((c0 _).trans_le (l _ _)) (m _))).trans ((b i k).trans (by gcongr))) (-(lc (cN 0 3) q z - F)) f G
  --> this : 2 * (dot (-(lc (cN 0 3) q z - F) + f)) η ≤ ((MU h 0 hv6).f (-(lc (cN 0 3) q z - F))) (-(lc (cN 0 3) q z - F)) / cR 0 2 + ((MU h (4 + w) ⋯).f f) f + (thT * kin g + (cR 0 2 * mb 0 + mb (4 + w)) * (dot η) η)
  simp only [map_neg, map_add, LinearMap.neg_apply, LinearMap.add_apply, neg_neg] at this
  --> this : 2 * (-(dot (lc (cN 0 3) q z - F)) η + (dot f) η) ≤ ((MU h 0 hv6).f (lc (cN 0 3) q z - F)) (lc (cN 0 3) q z - F) / cR 0 2 + ((MU h (4 + w) ⋯).f f) f + …
  rw [map_sub dot, LinearMap.sub_apply, e1] at this; /-> this : 2 * (-(0 - (dot F) η) + (dot f) η) ≤ … -/ linarith only [this, e4, e7]

end Pf
end

noncomputable section
open MeasureTheory Real Finset
namespace Pf
open Numerics

lemma ea_pos (i n) : 0 < ea i n := exp_pos _
lemma eb_pos (i n) : 0 < eb i n := exp_pos _
def Gp (i n : ℕ) : F2 := (EE_nice (ea_pos i n) (ea_pos i n) (eb_pos i n).le (pt (eC i))).nf
def Gs (i : ℕ) : F2 := lc (eN i) (Gp i) (ek i)
def elf (i a : ℕ) : F1 := lB.f (eloc i a)
def ss (i : ℕ) : F2 := ∑ a ∈ range Numerics.el, ∑ b ∈ range Numerics.el, es i a b • tn (elf i a) (elf i b)
lemma Gp_ap (i n z) : Gp i n z = EE (ea i n) (ea i n) (eb i n) (pt (eC i)) z := rfl
lemma Gs_sym (i) (z : Space × Space) : Gs i (z.2, z.1) = Gs i z := by
  simp only [Gs, lc, NF.sum_ap, NF.smul_ap, Gp_ap, EE, norm_sub_rev z.2 z.1]; /-> ⊢ ∑ i_1 ∈ range (eN i), ek i i_1 * (rexp (-ea i i_1 * ‖z.2 - pt (eC i)‖ ^ 2) * rexp (-ea i i_1 * ‖z.1 - pt (eC i)‖ ^ 2) * rexp (-eb i i_1 * ‖z.1 - z.2‖ ^ 2)) = ∑ i_1 ∈ range (eN i), ek i i_1 * (rexp (-ea i i_1 * ‖z.1 - pt (eC i)‖ ^ 2) * rexp (-ea i i_1 * ‖z.2 - pt (eC i)‖ ^ 2) * rexp (-eb i i_1 * ‖z.1 - z.2‖ ^ 2)) -/ exact scong fun _ _ => by ring
lemma Gs_dot (i a b) : dot (tn a b) (Gs i) = dot (tn b a) (Gs i) := by
  rw [dot_ap, dot_ap, ← int_swap]; /-> ⊢ ∫ (z : Space × Space), ((tn a) b) (z.2, z.1) * (Gs i) (z.2, z.1) = ∫ (x : Space × Space), ((tn b) a) x * (Gs i) x -/ exact icongr fun z => by rw [Gs_sym, tn_ap, tn_ap]; /-> z : Space × Space  ⊢ a (z.2, z.1).1 * b (z.2, z.1).2 * (Gs i) z = b z.1 * a z.2 * (Gs i) z -/ ring
def ctL : F1 →ₗ[ℝ] F2 →ₗ[ℝ] F1 := LinearMap.mk₂ ℝ ctr (fun _ _ _ => by ext; simp [ctr_ap]) (fun _ _ _ => by ext; /-> x✝ : Space  ⊢ (ctr (x✝³ • x✝²) x✝¹) x✝ = (x✝³ • ctr x✝² x✝¹) x✝ -/ simp [ctr_ap])
  (fun _ _ _ => by ext; simp only [ctr_ap, NF.add_ap, ← map_add]; rfl) (fun _ _ _ => by ext; simp only [ctr_ap, NF.smul_ap, ← smul_eq_mul, ← map_smul]; /-> x✝ : Space  ⊢ (dot x✝²) (slc (x✝³ • x✝¹) x✝) = (dot x✝²) (x✝³ • slc x✝¹ x✝) -/ rfl)
lemma ctL_ap (e : F1) (G : F2) : ctr e G = ctL e G := rfl
lemma ctr_tn (e a b : F1) : ctr e (tn a b) = dot e b • a := by ext x; rw [ctr_int, NF.smul_ap, dot_ap, ← integral_mul_const]; /-> x : Space  ⊢ ∫ (y : Space), e y * ((tn a) b) (x, y) = ∫ (a_1 : Space), e a_1 * b a_1 * a x -/ exact icongr fun y => by rw [tn_ap]; /-> y : Space  ⊢ e y * (a (x, y).1 * b (x, y).2) = e y * b y * a x -/ ring
def Mult.F (M : Mult) : BF (Space × Space) := LinearMap.mk₂ ℝ M.f2
  (fun _ _ _ => let ⟨_, E⟩ := ex_frame; (M.sum E _ _).unique (hs_congr ((M.sum E _ _).add (M.sum E _ _)) (fun _ => by simp [ctL_ap]) rfl))
  (fun c _ _ => let ⟨_, E⟩ := ex_frame; (M.sum E _ _).unique (hs_congr ((M.sum E _ _).mul_left c) (fun _ => by simp [ctL_ap]) rfl))
  (fun _ _ _ => let ⟨_, E⟩ := ex_frame; (M.sum E _ _).unique (hs_congr ((M.sum E _ _).add (M.sum E _ _)) (fun _ => by simp [ctL_ap]) rfl))
  (fun c _ _ => let ⟨_, E⟩ := ex_frame; (M.sum E _ _).unique (hs_congr ((M.sum E _ _).mul_left c) (fun _ => by simp [ctL_ap]) rfl))
lemma Mult.F_ap (M : Mult) (G H) : M.f2 G H = M.F G H := rfl
lemma Mult.F_comm (M : Mult) (G H) : M.F G H = M.F H G := let ⟨_, E⟩ := ex_frame; (M.sum E G H).unique (hs_congr (M.sum E H G) (fun _ => M.comm _ _) rfl)
lemma Mult.F_tn (M : Mult) (a b : F1) (G) : M.F (tn a b) G = M.f a (ctr b G) := by
  rw [← M.F_ap, Mult.f2, ← dot_ctr]; simp only [tn_ap, mul_assoc (a _), integral_const_mul]; /-> ⊢ M.c0 * (dot a) (ctr b G) + ∫ (z : Space × Space), gsum M.n M.c M.e (‖z.1 - z.2‖ ^ 2) * (a z.1 * ∫ (a : Space), b a * G (z.2, a)) = (M.f a) (ctr b G) -/ rfl
lemma GpKGp (i n k m) {c : ℝ} (hc : 0 ≤ c) : ∫ z : Space × Space, exp (-c * ‖z.1 - z.2‖ ^ 2) * (Gp i n z * Gp k m z) =
    exp (-(ea i n * ea k m / (ea i n + ea k m)) * q3 (eC i) (eC k)) ^ 2 * kpre (ea i n + ea k m) (ea i n + ea k m) (eb i n + eb k m + c) 0 := by
  have a := add_pos (ea_pos i n) (ea_pos k m)
  --> a : 0 < ea i n + ea k m
  simp only [Gp_ap, EE_EE a, q3_eq]
  --> ⊢ ∫ (z : Space × Space), rexp (-c * ‖z.1 - z.2‖ ^ 2) * (… * EE (ea i n + ea k m) (ea i n + ea k m) (eb i n + eb k m) ((ea i n + ea k m)⁻¹ • (ea i n • pt (eC i) + ea k m • pt (eC k))) z) = rexp (-(ea i n * ea k m / (ea i n + ea k m)) * q3 (eC i) (eC k)) ^ 2 * …
  exact ((EE_int a a (add_nonneg (add_pos (eb_pos i n) (eb_pos k m)).le hc) _).cmul _).eq fun z => by rw [mul_left_comm, EE_mul]
lemma tKK : Temp fun z : Space × Space => gsum kn kc ke (‖z.1 - z.2‖ ^ 2) := gsum_temp _ ke_nn (by fun_prop)
def KK : BF (Space × Space) := tKK.wt.bf
lemma KK_ap (G H : F2) : KK G H = ∑ j ∈ range kn, kc j * ∫ z : Space × Space, exp (-ke j * ‖z.1 - z.2‖ ^ 2) * (G z * H z) := int_gsum _ _ ke_nn (by fun_prop) (G.nice.mul H.nice)
lemma GKG_eq (i k) : GKG i k = KK (Gs i) (Gs k) := lc_two KK (fun _ _ => by simp only [KK_ap, GpKGp _ _ _ _ (ke_nn _)]; rfl) _ _
variable (h : Facts)
include h
lemma ecg_eq (e e' c i) {a b} (ha : a < ln) (hb : b < ln) : ecg e e' c i a b = lB.ecg e e' c (eC i) a b := by
  have (d : ℕ) (hd : d < 3) : e1d e e' c i (lfi a d) (lfi b d) d = lB.e1 e e' c (eC i) (lsh a) (lpw a d) (lsh b) (lpw b d) d := by
    simp only [e1d, ese, hp_eq, ec_eq, h.f_lfi a ha d hd, h.f_lfi b hb d hd]; /-> ⊢ ∑ x ∈ range (lpw a d + 1), Numerics.sn x (ec (lal (lsh a) + e) (esp e i (lsh a) d - lce (lsh a) d) (esp e i (lsh a) d - eC i d) (lpw a d) 0 x) * ∑ x_1 ∈ range (lpw b d + 1), ec (lal (lsh b) + e') (esp e' i (lsh b) d - lce (lsh b) d) (esp e' i (lsh b) d - eC i d) (lpw b d) 0 x_1 * hp (kal (lal (lsh a) + e) (lal (lsh b) + e') c) (esp e i (lsh a) d - esp e' i (lsh b) d) (x + x_1) = … -/ rfl
  rw [ecg, this 0 (by decide), this 1 (by decide), this 2 (by decide)]; /-> ⊢ epre e e' c i (lsh a) (lsh b) * lB.e1 e e' c (eC i) (lsh a) (lpw a 0) (lsh b) (lpw b 0) 0 * lB.e1 e e' c (eC i) (lsh a) (lpw a 1) (lsh b) (lpw b 1) 1 * lB.e1 e e' c (eC i) (lsh a) (lpw a 2) (lsh b) (lpw b 2) 2 = lB.ecg e e' c (eC i) a b -/ rfl
lemma Gm_eq (i) {a b} (ha : a < ln) (hb : b < ln) : Gm i a b = dot (lB.f a) (ctr (lB.f b) (Gs i)) := by
  rw [dot_ctr]; refine lc_R _ (fun n _ => (ecg_eq h (ea i n) (ea i n) (eb i n) i ha hb).trans ?_) _
  --> n : ℕ;  x✝ : n < eN i
  --> ⊢ lB.ecg (ea i n) (ea i n) (eb i n) (eC i) a b = (dot ((tn (lB.f a)) (lB.f b))) (Gp i n)
  rw [← lB.ecg_eq (ea_pos ..).le (ea_pos ..).le (eb_pos ..).le, dot_comm, dot_ap]; /-> ⊢ ∫ (z : Space × Space), rexp (-ea i n * ‖z.1 - pt (eC i)‖ ^ 2) * rexp (-ea i n * ‖z.2 - pt (eC i)‖ ^ 2) * rexp (-eb i n * ‖z.1 - z.2‖ ^ 2) * ((lB.f a) z.1 * (lB.f b) z.2) = ∫ (x : Space × Space), (Gp i n) x * ((tn (lB.f a)) (lB.f b)) x -/ rfl
lemma GK_eq (i) {a b} (ha : a < ln) (hb : b < ln) : GK i a b = KK (tn (lB.f a) (lB.f b)) (Gs i) := by
  refine lc_R _ (fun n _ => ?_) _
  --> n : ℕ;  x✝ : n < eN i
  --> ⊢ ∑ j ∈ range kn, kc j * (kpr i (lsh a) (lsh b) n j * k1d i (lfi a 0) (lfi b 0) 0 n j * k1d i (lfi a 1) (lfi b 1) 1 n j * k1d i (lfi a 2) (lfi b 2) 2 n j) = (KK ((tn (lB.f a)) (lB.f b))) (Gp i n)
  rw [KK_ap]; refine scong fun j _ => congrArg _ ((ecg_eq h (ea i n) (ea i n) (eb i n + ke j) i ha hb).trans ?_)
  --> j : ℕ;  x✝ : j < kn
  --> ⊢ lB.ecg (ea i n) (ea i n) (eb i n + ke j) (eC i) a b = ∫ (z : Space × Space), rexp (-ke j * ‖z.1 - z.2‖ ^ 2) * (((tn (lB.f a)) (lB.f b)) z * (Gp i n) z)
  rw [← lB.ecg_eq (ea_pos ..).le (ea_pos ..).le (add_nonneg (eb_pos ..).le (ke_nn j))]
  --> ⊢ ∫ (z : Space × Space), rexp (-ea i n * ‖z.1 - pt (eC i)‖ ^ 2) * rexp (-ea i n * ‖z.2 - pt (eC i)‖ ^ 2) * rexp (-(eb i n + ke j) * ‖z.1 - z.2‖ ^ 2) * ((lB.f a) z.1 * (lB.f b) z.2) = …
  exact icongr fun z => by rw [← EE, ← EE_mul, Gp_ap, tn_ap]; /-> z : Space × Space  ⊢ rexp (-ke j * ‖z.1 - z.2‖ ^ 2) * EE (ea i n) (ea i n) (eb i n) (pt (eC i)) z * ((lB.f a) z.1 * (lB.f b) z.2) = rexp (-ke j * ‖z.1 - z.2‖ ^ 2) * ((lB.f a) z.1 * (lB.f b) z.2 * EE (ea i n) (ea i n) (eb i n) (pt (eC i)) z) -/ ring
lemma Gm_lc (i) {a} (ha : a < ln) (x : ℕ → ℝ) : ∑ b ∈ range ln, x b * Gm i a b = dot (lB.f a) (ctr (lc ln lB.f x) (Gs i)) :=
  lc_R ((dot (lB.f a)).comp (ctL.flip (Gs i))) (fun b hb => Gm_eq h i ha hb) x
lemma gm_eq (i p q) : gm i p q = xv lξ (Gs i) p q := by rw [xv, ← dot_ctr]; /-> ⊢ gm i p q = (dot (lξ p)) (ctr (lξ q) (Gs i)) -/ exact lc_L dot (fun a ha => Gm_lc h i ha _) _
omit h in
lemma em_lt (i) : Numerics.em i < 6 := by unfold Numerics.em; /-> ⊢ (if i < 4 then 4 else 5) < 6 -/ split_ifs <;> decide
lemma eMG_eq (i) {a b} (ha : a < ln) (hb : b < ln) : eMG i a b = (MU h _ (em_lt i)).F (tn (lB.f a) (lB.f b)) (Gs i) := by
  rw [Mult.F_tn, Mult.f_ap, ← Gm_eq h i ha hb]; unfold eMG; extract_lets one
  --> one : ℕ → ℕ → ℝ
  --> ⊢ mc (Numerics.em i) 0 * Gm i a b + ∑ j ∈ range mn, mc (Numerics.em i) (j + 1) * ∑ n ∈ range (eN i), ek i n * one n j = (MU h (Numerics.em i) ⋯).c0 * Gm i a b + ∑ j ∈ range (MU h (Numerics.em i) ⋯).n, (MU h (Numerics.em i) ⋯).c j * KG ((MU h (Numerics.em i) ⋯).e j) ⇑(lB.f a) ⇑(ctr (lB.f b) (Gs i))
  refine congrArg _ (scong fun j _ => congrArg _ (lc_R (((tK (me_pos j).le).wt.kf (lB.f a)).comp (ctL (lB.f b))) (fun n _ => ?_) _))
  --> j : ℕ;  x✝¹ : j < mn;  n : ℕ;  x✝ : n < eN i  ⊢ one n j = (⋯.kf (lB.f a) ∘ₗ ctL (lB.f b)) (Gp i n)
  have e : one n j = √(π / (0 + ea i n + me j + eb i n)) ^ 3 * ecg (ee i n (2 * j + 1)) (ee i n (2 * j + 2)) (me j * eb i n / (0 + ea i n + me j + eb i n)) i a b := by
    simp only [one, ecg, mul_assoc]; rfl
  rw [e, ecg_eq h _ _ _ _ ha hb, ee, ee, if_neg (by omega), if_pos (by omega), if_neg (by omega), if_neg (by omega), show (2 * j + 1 - 1) / 2 = j by omega, show (2 * j + 2 - 1) / 2 = j by omega,
    ← (EE_two le_rfl le_rfl (ea_pos i n).le (ea_pos i n) (me_pos j).le (eb_pos i n).le ..).2, LinearMap.comp_apply, kf_ap, (((NF.nice _).tens (NF.nice _)).Tmul (tK (me_pos j).le)).fub']
  --> ⊢ ∫ (x : Space), (fun y => (∫ (x : Space), (lB.f a) x * EE 0 0 (me j) (pt (eC i)) (x, y)) * ∫ (x : Space), (lB.f b) x * EE (ea i n) (ea i n) (eb i n) (pt (eC i)) (x, y)) x = ∫ (y : Space) (x : Space), rexp (-me j * ‖(x, y).1 - (x, y).2‖ ^ 2) * ((lB.f a) (x, y).1 * ((ctL (lB.f b)) (Gp i n)) (x, y).2)
  refine icongr fun y => ?_
  --> y : Space  ⊢ … = ∫ (x : Space), …
  simp only [← mul_assoc, integral_mul_const]
  --> ⊢ … = (∫ (a_1 : Space), rexp (-me j * ‖a_1 - y‖ ^ 2) * (lB.f a) a_1) * ((ctL (lB.f b)) (Gp i n)) y
  exact congrArg₂ _ (icongr fun x => by simp [EE, mul_comm]) (icongr fun x => by simp only [Gp_ap, EE, norm_sub_rev y x]; /-> x : Space  ⊢ (lB.f b) x * (rexp (-ea i n * ‖x - pt (eC i)‖ ^ 2) * rexp (-ea i n * ‖y - pt (eC i)‖ ^ 2) * rexp (-eb i n * ‖x - y‖ ^ 2)) = (lB.f b) x * (rexp (-ea i n * ‖y - pt (eC i)‖ ^ 2) * rexp (-ea i n * ‖x - pt (eC i)‖ ^ 2) * rexp (-eb i n * ‖x - y‖ ^ 2)) -/ ring)
lemma eGG_eq (i) : eGG i = (MU h _ (em_lt i)).F (Gs i) (Gs i) := by
  rw [Gs, lc_l]; simp only [lc_r, eGG, mul_sum (range (eN i)), ← sum_add_distrib]; refine scong fun n _ => scong fun m _ => ?_
  --> n : ℕ;  x✝¹ : n < eN i;  m : ℕ;  x✝ : m < eN i
  --> ⊢ mc (Numerics.em i) 0 * (ek i n * (ek i m * kpre (ea i n + ea i m) (ea i n + ea i m) (eb i n + eb i m) 0)) + ek i n * (ek i m * (√(π / Numerics.et i n m) ^ 3 * ∑ j ∈ range mn, mc (Numerics.em i) (j + 1) * kpre (eu i n m n) (eu i n m m) (eb i n * eb i m / Numerics.et i n m + me j) 0)) = ek i n * (ek i m * ((MU h (Numerics.em i) ⋯).F (Gp i n)) (Gp i m))
  have a := ea_pos i n; have b := ea_pos i m; have c := eb_pos i n; have d := eb_pos i m
  --> a : 0 < ea i n;  b : 0 < ea i m;  c : 0 < eb i n;  d : 0 < eb i m
  have z := GpKGp i n i m le_rfl
  --> z : ∫ (z : Space × Space), rexp (-0 * ‖z.1 - z.2‖ ^ 2) * ((Gp i n) z * (Gp i m) z) = rexp (-(ea i n * ea i m / (ea i n + ea i m)) * q3 (eC i) (eC i)) ^ 2 * kpre (ea i n + ea i m) (ea i n + ea i m) (eb i n + eb i m + 0) 0
  simp only [q3, sub_self, zero_pow two_ne_zero, add_zero, mul_zero, neg_zero, zero_mul, exp_zero, one_mul, one_pow] at z
  --> z : ∫ (z : Space × Space), (Gp i n) z * (Gp i m) z = kpre (ea i n + ea i m) (ea i n + ea i m) (eb i n + eb i m) 0
  rw [← Mult.F_ap, Mult.f2, dot_ap, z]; simp only [Gp_ap, EE_comp (show 0 < ea i n + ea i m + eb i n + eb i m by positivity), MU]
  rw [icongr fun _ => mul_left_comm .., integral_const_mul, int_gsum _ _ (fun j => (me_pos j).le) (by fun_prop) (EE_nice (by positivity) (by positivity) (by positivity) _)]
  simp only [EE_mul]
  rw [scong (f := fun j => _ * ∫ z, EE _ _ (_ + me j) _ z) fun j _ => by have := me_pos j; /-> j : ℕ;  x✝ : j < mn;  this : 0 < me j  ⊢ mc (Numerics.em i) (j + 1) * ∫ (z : Space × Space), EE (ea i n + (ea i n + ea i m) * eb i n / (ea i n + ea i m + eb i n + eb i m)) (ea i m + (ea i n + ea i m) * eb i m / (ea i n + ea i m + eb i n + eb i m)) (eb i n * eb i m / (ea i n + ea i m + eb i n + eb i m) + me j) (pt (eC i)) z = ?m.199 j -/ rw [(EE_int (by positivity) (by positivity) (by positivity) _).2]]
  simp only [eu, Numerics.et, show kpre = Bas.kpre from rfl]; ring
lemma cq0_eq {i} (hi : i < 6) : (MU h _ (em_lt i)).f2 (Gs i - ss i) (Gs i - ss i) = cq0 i := by
  have L := h.f_eloc i hi
  --> L : ∀ a < Numerics.el, eloc i a < ln
  have e (G : F2) : (MU h _ (em_lt i)).F (ss i) G = ∑ a ∈ range Numerics.el, ∑ b ∈ range Numerics.el, es i a b * (MU h _ (em_lt i)).F (tn (elf i a) (elf i b)) G := by
    simp only [ss, map_sum, map_smul, LinearMap.sum_apply, LinearMap.smul_apply, smul_eq_mul]
  --> e : ∀ (G : F2), ((MU h (Numerics.em i) ⋯).F (ss i)) G = ∑ a ∈ range Numerics.el, ∑ b ∈ range Numerics.el, es i a b * ((MU h (Numerics.em i) ⋯).F ((tn (elf i a)) (elf i b))) G
  rw [Mult.F_ap, cq0, eGG_eq h]
  --> ⊢ ((MU h (Numerics.em i) ⋯).F (Gs i - ss i)) (Gs i - ss i) = ((MU h (Numerics.em i) ⋯).F (Gs i)) (Gs i) + ∑ a ∈ range Numerics.el, ∑ b ∈ range Numerics.el, es i a b * (∑ c ∈ range Numerics.el, eMl i a c * esS i b c - 2 * eMG i (eloc i a) (eloc i b))
  trans (MU h _ (em_lt i)).F (Gs i) (Gs i) + (MU h _ (em_lt i)).F (ss i) (ss i - (2:ℝ) • Gs i)
  --> ⊢ … = … + ((MU h (Numerics.em i) ⋯).F (ss i)) (ss i - 2 • Gs i)
  · simp only [map_sub, LinearMap.sub_apply, map_smul, smul_eq_mul, Mult.F_comm _ (Gs i) (ss i)]; /-> ⊢ … - ((MU h (Numerics.em i) ⋯).F (ss i)) (Gs i) - (((MU h (Numerics.em i) ⋯).F (ss i)) (Gs i) - ((MU h (Numerics.em i) ⋯).F (ss i)) (ss i)) = ((MU h (Numerics.em i) ⋯).F (Gs i)) (Gs i) + (((MU h (Numerics.em i) ⋯).F (ss i)) (ss i) - 2 * ((MU h (Numerics.em i) ⋯).F (ss i)) (Gs i)) -/ ring
  --> ⊢ … + ((MU h (Numerics.em i) ⋯).F (ss i)) (ss i - 2 • Gs i) = ((MU h (Numerics.em i) ⋯).F (Gs i)) (Gs i) + …
  rw [e]; refine congrArg _ (scong fun a ha => scong fun b hb => congrArg _ ?_)
  --> a : ℕ;  ha : a < Numerics.el;  b : ℕ;  hb : b < Numerics.el
  --> ⊢ ((MU h (Numerics.em i) ⋯).F ((tn (elf i a)) (elf i b))) (ss i - 2 • Gs i) = … - 2 * eMG i (eloc i a) (eloc i b)
  rw [map_sub, map_smul, eMG_eq h i (L a ha) (L b hb), Mult.F_comm _ _ (ss i), e]; refine congrArg (· - _) (scong fun c hc => ?_)
  --> c : ℕ;  hc : c < Numerics.el
  --> ⊢ ∑ b_1 ∈ range Numerics.el, es i c b_1 * ((MU h (Numerics.em i) ⋯).F ((tn (elf i c)) (elf i b_1))) ((tn (elf i a)) (elf i b)) = eMl i a c * esS i b c
  rw [esS, mul_sum]; refine scong fun d hd => ?_
  --> d : ℕ;  hd : d < Numerics.el
  --> ⊢ es i c d * ((MU h (Numerics.em i) ⋯).F ((tn (elf i c)) (elf i d))) ((tn (elf i a)) (elf i b)) = eMl i a c * (es i c d * lS (eloc i b) (eloc i d))
  rw [Mult.F_comm, Mult.F_tn, ctr_tn, map_smul, eMl, (mM_eq h (em_lt i) (L a ha) (L c hc)).1, lS_eq h (L b hb) (L d hd)]; simp only [elf, smul_eq_mul]; /-> ⊢ es i c d * ((dot (lB.f (eloc i b))) (lB.f (eloc i d)) * ((MU h (Numerics.em i) ⋯).f (lB.f (eloc i a))) (lB.f (eloc i c))) = ((MU h (Numerics.em i) ⋯).f (lB.f (eloc i a))) (lB.f (eloc i c)) * (es i c d * (dot (lB.f (eloc i b))) (lB.f (eloc i d))) -/ ring
lemma ss_zero (i) {a b} (ha : Perp lm lχ a) (hb : Perp lm lχ b) : dot (tn a b) (ss i) = 0 := by
  simp only [ss, map_sum, map_smul, dot_tn, dot_comm a, dot_comm b, elf]; refine sum_eq_zero fun x _ => sum_eq_zero fun y _ => ?_
  --> x : ℕ;  x✝¹ : x ∈ range Numerics.el;  y : ℕ;  x✝ : y ∈ range Numerics.el
  --> ⊢ es i x y • ((dot (lB.f (eloc i x))) a * (dot (lB.f (eloc i y))) b) = 0
  rw [es]; split_ifs with k
  --> k : eloc i x < lM ∨ eloc i y < lM
  --> ⊢ esd i x y • ((dot (lB.f (eloc i x))) a * (dot (lB.f (eloc i y))) b) = 0
  · rcases k with k | k <;> simp only [f_perp h ha k, f_perp h hb k, mul_zero, zero_mul, smul_zero]
  --> k : ¬(eloc i x < lM ∨ eloc i y < lM)
  --> ⊢ 0 • ((dot (lB.f (eloc i x))) a * (dot (lB.f (eloc i y))) b) = 0
  · exact zero_smul ..
lemma cq1_eq {i} (hi : i < 6) : cq1 i = ew i * ∑ a ∈ range 6, (fun f => dot f f) (QQ (6 + mv) lχ (ctr (lξ a) (Gs i) + ctr (lχ a) (Gs i))) +
    ∑ a ∈ range mv, (fun f => dot f f) (QQ (6 + mv) lχ (ctr (lξ (6 + a)) (Gs i) + ctr (lχ (6 + a)) (ss i))) := by
  have L := h.f_eloc i hi
  --> L : ∀ a < Numerics.el, eloc i a < ln
  have O := h.f_dims.1 ▸ l_on h
  --> O : ON (6 + mv) lχ
  let Z (q : ℕ) := lc ln lB.f (eZ · q)
  have gz (q) {a} (ha : a < ln) : GZ i q a = dot (lB.f a) (ctr (Z q) (Gs i)) := by
    rw [← Gm_lc h i ha, GZ]; /-> ⊢ (if q < 6 then ∑ b ∈ range ln, eZ b q * Gm i a b else GX i q a) = ∑ b ∈ range ln, eZ b q * Gm i a b -/ split_ifs with k <;> simp only [GX, eZ, k, if_false]
  have R (q) : (fun f => dot f f) (QQ (6 + mv) lχ (ctr (Z q) (Gs i) + lc Numerics.el (elf i) (esz i q))) = dot (ctr (Z q) (Gs i)) (ctr (Z q) (Gs i)) + eres i q := by
    simp only [O.QQ_sq, eres, mul_add, sum_add_distrib, mul_left_comm _ (2:ℝ), ← mul_sum]
    rw [lc_two dot (a := elf i) (b := elf i) fun a b => lS_eq h (L _ a) (L _ b), lc_L dot (a := elf i) fun a ha => gz q (L a ha)]
    simp only [lc_L dot fun a ha => gz q ha, fun p => lc_R (dot (lχ p)) (a := elf i) fun a ha => lO_eq h p (L a ha), map_add, LinearMap.add_apply, dot_comm (ctr _ _) (lc _ (elf i) _), lχ]; ring
  have T : ∑ n ∈ range (eN i), (etr i n n + 2 * ∑ m ∈ range n, etr i n m) = ew i * ∑ q ∈ range 6, dot (ctr (Z q) (Gs i)) (ctr (Z q) (Gs i)) + ∑ q ∈ range mv, dot (ctr (Z (6 + q)) (Gs i)) (ctr (Z (6 + q)) (Gs i)) := by
    obtain ⟨B, hB⟩ : ∃ B : BF (Space × Space), ∀ G H, B G H = ew i * ∑ q ∈ range 6, dot (ctr (Z q) G) (ctr (Z q) H) + ∑ q ∈ range mv, dot (ctr (Z (6 + q)) G) (ctr (Z (6 + q)) H) :=
      ⟨ew i • ∑ q ∈ range 6, dot.compl₁₂ (ctL (Z q)) (ctL (Z q)) + ∑ q ∈ range mv, dot.compl₁₂ (ctL (Z (6 + q))) (ctL (Z (6 + q))), fun G H => by simp [ctL_ap]⟩
    have (n m : ℕ) : etr i n m = ek i n * (ek i m * B (Gp i n) (Gp i m)) := by
      have e0 (e e' c) : etr0 e e' c i = ∑ a ∈ range ln, ∑ b ∈ range ln, eD i a b * ecg e e' c i a b := by simp only [etr0, ecg, epre, mul_assoc]; rfl
      rw [etr, mul_assoc, hB, e0]; refine congrArg _ (congrArg _ ?_)
      --> ⊢ √(π / Numerics.et i n m) ^ 3 * ∑ a ∈ range ln, ∑ b ∈ range ln, eD i a b * ecg (eu i n m n) (eu i n m m) (eb i n * eb i m / Numerics.et i n m) i a b = ew i * ∑ q ∈ range 6, (dot (ctr (Z q) (Gp i n))) (ctr (Z q) (Gp i m)) + ∑ q ∈ range mv, (dot (ctr (Z (6 + q)) (Gp i n))) (ctr (Z (6 + q)) (Gp i m))
      have (q : ℕ) := lc_two (dot.compl₁₂ (ctL.flip (Gp i n)) (ctL.flip (Gp i m))) (n := ln) (m := ln) (a := lB.f) (b := lB.f) (M := fun a b => √(π / Numerics.et i n m) ^ 3 * ecg (eu i n m n) (eu i n m m) (eb i n * eb i m / Numerics.et i n m) i a b) (fun ha hb => by
        --> q : ℕ;  ha : i✝ < ln;  hb : j✝ < ln
        --> ⊢ √(π / Numerics.et i n m) ^ 3 * ecg (eu i n m n) (eu i n m m) … i i✝ j✝ = ((LinearMap.compl₁₂ dot (ctL.flip (Gp i n)) (ctL.flip (Gp i m))) (lB.f i✝)) (lB.f j✝)
        rw [ecg_eq h _ _ _ _ ha hb, LinearMap.compl₁₂_apply, dot_ap]
        --> ⊢ √(π / Numerics.et i n m) ^ 3 * lB.ecg (eu i n m n) (eu i n m m) … (eC i) i✝ j✝ = ∫ (x : Space), ((ctL.flip (Gp i n)) (lB.f i✝)) x * ((ctL.flip (Gp i m)) (lB.f j✝)) x
        refine (EE_two (ea_pos i n).le (ea_pos i n).le (ea_pos i m).le (ea_pos i m) (eb_pos i n).le (eb_pos i m).le ..).2.symm.trans (icongr fun y => ?_)
        --> y : Space
        --> ⊢ (∫ (x : Space), (lB.f i✝) x * EE (ea i n) (ea i n) (eb i n) (pt (eC i)) (x, y)) * ∫ (x : Space), (lB.f j✝) x * EE (ea i m) (ea i m) (eb i m) (pt (eC i)) (x, y) = ((ctL.flip (Gp i n)) (lB.f i✝)) y * ((ctL.flip (Gp i m)) (lB.f j✝)) y
        refine congrArg₂ _ (icongr fun x => ?_) (icongr fun x => ?_) <;> simp only [Gp_ap, EE, norm_sub_rev y x] <;> ring) (eZ · q) (eZ · q)
      --> this : ∀ (q : ℕ), ∑ i_1 ∈ range ln, eZ i_1 q * ∑ j ∈ range ln, eZ j q * (√(π / Numerics.et i n m) ^ 3 * ecg (eu i n m n) (eu i n m m) (eb i n * eb i m / Numerics.et i n m) i i_1 j) = ((LinearMap.compl₁₂ dot (ctL.flip (Gp i n)) (ctL.flip (Gp i m))) (lc ln lB.f fun x => eZ x q)) (lc ln lB.f fun x => eZ x q)
      simp only [LinearMap.compl₁₂_apply, LinearMap.flip_apply, ← ctL_ap] at this
      --> this : ∀ (q : ℕ), … = (dot (ctr (lc ln lB.f fun x => eZ x q) (Gp i n))) (ctr (lc ln lB.f fun x => eZ x q) (Gp i m))
      simp only [Z, ← this, eD, mul_sum, sum_comm (t := range ln) (s := range 6), sum_comm (t := range ln) (s := range mv), ← sum_add_distrib (s := range ln)]
      refine scong fun a _ => scong fun b _ => ?_
      --> a : ℕ;  x✝¹ : a < ln;  b : ℕ;  x✝ : b < ln
      --> ⊢ √(π / Numerics.et i n m) ^ 3 * ((∑ i_1 ∈ range 6, ew i * (eZ a i_1 * eZ b i_1) + eDv a b) * …) = ∑ i_1 ∈ range 6, ew i * (eZ a i_1 * (eZ b i_1 * (√(π / Numerics.et i n m) ^ 3 * ecg (eu i n m n) (eu i n m m) (eb i n * eb i m / Numerics.et i n m) i a b))) + ∑ x ∈ range mv, eZ a (6 + x) * (eZ b (6 + x) * (√(π / Numerics.et i n m) ^ 3 * ecg (eu i n m n) (eu i n m m) (eb i n * eb i m / Numerics.et i n m) i a b))
      simp only [eDv, add_mul, mul_add, sum_mul, mul_sum]; /-> ⊢ ∑ i_1 ∈ range 6, √(π / Numerics.et i n m) ^ 3 * (ew i * (eZ a i_1 * eZ b i_1) * …) + ∑ i_1 ∈ range mv, √(π / Numerics.et i n m) ^ 3 * (eZ a (6 + i_1) * eZ b (6 + i_1) * …) = ∑ i_1 ∈ range 6, ew i * (eZ a i_1 * (eZ b i_1 * …)) + ∑ x ∈ range mv, eZ a (6 + x) * (eZ b (6 + x) * (√(π / Numerics.et i n m) ^ 3 * ecg (eu i n m n) (eu i n m m) (eb i n * eb i m / Numerics.et i n m) i a b)) -/ exact congrArg₂ _ (scong fun _ _ => by ring) (scong fun _ _ => by ring)
    rw [← sum_tri _ fun n m => by simp only [this, hB, dot_comm (ctr _ (Gp i n))]; ring, ← hB, Gs, lc_l]; /-> ⊢ ∑ i_1 ∈ range (eN i), ∑ j ∈ range (eN i), etr i i_1 j = ∑ i_1 ∈ range (eN i), ek i i_1 * (B (Gp i i_1)) (lc (eN i) (Gp i) (ek i)) -/ simp only [this, lc_r, mul_sum]
  rw [cq1, T, add_add_add_comm, ← mul_add, ← sum_add_distrib, ← sum_add_distrib]; simp only [← R]
  refine congrArg₂ _ (congrArg _ (scong fun q hq => congrArg (fun f => dot (QQ _ _ f) (QQ _ _ f)) ?_)) (scong fun q _ => congrArg (fun f => dot (QQ _ _ f) (QQ _ _ f)) ?_)
  --> q : ℕ;  hq : q < 6
  --> ⊢ ctr (Z q) (Gs i) + lc Numerics.el (elf i) (esz i q) = ctr (lξ q) (Gs i) + ctr (lχ q) (Gs i)
  · unfold esz; simp only [Z, eZ, if_pos hq, lc_add, ctL_ap, map_add, LinearMap.add_apply]; rw [lc.eq_1 Numerics.el]; simp only [zero_smul, sum_const_zero, add_zero]; /-> ⊢ (ctL (lc ln lB.f (xi q))) (Gs i) + (ctL (lc ln lB.f (lX q))) (Gs i) = (ctL (lξ q)) (Gs i) + (ctL (lχ q)) (Gs i) -/ rfl
  --> q : ℕ;  x✝ : q < mv
  --> ⊢ ctr (Z (6 + q)) (Gs i) + lc Numerics.el (elf i) (esz i (6 + q)) = ctr (lξ (6 + q)) (Gs i) + ctr (lχ (6 + q)) (ss i)
  · unfold esz; simp only [Z, eZ, if_neg (show ¬ 6 + q < 6 by omega)]; refine congrArg _ ?_
    --> ⊢ (lc Numerics.el (elf i) fun a => ∑ b ∈ range Numerics.el, es i a b * lO (6 + q) (eloc i b)) = ctr (lχ (6 + q)) (ss i)
    rw [ctL_ap, ss, lc]; simp only [map_sum, map_smul, ← ctL_ap, ctr_tn, sum_smul, mul_smul]
    --> ⊢ ∑ x ∈ range Numerics.el, ∑ x_1 ∈ range Numerics.el, es i x x_1 • lO (6 + q) (eloc i x_1) • elf i x = ∑ x ∈ range Numerics.el, ∑ x_1 ∈ range Numerics.el, es i x x_1 • (dot (lχ (6 + q))) (elf i x_1) • elf i x
    exact scong fun a _ => scong fun b hb => by rw [lO_eq h _ (L b hb)]; /-> a : ℕ;  x✝ : a < Numerics.el;  b : ℕ;  hb : b < Numerics.el  ⊢ es i a b • (dot (lχ (6 + q))) (lB.f (eloc i b)) • elf i a = es i a b • (dot (lχ (6 + q))) (elf i b) • elf i a -/ rfl

end Pf
end

noncomputable section
open MeasureTheory Real Finset
namespace Pf
open Numerics

def KF : BF Space := tKK.wt.kf
lemma KF_comm (f g) : KF f g = KF g f := kf_comm _ (fun z => by rw [norm_sub_rev]) f g
lemma KK_tn (a b c d) : KK (tn a b) (tn c d) = KF (ml a c) (ml b d) := bf_tn ..
lemma KK_comm (f g) : KK f g = KK g f := bf_comm ..
def sw : F2 →ₗ[ℝ] F2 := ⟨⟨fun f => f.nice.swap.nf, fun _ _ => rfl⟩, fun _ _ => rfl⟩
lemma sw_ap (f z) : sw f z = f (z.2, z.1) := rfl
lemma sw_sw (f) : sw (sw f) = f := rfl
lemma sw_tn (a b) : sw (tn a b) = tn b a := NF.ext fun _ => mul_comm _ _
lemma sw_G (i) : sw (Gs i) = Gs i := NF.ext (Gs_sym i)
lemma KK_sw (f g) : KK (sw f) g = KK f (sw g) := by rw [KK, bf_ap, ← int_swap, bf_ap]; /-> ⊢ ∫ (z : Space × Space), gsum kn kc ke (‖(z.2, z.1).1 - (z.2, z.1).2‖ ^ 2) * ((sw f) (z.2, z.1) * g (z.2, z.1)) = ∫ (x : Space × Space), gsum kn kc ke (‖x.1 - x.2‖ ^ 2) * (f x * (sw g) x) -/ exact icongr fun z => by rw [norm_sub_rev]; /-> z : Space × Space  ⊢ gsum kn kc ke (‖(z.2, z.1).2 - (z.2, z.1).1‖ ^ 2) * ((sw f) (z.2, z.1) * g (z.2, z.1)) = gsum kn kc ke (‖z.1 - z.2‖ ^ 2) * (f z * (sw g) z) -/ rfl
lemma dot_sw (f g) : dot (sw f) g = dot f (sw g) := by rw [dot_ap, ← int_swap, dot_ap]; /-> ⊢ ∫ (z : Space × Space), (sw f) (z.2, z.1) * g (z.2, z.1) = ∫ (x : Space × Space), f x * (sw g) x -/ rfl
lemma nsn (t x) : Numerics.sn t x = (-1) ^ t * x := sn_eq t x
def Ks (s : ℕ) : BF (Space × Space) := KK + (-1 : ℝ) ^ s • KK.compl₂ sw
lemma Ks_ap (s f g) : Ks s f g = KK f g + (-1) ^ s * KK f (sw g) := rfl
attribute [irreducible] KF Ks sw
lemma Ks_comm (s f g) : Ks s f g = Ks s g f := by rw [Ks_ap, Ks_ap, ← KK_sw, KK_comm f, KK_comm (sw f)]
def cf (u : ℕ) : F1 := lB.f (cl u)
def UA (A : ℕ) : F2 := ∑ a ∈ range (Un A 0), ∑ b ∈ range (Un A 1), Uc A a b • tn (cf (Ul A 0 a)) (cf (Ul A 1 b))
def HA (A : ℕ) : F2 := UA A + gh A • Gs (A % 6)
def bA (A : ℕ) : F2 := tn (lχ (A / lM)) (lB.f (A % lM))
def oA (g : ℕ) : F2 := tn (lχ (g / 6)) (lχ (g % 6))
def uA (s A : ℕ) : F2 := HA A + lc nA bA (zu s A)
def cA (s A : ℕ) : F2 := bA A + lc 36 oA (zo s A)
lemma dm {M p : ℕ} (i : ℕ) (h : p < M) : (i * M + p) / M = i ∧ (i * M + p) % M = p := (Nat.div_mod_unique (by omega)).2 ⟨by ring, h⟩
lemma sum_mulr (n m : ℕ) (f : ℕ → ℝ) : ∑ k ∈ range (n * m), f k = ∑ i ∈ range n, ∑ j ∈ range m, f (i * m + j) := by rw [← sum_divmod]; simp only [Nat.div_add_mod']
def Fi (a : F1) (o : ℕ → ℝ) : Prop := ∀ ψ, dot a ψ = ∑ p ∈ range lm, o p * dot (lχ p) ψ
lemma Fi.r {b o} (k : Fi b o) (a : F1) (F : F2) : dot (tn a b) F = ∑ q ∈ range lm, o q * dot (tn a (lχ q)) F := by
  have (b : F1) : dot (tn a b) F = dot b (ctr a (sw F)) := by rw [dot_ctr, ← dot_sw, sw_tn]
  simp only [this]; /-> ⊢ (dot b) (ctr a (sw F)) = ∑ x ∈ range lm, o x * (dot (lχ x)) (ctr a (sw F)) -/ exact k _
def pr (w x : ℕ → ℕ → ℝ) : ℝ := ∑ p ∈ range lm, ∑ q ∈ range lm, w p q * x p q
variable (h : Facts)
include h
lemma Mn {a} (k : a < lM) : a < ln := k.trans_le h.f_dims.2.2.1
lemma kR_eq {a b i j} (ha : a < pg) (hb : b < pg) (hi : i < nhm (lgL a)) (hj : j < nhm (lgL b)) : (-1) ^ deg i * kR (Rrow a + Roff (lgL a) b + hadd i j) = KF ((lHe h).F a i) ((lHe h).F b j) := by
  have La := h.f_pg.1 a ha; have Lb := h.f_pg.1 b hb
  --> La : lgL a < 5;  Lb : lgL b < 5
  have l := (h.f_hadd _ La _ Lb _ hi _ hj).1; have d := h.f_deg _ (by omega) _ l
  --> l : hadd i j < nhm (lgL a + lgL b);  d : deg (hadd i j) ≤ lgL a + lgL b
  obtain ⟨r1, r2, r3⟩ := h.f_Ridx a ha b hb _ l
  --> r1 : hadd i j ≤ 164;  r2 : Rown ((Rrow a + Roff (lgL a) b + hadd i j) / 1024) = a
  --> r3 : Rb (lgL a) (Roff (lgL a) b + hadd i j) = b
  rw [KF, her_kf (lHe h) rfl h _ (ker_gsum kn kc ke_nn) a b La Lb hi hj, sn_eq, kR]
  simp only [r2, show Rrow a + Roff (lgL a) b + hadd i j - Rrow a = Roff (lgL a) b + hadd i j by omega, r3, Nat.add_sub_cancel_left, min_eq_left r1]
  --> ⊢ (-1) ^ deg i * kR0 a b (hadd i j) = (-1) ^ deg i * rr (FG kn kc ke ((lHe h).p a) ((lHe h).p b) (q3 ((lHe h).P a) ((lHe h).P b))) ((lHe h).P a 0 - (lHe h).P b 0) ((lHe h).P a 1 - (lHe h).P b 1) ((lHe h).P a 2 - (lHe h).P b 2) 0 (mo (hadd i j) 0) (mo (hadd i j) 1) (mo (hadd i j) 2)
  refine congrArg _ (rr_eq _ _ _ _ _ _ _ _ (kF (max a b) (min a b)) (d.trans (by omega)) fun n hn => ?_)
  --> n : ℕ;  hn : n ≤ mo (hadd i j) 0 + mo (hadd i j) 1 + mo (hadd i j) 2
  --> ⊢ kF (max a b) (min a b) n = FG kn kc ke ((lHe h).p a) ((lHe h).p b) (q3 ((lHe h).P a) ((lHe h).P b)) (0 + n)
  have (a b : ℕ) (k : b ≤ a) (l : n ≤ lgL a + lgL b) : kF a b n = FG kn kc ke (lp a) (lp b) (q3 (lP a) (lP b)) n := (if_pos ⟨k, l⟩).trans (scong fun j _ => by rw [kw, if_pos k, kpre, ← mul_assoc]; rfl)
  have hn := hn.trans d
  --> hn : n ≤ lgL a + lgL b
  rcases le_total b a with k | k
  --> k : b ≤ a
  · rw [max_eq_left k, min_eq_right k, this a b k hn, zero_add]; /-> ⊢ FG kn kc ke (Numerics.lp a) (Numerics.lp b) (q3 (lP a) (lP b)) n = FG kn kc ke ((lHe h).p a) ((lHe h).p b) (q3 ((lHe h).P a) ((lHe h).P b)) n -/ rfl
  --> k : a ≤ b
  · rw [max_eq_right k, min_eq_left k, this b a k (by omega), zero_add]; simp only [FG, q3, mul_comm (lp b), add_comm (lp b), sub_sq_comm (lP b _)]; rfl
lemma dens {i l} (hi : i < 6) (hl : l < lM) : lc (dn i l) (fun e => (lHe h).F (da i l e) (dh i l e)) (dc i l) = ml (lχ i) (lB.f l) := by
  rw [chi_M h (hi.trans_le h.f_dims.2.2.2), sum_list (h.f_ol i hi), lc_congr (x := dc i l) fun e he => by rw [dc, if_pos he], lc_sum, lc.eq_1 (Numerics.on i), map_sum, LinearMap.sum_apply]
  --> ⊢ (∑ k ∈ range (on i), lc (dn i l) … fun e => ∑ k_1 ∈ range (lnt (ol i k) l), if lgr (ol i k) l = da i l e ∧ lhi (ol i k) l k_1 = dh i l e then lX i (ol i k) * lEc (ol i k) l k_1 else 0) = ∑ d ∈ range (on i), (ml (lX i (ol i d) • lB.f (ol i d))) (lB.f l)
  refine scong fun u hu => ?_
  --> u : ℕ;  hu : u < on i
  --> ⊢ (lc (dn i l) … fun e => ∑ k ∈ range (lnt (ol i u) l), if lgr (ol i u) l = da i l e ∧ lhi (ol i u) l k = dh i l e then lX i (ol i u) * lEc (ol i u) l k else 0) = (ml (lX i (ol i u) • lB.f (ol i u))) (lB.f l)
  rw [map_smul, LinearMap.smul_apply, lml h (Mn h ((h.f_ol i hi).1 u hu)) (Mn h hl), ← lc_mul, lc_sum]; refine scong fun k hk => ?_
  --> k : ℕ;  hk : k < lnt (ol i u) l
  --> ⊢ (lc (dn i l) … fun e => …) = (fun i_1 => lX i (ol i u) * lEc (ol i u) l i_1) k • (fun k => (lHe h).F (lgr (ol i u) l) (lhi (ol i u) l k)) k
  refine Eq.trans ?_ ((congrArg (· • _) ((h.f_dl l hl i hi).2 u hu k hk)).trans (one_smul ℕ _))
  --> ⊢ … = (∑ e ∈ range (dn i l), if lgr (ol i u) l = da i l e ∧ lhi (ol i u) l k = dh i l e then 1 else 0) • …
  rw [sum_smul]; refine scong fun e _ => ?_; dsimp only; split_ifs with z
  --> e : ℕ;  x✝ : e < dn i l;  z : lgr (ol i u) l = da i l e ∧ lhi (ol i u) l k = dh i l e
  --> ⊢ (lX i (ol i u) * lEc (ol i u) l k) • (lHe h).F (da i l e) (dh i l e) = 1 • (lX i (ol i u) * lEc (ol i u) l k) • …
  · rw [one_smul, z.1, z.2]
  --> e : ℕ;  x✝ : e < dn i l;  z : ¬(lgr (ol i u) l = da i l e ∧ lhi (ol i u) l k = dh i l e)
  --> ⊢ 0 • (lHe h).F (da i l e) (dh i l e) = 0 • (lX i (ol i u) * lEc (ol i u) l k) • …
  · rw [zero_smul, zero_smul]
lemma tri_eq {a b} (ha : a < lM) (hb : b < lM) {α : Type*} (f : ℕ → ℕ → α) (r : α) (p : f a b = r) (q : f b a = r) : f (tra (tri a b)) (trb (tri a b)) = r := by
  rcases h.f_tri a ha b hb with k | k <;> rwa [k.1, k.2]
lemma Y3_eq {a b i l} (ha : a < lM) (hb : b < lM) (hi : i < 6) (hl : l < lM) : Y3 (tri a b) i l = KK (tn (lχ i) (lB.f a)) (tn (lB.f l) (lB.f b)) := by
  have {a b : ℕ} (ha : a < lM) (hb : b < lM) : ∑ k ∈ range (lnt a b), lEc a b k * kY (Roff 0 (lgr a b) + lhi a b k) i l = KF (ml (lB.f a) (lB.f b)) (ml (lχ i) (lB.f l)) := by
    rw [lml h (Mn h ha) (Mn h hb), ← dens h hi hl]; refine lc_L _ (fun k hk => ?_) _
    --> k : ℕ;  hk : k < lnt a b
    --> ⊢ … = (KF ((lHe h).F (lgr a b) (lhi a b k))) (lc (dn i l) (fun e => (lHe h).F (da i l e) (dh i l e)) (dc i l))
    have g := h.f_pg.2 a ha b hb; have n := (h.f_lh2 a (Mn h ha) b (Mn h hb) k hk).1
    --> g : lgr a b < pg;  n : lhi a b k < nhm (lgL (lgr a b))
    simp only [kY, h.f_Yidx _ g _ n, Nat.add_sub_cancel_left, nsn, mul_sum, lc_r]
    --> ⊢ ∑ i_1 ∈ range (dn i l), (-1) ^ deg (lhi a b k) * (dc i l i_1 * kR (Rrow (lgr a b) + Roff (lgL (lgr a b)) (da i l i_1) + hadd (lhi a b k) (dh i l i_1))) = ∑ i_1 ∈ range (dn i l), dc i l i_1 * … ((lHe h).F (da i l i_1) (dh i l i_1))
    exact scong fun e he => by have d := (h.f_dl l hl i hi).1 e he; /-> e : ℕ;  he : e < dn i l;  d : da i l e < pg ∧ dh i l e < nhm (lgL (da i l e))  ⊢ (-1) ^ deg (lhi a b k) * (dc i l e * kR (Rrow (lgr a b) + Roff (lgL (lgr a b)) (da i l e) + hadd (lhi a b k) (dh i l e))) = dc i l e * … ((lHe h).F (da i l e) (dh i l e)) -/ rw [← kR_eq h g d.1 n d.2, mul_left_comm]
  rw [KK_tn, KF_comm]; /-> ⊢ Y3 (tri a b) i l = (KF ((ml (lB.f a)) (lB.f b))) ((ml (lχ i)) (lB.f l)) -/ exact tri_eq h ha hb (fun a b => ∑ k ∈ range (lnt a b), lEc a b k * kY (Roff 0 (lgr a b) + lhi a b k) i l) _ (this ha hb) (by rw [this hb ha, ml_comm])
lemma eri_eq {a b c d} (ha : a < cM0) (hb : b < cM0) (hc : c < cM0) (hd : d < cM0) : eri (tri a b) (tri c d) = KF (ml (cf a) (cf b)) (ml (cf c) (cf d)) := by
  obtain ⟨c1, c2, c3⟩ := h.f_cl
  --> c1 : cM0 ≤ lM;  c2 : ∀ u < cM0, cl u < lM ∧ ∀ v < cM0, tri u v < cP
  --> c3 : ∀ x < cP, ftr x = x ∧ ftc x = 0 ∨ cP - 1 - ftr x = x ∧ ftc x = ftr x + 1
  have e0 {a b c d : ℕ} (ha : a < cM0) (hb : b < cM0) (hc : c < cM0) (hd : d < cM0) : eri0 (cl a) (cl b) (cl c) (cl d) = KF (ml (cf a) (cf b)) (ml (cf c) (cf d)) := by
    have ha := (c2 _ ha).1; have hb := (c2 _ hb).1; have hc := (c2 _ hc).1; have hd := (c2 _ hd).1
    --> ha : cl a < lM;  hb : cl b < lM;  hc : cl c < lM;  hd : cl d < lM
    unfold cf; rw [lml h (Mn h ha) (Mn h hb), lml h (Mn h hc) (Mn h hd)]; refine lc_L _ (fun k hk => ?_) _
    --> k : ℕ;  hk : k < lnt (cl a) (cl b)
    --> ⊢ Numerics.sn (deg (lhi (cl a) (cl b) k)) (∑ l ∈ range (lnt (cl c) (cl d)), lEc (cl c) (cl d) l * kR (Rrow (lgr (cl a) (cl b)) + Roff (lgL (lgr (cl a) (cl b))) (lgr (cl c) (cl d)) + hadd (lhi (cl a) (cl b) k) (lhi (cl c) (cl d) l))) = (KF ((lHe h).F (lgr (cl a) (cl b)) (lhi (cl a) (cl b) k))) (lc (lnt (cl c) (cl d)) (fun k => (lHe h).F (lgr (cl c) (cl d)) (lhi (cl c) (cl d) k)) (lEc (cl c) (cl d)))
    rw [nsn, mul_sum, lc_r]; /-> ⊢ ∑ i ∈ range (lnt (cl c) (cl d)), (-1) ^ deg (lhi (cl a) (cl b) k) * (lEc (cl c) (cl d) i * kR (… + hadd (lhi (cl a) (cl b) k) (lhi (cl c) (cl d) i))) = ∑ i ∈ range (lnt (cl c) (cl d)), lEc (cl c) (cl d) i * … ((lHe h).F (lgr (cl c) (cl d)) (lhi (cl c) (cl d) i)) -/ exact scong fun l hl => by rw [← kR_eq h (h.f_pg.2 _ ha _ hb) (h.f_pg.2 _ hc _ hd) (h.f_lh2 _ (Mn h ha) _ (Mn h hb) k hk).1 (h.f_lh2 _ (Mn h hc) _ (Mn h hd) l hl).1, mul_left_comm]
  have e1 {a b c d : ℕ} (ha : a < cM0) (hb : b < cM0) (hc : c < cM0) (hd : d < cM0) : eri1 (tri a b) (tri c d) = KF (ml (cf a) (cf b)) (ml (cf c) (cf d)) := by
    rcases h.f_tri a (by omega) b (by omega) with k | k <;> rcases h.f_tri c (by omega) d (by omega) with l | l <;> rw [eri1, k.1, k.2, l.1, l.2, e0 ‹_› ‹_› ‹_› ‹_›] <;> simp only [ml_comm]
  have e2 {x y : ℕ} (hx : x < cP) (k : y ≤ x) : eri2 (ftr x) (ftc x + y) = eri1 x y := by
    rcases c3 x hx with l | l
    --> l : ftr x = x ∧ ftc x = 0
    · rw [l.1, l.2, zero_add, eri2, if_pos k]
    --> l : cP - 1 - ftr x = x ∧ ftc x = ftr x + 1
    · rw [l.2, eri2, if_neg (by omega), l.1, Nat.add_sub_cancel_left]
  rcases le_total (tri c d) (tri a b) with k | k
  --> k : tri c d ≤ tri a b
  · rw [eri, max_eq_left k, min_eq_right k, e2 ((c2 a ha).2 b hb) k, e1 ha hb hc hd]
  --> k : tri a b ≤ tri c d
  · rw [eri, max_eq_right k, min_eq_left k, e2 ((c2 c hc).2 d hd) k, e1 hc hd ha hb, KF_comm]
lemma UA_L {A} (hA : A < 100) (L : F2 →ₗ[ℝ] ℝ) (M : ℕ → ℕ → ℝ) (e : ∀ u < cM0, ∀ v < cM0, M u v = L (tn (cf u) (cf v))) : ∑ a ∈ range (Un A 0), ∑ b ∈ range (Un A 1), Uc A a b * M (Ul A 0 a) (Ul A 1 b) = L (UA A) := by
  simp only [UA, map_sum, map_smul]; /-> ⊢ … = ∑ x ∈ range (Un A 0), ∑ x_1 ∈ range (Un A 1), Uc A x x_1 • L ((tn (cf (Ul A 0 x))) (cf (Ul A 1 x_1))) -/ exact scong fun a ha => scong fun b hb => congrArg _ (e _ (h.f_Ul A hA 0 (by decide) a ha) _ (h.f_Ul A hA 1 (by decide) b hb))
lemma clM {u} (k : u < cM0) : cl u < lM := (h.f_cl.2.1 u k).1
lemma KHH_eq (s) {A B} (hA : A < 100) (hB : B < 100) : KHH s A B = Ks s (HA A) (HA B) := by
  have g (i u) (hu : u < cM0) (v) (hv : v < cM0) : GK i (cl u) (cl v) = KK (tn (cf u) (cf v)) (Gs i) := GK_eq h i (Mn h (clM h hu)) (Mn h (clM h hv))
  have k (u) (hu : u < cM0) (v) (hv : v < cM0) : KU u v B = KK (tn (cf u) (cf v)) (UA B) := UA_L h hB _ (fun a b => eri (tri u a) (tri v b)) fun a ha b hb => by rw [eri_eq h hu ha hv hb, KK_tn]
  simp only [KHH]
  --> ⊢ ∑ a ∈ range (Un A 0), ∑ b ∈ range (Un A 1), Uc A a b * KH s (Ul A 0 a) (Ul A 1 b) B + gh A * (∑ a ∈ range (Un B 0), ∑ b ∈ range (Un B 1), Uc B a b * GK (A % 6) (cl (Ul B 0 a)) (cl (Ul B 1 b)) + gh B * GKG (A % 6) (B % 6) + Numerics.sn s (∑ a ∈ range (Un B 0), ∑ b ∈ range (Un B 1), Uc B a b * GK (A % 6) (cl (Ul B 0 a)) (cl (Ul B 1 b)) + gh B * GKG (A % 6) (B % 6))) = ((Ks s) (HA A)) (HA B)
  rw [UA_L h hB (KK (Gs (A % 6))) (fun u v => GK (A % 6) (cl u) (cl v)) fun u hu v hv => by rw [g _ u hu v hv, KK_comm],
    UA_L h hA ((Ks s).flip (HA B)) (KH s · · B) fun u hu v hv => by rw [LinearMap.flip_apply, Ks_ap, ← KK_sw, sw_tn, KH, nsn, g _ u hu v hv, g _ v hv u hu, k u hu v hv, k v hv u hu]; /-> u : ℕ;  hu : u < cM0;  v : ℕ;  hv : v < cM0  ⊢ (KK ((tn (cf u)) (cf v))) (UA B) + gh B * (KK ((tn (cf u)) (cf v))) (Gs (B % 6)) + (-1) ^ s * ((KK ((tn (cf v)) (cf u))) (UA B) + gh B * (KK ((tn (cf v)) (cf u))) (Gs (B % 6))) = (KK ((tn (cf u)) (cf v))) (HA B) + (-1) ^ s * (KK ((tn (cf v)) (cf u))) (HA B) -/ simp only [HA, map_add, map_smul, smul_eq_mul],
    HA.eq_1 A, map_add, map_smul, LinearMap.add_apply, LinearMap.smul_apply, Ks_ap s (Gs _), ← KK_sw, sw_G, nsn, GKG_eq, LinearMap.flip_apply]
  --> ⊢ ((Ks s) (UA A)) (HA B) + gh A * ((KK (Gs (A % 6))) (UA B) + gh B * (KK (Gs (A % 6))) (Gs (B % 6)) + (-1) ^ s * ((KK (Gs (A % 6))) (UA B) + gh B * (KK (Gs (A % 6))) (Gs (B % 6)))) = ((Ks s) (UA A)) (HA B) + gh A • ((KK (Gs (A % 6))) (HA B) + (-1) ^ s * (KK (Gs (A % 6))) (HA B))
  simp only [HA, map_add, map_smul, smul_eq_mul]
lemma nAs {A} (k : A < nA) : A / lM < 6 ∧ A % lM < lM := have := h.f_dims.2.2.2; ⟨(Nat.div_lt_iff_lt_mul (by omega)).2 k, Nat.mod_lt _ (by omega)⟩
lemma ol_L {i} (hi : i < 6) (L : F1 →ₗ[ℝ] ℝ) (M : ℕ → ℝ) (e : ∀ a < lM, M a = L (lB.f a)) : ∑ e ∈ range (Numerics.on i), lX i (ol i e) * M (ol i e) = L (lχ i) := by
  rw [chi_M h (hi.trans_le h.f_dims.2.2.2), sum_list (h.f_ol i hi)]; /-> ⊢ ∑ e ∈ range (on i), lX i (ol i e) * M (ol i e) = L (lc (on i) (fun e => lB.f (ol i e)) fun e => lX i (ol i e)) -/ exact lc_R _ (fun a ha => e _ ((h.f_ol i hi).1 a ha)) _
lemma KHb_eq (s) {B A} (hB : B < 100) (hA : A < nA) : KHb s B A = Ks s (HA B) (bA A) := by
  obtain ⟨i, p⟩ := nAs h hA
  --> i : A / lM < 6;  p : A % lM < lM
  simp only [KHb, KHb0, if_true, one_ne_zero, if_false, nsn]
  rw [ol_L h i ((KK.flip (Gs (B % 6))).comp (tn.flip (lB.f (A % lM)))) (GK (B % 6) · (A % lM)) fun a ha => GK_eq h _ (Mn h ha) (Mn h p),
    UA_L h hB (KK (bA A)) (fun u v => Y3 (tri (A % lM) (cl v)) (A / lM) (cl u)) fun u hu v hv => Y3_eq h p (clM h hv) i (clM h hu),
    UA_L h hB ((KK (bA A)).comp sw) (fun u v => Y3 (tri (A % lM) (cl u)) (A / lM) (cl v)) fun u hu v hv => by rw [LinearMap.comp_apply, sw_tn]; exact Y3_eq h p (clM h hu) i (clM h hv), Ks_comm, Ks_ap]
  --> ⊢ (KK (bA A)) (UA B) + gh B * ((LinearMap.flip KK) (Gs (B % 6)) ∘ₗ tn.flip (lB.f (A % lM))) (lχ (A / lM)) + (-1) ^ s * ((KK (bA A) ∘ₗ sw) (UA B) + gh B * ((LinearMap.flip KK) (Gs (B % 6)) ∘ₗ tn.flip (lB.f (A % lM))) (lχ (A / lM))) = (KK (bA A)) (HA B) + (-1) ^ s * (KK (bA A)) (sw (HA B))
  simp only [HA, map_add, map_smul, sw_G, smul_eq_mul, LinearMap.comp_apply, LinearMap.flip_apply, bA]
lemma Gb_eq (s) {A B} (hA : A < nA) (hB : B < nA) : Gb s A B = Ks s (bA A) (bA B) := by
  obtain ⟨i, p⟩ := nAs h hA; obtain ⟨j, q⟩ := nAs h hB
  --> i : A / lM < 6;  p : A % lM < lM;  j : B / lM < 6;  q : B % lM < lM
  simp only [Gb, Kbb, if_true, one_ne_zero, if_false, nsn]
  --> ⊢ ∑ x ∈ range (on (B / lM)), lX (B / lM) (ol (B / lM) x) * Y3 (tri (A % lM) (B % lM)) (A / lM) (ol (B / lM) x) + (-1) ^ s * ∑ x ∈ range (on (B / lM)), lX (B / lM) (ol (B / lM) x) * Y3 (tri (A % lM) (ol (B / lM) x)) (A / lM) (B % lM) = ((Ks s) (bA A)) (bA B)
  rw [ol_L h j ((KK (bA A)).comp (tn.flip (lB.f (B % lM)))) (Y3 _ _) fun a ha => Y3_eq h p q i ha, ol_L h j ((KK (bA A)).comp (tn (lB.f (B % lM)))) (fun a => Y3 (tri (A % lM) a) (A / lM) (B % lM)) fun a ha => Y3_eq h p ha i q, Ks_ap, bA.eq_1 B, sw_tn]
  --> ⊢ (KK (bA A) ∘ₗ tn.flip (lB.f (B % lM))) (lχ (B / lM)) + (-1) ^ s * (KK (bA A) ∘ₗ tn (lB.f (B % lM))) (lχ (B / lM)) = (KK (bA A)) ((tn (lχ (B / lM))) (lB.f (B % lM))) + (-1) ^ s * (KK (bA A)) ((tn (lB.f (B % lM))) (lχ (B / lM)))
  simp only [LinearMap.comp_apply, LinearMap.flip_apply]
lemma Kub_eq (s) {B A} (hB : B < 100) (hA : A < nA) : Kub s B A = Ks s (uA s B) (bA A) := by
  rw [Kub, KHb_eq h s hB hA, lc_R _ fun C hC => Gb_eq h s hA hC, uA, map_add, LinearMap.add_apply, Ks_comm s (bA A)]
lemma Kuu_eq (s) {A B} (hA : A < 100) (hB : B < 100) : Kuu s A B = Ks s (uA s A) (uA s B) := by
  rw [Kuu, KHH_eq h s hA hB, lc_R _ fun C hC => KHb_eq h s hA hC, lc_R _ fun C hC => Kub_eq h s hB hC, ← map_add, ← uA, Ks_comm s (HA A), ← map_add, ← uA, Ks_comm]
lemma oA_L {g} (hg : g < 36) (L : F2 →ₗ[ℝ] ℝ) (M : ℕ → ℝ) (e : ∀ A < nA, M A = L (bA A)) : ∑ p ∈ range lM, lX (g % 6) p * M (g / 6 * lM + p) = L (oA g) := by
  have := h.f_dims.2.2.2
  --> this : 6 ≤ lM
  rw [oA, chi_M h (p := g % 6) (by omega), ← LinearMap.comp_apply]; refine lc_R _ (fun p hp => ?_) _
  --> p : ℕ;  hp : p < lM  ⊢ M (g / 6 * lM + p) = (L ∘ₗ tn (lχ (g / 6))) (lB.f p)
  rw [e _ (by have : g / 6 ≤ 5 := (by omega); rw [nA]; nlinarith), bA, (dm _ hp).1, (dm _ hp).2, LinearMap.comp_apply]
lemma Kcu_eq (s) {A B} (hA : A < nA) (hB : B < 100) : Kcu s A B = Ks s (cA s A) (uA s B) := by
  rw [Kcu, Kub_eq h s hB hA, lc_R (M := Kuo s B) _ fun g hg => oA_L h hg _ (Kub s B) fun C hC => Kub_eq h s hB hC, ← map_add, Ks_comm, cA]
lemma Gc_eq (s) {A B} (hA : A < nA) (hB : B < nA) : Gc s A B + Gc s B A = Ks s (cA s A) (cA s B) + Ks s (cA s B) (cA s A) := by
  have a {A g} (hA : A < nA) (hg : g < 36) : Kbo s A g = Ks s (bA A) (oA g) := oA_L h hg _ (Gb s A) fun C hC => Gb_eq h s hA hC
  have b {A} (hA : A < nA) (g) (hg : g < 36) : KV s A g = Ks s ((2:ℝ) • bA A + lc 36 oA (zo s A)) (oA g) := by
    rw [KV, a hA hg, lc_R (M := (Koo s · g)) _ fun f hf => oA_L h hf ((Ks s).flip (oA g)) (Kbo s · g) fun C hC => a hC hg]
    --> ⊢ 2 * ((Ks s) (bA A)) (oA g) + ((LinearMap.flip (Ks s)) (oA g)) (lc 36 oA (zo s A)) = …
    simp only [map_add, map_smul, LinearMap.add_apply, LinearMap.smul_apply, LinearMap.flip_apply, smul_eq_mul]
  rw [Gc, Gc, lc_R _ (b hA), lc_R _ (b hB), Gb_eq h s hA hB, Gb_eq h s hB hA]
  --> ⊢ ((Ks s) (bA A)) (bA B) + ((Ks s) (2 • bA A + lc 36 oA (zo s A))) (lc 36 oA (zo s B)) + (((Ks s) (bA B)) (bA A) + ((Ks s) (2 • bA B + lc 36 oA (zo s B))) (lc 36 oA (zo s A))) = …
  simp only [cA, map_add, map_smul, LinearMap.add_apply, LinearMap.smul_apply, smul_eq_mul, Ks_comm s (lc 36 _ _) (bA _)]; ring
lemma f_Fi {a} (ha : a < lM) : Fi (lB.f a) (lO · a) := fun ψ => by
  --> ⊢ (dot (lB.f a)) ψ = ∑ p ∈ range lm, (fun x => lO x a) p * (dot (lχ p)) ψ
  have := f_perp h (η := QQ lm lχ ψ) (fun p hp => by rw [QQ, map_sub, (l_on h).dot_sum _ hp, sub_self]) ha
  --> this : (dot (lB.f a)) (QQ lm lχ ψ) = 0
  rw [QQ, map_sub, sub_eq_zero, map_sum] at this
  --> this : (dot (lB.f a)) ψ = ∑ x ∈ range lm, (dot (lB.f a)) ((dot (lχ x)) ψ • lχ x)
  exact this.trans (scong fun p _ => by rw [map_smul, dot_comm (lB.f a), ← lO_eq h p (Mn h ha)]; /-> p : ℕ;  x✝ : p < lm  ⊢ (dot (lχ p)) ψ • lO p a = (fun x => lO x a) p * (dot (lχ p)) ψ -/ exact mul_comm ..)
lemma sum6 (f : ℕ → ℝ) : ∑ p ∈ range lm, (if p < 6 then f p else 0) = ∑ p ∈ range 6, f p :=
  (sum_trunc (by have := h.f_dims.1; omega) fun _ _ k => if_neg k.not_gt).trans (scong fun _ k => if_pos k)
lemma uA_dot (s) {A} (hA : A < 36) (F) : dot (uA s A) F = pr (Numerics.wt s A) (xv lχ F) + gh A * (dot (Gs (A % 6)) F - pr (xv lξ (Gs (A % 6))) (xv lχ F)) + ∑ B ∈ range 36, Doo s A B / 2 * xv lχ F (B / 6) (B % 6) := by
  have a : pr (U2 A) (xv lχ F) = dot (UA A) F := by
    rw [← LinearMap.flip_apply dot, ← UA_L h (A := A) (by omega) (dot.flip F) (fun u v => ∑ p ∈ range lm, lO p (cl u) * ∑ q ∈ range lm, lO q (cl v) * xv lχ F p q) fun u hu v hv => by
      --> u : ℕ;  hu : u < cM0;  v : ℕ;  hv : v < cM0
      --> ⊢ ∑ p ∈ range lm, lO p (cl u) * ∑ q ∈ range lm, lO q (cl v) * xv lχ F p q = ((LinearMap.flip dot) F) ((tn (cf u)) (cf v))
      rw [LinearMap.flip_apply, ← dot_ctr, cf, f_Fi h (clM h hu)]; /-> ⊢ … = ∑ p ∈ range lm, (fun x => lO x (cl u)) p * (dot (lχ p)) (ctr (cf v) F) -/ simp only [dot_ctr, cf, (f_Fi h (clM h hv)).r, xv]]
    --> ⊢ pr (U2 A) (xv lχ F) = ∑ a ∈ range (Un A 0), ∑ b ∈ range (Un A 1), Uc A a b * ∑ p ∈ range lm, lO p (cl (Ul A 0 a)) * ∑ q ∈ range lm, lO q (cl (Ul A 1 b)) * xv lχ F p q
    simp only [pr, U2, U1, mul_sum, sum_mul, sum_comm (s := range lm) (t := range (Un _ _))]; /-> ⊢ ∑ x ∈ range (Un A 0), ∑ y ∈ range (Un A 1), ∑ x_1 ∈ range lm, ∑ x_2 ∈ range lm, lO x_1 (cl (Ul A 0 x)) * (Uc A x y * lO x_2 (cl (Ul A 1 y))) * xv lχ F x_1 x_2 = ∑ x ∈ range (Un A 0), ∑ x_1 ∈ range (Un A 1), ∑ x_2 ∈ range lm, ∑ i ∈ range lm, Uc A x x_1 * (lO x_2 (cl (Ul A 0 x)) * (lO i (cl (Ul A 1 x_1)) * xv lχ F x_2 i)) -/ exact scong fun _ _ => scong fun _ _ => scong fun _ _ => scong fun _ _ => by ring
  have b : pr (fun p q => if p < 6 then z2 s A p q else 0) (xv lχ F) = dot (lc nA bA (zu s A)) F := by
    simp only [pr, ite_mul, zero_mul, sum_ite_irrel, sum_const_zero, sum6 h, lc_l, nA, sum_mulr, z2, sum_mul]
    --> ⊢ ∑ p ∈ range 6, ∑ x ∈ range lm, ∑ i ∈ range lM, zu s A (p * lM + i) * lO x i * xv lχ F p x = ∑ i ∈ range 6, ∑ j ∈ range lM, zu s A (i * lM + j) * (dot (bA (i * lM + j))) F
    exact scong fun p _ => sum_comm.trans (scong fun a ha => by simp only [bA, dm _ ha, (f_Fi h ha).r, mul_sum, mul_assoc, xv])
  have c : pr (fun p q => if p < 6 ∧ q < 6 then Doo s A (p * 6 + q) / 2 else 0) (xv lχ F) = ∑ B ∈ range (6 * 6), Doo s A B / 2 * xv lχ F (B / 6) (B % 6) := by
    rw [sum_mulr]; simp only [pr, ite_and, ite_mul, zero_mul, sum_ite_irrel, sum_const_zero, sum6 h]; /-> ⊢ ∑ p ∈ range 6, ∑ p_1 ∈ range 6, Doo s A (p * 6 + p_1) / 2 * xv lχ F p p_1 = ∑ i ∈ range 6, ∑ j ∈ range 6, Doo s A (i * 6 + j) / 2 * xv lχ F ((i * 6 + j) / 6) ((i * 6 + j) % 6) -/ exact scong fun p _ => scong fun q hq => by simp only [dm _ hq]
  rw [uA, HA, map_add, map_add, map_smul, LinearMap.add_apply, LinearMap.add_apply, LinearMap.smul_apply, ← a, ← b, ← c]
  --> ⊢ pr (U2 A) (xv lχ F) + gh A • (dot (Gs (A % 6))) F + pr (fun p q => if p < 6 then z2 s A p q else 0) (xv lχ F) = … + pr (fun p q => if p < 6 ∧ q < 6 then Doo s A (p * 6 + q) / 2 else 0) (xv lχ F)
  simp only [pr, Numerics.wt, add_mul, sub_mul, sum_add_distrib, sum_sub_distrib, mul_assoc, ← mul_sum, gm_eq h, smul_eq_mul]; ring
lemma cA_dot (s) {A} (hA : A < nA) (F) : dot (cA s A) F = ∑ B ∈ range 36, xv lχ F (B / 6) (B % 6) * Eo s A B + ∑ a ∈ range mv, xv lχ F (A / lM) (6 + a) * lO (6 + a) (A % lM) := by
  obtain ⟨i, p⟩ := nAs h hA
  --> i : A / lM < 6;  p : A % lM < lM
  rw [cA, map_add, LinearMap.add_apply, bA, (f_Fi h p).r, lc_l, h.f_dims.1, sum_range_add, add_right_comm]; simp only [Eo, mul_add, sum_add_distrib]
  --> ⊢ ∑ x ∈ range 6, lO x (A % lM) * (dot ((tn (lχ (A / lM))) (lχ x))) F + ∑ i ∈ range 36, zo s A i * (dot (oA i)) F + ∑ x ∈ range mv, lO (6 + x) (A % lM) * (dot ((tn (lχ (A / lM))) (lχ (6 + x)))) F = (∑ x ∈ range 36, xv lχ F (x / 6) (x % 6) * if x / 6 = A / lM then lO (x % 6) (A % lM) else 0) + ∑ x ∈ range 36, xv lχ F (x / 6) (x % 6) * zo s A x + …
  rw [sum_divmod 6 6 fun i j => xv lχ F i j * if i = A / lM then lO j (A % lM) else 0]
  --> ⊢ … = (∑ i ∈ range 6, ∑ j ∈ range 6, xv lχ F i j * if i = A / lM then lO j (A % lM) else 0) + … + …
  simp only [mul_ite, mul_zero, sum_ite_irrel, sum_const_zero, sum_ite_eq', mem_range, i, if_true]; /-> ⊢ … = ∑ x ∈ range 6, xv lχ F (A / lM) x * lO x (A % lM) + … + … -/ simp only [xv, oA, mul_comm]
def qx (x : ℕ → ℕ → ℝ) (c i j : ℕ) : ℝ := ∑ a ∈ range mv, ∑ b ∈ range mv, aO c i (6 + a) * aO c j (6 + b) * x (6 + a) (6 + b)
lemma q_dot (s) {r} (hr : r < 64) {F : F2} (hF : sw F = (-1 : ℝ) ^ s • F) : dot (uA s (36 + r)) F = qx (xv lχ F) (r / 4 / 4) (r / 4 % 4) (r % 4) := by
  have u0 := h.f_Uq r hr 0 (by decide); have u1 := h.f_Uq r hr 1 (by decide)
  --> u0 : Un (36 + r) 0 = Un (36 + r / 4 / 4 * 16) 0 ∧ ∀ a < Un (36 + r / 4 / 4 * 16) 0, Ul (36 + r) 0 a = Ul (36 + r / 4 / 4 * 16) 0 a
  --> u1 : Un (36 + r) 1 = Un (36 + r / 4 / 4 * 16) 0 ∧ ∀ a < Un (36 + r / 4 / 4 * 16) 0, Ul (36 + r) 1 a = Ul (36 + r / 4 / 4 * 16) 0 a
  have ul := h.f_Ul (36 + r / 4 / 4 * 16) (by omega) 0 (by decide)
  --> ul : ∀ a < Un (36 + r / 4 / 4 * 16) 0, Ul (36 + r / 4 / 4 * 16) 0 a < cM0
  rw [uA, HA, gh, if_neg (by omega), zero_smul, add_zero, UA]; unfold zu Uc
  simp only [if_neg (show ¬ 36 + r < 36 by omega), Nat.add_sub_cancel_left, u0.1, u1.1]
  --> ⊢ (dot (∑ x ∈ range (Un (36 + r / 4 / 4 * 16) 0), ∑ x_1 ∈ range (Un (36 + r / 4 / 4 * 16) 0), (ad (r / 4 / 4) (r / 4 % 4) x * ad (r / 4 / 4) (r % 4) x_1) • (tn (cf (Ul (36 + r) 0 x))) (cf (Ul (36 + r) 1 x_1)) + lc nA bA fun A => zq s (r / 4 / 4) (r / 4 % 4) (r % 4) (A / lM) (A % lM))) F = …
  generalize r / 4 / 4 = c at *; generalize r / 4 % 4 = i; generalize r % 4 = j
  --> c : ℕ
  --> u0 : Un (36 + r) 0 = Un (36 + c * 16) 0 ∧ ∀ a < Un (36 + c * 16) 0, Ul (36 + r) 0 a = Ul (36 + c * 16) 0 a
  --> u1 : Un (36 + r) 1 = Un (36 + c * 16) 0 ∧ ∀ a < Un (36 + c * 16) 0, Ul (36 + r) 1 a = Ul (36 + c * 16) 0 a
  --> ul : ∀ a < Un (36 + c * 16) 0, Ul (36 + c * 16) 0 a < cM0;  i j : ℕ
  --> ⊢ (dot (∑ x ∈ range (Un (36 + c * 16) 0), ∑ x_1 ∈ range (Un (36 + c * 16) 0), (ad c i x * ad c j x_1) • … + lc nA bA fun A => zq s c i j (A / lM) (A % lM))) F = qx (xv lχ F) c i j
  obtain ⟨a, ha⟩ : ∃ a : ℕ → F1, ∀ i, lc lM lB.f (aA c i) = a i := ⟨_, fun _ => rfl⟩
  have a1 (i : ℕ) : a i = ∑ e ∈ range (Un (36 + c * 16) 0), ad c i e • cf (Ul (36 + c * 16) 0 e) := by
    rw [← ha]; unfold aA; rw [lc_sum]; /-> ⊢ (∑ k ∈ range (Un (36 + c * 16) 0), lc lM lB.f fun p => if cl (Ul (36 + c * 16) 0 k) = p then ad c i k else 0) = … -/ exact scong fun e he => by simp [lc, clM h (ul e he), cf]
  have a2 (i : ℕ) : Fi (a i) (aO c i) := fun ψ => by
    --> ψ : NF Space  ⊢ (dot (a i)) ψ = ∑ p ∈ range lm, aO c i p * (dot (lχ p)) ψ
    rw [← ha, lc_l, scong fun p hp => by rw [f_Fi h hp], cs_swap lM lm _ _ fun p q => lO q p]; /-> ⊢ ∑ j ∈ range lm, (∑ q ∈ range lM, aA c i q * lO j q) * (dot (lχ j)) ψ = … -/ rfl
  have S (a b : F1) : (-1) ^ s * dot (tn a b) F = dot (tn b a) F := by rw [← sw_tn a b, dot_sw, hF, map_smul]; /-> ⊢ (-1) ^ s * (dot ((tn a) b)) F = (-1) ^ s • (dot ((tn a) b)) F -/ rfl
  rw [show ∑ e ∈ range (Un (36 + c * 16) 0), ∑ b ∈ range (Un (36 + c * 16) 0), (ad c i e * ad c j b) • tn (cf (Ul (36 + r) 0 e)) (cf (Ul (36 + r) 1 b)) = tn (a i) (a j) by
    rw [a1 i, map_sum, LinearMap.sum_apply]; refine scong fun e he => ?_
    --> e : ℕ;  he : e < Un (36 + c * 16) 0  ⊢ … = (tn (ad c i e • cf (Ul (36 + c * 16) 0 e))) (a j)
    rw [a1, map_sum]; /-> ⊢ … = ∑ x ∈ range (Un (36 + c * 16) 0), … (ad c j x • cf (Ul (36 + c * 16) 0 x)) -/ exact scong fun b hb => by rw [u0.2 e he, u1.2 b hb, map_smul, map_smul, LinearMap.smul_apply, smul_smul, mul_comm],
    map_add, LinearMap.add_apply, lc_l, nA]
  --> ⊢ (dot ((tn (a i)) (a j))) F + ∑ i_1 ∈ range (6 * lM), zq s c i j (i_1 / lM) (i_1 % lM) * (dot (bA i_1)) F = qx (xv lχ F) c i j
  simp only [bA]; rw [sum_divmod 6 lM fun k p => zq s c i j k p * dot (tn (lχ k) (lB.f p)) F]
  --> ⊢ (dot ((tn (a i)) (a j))) F + ∑ i_1 ∈ range 6, ∑ j_1 ∈ range lM, zq s c i j i_1 j_1 * (dot ((tn (lχ i_1)) (lB.f j_1))) F = qx (xv lχ F) c i j
  have z (k : ℕ) : ∑ p ∈ range lM, zq s c i j k p * dot (tn (lχ k) (lB.f p)) F = -(aO c i k * dot (tn (lχ k) (a j)) F) - aO c j k * (dot (tn (a i) (lχ k)) F - ∑ l ∈ range 6, aO c i l * dot (tn (lχ l) (lχ k)) F) := by
    refine (lc_r ((dot.flip F).comp (tn (lχ k))) _ _ _).symm.trans ?_
    --> ⊢ ((LinearMap.flip dot) F ∘ₗ tn (lχ k)) (lc lM lB.f (zq s c i j k)) = …
    unfold zq; simp only [lc_sub, lc_mul, lc_lc, ha, map_sub, map_smul, lc_r _ 6, nsn, ← lχ.eq_1, ← S (lχ k) (a i)]
    --> ⊢ -aO c i k • … (a j) - ((-1) ^ s * aO c j k) • (((LinearMap.flip dot) F ∘ₗ tn (lχ k)) (a i) - ∑ i_1 ∈ range 6, aO c i i_1 * ((LinearMap.flip dot) F ∘ₗ tn (lχ k)) (lc lM lB.f (lX i_1))) = … - aO c j k * ((-1) ^ s * (dot ((tn (lχ k)) (a i))) F - …)
    rw [scong (f := fun l => aO c i l * dot (tn (lχ l) (lχ k)) F) fun l _ => by rw [← S, mul_left_comm], ← mul_sum]
    --> ⊢ … = … - aO c j k * (… - (-1) ^ s * ∑ i_1 ∈ range 6, aO c i i_1 * (dot ((tn (lχ k)) (lχ i_1))) F)
    simp only [LinearMap.comp_apply, LinearMap.flip_apply, smul_eq_mul]
    --> ⊢ -aO c i k * (dot ((tn (lχ k)) (a j))) F - (-1) ^ s * aO c j k * ((dot ((tn (lχ k)) (a i))) F - ∑ i_1 ∈ range 6, aO c i i_1 * (dot ((tn (lχ k)) (lc lM lB.f (lX i_1)))) F) = …
    rw [scong (n := 6) (f := fun x => aO c i x * dot (tn (lχ k) (lc lM lB.f (lX x))) F) (g := fun x => aO c i x * dot (tn (lχ k) (lχ x)) F) fun x hx => by rw [← chi_M h (hx.trans_le h.f_dims.2.2.2)]]; /-> ⊢ … - (-1) ^ s * aO c j k * ((dot ((tn (lχ k)) (a i))) F - …) = -(aO c i k * (dot ((tn (lχ k)) (a j))) F) - aO c j k * ((-1) ^ s * (dot ((tn (lχ k)) (a i))) F - (-1) ^ s * ∑ i_1 ∈ range 6, aO c i i_1 * (dot ((tn (lχ k)) (lχ i_1))) F) -/ ring
  have L (b : F1) : dot (tn (a i) b) F - ∑ l ∈ range 6, aO c i l * dot (tn (lχ l) b) F = ∑ p ∈ range mv, aO c i (6 + p) * dot (tn (lχ (6 + p)) b) F := by
    rw [← dot_ctr, a2, h.f_dims.1, sum_range_add]; /-> ⊢ ∑ x ∈ range 6, aO c i x * (dot (lχ x)) (ctr b F) + ∑ x ∈ range mv, aO c i (6 + x) * (dot (lχ (6 + x))) (ctr b F) - … = … -/ simp only [dot_ctr, add_sub_cancel_left]
  simp only [z, sum_sub_distrib, sum_neg_distrib, ← add_sub_assoc, ← sub_eq_add_neg, L]
  --> ⊢ ∑ p ∈ range mv, aO c i (6 + p) * (dot ((tn (lχ (6 + p))) (a j))) F - ∑ x ∈ range 6, aO c j x * ∑ p ∈ range mv, aO c i (6 + p) * (dot ((tn (lχ (6 + p))) (lχ x))) F = qx (xv lχ F) c i j
  simp only [(a2 j).r, h.f_dims.1, sum_range_add, mul_add, sum_add_distrib, mul_sum, qx, xv, mul_assoc]
  rw [sum_comm (s := range 6), scong (n := mv) (f := fun y => ∑ x ∈ range 6, aO c j x * _) fun _ _ => scong fun _ _ => mul_left_comm .., add_sub_cancel_left]
lemma baz1 {v s} (hv : v < 2) (hs : s < 2) (F : F2) (hF : sw F = (-1 : ℝ) ^ s • F) : ∃ H : F2, ∑ i ∈ range 6, ∑ j ∈ range 6, xv lχ F i j * pr (Numerics.wt s (i * 6 + j)) (xv lχ F) +
    (∑ i ∈ range 6, xv lχ F i i * (dot (Gs i) F - pr (xv lξ (Gs i)) (xv lχ F))) / 2 + (∑ i ∈ range 6, qf mv (Je v s i) fun a => xv lχ F i (6 + a)) / 2 +
    pU v * (∑ c ∈ range 4, ∑ i ∈ range 4, ∑ j ∈ range 4, qx (xv lχ F) c i j ^ 2) / 2 ≤ dot H F - Ks s H H / 2 := by
  obtain ⟨x, hx⟩ : ∃ x : ℕ → ℝ, ∀ B, xv lχ F (B / 6) (B % 6) = x B := ⟨_, fun _ => rfl⟩
  obtain ⟨z, hz⟩ : ∃ z : ℕ → ℕ → ℝ, ∀ i p, ∑ a ∈ range mv, xv lχ F i (6 + a) * Jt v s i a p = z i p := ⟨_, fun _ _ => rfl⟩
  obtain ⟨y, hy⟩ : ∃ y : ℕ → ℝ, ∀ A, y A = z (A / lM) (A % lM) := ⟨_, fun _ => rfl⟩
  obtain ⟨q, hq⟩ : ∃ q : ℕ → ℝ, ∀ r, q r = qx (xv lχ F) (r / 4 / 4) (r / 4 % 4) (r % 4) := ⟨_, fun _ => rfl⟩
  have ex (n : ℕ) (x y : ℕ → ℝ) : ∃ X : ℕ → ℝ, (∀ A ∈ range n, X A = x A) ∧ ∀ r, X (n + r) = y r := ⟨fun A => if A < n then x A else y (A - n), fun A k => if_pos (mem_range.1 k), by simp⟩
  obtain ⟨X, X1, X2⟩ := ex 36 x fun r => pU v * q r
  --> X : ℕ → ℝ;  X1 : ∀ A ∈ range 36, X A = x A;  X2 : ∀ (r : ℕ), X (36 + r) = pU v * q r
  obtain ⟨Y, Y1, Y2⟩ := ex 100 X y
  --> Y : ℕ → ℝ;  Y1 : ∀ A ∈ range 100, Y A = X A;  Y2 : ∀ (r : ℕ), Y (100 + r) = y r
  refine ⟨lc 100 (uA s) X + lc nA (cA s) y, ?_⟩
  --> ⊢ … ≤ (dot (lc 100 (uA s) X + lc nA (cA s) y)) F - ((Ks s) (lc 100 (uA s) X + lc nA (cA s) y)) (lc 100 (uA s) X + lc nA (cA s) y) / 2
  have m1 (n A : ℕ) (k : A ∈ range n) : (A < n) = True := eq_true (mem_range.1 k)
  have m2 (n A : ℕ) : (n + A < n) = False := by simp
  have P : 0 ≤ qf 100 (fun A B => Dv v s A B - Kuu s A B) X + (∑ A ∈ range nA, ∑ B ∈ range 100, y A * (2 * ((if B < 36 then Eo s A B else 0) - Kcu s A B)) * X B +
      qf nA (fun A B => (if A / lM = B / lM then Ki v s (A / lM) (A % lM) (B % lM) else 0) - Gc s A B) y) := by
    refine (h.f_baz v hv s hs Y).trans_eq ?_
    --> ⊢ ∑ i ∈ range (100 + nA), ∑ j ∈ range (100 + nA), Y i * (fun A B => if A < 100 then if B < 100 then Dv v s A B - Kuu s A B else 0 else if B < 100 then 2 * ((if B < 36 then Eo s (A - 100) B else 0) - Kcu s (A - 100) B) else (if (A - 100) / lM = (B - 100) / lM then Ki v s ((A - 100) / lM) ((A - 100) % lM) ((B - 100) % lM) else 0) - Gc s (A - 100) (B - 100)) i j * Y j = …
    simp only [sum_range_add _ 100 nA]; simp +contextual only [m1 100, m2, Y1, Y2, if_true, if_false, Nat.add_sub_cancel_left, mul_zero, zero_mul, sum_const_zero, add_zero, qf, sum_add_distrib]
  rw [qf_sub, qf_sub, qf_ext (X := Kuu s) (Y := fun a b => Ks s (uA s a) (uA s b)) fun _ a _ b => Kuu_eq h s a b, qf_congr (X := Gc s) (Y := fun a b => Ks s (cA s a) (cA s b)) fun _ a _ b => Gc_eq h s a b, ← lc_qf (Ks s) _ (uA s) (uA s), ← lc_qf (Ks s) _ (cA s) (cA s)] at P
  --> P : 0 ≤ qf 100 (Dv v s) X - ((Ks s) (lc 100 (uA s) X)) (lc 100 (uA s) X) + (… + (qf nA (fun A B => if A / lM = B / lM then Ki v s (A / lM) (A % lM) (B % lM) else 0) y - ((Ks s) (lc nA (cA s) y)) (lc nA (cA s) y)))
  have q1 : ∑ c ∈ range 4, ∑ i ∈ range 4, ∑ j ∈ range 4, qx (xv lχ F) c i j ^ 2 = ∑ r ∈ range 64, q r ^ 2 := by
    rw [← sum_divmod, ← sum_divmod]; /-> ⊢ ∑ k ∈ range (4 * 4 * 4), qx (xv lχ F) (k / 4 / 4) (k / 4 % 4) (k % 4) ^ 2 = ∑ r ∈ range 64, q r ^ 2 -/ simp only [hq]
  have q2 : dot (lc 100 (uA s) X) F = dot (lc 36 (uA s) x) F + pU v * ∑ r ∈ range 64, q r ^ 2 := by
    rw [lc_l, lc_l, sum_range_add _ 36 64, mul_sum]; /-> ⊢ ∑ x ∈ range 36, X x * (dot (uA s x)) F + ∑ x ∈ range 64, X (36 + x) * (dot (uA s (36 + x))) F = ∑ i ∈ range 36, x i * (dot (uA s i)) F + ∑ i ∈ range 64, pU v * q i ^ 2 -/ exact congrArg₂ _ (sum_congr rfl fun A k => by rw [X1 A k]) (scong fun r hr => by rw [q_dot h s hr hF, ← hq, X2]; /-> r : ℕ;  hr : r < 64  ⊢ pU v * q r * q r = pU v * q r ^ 2 -/ ring)
  have q3 : qf 100 (Dv v s) X = qf 36 (Doo s) x + pU v * ∑ r ∈ range 64, q r ^ 2 := by
    rw [qf, qf, sum_range_add _ 36 64, mul_sum]; refine congrArg₂ _ (sum_congr rfl fun A k => ?_) (scong fun r hr => ?_)
    --> A : ℕ;  k : A ∈ range 36
    --> ⊢ ∑ b ∈ range 100, X A * Dv v s A b * X b = ∑ b ∈ range 36, x A * Doo s A b * x b
    · rw [sum_trunc (k := 36) (by decide) fun B _ l => by have := mem_range.1 k; rw [Dv, if_neg (by omega), if_neg (by omega)]; /-> B : ℕ;  x✝ : B < 100;  l : 36 ≤ B;  this : A < 36  ⊢ X A * 0 * X B = 0 -/ ring]
      --> ⊢ ∑ i ∈ range 36, X A * Dv v s A i * X i = ∑ b ∈ range 36, x A * Doo s A b * x b
      exact sum_congr rfl fun B l => by rw [X1 A k, X1 B l, Dv, if_pos ⟨mem_range.1 k, mem_range.1 l⟩]
    --> r : ℕ;  hr : r < 64  ⊢ ∑ b ∈ range 100, X (36 + r) * Dv v s (36 + r) b * X b = pU v * q r ^ 2
    · rw [sum_eq_single_of_mem (36 + r) (mem_range.2 (by omega)) fun B _ l => by rw [Dv, if_neg (by omega), if_neg l.symm]; ring, Dv, if_neg (by omega), if_pos rfl, X2]
      --> ⊢ pU v * q r * (1 / pU v) * (pU v * q r) = pU v * q r ^ 2
      have : 0 < pU v := exp_pos _
      field_simp
  have a : dot (lc 36 (uA s) x) F = ∑ i ∈ range 6, ∑ j ∈ range 6, xv lχ F i j * pr (Numerics.wt s (i * 6 + j)) (xv lχ F) + (∑ i ∈ range 6, xv lχ F i i * (dot (Gs i) F - pr (xv lξ (Gs i)) (xv lχ F))) / 2 + qf 36 (Doo s) x / 2 := by
    rw [lc_l, scong fun A hA => by rw [uA_dot h s hA, mul_add, mul_add], sum_add_distrib, sum_add_distrib]; refine congrArg₂ _ (congrArg₂ _ ?_ ?_) ?_
    --> ⊢ ∑ x_1 ∈ range 36, x x_1 * pr (Numerics.wt s x_1) (xv lχ F) = …
    · rw [sum_mulr 6 6]; /-> ⊢ ∑ i ∈ range 6, ∑ j ∈ range 6, x (i * 6 + j) * … = ∑ i ∈ range 6, ∑ j ∈ range 6, xv lχ F i j * pr (Numerics.wt s (i * 6 + j)) (xv lχ F) -/ exact scong fun i _ => scong fun j hj => by simp only [← hx, dm _ hj]
    --> ⊢ ∑ x_1 ∈ range 36, x x_1 * (gh x_1 * ((dot (Gs (x_1 % 6))) F - pr (xv lξ (Gs (x_1 % 6))) (xv lχ F))) = …
    · rw [sum_mulr 6 6, sum_div]; refine scong fun i hi => (sum_eq_single_of_mem i (mem_range.2 hi) fun j hj k => ?_).trans ?_
      --> i : ℕ;  hi : i < 6;  j : ℕ;  hj : j ∈ range 6;  k : j ≠ i
      --> ⊢ x (i * 6 + j) * (gh (i * 6 + j) * ((dot (Gs ((i * 6 + j) % 6))) F - pr (xv lξ (Gs ((i * 6 + j) % 6))) (xv lχ F))) = 0
      · simp only [gh, dm _ (mem_range.1 hj), if_neg k.symm, zero_mul, mul_zero]
      --> i : ℕ;  hi : i < 6
      --> ⊢ x (i * 6 + i) * (gh (i * 6 + i) * ((dot (Gs ((i * 6 + i) % 6))) F - pr (xv lξ (Gs ((i * 6 + i) % 6))) (xv lχ F))) = … / 2
      · simp only [← hx, gh, dm _ hi, if_true]; /-> ⊢ xv lχ F i i * (0.5 * …) = xv lχ F i i * ((dot (Gs i)) F - pr (xv lξ (Gs i)) (xv lχ F)) / 2 -/ ring
    --> ⊢ ∑ x_1 ∈ range 36, x x_1 * ∑ B ∈ range 36, Doo s x_1 B / 2 * xv lχ F (B / 6) (B % 6) = qf 36 (Doo s) x / 2
    · simp only [qf, hx, sum_div, mul_sum]; /-> ⊢ ∑ x_1 ∈ range 36, ∑ i ∈ range 36, x x_1 * (Doo s x_1 i / 2 * x i) = ∑ x_1 ∈ range 36, ∑ i ∈ range 36, x x_1 * Doo s x_1 i * x i / 2 -/ exact scong fun _ _ => scong fun _ _ => by ring
  have b : ∑ A ∈ range nA, ∑ B ∈ range 100, y A * (2 * ((if B < 36 then Eo s A B else 0) - Kcu s A B)) * X B = 2 * (∑ A ∈ range nA, y A * ∑ B ∈ range 36, x B * Eo s A B - Ks s (lc nA (cA s) y) (lc 100 (uA s) X)) := by
    have (A : ℕ) : ∑ B ∈ range 36, x B * Eo s A B = ∑ B ∈ range 100, X B * if B < 36 then Eo s A B else 0 := by
      rw [sum_trunc (n := 100) (k := 36) (by decide) fun B _ l => by rw [if_neg l.not_gt, mul_zero]]; /-> ⊢ ∑ B ∈ range 36, x B * Eo s A B = ∑ i ∈ range 36, X i * if i < 36 then Eo s A i else 0 -/ exact sum_congr rfl fun B k => by rw [X1 B k, if_pos (mem_range.1 k)]
    rw [← lc_two _ (Kcu_eq h s)]; simp only [this]; simp only [mul_sum, ← sum_sub_distrib]; /-> ⊢ … = ∑ x ∈ range nA, ∑ i ∈ range 100, 2 * (y x * (X i * if i < 36 then Eo s x i else 0) - y x * (X i * Kcu s x i)) -/ exact scong fun _ _ => scong fun _ _ => by ring
  have c : ∑ i ∈ range 6, qf mv (Je v s i) (fun a => xv lχ F i (6 + a)) = 2 * ∑ A ∈ range nA, y A * ∑ a ∈ range mv, xv lχ F (A / lM) (6 + a) * lO (6 + a) (A % lM) -
      qf nA (fun A B => if A / lM = B / lM then Ki v s (A / lM) (A % lM) (B % lM) else 0) y := by
    rw [qf.eq_1 nA, mul_sum, ← sum_sub_distrib, nA, sum_mulr]; refine scong fun i hi => ?_
    --> i : ℕ;  hi : i < 6
    --> ⊢ (qf mv (Je v s i) fun a => xv lχ F i (6 + a)) = ∑ j ∈ range lM, (2 * (y (i * lM + j) * ∑ a ∈ range mv, xv lχ F ((i * lM + j) / lM) (6 + a) * lO (6 + a) ((i * lM + j) % lM)) - ∑ b ∈ range (6 * lM), (y (i * lM + j) * if (i * lM + j) / lM = b / lM then Ki v s ((i * lM + j) / lM) ((i * lM + j) % lM) (b % lM) else 0) * y b)
    unfold Je; rw [qf_prod]; refine scong fun p hp => ?_
    --> p : ℕ;  hp : p < lM
    --> ⊢ (∑ p_1 ∈ range mv, xv lχ F i (6 + p_1) * Jt v s i p_1 p) * ∑ p_1 ∈ range mv, xv lχ F i (6 + p_1) * JK v s i p_1 p = 2 * (y (i * lM + p) * ∑ a ∈ range mv, xv lχ F ((i * lM + p) / lM) (6 + a) * lO (6 + a) ((i * lM + p) % lM)) - ∑ b ∈ range (6 * lM), (y (i * lM + p) * if (i * lM + p) / lM = b / lM then Ki v s ((i * lM + p) / lM) ((i * lM + p) % lM) (b % lM) else 0) * y b
    simp only [hy, dm _ hp]; rw [sum_divmod 6 lM fun j q => z i p * (if i = j then Ki v s i p q else 0) * z j q]
    --> ⊢ … = 2 * (z i p * ∑ x ∈ range mv, xv lχ F i (6 + x) * lO (6 + x) p) - ∑ i_1 ∈ range 6, ∑ j ∈ range lM, (z i p * if i = i_1 then Ki v s i p j else 0) * z i_1 j
    simp only [JK, mul_sub, sum_sub_distrib, cs_swap, hz, mul_ite, ite_mul, mul_zero, zero_mul, sum_ite_irrel, sum_const_zero, sum_ite_eq, mem_range, hi, if_true, Kt, mul_left_comm _ (2:ℝ), mul_assoc, ← mul_sum, mul_comm (Ki ..)]
  rw [map_add dot, LinearMap.add_apply, q1, q2, a, lc_l dot, scong (n := nA) fun A hA => by rw [cA_dot h s hA, mul_add], sum_add_distrib, c]
  simp only [map_add, LinearMap.add_apply, Ks_comm s (lc 100 _ _) (lc nA _ _), hx]; linarith only [P, b, q3]
lemma baz2 (f H G : F2) : dot H (f + sw f) - Ks 0 H H / 2 + (dot G (f - sw f) - Ks 1 G G / 2) ≤ wtV.bf f f -
    ((gsum_temp wa (n := wn) (fun j => (wg_pos j).le) (f := fun z : Space × Space => ‖z.1 - z.2‖) (by fun_prop)).sub (.const wc)).wt.bf f f := by
  obtain ⟨u, hu⟩ : ∃ u, u = (1 / 2 : ℝ) • (H + sw H + (G - sw G)) := ⟨_, rfl⟩
  refine le_of_eq_of_le (b := 2 * dot u f - KK u u) ?_ ((((dot_hasI u f).cmul 2).sub (tKK.wt.hasI u u)).le_ae ((Wt.hasI ..).sub (Wt.hasI ..)) (ae_ne2.mono fun z hz => kern h ((norm_nonneg _).lt_of_ne' hz) _ _))
  --> ⊢ (dot H) (f + sw f) - ((Ks 0) H) H / 2 + ((dot G) (f - sw f) - ((Ks 1) G) G / 2) = 2 * (dot u) f - (KK u) u
  simp only [hu, Ks_ap, map_add, map_sub, map_smul, LinearMap.add_apply, LinearMap.sub_apply, LinearMap.smul_apply, smul_eq_mul, KK_sw, dot_sw, sw_sw]; ring

end Pf
end

noncomputable section
open MeasureTheory Real Finset
namespace Pf
open Numerics

def gv (g t k a : ℕ) : ℝ := gx g t a k
def SS : Sec where
  m := mv
  h := hs
  W := WW
  J s i o := JJ (ver o) s i
  fo := fo
  dd := dd
  v := sv
  pF o := sp o 2 3
  qF o := sp o 4 2
  pS o := sp o 0
  om o := som (sov o)
  yD o := sp o 1
  XD j i := gX (sgd j i)
  cD j i := gc (sgd j i) + gd (sgd j i)
  XI i o := gX (sgi o i)
  cI i o := gc (sgi o i)
  pI i o := gp (sgi o i)
  sI i o := gv (sgi o i) 5 0
  tI i o := gT (sgi o i)
  YI i o := gY (sgi o i)
  k4 o := sp o 4 0
  k5 o := sp o 4 1
  aP c i a := aO c i (6 + a)
  UP o := pU (ver o) / 2
  kP := kP
  mI := mI
  nP o := nP o 0
  pP := pP
lemma sp_pos (o t i j) : 0 < sp o t i j := exp_pos _
lemma ver_lt (o) : ver o < 2 := by unfold ver; /-> ⊢ (if o % 81 = 80 then 1 else 0) < 2 -/ split_ifs <;> decide
lemma gad (g) : Gad mv (gU g (gN g 0) (gN g 1)) (gX g) (gc g) (gd g) := by
  obtain ⟨r, r0, hr⟩ : ∃ r, 0 < r ∧ gp g 6 = r ^ 2 := ⟨_, sqrt_pos.2 (exp_pos _), (sq_sqrt (exp_pos _).le).symm⟩
  refine ⟨ℕ ⊕ ℕ, (range (gN g 2)).disjSum (range mv), Sum.elim (gv g 0) fun k a => if k = a then r else 0, Sum.elim (gv g 1) fun k a => gres g k a / (2 * r), Sum.elim (gv g 2) fun k a => gres g a k / (2 * r),
    fun a ha b hb => ?_, fun v => ?_, le_of_eq ?_, le_of_eq ?_⟩ <;> simp only [sum_disjSum, Sum.elim_inl, Sum.elim_inr]
  --> a : ℕ;  ha : a < mv;  b : ℕ;  hb : b < mv
  --> ⊢ gU g (gN g 0) (gN g 1) a b = ∑ x ∈ range (gN g 2), (gv g 0 x a * gv g 1 x b + gv g 2 x a * gv g 0 x b) + ∑ x ∈ range mv, ((if x = a then r else 0) * (gres g x b / (2 * r)) + gres g a x / (2 * r) * if x = b then r else 0)
  · rw [sum_add_distrib (s := range mv)]; simp only [ite_mul, mul_ite, zero_mul, mul_zero, sum_ite_eq', mem_range, ha, hb, if_true, gres, gv]
    --> ⊢ gU g (gN g 0) (gN g 1) a b = ∑ x ∈ range (gN g 2), (gx g 0 a x * gx g 1 b x + gx g 2 a x * gx g 0 b x) + (r * ((gU g (gN g 0) (gN g 1) a b - ∑ x ∈ range (gN g 2), (gx g 0 a x * gx g 1 b x + gx g 2 a x * gx g 0 b x)) / (2 * r)) + (gU g (gN g 0) (gN g 1) a b - ∑ x ∈ range (gN g 2), (gx g 0 a x * gx g 1 b x + gx g 2 a x * gx g 0 b x)) / (2 * r) * r)
    generalize ∑ k ∈ range (gN g 2), (gx g 0 a k * gx g 1 b k + gx g 2 a k * gx g 0 b k) = z; field_simp; /-> z : ℝ  ⊢ gU g (gN g 0) (gN g 1) a b * 2 = z * 2 + (gU g (gN g 0) (gN g 1) a b - z) * (1 + 1) -/ ring
  --> v : ℕ → ℝ
  --> ⊢ qf mv (gX g) v = ∑ x ∈ range (gN g 2), dt mv (gv g 0 x) v ^ 2 + ∑ x ∈ range mv, dt mv (fun a => if x = a then r else 0) v ^ 2
  · unfold gX; rw [qf_add, qf_sum, qf_diag]
    --> ⊢ ∑ i ∈ range (gN g 2), qf mv (fun a b => gx g 0 a i * gx g 0 b i) v + ∑ a ∈ range mv, gp g 6 * (v a * v a) = …
    exact congrArg₂ _ (scong fun k _ => qf_one _ _) (scong fun k hk => by simp [dt, hk, hr]; /-> k : ℕ;  hk : k < mv  ⊢ r ^ 2 * (v k * v k) = (r * v k) ^ 2 -/ ring)
  --> ⊢ ∑ x ∈ range (gN g 2), (dt mv (gv g 1 x) (gv g 1 x) + dt mv (gv g 2 x) (gv g 2 x)) + ∑ x ∈ range mv, ((dt mv (fun a => gres g x a / (2 * r)) fun a => gres g x a / (2 * r)) + dt mv (fun a => gres g a x / (2 * r)) fun a => gres g a x / (2 * r)) = gc g
  · simp only [gc, dt, ← sum_add_distrib (s := range mv), sum_div, hr]; /-> ⊢ ∑ x ∈ range (gN g 2), ∑ x_1 ∈ range mv, (gv g 1 x x_1 * gv g 1 x x_1 + gv g 2 x x_1 * gv g 2 x x_1) + ∑ x ∈ range mv, ∑ x_1 ∈ range mv, (gres g x x_1 / (2 * r) * (gres g x x_1 / (2 * r)) + gres g x_1 x / (2 * r) * (gres g x_1 x / (2 * r))) = ∑ k ∈ range (gN g 2), ∑ a ∈ range mv, (gx g 1 a k ^ 2 + gx g 2 a k ^ 2) + ∑ x ∈ range mv, ∑ i ∈ range mv, (gres g x i ^ 2 + gres g i x ^ 2) / (4 * r ^ 2) -/ exact congrArg₂ _ (scong fun _ _ => scong fun _ _ => by simp only [gv]; ring) (scong fun _ _ => scong fun _ _ => by ring)
  --> ⊢ ∑ x ∈ range (gN g 2), dt mv (gv g 1 x - gv g 2 x) (gv g 1 x - gv g 2 x) + ∑ x ∈ range mv, dt mv ((fun a => gres g x a / (2 * r)) - fun a => gres g a x / (2 * r)) ((fun a => gres g x a / (2 * r)) - fun a => gres g a x / (2 * r)) = gd g
  · simp only [gd, dt, Pi.sub_apply, sum_div, hr]; /-> ⊢ ∑ x ∈ range (gN g 2), ∑ x_1 ∈ range mv, (gv g 1 x x_1 - gv g 2 x x_1) * (gv g 1 x x_1 - gv g 2 x x_1) + ∑ x ∈ range mv, ∑ x_1 ∈ range mv, (gres g x x_1 / (2 * r) - gres g x_1 x / (2 * r)) * (gres g x x_1 / (2 * r) - gres g x_1 x / (2 * r)) = ∑ k ∈ range (gN g 2), ∑ a ∈ range mv, (gx g 1 a k - gx g 2 a k) ^ 2 + ∑ x ∈ range mv, ∑ i ∈ range mv, (gres g x i - gres g i x) ^ 2 / (4 * r ^ 2) -/ exact congrArg₂ _ (scong fun _ _ => scong fun _ _ => by simp only [gv]; ring) (scong fun _ _ => scong fun _ _ => by ring)
lemma sM_qf {o} (ho : o < 729) (hg : ∀ i < 6, gN (sgi o i) 0 = i) (x) : qf mv (sM o) x = qf mv (fun a b => hs (6 + a) (6 + b)) x - sp o 2 4 0 * qf mv Rv x - mu o * dt mv x x - SS.bud o x := by
  unfold sM; rw [qf_sub, Sec.bud, ← sub_sub]; refine congrArg₂ _ ?_ ?_
  swap
  --> ⊢ qf mv (fun a b => pU (ver o) / 2 * ∑ c ∈ range 4, (aP2 c a b - 2 * kP o c * aP1 c a b)) x = SS.UP o * ∑ c ∈ range 4, (∑ i ∈ range 4, ∑ j ∈ range 4, dt SS.m (SS.aP c i) (SS.aP c j) * (dt SS.m (SS.aP c i) x * dt SS.m (SS.aP c j) x) - 2 * SS.kP o c * ∑ i ∈ range 4, dt SS.m (SS.aP c i) x * dt SS.m (SS.aP c i) x)
  · have (v w : ℕ → ℝ) : qf mv (fun a b => v a * w b) x = dt mv v x * dt mv w x := by rw [dt, dt, sum_mul_sum]; /-> ⊢ qf mv (fun a b => v a * w b) x = ∑ i ∈ range mv, ∑ j ∈ range mv, v i * x i * (w j * x j) -/ exact scong fun _ _ => scong fun _ _ => by ring
    simp only [qf_mul, qf_sum, qf_sub, aP1, aP2, this]; /-> ⊢ pU (ver o) / 2 * ∑ x_1 ∈ range 4, (∑ x_2 ∈ range 4, ∑ x_3 ∈ range 4, aG x_1 x_2 x_3 * (dt mv (fun a => aO x_1 x_2 (6 + a)) x * dt mv (fun b => aO x_1 x_3 (6 + b)) x) - 2 * kP o x_1 * ∑ x_2 ∈ range 4, dt mv (fun a => aO x_1 x_2 (6 + a)) x * dt mv (fun a => aO x_1 x_2 (6 + a)) x) = … -/ rfl
  rw [qf_add, qf_sub, qf_sub, qf_sub, qf_mul, qf_id, qf_sum, qf_sum, if_pos ho, ← sub_sub, sub_neg_eq_add]; refine congrArg₂ _ (congrArg _ (scong fun i hi => ?_)) (scong fun _ _ => qf_one ..)
  --> i : ℕ;  hi : i < 6  ⊢ (long)
  have I (p : Prop) [Decidable p] (X Y : ℕ → ℕ → ℝ) : qf mv (fun a b => if p then X a b else Y a b) x = if p then qf mv X x else qf mv Y x := by split_ifs <;> rfl
  have N (X : ℕ → ℕ → ℝ) : qf mv (fun a b => -X a b) x = -qf mv X x := by simp [qf]
  have e : (SS.I i).bud o x = (if oc o i = 0 then sp o 1 i i * qf mv (gX (sgi o i)) x + qf mv (gXL (sgi o i)) x else 0) + lowc o i 0 * dt mv (gx (lowg o i 0) 5 · 0) x ^ 2 + lowc o i 1 * qf mv (gY (lowg o i 1)) x := by
    refine congrArg₂ (· + ·) (congrArg₂ (· + ·) ?_ rfl) rfl
    --> ⊢ (SS.I i).w (fun o => (SS.I i).y o * qf (SS.I i).m ((SS.I i).X o) x + ∑ k ∈ range 6, (SS.I i).p o k * dt (SS.I i).m ((SS.I i).L1 o k) x ^ 2) o = if oc o i = 0 then … else 0
    unfold gXL; simp only [qf_sum, qf_mul, qf_one, Intra.w, ho, true_and]; unfold gL; rw [hg i hi]; /-> ⊢ (if oc o (SS.I i).i = 0 then … else 0) = if oc o i = 0 then sp o 1 i i * qf mv (gX (sgi o i)) x + ∑ x_1 ∈ range 6, gp (sgi o i) x_1 * dt mv (fun a => (sL i i x_1 a - if x_1 = i then mI i a else 0) - if x_1 = i then gx (sgi o i) 5 a 0 else 0) x ^ 2 else 0 -/ rfl
  rw [e]; simp only [qf_add, I, N, qf_mul, qf_one, qf_sum, qf_zero, XS, J2, cS, cD, show Numerics.hl = hl from rfl, show Numerics.oc = oc from rfl]
  have a : (∑ j ∈ range 6, if i = j then 0 else ∑ k ∈ range 6, if k = j then 0 else (if hl o i * hl o j = 0 then 0 else hl o j * (SS.pS o i j * SS.om o i j k)) * dt SS.m (SS.L i j k) x ^ 2) =
      ∑ j ∈ range 6, (if i = j ∨ hl o i * hl o j = 0 then 0 else hl o j * sp o 0 i j) * ∑ k ∈ range 6, if k = j then 0 else som (sov o) i j k * dt mv (sL i j k) x ^ 2 := by
    refine scong fun j _ => ?_
    --> j : ℕ;  x✝ : j < 6  ⊢ (if i = j then 0 else …) = …
    rw [show SS.L = sL from rfl]; simp only [SS, ite_or]; /-> ⊢ (if i = j then 0 else ∑ k ∈ range 6, if k = j then 0 else (if hl o i * hl o j = 0 then 0 else ↑(hl o j) * (sp o 0 i j * som (sov o) i j k)) * dt mv (sL i j k) x ^ 2) = (if i = j then 0 else if hl o i * hl o j = 0 then 0 else ↑(hl o j) * sp o 0 i j) * … -/ split_ifs <;> simp only [mul_assoc, mul_sum, zero_mul, sum_const_zero, mul_ite, mul_zero, ite_self]
  rw [← a, ite_eq_right_iff.2 fun k : hl o i = 0 => by simp [k]]
  generalize (∑ j ∈ range 6, if i = j then (0:ℝ) else _) = y
  --> y : ℝ  ⊢ (long)
  rw [show SS.F = sF from rfl]; simp only [SS, sver]; split_ifs <;> ring
lemma JJ_s (v s i a b) : JJ v s i a b = JJ v s i b a := by
  have (j : ℕ) : Xb j a b = Xb j b a := scong fun _ _ => mul_comm ..
  simp only [JJ, this, add_comm (Je v s i a b), eq_comm (a := a) (b := b), max_comm a b, min_comm a b]
lemma sM_s (o a b) : sM o a b = sM o b a := by
  have e1 : hs (6 + a) (6 + b) = hs (6 + b) (6 + a) := by rw [hs, hs, add_comm]
  have e2 : Rv a b = Rv b a := by rw [Rv, Rv, add_comm (Rq ..)]; /-> ⊢ (0.65 * (Rq (6 + b) (6 + a) + Rq (6 + a) (6 + b)) + if a = b then 1e-6 else 0) = 0.65 * (Rq (6 + b) (6 + a) + Rq (6 + a) (6 + b)) + if b = a then 1e-6 else 0 -/ simp only [eq_comm (a := a) (b := b)]
  have e3 (v i j) : XS v i j a b = XS v i j b a := scong fun _ _ => by ring
  have e4 (g) : gX g a b = gX g b a := by simp only [gX, mul_comm (gx g 0 a _) (gx g 0 b _), eq_comm (a := a) (b := b)]
  have e5 (g) : gXL g a b = gXL g b a := scong fun _ _ => by ring
  have e6 (g) : gY g a b = gY g b a := congrArg _ (scong fun _ _ => by ring)
  have e7 (c : ℕ) : aP1 c a b = aP1 c b a := scong fun _ _ => mul_comm ..
  have e8 (c : ℕ) : aP2 c a b = aP2 c b a := sum_comm.trans (scong fun _ _ => scong fun _ _ => congrArg₂ _ (scong fun _ _ => mul_comm ..) (mul_comm ..))
  simp only [sM, e7, e8, e1, e2, e3, e4, e5, e6, J2, JJ_s _ _ _ a b, eq_comm (a := a) (b := b), mul_comm (sF _ o a) (sF _ o b), mul_comm (gx _ 5 a 0) (gx _ 5 b 0), mul_comm (pP o _ a) (pP o _ b)]
lemma bY_rank (n r : ℕ) (g l x : ℕ → ℕ → ℝ) : bY n (fun p q => ∑ t ∈ range r, g t p * l t q) x =
    ∑ t ∈ range r, ∑ u ∈ range r, (∑ p ∈ range n, l t p * dt n (g u) (x p)) * ∑ p ∈ range n, g t p * dt n (l u) (x p) := by
  simp only [bY, sum_mul_sum (range r)]; simp only [sum_mul (range r), sum_comm (s := range n) (t := range r)]
  --> ⊢ ∑ x_1 ∈ range r, ∑ y ∈ range r, ∑ x_2 ∈ range n, ∑ x_3 ∈ range n, ∑ x_4 ∈ range n, ∑ x_5 ∈ range n, g x_1 x_2 * l x_1 x_3 * (g y x_4 * l y x_5) * (x x_3 x_4 * x x_2 x_5) = …
  refine scong fun t _ => scong fun u _ => ?_
  --> t : ℕ;  x✝¹ : t < r;  u : ℕ;  x✝ : u < r
  --> ⊢ ∑ x_1 ∈ range n, ∑ x_2 ∈ range n, ∑ x_3 ∈ range n, ∑ x_4 ∈ range n, g t x_1 * l t x_2 * (g u x_3 * l u x_4) * (x x_2 x_3 * x x_1 x_4) = …
  rw [mul_comm, sum_mul_sum]; refine scong fun p _ => scong fun q _ => ?_
  --> p : ℕ;  x✝¹ : p < n;  q : ℕ;  x✝ : q < n
  --> ⊢ ∑ x_1 ∈ range n, ∑ x_2 ∈ range n, g t p * l t q * (g u x_1 * l u x_2) * (x q x_1 * x p x_2) = g t p * dt n (l u) (x p) * (l t q * dt n (g u) (x q))
  rw [mul_mul_mul_comm, mul_comm (dt ..), dt, dt, sum_mul_sum]; simp only [mul_sum]; /-> ⊢ … = ∑ x_1 ∈ range n, ∑ i ∈ range n, g t p * l t q * (g u x_1 * x q x_1 * (l u i * x p i)) -/ exact scong fun _ _ => scong fun _ _ => by ring
lemma bgl (k) {i} (hi : i < 6) : bg k i = be k i ∧ bg k (6 + i) = (fun p => if p = i then 1 else 0) ∧ bl k i = (fun p => if p = i then 1 else 0) ∧ bl k (6 + i) = fun p => -be k i p := by
  unfold bg bl; /-> ⊢ (fun p => if i < 6 then be k i p else if p = i - 6 then 1 else 0) = be k i ∧ ((fun p => if 6 + i < 6 then be k (6 + i) p else if p = 6 + i - 6 then 1 else 0) = fun p => if p = i then 1 else 0) ∧ ((fun p => if i < 6 then if p = i then 1 else 0 else -be k (i - 6) p) = fun p => if p = i then 1 else 0) ∧ (fun p => if 6 + i < 6 then if p = 6 + i then 1 else 0 else -be k (6 + i - 6) p) = fun p => -be k i p -/ simp [hi]
lemma bk_anti (k p q) : bk k p q = -bk k q p := by
  rw [bk, bk, sum_range_add _ 6 6, sum_range_add _ 6 6, ← sum_add_distrib, ← sum_add_distrib, ← sum_neg_distrib]; /-> ⊢ ∑ x ∈ range 6, (bg k x p * bl k x q + bg k (6 + x) p * bl k (6 + x) q) = ∑ x ∈ range 6, -(bg k x q * bl k x p + bg k (6 + x) q * bl k (6 + x) p) -/ exact scong fun i hi => by simp only [bgl k hi]; /-> i : ℕ;  hi : i < 6  ⊢ (be k i p * if q = i then 1 else 0) + (if p = i then 1 else 0) * -be k i q = -((be k i q * if p = i then 1 else 0) + (if q = i then 1 else 0) * -be k i p) -/ ring
variable (h : Facts)
include h
lemma SS_ok : SS.OK where
  hs p q := by simp only [SS, hs, add_comm]
  Ws i j p q := add_comm (Wh ..) _
  J i hi s hs o x := sub_nonneg.1 ((h.f_J1 _ (ver_lt o) s hs i hi x).trans (qf_sub ..).le)
  fo x := by have : 0 ≤ qf _ _ x := h.f_fo x; rw [qf_sub, qf_diag] at this; /-> this : 0 ≤ ∑ a ∈ range 6, fo a * (x a * x a) - qf 6 Fo x  ⊢ qf 6 SS.Fo x ≤ ∑ i ∈ range 6, SS.fo i * (x i * x i) -/ exact sub_nonneg.1 this
  dd x := by
    --> ⊢ ∑ i ∈ range 6, ∑ j ∈ range 6, SS.dd i j * (x i j * x i j) ≤ ∑ i ∈ range 6, ∑ j ∈ range 6, ∑ p ∈ range 6, ∑ q ∈ range 6, SS.W i j p q * (x i j * x p q)
    have : 0 ≤ qf _ _ _ := h.f_dd fun A => x (A / 6) (A % 6)
    --> this : 0 ≤ qf (6 * 6) (fun A B => WW (A / 6) (A % 6) (B / 6) (B % 6) - if A = B then dd (A / 6) (A % 6) else 0) fun a => x (a / 6) (a % 6)
    rw [qf_sub, qf_diag, sub_nonneg, sum_divmod 6 6 fun i j => dd i j * (x i j * x i j), qf, sum_divmod 6 6 fun i j => ∑ B ∈ range (6 * 6), x i j * WW i j (B / 6) (B % 6) * x (B / 6) (B % 6)] at this
    --> this : ∑ i ∈ range 6, ∑ j ∈ range 6, dd i j * (x i j * x i j) ≤ ∑ i ∈ range 6, ∑ j ∈ range 6, ∑ B ∈ range (6 * 6), x i j * WW i j (B / 6) (B % 6) * x (B / 6) (B % 6)
    exact this.trans_eq (scong fun i _ => scong fun j _ => (sum_divmod 6 6 fun p q => x i j * WW i j p q * x p q).trans (scong fun _ _ => scong fun _ _ => by simp only [SS]; /-> i : ℕ;  x✝⁵ : i < 6;  j : ℕ;  x✝⁴ : j < 6;  x✝³ : ℕ;  x✝² : x✝³ < 6;  x✝¹ : ℕ;  x✝ : x✝¹ < 6  ⊢ x i j * WW i j x✝³ x✝¹ * x x✝³ x✝¹ = WW i j x✝³ x✝¹ * (x i j * x x✝³ x✝¹) -/ ring))
  UP _ := (half_pos (exp_pos _)).le
  pF _ _ := sp_pos ..
  qF _ _ := sp_pos ..
  pS _ _ _ := sp_pos ..
  om _ _ _ _ := exp_pos _
  yD _ _ _ := sp_pos ..
  gD i hi j hj := ⟨_, _, by have := gad (sgd j i); unfold gU at this; simp only [(h.f_gid i hi).2 j hj, if_neg hj.ne] at this; exact this, rfl⟩
  gI i hi o ho _ := ⟨fun _ => exp_pos _, sp_pos .., sp_pos .., sp_pos .., ⟨gN (sgi o i) 9, gv (sgi o i) 3, gv (sgi o i) 4, rfl, fun v => (qf_mul ..).trans (congrArg _ ((qf_sum ..).trans (scong fun _ _ => qf_one ..)))⟩, _, by
    --> ⊢ Gad (SS.I i).m (fun a b => (SS.I i).U a b - (SS.I i).t o a b + ∑ k ∈ range 6, (SS.I i).p o k * ((SS.I i).L1 o k a * (SS.I i).v k b + (SS.I i).v k a * (SS.I i).L1 o k b)) ((SS.I i).X o) ((SS.I i).c o) (?m.193 i hi o ho x✝)
    have := gad (sgi o i); unfold gU gL at this; simp only [(h.f_gid i hi).1 o ho, if_true] at this; /-> this : Gad mv (fun a b => WW i i (6 + a) (6 + b) - gT (sgi o i) a b + ∑ x ∈ range 6, gp (sgi o i) x * (((sL i i x a - if x = i then mI i a else 0) - if x = i then gx (sgi o i) 5 a 0 else 0) * sv i x b + sv i x a * ((sL i i x b - if x = i then mI i b else 0) - if x = i then gx (sgi o i) 5 b 0 else 0))) (gX (sgi o i)) (gc (sgi o i)) (gd (sgi o i)) -/ exact this⟩
lemma b_two (v k) (x : ℕ → ℕ → ℝ) : ∑ i ∈ range 6, ∑ j ∈ range 6, (x i j * pr (fun p q => be k i p * be k j q) x -
    (lamb v 0 i j * dt mv (fun a => be k j (6 + a)) (fun a => x i (6 + a) + x (6 + a) i) ^ 2 + lamb v 1 i j * dt mv (fun a => be k j (6 + a)) (fun a => x i (6 + a) - x (6 + a) i) ^ 2) / 4) ≤ -(bY lm (bk k) x / 2) := by
  have d (j) (y : ℕ → ℝ) : dt mv (fun a => be k j (6 + a)) (fun a => y (6 + a)) = dt lm (be k j) y := by
    rw [dt, dt, h.f_dims.1, sum_range_add, scong (n := 6) (g := fun _ => 0) fun p hp => by rw [be, if_neg (by omega), zero_mul], sum_const_zero, zero_add]
  obtain ⟨s, hs⟩ : ∃ s : ℕ → ℕ → ℝ, ∀ i j, ∑ p ∈ range lm, be k j p * x i p = s i j := ⟨_, fun _ _ => rfl⟩
  obtain ⟨r, hr⟩ : ∃ s : ℕ → ℕ → ℝ, ∀ i j, ∑ p ∈ range lm, be k j p * x p i = s i j := ⟨_, fun _ _ => rfl⟩
  have e : bY lm (bk k) x = ∑ i ∈ range 6, ∑ j ∈ range 6, (s i j * r j i + s i j * r j i - 2 * (x i j * pr (fun p q => be k i p * be k j q) x)) := by
    refine (bY_rank lm (6 + 6) (bg k) (bl k) x).trans ?_
    --> ⊢ ∑ t ∈ range (6 + 6), ∑ u ∈ range (6 + 6), (∑ p ∈ range lm, bl k t p * dt lm (bg k u) (x p)) * ∑ p ∈ range lm, bg k t p * dt lm (bl k u) (x p) = …
    simp only [sum_range_add _ 6 6, ← sum_add_distrib (s := range 6)]; refine scong fun i hi => scong fun j hj => ?_
    --> i : ℕ;  hi : i < 6;  j : ℕ;  hj : j < 6  ⊢ (long)
    have := h.f_dims.1
    --> this : lm = 6 + mv  ⊢ (long)
    simp only [bgl k hi, bgl k hj, dt, ite_mul, one_mul, zero_mul, sum_ite_eq', mem_range, show i < lm by omega, show j < lm by omega, if_true, neg_mul, mul_neg, sum_neg_distrib, pr, mul_assoc, ← mul_sum, hs, hr]; /-> ⊢ s i j * r j i + -(x i j * ∑ x ∈ range lm, be k i x * s x j) + (-((∑ x ∈ range lm, be k i x * s x j) * x i j) + - -(r j i * s i j)) = s i j * r j i + s i j * r j i - 2 * (x i j * ∑ x ∈ range lm, be k i x * s x j) -/ ring
  have (i j : ℕ) := d j fun p => x i p + x p i
  --> this : ∀ (i j : ℕ), (dt mv (fun a => be k j (6 + a)) fun a => x i (6 + a) + x (6 + a) i) = dt lm (be k j) fun p => x i p + x p i
  have t (i j : ℕ) := d j fun p => x i p - x p i
  --> t : ∀ (i j : ℕ), (dt mv (fun a => be k j (6 + a)) fun a => x i (6 + a) - x (6 + a) i) = dt lm (be k j) fun p => x i p - x p i
  simp only [this, t, e, sum_div, ← sum_neg_distrib]; simp only [dt, mul_add (be ..), mul_sub (be ..), sum_add_distrib (s := range lm), sum_sub_distrib (s := range lm), hs, hr]
  --> ⊢ ∑ x_1 ∈ range 6, ∑ x_2 ∈ range 6, (x x_1 x_2 * pr (fun p q => be k x_1 p * be k x_2 q) x - (lamb v 0 x_1 x_2 * (s x_1 x_2 + r x_1 x_2) ^ 2 + lamb v 1 x_1 x_2 * (s x_1 x_2 - r x_1 x_2) ^ 2) / 4) ≤ ∑ x_1 ∈ range 6, ∑ x_2 ∈ range 6, -((s x_1 x_2 * r x_2 x_1 + s x_1 x_2 * r x_2 x_1 - 2 * (x x_1 x_2 * pr (fun p q => be k x_1 p * be k x_2 q) x)) / 2)
  have S {f g : ℕ → ℕ → ℝ} (k : ∀ i j, f i j + f j i ≤ g i j + g j i) : ∑ i ∈ range 6, ∑ j ∈ range 6, f i j ≤ ∑ i ∈ range 6, ∑ j ∈ range 6, g i j := by
    have := sum_le_sum (s := range 6) fun i _ => sum_le_sum (s := range 6) fun j _ => k i j
    --> this : ∑ i ∈ range 6, ∑ i_1 ∈ range 6, (f i i_1 + f i_1 i) ≤ ∑ i ∈ range 6, ∑ i_1 ∈ range 6, (g i i_1 + g i_1 i)
    simp only [sum_add_distrib] at this; /-> this : ∑ x ∈ range 6, ∑ x_1 ∈ range 6, f x x_1 + ∑ x ∈ range 6, ∑ x_1 ∈ range 6, f x_1 x ≤ ∑ x ∈ range 6, ∑ x_1 ∈ range 6, g x x_1 + ∑ x ∈ range 6, ∑ x_1 ∈ range 6, g x_1 x -/ linarith only [this, sum_comm (s := range 6) (t := range 6) (f := f), sum_comm (s := range 6) (t := range 6) (f := g)]
  refine S fun i j => ?_
  --> i j : ℕ  ⊢ (long)
  by_cases z : i = j
  --> z : i = j  ⊢ (long)
  · simp only [z, lamb, if_true, nsn]; linarith only
  --> z : ¬i = j  ⊢ (long)
  simp only [lamb, if_neg z, if_neg (Ne.symm z)]; rw [← neg_sub (lam v i j), exp_neg, ← one_div]
  linarith only [amgm (exp_pos (lam v i j - lam v j i)) (s i j) (-r j i), amgm (exp_pos (lam v i j - lam v j i)) (r i j) (-s j i)]
def CT : Cont SS where
  χ := lχ
  ξ := lξ
  w z := gsum wn wa wg (‖z.1 - z.2‖ ^ 2) - wc
  U x := ∑ A ∈ range 6, mfq A * gsum wn wa wg (‖x - RA A‖ ^ 2)
  C0 := C0
  K := bK
  fk := fk
  ck k := ∑ A ∈ range 6, mfq A * fk k (RA A)
  b := bk
  G := Gs
  s := ss
  M i := MU h _ (em_lt i)
  mu := mu
  pR o := sp o 2 4 0
  Rv := Rv
  ro := ro
  pq o := sp o 2
  cq := cq
  on := show ON (6 + mv) lχ from h.f_dims.1 ▸ l_on h
  bi := show ∀ ψ, Perp (6 + mv) lχ (eta (6 + mv) lχ lξ ψ) from h.f_dims.1 ▸ eta_perp h
  tw := (gsum_temp wa (n := wn) (fun j => (wg_pos j).le) (f := fun z : Space × Space => ‖z.1 - z.2‖) (by fun_prop)).sub (.const wc)
  tU := tU
  hb := bk_anti
  ons := ons h
  hmu o := by simpa only [mu, Nat.mod_mod] using (h.f_Q (o % 729) (by omega)).1
  hpq _ _ _ := sp_pos ..
  one ψ g G := by
    rw [show 6 + SS.m = lm from h.f_dims.1.symm]
    obtain ⟨g', G', L⟩ := leh h G
    --> g' : Fin 3 → F1;  G' : Grad (eta lm lχ lξ ψ) g'
    --> L : qf lm hs (cv lχ ψ) + rho * ((dot ψ) ψ - dt lm (cv lχ ψ) (cv lχ ψ)) + AQ (eta lm lχ lξ ψ) g' ≤ kin g - (wtVn.bf ψ) ψ + (⋯.bf ψ) ψ + ∑ k ∈ range bK, (∑ p ∈ range lm, ∑ q ∈ range lm, bk k p q * ((dot ((ml (fk k)) (lχ p))) ψ * cv lχ ψ q) - 1 / 2 * ∑ p ∈ range lm, dt lm (bk k p) (cv lχ ψ) ^ 2)
    --> ⊢ (long)
    obtain ⟨c0, c1⟩ := crude h zero_lt_one G' (eta_perp h ψ)
    --> c0 : 0 ≤ AQ (eta lm lχ lξ ψ) g' + cde 0 * (dot (eta lm lχ lξ ψ)) (eta lm lχ lξ ψ)
    --> c1 : ∀ (w : ℕ) (hw : w < 2) (f : NF Space), 2 * (dot f) (eta lm lχ lξ ψ) ≤ ((MU h (4 + w) ⋯).f f) f + (AQ (eta lm lχ lξ ψ) g' + cde 0 * (dot (eta lm lχ lξ ψ)) (eta lm lχ lξ ψ) + mb (4 + w) * (dot (eta lm lχ lξ ψ)) (eta lm lχ lξ ψ))
    --> ⊢ (long)
    refine ⟨AQ (eta lm lχ lξ ψ) g' + cde 0 * dot (eta lm lχ lξ ψ) (eta lm lχ lξ ψ), fun i f p hp => ?_, fun o => le_trans ?_ L⟩
    --> i : ℕ;  f : NF Space;  p : ℝ;  hp : 0 < p
    --> ⊢ 0 ≤ 2 * (dot f) (eta lm lχ lξ ψ) + ((MU h (Numerics.em i) ⋯).f f) f / p + p * (AQ (eta lm lχ lξ ψ) g' + cde 0 * (dot (eta lm lχ lξ ψ)) (eta lm lχ lξ ψ) + (MU h (Numerics.em i) ⋯).β * (dot (eta lm lχ lξ ψ)) (eta lm lχ lξ ψ))
    · have k := em_lt i
      --> k : Numerics.em i < 6
      change 0 ≤ _ + (MU h _ k).f f f / p + p * (_ + mb (Numerics.em i) * _)
      --> ⊢ 0 ≤ 2 * (dot f) (eta lm lχ lξ ψ) + ((MU h (Numerics.em i) k).f f) f / p + p * (… + mb (Numerics.em i) * …)
      obtain ⟨w, hw, e⟩ : ∃ w < 2, Numerics.em i = 4 + w := by unfold Numerics.em; split_ifs; /-> h✝ : i < 4  ⊢ ∃ w < 2, 4 = 4 + w -/ exacts [⟨0, by decide⟩, ⟨1, by decide⟩]
      generalize Numerics.em i = j at k e; subst e
      --> k : 4 + w < 6
      --> ⊢ 0 ≤ 2 * (dot f) (eta lm lχ lξ ψ) + ((MU h (4 + w) k).f f) f / p + p * (… + mb (4 + w) * …)
      have := mul_le_mul_of_nonneg_left (c1 w hw ((-1 / p) • f)) hp.le
      --> this : p * (2 * (dot ((-1 / p) • f)) (eta lm lχ lξ ψ)) ≤ p * (((MU h (4 + w) ⋯).f ((-1 / p) • f)) ((-1 / p) • f) + (AQ (eta lm lχ lξ ψ) g' + cde 0 * (dot (eta lm lχ lξ ψ)) (eta lm lχ lξ ψ) + mb (4 + w) * (dot (eta lm lχ lξ ψ)) (eta lm lχ lξ ψ)))
      simp only [map_smul, LinearMap.smul_apply, smul_eq_mul] at this
      --> this : p * (2 * (-1 / p * (dot f) (eta lm lχ lξ ψ))) ≤ p * (-1 / p * (-1 / p * ((MU h (4 + w) ⋯).f f) f) + …)
      refine (sub_nonneg.2 this).trans (le_of_eq ?_); field_simp; /-> ⊢ ((MU h (4 + w) ⋯).f f) f + p ^ 2 * (… + … * mb (4 + w)) - -(p * 2 * (dot f) (eta lm lχ lξ ψ)) = p * 2 * (dot f) (eta lm lχ lξ ψ) + ((MU h (4 + w) ⋯).f f) f + p ^ 2 * (AQ (eta lm lχ lξ ψ) g' + cde 0 * (dot (eta lm lχ lξ ψ)) (eta lm lχ lξ ψ) + (dot (eta lm lχ lξ ψ)) (eta lm lχ lξ ψ) * mb (4 + w)) -/ ring
    --> o : ℕ  ⊢ (long)
    have Q := h.f_Q (o % 729) (by omega)
    --> Q : -100 ≤ mu (o % 729) ∧ mu (o % 729) < rho ∧ ∑ i ∈ range 6, sp (o % 729) 2 0 i ≤ 1 ∧ ∑ i ∈ range 6, (sp (o % 729) 2 0 i * mb (Numerics.em i) + sp (o % 729) 2 1 i + sp (o % 729) 2 2 i) + cde 0 ≤ (rho - mu (o % 729)) * sp (o % 729) 2 4 0 / (rho - mu (o % 729) + sp (o % 729) 2 4 0)
    --> ⊢ (long)
    rw [show sp (o % 729) = sp o by unfold sp; rw [Nat.mod_mod], show mu (o % 729) = mu o by rw [mu, mu, Nat.mod_mod]] at Q
    --> Q : -100 ≤ mu o ∧ mu o < rho ∧ ∑ i ∈ range 6, sp o 2 0 i ≤ 1 ∧ ∑ i ∈ range 6, (sp o 2 0 i * mb (Numerics.em i) + sp o 2 1 i + sp o 2 2 i) + cde 0 ≤ (rho - mu o) * sp o 2 4 0 / (rho - mu o + sp o 2 4 0)
    --> ⊢ (long)
    obtain ⟨-, q1, q2, q3⟩ := Q
    --> q1 : mu o < rho;  q2 : ∑ i ∈ range 6, sp o 2 0 i ≤ 1
    --> q3 : ∑ i ∈ range 6, (sp o 2 0 i * mb (Numerics.em i) + sp o 2 1 i + sp o 2 2 i) + cde 0 ≤ (rho - mu o) * sp o 2 4 0 / (rho - mu o + sp o 2 4 0)
    --> ⊢ (long)
    have n := nq_bound h ψ (sub_pos.2 q1) (sp_pos o 2 4 0)
    --> n : (rho - mu o) * sp o 2 4 0 / (rho - mu o + sp o 2 4 0) * (dot (eta lm lχ lξ ψ)) (eta lm lχ lξ ψ) ≤ (rho - mu o) * ((dot ψ) ψ - dt lm (cv lχ ψ) (cv lχ ψ)) + sp o 2 4 0 * ((qf mv Rv fun a => cv lχ ψ (6 + a)) + ∑ i ∈ range 6, ro i * (cv lχ ψ i * cv lχ ψ i))
    --> ⊢ (long)
    have q2 := mul_le_mul_of_nonneg_right q2 c0; have q3 := mul_le_mul_of_nonneg_right q3 (dot_nonneg (eta lm lχ lξ ψ))
    --> q2 : (∑ i ∈ range 6, sp o 2 0 i) * (AQ (eta lm lχ lξ ψ) g' + cde 0 * (dot (eta lm lχ lξ ψ)) (eta lm lχ lξ ψ)) ≤ 1 * (AQ (eta lm lχ lξ ψ) g' + cde 0 * (dot (eta lm lχ lξ ψ)) (eta lm lχ lξ ψ))
    --> q3 : (… + cde 0) * (dot (eta lm lχ lξ ψ)) (eta lm lχ lξ ψ) ≤ … * (dot (eta lm lχ lξ ψ)) (eta lm lχ lξ ψ)
    --> ⊢ (long)
    simp only [show ∀ i, (MU h _ (em_lt i)).β = mb (Numerics.em i) from fun _ => rfl, mul_add (sp o 2 0 _) _ (mb _ * _), ← mul_assoc (sp o 2 0 _), sum_add_distrib, ← sum_mul, show SS.m = mv from rfl, show SS.h = hs from rfl] at q3 ⊢
    --> q3 : (∑ x ∈ range 6, sp o 2 0 x * mb (Numerics.em x) + ∑ x ∈ range 6, sp o 2 1 x + ∑ x ∈ range 6, sp o 2 2 x + cde 0) * … ≤ …
    --> ⊢ (long)
    linear_combination n + q2 + q3
  two f o := by
    rw [show 6 + SS.m = lm from h.f_dims.1.symm]
    obtain ⟨H, a⟩ := baz1 h (ver_lt o) (s := 0) (by decide) (f + sw f) (by simp [sw_sw, add_comm])
    --> H : F2  ⊢ (long)
    obtain ⟨G, b⟩ := baz1 h (ver_lt o) (s := 1) (by decide) (f - sw f) (by simp [sw_sw])
    --> G : F2  ⊢ (long)
    have c := (add_le_add a b).trans (baz2 h f H G)
    have d := sum_le_sum (s := range bK) fun k _ => b_two h (ver o) k (xv lχ f)
    --> d : ∑ i ∈ range bK, ∑ i_1 ∈ range 6, ∑ j ∈ range 6, (xv lχ f i_1 j * pr (fun p q => be i i_1 p * be i j q) (xv lχ f) - (lamb (ver o) 0 i_1 j * (dt mv (fun a => be i j (6 + a)) fun a => xv lχ f i_1 (6 + a) + xv lχ f (6 + a) i_1) ^ 2 + lamb (ver o) 1 i_1 j * (dt mv (fun a => be i j (6 + a)) fun a => xv lχ f i_1 (6 + a) - xv lχ f (6 + a) i_1) ^ 2) / 4) ≤ ∑ i ∈ range bK, -(bY lm (bk i) (xv lχ f) / 2)
    --> ⊢ (long)
    have e1 : xv lχ (f + sw f) = fun p q => xv lχ f p q + xv lχ f q p := by ext; /-> ⊢ xv lχ (f + sw f) x✝¹ x✝ = xv lχ f x✝¹ x✝ + xv lχ f x✝ x✝¹ -/ simp only [xv, map_add, ← dot_sw, sw_tn]
    have e2 : xv lχ (f - sw f) = fun p q => xv lχ f p q - xv lχ f q p := by ext; /-> ⊢ xv lχ (f - sw f) x✝¹ x✝ = xv lχ f x✝¹ x✝ - xv lχ f x✝ x✝¹ -/ simp only [xv, map_sub, ← dot_sw, sw_tn]
    rw [e1, e2] at c; clear a b e1 e2; generalize xv lχ f = x at c d ⊢
    --> x : ℕ → ℕ → ℝ
    --> d : ∑ i ∈ range bK, ∑ i_1 ∈ range 6, ∑ j ∈ range 6, (x i_1 j * pr (fun p q => be i i_1 p * be i j q) x - (lamb (ver o) 0 i_1 j * (dt mv (fun a => be i j (6 + a)) fun a => x i_1 (6 + a) + x (6 + a) i_1) ^ 2 + lamb (ver o) 1 i_1 j * (dt mv (fun a => be i j (6 + a)) fun a => x i_1 (6 + a) - x (6 + a) i_1) ^ 2) / 4) ≤ ∑ i ∈ range bK, -(bY lm (bk i) x / 2)
    --> ⊢ (long)
    have p1 (w) : pr w (fun p q => x p q + x q p) = pr w x + pr (fun p q => w q p) x := by simp only [pr, mul_add, sum_add_distrib]; /-> ⊢ ∑ x_1 ∈ range lm, ∑ x_2 ∈ range lm, w x_1 x_2 * x x_1 x_2 + ∑ x_1 ∈ range lm, ∑ x_2 ∈ range lm, w x_1 x_2 * x x_2 x_1 = ∑ x_1 ∈ range lm, ∑ x_2 ∈ range lm, w x_1 x_2 * x x_1 x_2 + ∑ x_1 ∈ range lm, ∑ x_2 ∈ range lm, w x_2 x_1 * x x_1 x_2 -/ exact congrArg _ sum_comm
    have p2 (w) : pr w (fun p q => x p q - x q p) = pr w x - pr (fun p q => w q p) x := by simp only [pr, mul_sub, sum_sub_distrib]; /-> ⊢ ∑ x_1 ∈ range lm, ∑ x_2 ∈ range lm, w x_1 x_2 * x x_1 x_2 - ∑ x_1 ∈ range lm, ∑ x_2 ∈ range lm, w x_1 x_2 * x x_2 x_1 = ∑ p ∈ range lm, ∑ q ∈ range lm, w p q * x p q - ∑ x_1 ∈ range lm, ∑ x_2 ∈ range lm, w x_2 x_1 * x x_1 x_2 -/ exact congrArg _ sum_comm
    have p3 (i) : (fun p q => xv lξ (Gs i) q p) = xv lξ (Gs i) := by ext; /-> ⊢ xv lξ (Gs i) x✝ x✝¹ = xv lξ (Gs i) x✝¹ x✝ -/ exact Gs_dot ..
    have J (s i) (hs : s < 2) (y) : qf SS.m (SS.J s i o) y = qf mv (Je (ver o) s i) y - ∑ k ∈ range bK, ∑ j ∈ range 6, lamb (ver o) s i j * dt mv (fun a => be k j (6 + a)) y ^ 2 := by
      simp only [SS]; unfold JJ; simp only [if_pos hs, qf_sub, qf_sum, qf_mul, Xb, qf_one, mul_sum]
      --> ⊢ qf mv (fun a b => (Je (ver o) s i a b + Je (ver o) s i b a) / 2) y - ∑ x ∈ range 6, ∑ x_1 ∈ range bK, lamb (ver o) s i x * dt mv (fun a => be x_1 x (6 + a)) y ^ 2 = …
      exact congrArg₂ _ (qf_congr (fun _ _ _ _ => by ring) _) sum_comm
    have W : ∑ i ∈ range 6, ∑ j ∈ range 6, ∑ p ∈ range lm, ∑ q ∈ range lm, SS.W i j p q * (x i j * x p q) = ∑ i ∈ range 6, ∑ j ∈ range 6,
        (((x i j + x j i) * pr (Numerics.wt 0 (i * 6 + j)) (fun p q => x p q + x q p) + (x i j - x j i) * pr (Numerics.wt 1 (i * 6 + j)) fun p q => x p q - x q p) / 2 + ∑ k ∈ range bK, x i j * pr (fun p q => be k i p * be k j q) x) := by
      have S {f g : ℕ → ℕ → ℕ → ℕ → ℝ} (k : ∀ i j p q, f i j p q + f j i q p + (f i j q p + f j i p q) = g i j p q + g j i q p + (g i j q p + g j i p q)) : ∑ i ∈ range 6, ∑ j ∈ range 6, ∑ p ∈ range lm, ∑ q ∈ range lm, f i j p q = ∑ i ∈ range 6, ∑ j ∈ range 6, ∑ p ∈ range lm, ∑ q ∈ range lm, g i j p q := by
        have (f : ℕ → ℕ → ℕ → ℕ → ℝ) : 2 * ∑ i ∈ range 6, ∑ j ∈ range 6, ∑ p ∈ range lm, ∑ q ∈ range lm, f i j p q = ∑ i ∈ range 6, ∑ j ∈ range 6, ∑ p ∈ range lm, ∑ q ∈ range lm, (f i j p q + f j i q p) := by
          simp only [two_mul, sum_add_distrib]; /-> ⊢ … + ∑ i ∈ range 6, ∑ j ∈ range 6, ∑ p ∈ range lm, ∑ q ∈ range lm, f i j p q = ∑ i ∈ range 6, ∑ j ∈ range 6, ∑ p ∈ range lm, ∑ q ∈ range lm, f i j p q + ∑ x ∈ range 6, ∑ x_1 ∈ range 6, ∑ x_2 ∈ range lm, ∑ x_3 ∈ range lm, f x_1 x x_3 x_2 -/ exact congrArg _ (sum_comm.trans (scong fun _ _ => scong fun _ _ => sum_comm))
        have t (f : ℕ → ℕ → ℕ → ℕ → ℝ) : 2 * ∑ i ∈ range 6, ∑ j ∈ range 6, ∑ p ∈ range lm, ∑ q ∈ range lm, f i j p q = ∑ i ∈ range 6, ∑ j ∈ range 6, ∑ p ∈ range lm, ∑ q ∈ range lm, (f i j p q + f i j q p) := by
          simp only [two_mul, sum_add_distrib]; /-> ⊢ … + ∑ i ∈ range 6, ∑ j ∈ range 6, ∑ p ∈ range lm, ∑ q ∈ range lm, f i j p q = ∑ i ∈ range 6, ∑ j ∈ range 6, ∑ p ∈ range lm, ∑ q ∈ range lm, f i j p q + ∑ x ∈ range 6, ∑ x_1 ∈ range 6, ∑ x_2 ∈ range lm, ∑ x_3 ∈ range lm, f x x_1 x_3 x_2 -/ exact congrArg _ (scong fun _ _ => scong fun _ _ => sum_comm)
        refine mul_left_cancel₀ two_ne_zero ?_; rw [this f, this g]
        --> ⊢ ∑ i ∈ range 6, ∑ j ∈ range 6, ∑ p ∈ range lm, ∑ q ∈ range lm, (f i j p q + f j i q p) = ∑ i ∈ range 6, ∑ j ∈ range 6, ∑ p ∈ range lm, ∑ q ∈ range lm, (g i j p q + g j i q p)
        refine mul_left_cancel₀ two_ne_zero ?_; rw [t fun i j p q => f i j p q + f j i q p, t fun i j p q => g i j p q + g j i q p]; /-> ⊢ ∑ i ∈ range 6, ∑ j ∈ range 6, ∑ p ∈ range lm, ∑ q ∈ range lm, (f i j p q + f j i q p + (f i j q p + f j i p q)) = ∑ i ∈ range 6, ∑ j ∈ range 6, ∑ p ∈ range lm, ∑ q ∈ range lm, (g i j p q + g j i q p + (g i j q p + g j i p q)) -/ simp only [k]
      simp only [p1, p2]; simp only [pr, ← sum_sub_distrib (s := range lm), mul_sum (range lm), sum_comm (s := range bK) (t := range lm), ← sum_add_distrib (s := range lm), sum_div (range lm)]
      refine S fun i j p q => ?_
      --> i j p q : ℕ  ⊢ (long)
      simp only [SS, WW, Wh, sum_range_succ _ 1, sum_range_one, nsn, ← mul_sum, ← sum_mul]
      rw [scong (n := bK) (f := fun k => be k j q * be k i p) fun _ _ => mul_comm _ _, scong (n := bK) (f := fun k => be k j p * be k i q) fun _ _ => mul_comm _ _]; ring
    have Q : SS.UP o * (∑ c ∈ range 4, ∑ i ∈ range 4, ∑ j ∈ range 4, (∑ a ∈ range SS.m, ∑ b ∈ range SS.m, SS.aP c i a * SS.aP c j b * x (6 + a) (6 + b)) ^ 2) ≤
        pU (ver o) / 4 * (∑ c ∈ range 4, ∑ i ∈ range 4, ∑ j ∈ range 4, qx (fun p q => x p q + x q p) c i j ^ 2 + ∑ c ∈ range 4, ∑ i ∈ range 4, ∑ j ∈ range 4, qx (fun p q => x p q - x q p) c i j ^ 2) := by
      simp only [← sum_add_distrib, mul_sum]; refine sum_le_sum fun c _ => sum_le_sum fun i _ => sum_le_sum fun j _ => ?_
      --> c : ℕ;  x✝² : c ∈ range 4;  i : ℕ;  x✝¹ : i ∈ range 4;  j : ℕ;  x✝ : j ∈ range 4
      --> ⊢ SS.UP o * … ≤ pU (ver o) / 4 * (… + …)
      have : 0 ≤ pU (ver o) * qx (fun p q => x q p) c i j ^ 2 := mul_nonneg (exp_pos _).le (sq_nonneg _)
      simp only [SS, qx, mul_add, mul_sub, sum_add_distrib, sum_sub_distrib] at this ⊢; /-> this : 0 ≤ pU (ver o) * (∑ x_1 ∈ range mv, ∑ x_2 ∈ range mv, aO c i (6 + x_1) * aO c j (6 + x_2) * x (6 + x_2) (6 + x_1)) ^ 2  ⊢ (long) -/ linarith only [this]
    rw [W]; simp only [J 0 _ (by decide), J 1 _ (by decide), ← pr.eq_1]
    simp only [p1 (xv lξ _), p3, sub_self, zero_mul, sum_const_zero, map_add, ← dot_sw, sw_G, show ∀ a b c : ℝ, (a + a) * (b + b - (c + c)) = 4 * (a * (b - c)) by intros; ring] at c
    simp only [sum_add_distrib, sum_sub_distrib, ← sum_div, sum_neg_distrib, sum_comm (s := range 6) (t := range bK), ← mul_sum _ _ (4:ℝ)] at c d ⊢
    linarith only [c, d, Q]
  Gs := Gs_dot
  s0 i _ a b := by rw [show 6 + SS.m = lm from h.f_dims.1.symm]; /-> ⊢ Perp lm lχ a → Perp lm lχ b → (dot ((tn a) b)) (ss i) = 0 -/ exact ss_zero h i
  c0 i hi := (cq0_eq h hi).le
  c1 i hi := le_of_le_of_eq (le_add_of_nonneg_left (mul_nonneg (exp_pos _).le (sum_nonneg fun _ _ => dot_nonneg _))) (cq1_eq h hi).symm
  c2 i hi := (le_div_iff₀' (exp_pos (elw i))).2 (le_of_le_of_eq (le_add_of_nonneg_right (sum_nonneg fun _ _ => dot_nonneg _)) (cq1_eq h hi).symm)
theorem lower {B} (k : ∀ o < 729, B ≤ level o) : Low B := by
  refine (CT h).low (SS_ok h) (fun o ho x => ?_) fun o ho => (k o ho).trans_eq (by rw [enuc_eq]; /-> o : ℕ;  ho : o < 729  ⊢ level o = enuc + (CT h).C0 + SS.En o + (CT h).mu o * (12 - ∑ i ∈ range 6, ↑(oc o i)) - SS.cost o - ∑ i ∈ range 6, ((CT h).cq1 i o + ↑(oc o i) * ((CT h).pR (o - 3 ^ i) * (CT h).ro i)) -/ rfl)
  --> o : ℕ;  ho : o < 729;  x : ℕ → ℝ
  --> ⊢ SS.bud o x + (CT h).pR o * qf SS.m (CT h).Rv x + (CT h).mu o * dt SS.m x x ≤ qf SS.m (fun a b => SS.h (6 + a) (6 + b)) x
  have : 0 ≤ qf _ _ x := h.f_sec o ho x
  --> this : 0 ≤ qf mv (fun a b => if a < b then 0 else if a = b then sM o a b else 2 * sM o a b) x
  rw [qf_tri fun a _ b _ => sM_s o a b, sM_qf ho fun i hi => ((h.f_gid i hi).1 o ho).1] at this
  --> this : 0 ≤ qf mv (fun a b => hs (6 + a) (6 + b)) x - sp o 2 4 0 * qf mv Rv x - mu o * dt mv x x - SS.bud o x
  change SS.bud o x + sp o 2 4 0 * qf mv Rv x + mu o * dt mv x x ≤ qf mv (fun a b => hs (6 + a) (6 + b)) x
  linarith only [this]

end Pf
end

theorem main : Facts → Claim (-31.0082) ∧ ¬Claim (-30.7744811) := by
  intro h
  --> h : Facts
  have L := Pf.lower h h.f_low
  --> L : Pf.Low (-31.0082)
  exact ⟨L.claim (by norm_num), fun k => absurd (Pf.upper h (L.of_claim k)) (not_le.2 h.f_up)⟩
```
